# Ground-state energy of a mean-field spin glass in a transverse field: bounds proved in Lean

## Problem

There are n quantum spins with Pauli matrices X(i) and Z(i), and independent couplings J(i,j) that are +1 or −1 with equal probability. Let H = Σ over i < j of J(i,j) Z(i) Z(j) / √n + Σ over i of X(i) (the Sherrington–Kirkpatrick model in a transverse field of strength 1). The number is the expected largest eigenvalue of H, divided by n, as n goes to infinity.

## Result

The exact value is between 1.17071314911 and 1.17073326696. The gap is 0.0017% of its size.

## The claim in Lean 4

```lean
import Mathlib

namespace Problem

noncomputable section

open scoped BigOperators

def sign (b : Bool) : ℝ := if b then 1 else -1

abbrev Spins (n : ℕ) := Fin n → Bool

def interaction {n : ℕ} (J : Fin n → Fin n → Bool) (σ : Spins n) : ℝ :=
  (∑ j, ∑ i ∈ Finset.Iio j, sign (J i j) * sign (σ i) * sign (σ j)) / Real.sqrt n

/-- The expectation of `H` in the real state `ψ`. -/
def energy {n : ℕ} (J : Fin n → Fin n → Bool) (ψ : Spins n → ℝ) : ℝ :=
  ∑ σ, ψ σ * (interaction J σ * ψ σ + ∑ i, ψ (Function.update σ i (!σ i)))

def best {n : ℕ} (J : Fin n → Fin n → Bool) : ℝ := sSup (energy J '' {ψ | ∑ σ, ψ σ ^ 2 = 1})

def meanBest (n : ℕ) : ℝ := 𝔼 J : Fin n → Fin n → Bool, best J

end

end Problem

noncomputable def value : ℝ :=
  Filter.limsup (fun n : ℕ => Problem.meanBest n / (n : ℝ)) Filter.atTop

def Lower (b : ℝ) : Prop := b ≤ value

def Upper (b : ℝ) : Prop := value ≤ b
```

## Numerical facts for the lower bound

These assertions were checked in ball arithmetic. The proof assumes them, as the proposition `Facts` about exact real numbers, with their definitions in the namespace `Numerics`. A body of `...` stands for an array in the certificate.

```python
# Chebyshev polynomials on [0, 1] and their derivatives. Only their degrees matter to the proof.
@table(80, 81)
def tc(k: Nat, j: Nat) -> Real: return real(1 if j==k else 0) if k<2 else (2*tc(k-1,j-1) if 0<j else 0)-tc(k-2,j)
def Tc(d: Nat, k: Nat, x: Real) -> Real: return sum(tc(k,j)*prod(2*(j-i) for i in range(d))*(2*x-1)**(j-d) for j in range(k+1))
def Tw(d: Nat, k: Nat, w: Real) -> Real: return Tc(0,k,w) if d==0 else w*(1-w**2)*Tc(2,k,w)-Tc(1,k,w)
def node(n: Nat, i: Nat) -> Real: return (1+cos(pi*i/n))/2
def gain(d: Nat, n: Nat) -> Real: return 1-1.25*(d/n)**2
# Piece p has polynomials j < nP in (x, s, w), then the volatility and the order parameter. Pieces 0 and 1 give moments of the diffusion.
def side() -> Nat: ...
def npc() -> Nat: ...
def nP(i0: Nat) -> Nat: ...
def dim(i0: Nat, i1: Nat, i2: Nat) -> Nat: ...
def coff(i0: Nat, i1: Nat) -> Nat: ...
def nG() -> Nat: ...
def nK() -> Nat: ...
def nM() -> Nat: ...
def nxt(i0: Nat) -> Nat: ...
def seg(i0: Nat) -> Nat: ...
def first(i0: Nat) -> Nat: ...
def nseg() -> Nat: ...
def nlev() -> Nat: ...
def nEm() -> Nat: ...
def nE(i0: Nat, i1: Nat) -> Nat: ...
def bump(i0: Nat, i1: Nat) -> Real: ...
def coef(i0: Nat) -> Real: ...
def gco(i0: Nat, i1: Nat) -> Real: ...
def nuco(i0: Nat, i1: Nat, i2: Nat) -> Real: ...
def om(i0: Nat) -> Real: ...
def Res(i0: Nat, i1: Nat) -> Real: ...
def Het(i0: Nat, i1: Nat) -> Real: ...
def Hpx(i0: Nat, i1: Nat) -> Real: ...
def Hg(i0: Nat) -> Real: ...
def Vb(i0: Nat, i1: Nat) -> Real: ...
def trng(i0: Nat, i1: Nat) -> Real: ...
def qrng(i0: Nat, i1: Nat) -> Real: ...
def crng(i0: Nat, i1: Nat) -> Real: ...
def targ(i0: Nat) -> Real: ...
def mu(i0: Nat) -> Real: ...
def dmu(i0: Nat) -> Real: ...
def kref() -> Real: ...
def kmax() -> Real: ...
def qmax() -> Real: ...
def dq(p: Nat, ax: Nat) -> Nat: return dim(p,1,ax)+(dim(p,1,1) if p==0 and ax==0 else 0)
def dg(p: Nat, ax: Nat) -> Nat: return 2*dq(p,ax)+max(dim(p,0,ax),dq(p,ax))+(9+(nK()-dim(p,0,2)) if ax==2 else 1 if p==0 or p==1 else 2)+(nM()-dim(p,0,2) if p==1 and ax==2 else 0)
def nn(p: Nat, ax: Nat) -> Nat: return dg(p,ax)*3//2+1
def gain3(p: Nat, a: Nat, b: Nat, c: Nat) -> Real: return gain(a,nn(p,0))*gain(b,nn(p,1))*gain(c,nn(p,2))
def co(p: Nat, c: Nat, j: Nat, a: Nat, b: Nat, k: Nat) -> Real: return coef(coff(p,j)+(a*(dim(p,c,1)+1)+b)*(dim(p,c,2)+1)+k)
def Pw(p: Nat, c: Nat, j: Nat, d: Nat, a: Nat, b: Nat, w: Real) -> Real: return sum(Tw(d,k,w)*co(p,c,j,a,b,k) for k in range(dim(p,c,2)+1))
def PP(p: Nat, c: Nat, j: Nat, e: Nat, d: Nat, x: Real, s: Real, w: Real) -> Real: return sum(Tc(e,b,s)*sum(Tc(0,a,x)*Pw(p,c,j,d,a,b,w) for a in range(dim(p,c,0)+1)) for b in range(dim(p,c,1)-coff(p,j)%64+1))
def gj(j: Nat, w: Real) -> Real: return sum(Tw(0,k,w)*gco(j,k) for k in range(nK()+1))
def nu(p: Nat, j: Nat, x: Real) -> Real: return sum(Tc(0,a,x)*nuco(p,j,a) for a in range(dim(p,0,0)+1))
def dur(p: Nat, x: Real) -> Real: return trng(p,0)+x*(trng(p,1)-trng(p,0))
def mf(k: Nat, w: Real) -> Real: return 1-w**2 if k==0 else Tw(0,min(k-1,nM()),w)
def term(p: Nat, j: Nat, x: Real, w: Real, v: Real, g: Real) -> Real: return (w**3*v if j==2 else (w**3*v)**2) if p==0 else mf(j-2,w) if p==1 else g+nu(p,j,x)*(1-w**2)+((bump(p,0)*(1-w**2-bump(p,1)))**2 if j==0 else 0)
def resid(j: Nat, u: Real, ds: Real, et: Real, f0: Real, ps: Real) -> Real: return ds+u*et+f0 if j==0 else ds+u*(et+ps) if j==1 else ds+u*et
def src0(p: Nat, t: Real, s: Real, w: Real, u: Real, ga: Real) -> Real: return t/2*(u*(1+30*Het(p,0)**2)+ga*(1-w**2-t*s))
def piece(p: Nat) -> Nat:
    n=nP(p)
    g0=gain3(p,dg(p,0),dg(p,1),dg(p,2))
    dx=dim(p,1,0)+(dim(p,1,1) if p==0 else 0)
    g1=gain3(p,dim(p,0,0)+dx,dim(p,0,1)+dim(p,1,1),dim(p,0,2)+dim(p,1,2)+3)
    g2=gain3(p,dx,dim(p,1,1),dim(p,1,2))
    @table(nn(p,1)+1, 2, dim(p,0,1)+1)
    def ts(i: Nat, e: Nat, b: Nat) -> Real: return Tc(e,b,node(nn(p,1),i))
    @table(dim(p,0,1)+1)
    def t0(b: Nat) -> Real: return Tc(0,b,0)
    @table(nn(p,0)+1, nn(p,1)+1, dim(p,1,1)+1)
    def tv(h: Nat, i: Nat, b: Nat) -> Real: return Tc(0,b,(node(nn(p,0),h) if p==0 else 1)*node(nn(p,1),i))
    @table(3, n)
    def bd(e: Nat, j: Nat) -> Real: return g0*Res(p,j) if e==0 else g1*Het(p,j) if e==1 else g1*Hpx(p,j)
    @table(n)
    def io(j: Nat) -> Real: return 1.1/om(j)
    p0=sum(11*Hpx(p,j+1)**2/om(j+1) for j in range(n-1))
    def atw(w: Real) -> Nat:
        w3=w**3
        @table(2, dim(p,0,2)+1)
        def tw(d: Nat, k: Nat) -> Real: return Tw(d,k,w)
        @table(n)
        def gw(j: Nat) -> Real: return gj(j,w)
        @table(n, 2, dim(p,0,0)+1, dim(p,0,1)+1)
        def A0(j: Nat, d: Nat, a: Nat, b: Nat) -> Real: return sum(tw(d,k)*co(p,0,j,a,b,k) for k in range(dim(p,0,2)+1))
        @table(n+2, dim(p,1,2)+1)
        def t1(j: Nat, k: Nat) -> Real: return Tw(0,k,1 if j==1 else w)
        @table(n+2, dim(p,1,0)+1, dim(p,1,1)+1)
        def A1(j: Nat, a: Nat, b: Nat) -> Real: return sum(t1(j,k)*co(p,1,n+j,a,b,k) for k in range(dim(p,1,2)+1))
        def atx(h: Nat, x: Real) -> Nat:
            @table(dim(p,0,0)+1)
            def tx(a: Nat) -> Real: return Tc(0,a,x)
            @table(n, 2, dim(p,0,1)+1)
            def B0(j: Nat, d: Nat, b: Nat) -> Real: return sum(tx(a)*A0(j,d,a,b) for a in range(dim(p,0,0)+1))
            @table(n+2, dim(p,1,1)+1)
            def B1(j: Nat, b: Nat) -> Real: return sum(tx(a)*A1(j,a,b) for a in range(dim(p,1,0)+1))
            t=dur(p,x)
            th=t/2
            def ats(i: Nat, s: Real) -> Nat:
                v=sum(tv(h,i,b)*B1(0,b) for b in range(dim(p,1,1)-coff(p,n)%64+1))
                u=w3*v
                tu=th*u
                ga=(1-side())*(sum(ts(i,0,b)*B1(1,b) for b in range(dim(p,1,1)-coff(p,n+1)%64+1))-sum(t0(b)*B1(1,b) for b in range(dim(p,1,1)-coff(p,n+1)%64+1)))
                @table(n)
                def et(j: Nat) -> Real: return v*sum(ts(i,0,b)*B0(j,1,b) for b in range(dim(p,0,1)-coff(p,j)%64+1))+(real(1) if j==0 else 0)
                @table(n)
                def px(j: Nat) -> Real: return sum(ts(i,0,b)*B1(j+2,b) for b in range(dim(p,1,1)-coff(p,n+(j+2))%64+1))
                ps=p0+sum(px(j+1)*px(j+1)*io(j+1) for j in range(n-1))
                f0=src0(p,t,s,w,u,ga)
                return 1 if abs(v-Vb(p,0))<=g2*Vb(p,0) and abs(sum(ts(i,1,b)*B1(1,b) for b in range(dim(p,1,1)-coff(p,n+1)%64+1))-Vb(p,1))<=g2*Vb(p,1) and all((abs(et(j))<=bd(1,j) and abs(et(j)-px(j))<=bd(2,j)) and abs(resid(2 if p==0 or p==1 else j,tu,sum(ts(i,1,b)*B0(j,0,b) for b in range(dim(p,0,1)-coff(p,j)%64+1)),et(j),f0,ps))<=bd(0,j) and (0<i or abs(sum(ts(i,0,b)*B0(j,0,b) for b in range(dim(p,0,1)-coff(p,j)%64+1))-term(p,j,x,w,v,gw(j)))<=g0*Res(p,j)) for j in range(n)) else 0
            return 1 if all(ats(i,node(nn(p,1),i))==1 for i in range(nn(p,1)+1)) else 0
        return 1 if all(atx(h,node(nn(p,0),h))==1 for h in range(nn(p,0)+1)) else 0
    return 1 if all(atw(node(nn(p,2),i))==1 for i in range(nn(p,2)+1)) else 0
@table(1, npc())
def pturn(f: Nat, p: Nat) -> Nat: return piece(p) if f==0 else pturn(f-1,p)
assert all(pturn(0,p)==1 for p in range(npc()))
# The value, a linear function of the profile, along the edges of each piece's quadrilateral in (x, q).
@table(npc(), nG(), 12, 80)
def P0(p: Nat, j: Nat, a: Nat, k: Nat) -> Real: return (-nuco(p,j,a) if k==0 else sum(Tc(0,b,0)*co(p,0,j,a,b,k-1) for b in range(dim(p,0,1)-coff(p,j)%64+1))) if 1<p and a<dim(p,0,0)+1 and k<dim(p,0,2)+2 else 0
@table(npc(), nG(), 12)
def Pm(p: Nat, j: Nat, a: Nat) -> Real: return sum(mu(k)*P0(p,j,a,k) for k in range(dim(p,0,2)+2))
def nedge(p: Nat) -> Nat: return 0 if p<2 else 4 if crng(seg(p),0)**2<crng(seg(p),1)**2 else 1
def lam(p: Nat, z: Real) -> Real: return crng(seg(p),0)**2+z*(crng(seg(p),1)**2-crng(seg(p),0)**2)
def qof(p: Nat, z: Real) -> Real: return qrng(p,0)+z*(qrng(p,1)-qrng(p,0))
def Lx(p: Nat, j: Nat, x: Real, q: Real) -> Real: return sum(Tc(0,a,x)*(Pm(p,j,a)-nuco(p,j,a)*q) for a in range(dim(p,0,0)+1))
def Lq(p: Nat, j: Nat, t: Real, q: Real) -> Real: return Lx(p,j,(t-trng(p,0))/(trng(p,1)-trng(p,0)),q)+((q-t)*kref()/2-targ(seg(p)) if j==0 else 0)
def Le(p: Nat, e: Nat, j: Nat, z: Real) -> Real: return Lq(p,j,lam(p,e)*qof(p,z),qof(p,z)) if e<2 else Lq(p,j,lam(p,z)*qof(p,e-2),qof(p,e-2))
@table(nlev(), npc(), 4, nEm(), nG())
def Ln(l: Nat, p: Nat, e: Nat, i: Nat, j: Nat) -> Real: return Le(p,e,j,node(nE(l,p),i)) if e<nedge(p) and i<=nE(l,p) else 0
@table(nlev(), npc(), 4, nG())
def Rn(l: Nat, p: Nat, e: Nat, j: Nat) -> Real: return 3*Res(p,j)+(1/gain(dim(p,0,0)+1,nE(l,p))-1)*sum(abs(Ln(l,p,e,i+1,j)-Ln(l,p,e,i,j)) for i in range(nE(l,p)))/2
assert 3<nG() and all(0<om(j) for j in range(nG())) and Hg(0)<=0.03 and all(1<first(g) and first(g)<npc() and seg(first(g))==g for g in range(nseg()))
assert all(p<2 or nP(p)==nG() and (qmax()<=qrng(p,1) or p<nxt(p) and nxt(p)<npc() and qrng(nxt(p),0)<=qrng(p,1) and targ(seg(nxt(p)))<=targ(seg(p)) and crng(seg(nxt(p)),0)**2<=crng(seg(p),0)**2 and crng(seg(p),1)**2<=crng(seg(nxt(p)),1)**2) and 0<=qrng(p,0) and trng(p,0)<trng(p,1) and trng(p,0)<=crng(seg(p),0)**2*qrng(p,0) and crng(seg(p),1)**2*qrng(p,1)<=trng(p,1) and all(6*dim(p,0,0)+6<5*nE(l,p) for l in range(nlev())) and all(Het(p,j)<=Hg(j) and all(gain(dim(p,0,0),nn(p,0))*Res(p,j)>=sum(dmu(k)*abs(sum(Tc(0,a,node(nn(p,0),i))*P0(p,j,a,k) for a in range(dim(p,0,0)+1))) for k in range(dim(p,0,2)+2)) for i in range(nn(p,0)+1)) for j in range(nG())) for p in range(npc()))
# The last step of each bound.
def alpha() -> Real: ...
def zb(i0: Nat, i1: Nat) -> Real: ...
def Ci(x: Real) -> Real: return sum(Tc(0,b,0)*sum(sum(tc(a,j)*(2*x-1)**(j+1)/(2*(j+1)) for j in range(a+1))*Pw(0,0,2,0,a,b,1) for a in range(dim(0,0,0)+1)) for b in range(dim(0,0,1)-coff(0,2)%64+1))-2*Res(0,2)*x
def zs(g: Nat) -> Real: return qrng(first(g),0)/(zb(g,1)-zb(g,0))
def zw(g: Nat, k: Nat) -> Real: return zs(g)*zb(g,1) if k==0 else -zs(g)*zb(g,0)
assert 0<nseg() and (side()==0 and all(abs(mf(k,1)-mu(k))<=dmu(k) for k in range(nM()+2)) and crng(0,0)==1 and crng(0,1)==1 and qrng(first(0),0)==0 and qmax()==1 and kmax()==1 or side()==1 and 1<npc() and nP(0)==4 and nP(1)==nM()+4 and trng(0,0)==0 and trng(0,1)==1 and trng(1,0)==1 and trng(1,1)==1 and 1-mu(0)+dmu(0)<=qmax() and all(abs(PP(1,0,k+2,0,0,1,0,1)-mu(k))+2*Res(1,k+2)<dmu(k) for k in range(nM()+2)) and all(abs(PP(0,0,3,0,0,node(nn(0,0),i),0,1)-alpha())<=gain(dim(0,0,0),nn(0,0))*Res(0,3) for i in range(nn(0,0)+1)) and dim(0,1,0)==0 and dim(1,1,0)==0 and dim(1,1,1)==dim(0,1,1) and dim(1,1,2)==dim(0,1,2) and coff(1,nP(1))==coff(0,nP(0)))
assert all(p<2 or dim(p,0,2)<=nM() for p in range(npc()))
# Decoding of the data. The proof does not look inside any function of this section.
def nR() -> Nat: ...
def ncert() -> Nat: ...
def npat() -> Nat: ...
def nlad() -> Nat: ...
def nfun() -> Nat: ...
def nstep() -> Nat: ...
def mJ() -> Nat: ...
def mV() -> Nat: ...
def mT() -> Nat: ...
def mD() -> Nat: ...
def nmon() -> Nat: ...
def ncoef() -> Nat: ...
def nref() -> Nat: ...
def wd(i0: Nat, i1: Nat) -> Nat: ...
def nN(i0: Nat) -> Nat: ...
def nT(i0: Nat) -> Nat: ...
def dK(i0: Nat) -> Nat: ...
def nW(i0: Nat) -> Nat: ...
def mU(i0: Nat, i1: Nat) -> Nat: ...
def pole(i0: Nat, i1: Nat) -> Nat: ...
def pr(i0: Nat, i1: Nat, i2: Nat) -> Nat: ...
def kd(i0: Nat, i1: Nat) -> Nat: ...
def ncs(i0: Nat, i1: Nat) -> Nat: ...
def ncls() -> Nat: ...
def zo(i0: Nat, i1: Nat) -> Nat: ...
def quant(i0: Nat) -> Nat: ...
def kxs(i0: Nat) -> Nat: ...
def pc(i0: Nat) -> Nat: ...
def plev(i0: Nat) -> Nat: ...
def nd(i0: Nat) -> Nat: ...
def lp(i0: Nat, i1: Nat) -> Nat: ...
def fl(i0: Nat) -> Nat: ...
def kind(i0: Nat) -> Nat: ...
def fnew(i0: Nat) -> Nat: ...
def fold(i0: Nat) -> Nat: ...
def ends(i0: Nat) -> Nat: ...
def nrs(i0: Nat) -> Nat: ...
def refs(i0: Nat, i1: Nat) -> Nat: ...
def cd(i0: Nat, i1: Nat) -> Nat: ...
def wo(i0: Nat, i1: Nat) -> Nat: ...
def nball() -> Nat: ...
def ntref() -> Nat: ...
def bpd(i0: Nat) -> Nat: ...
def tn(i0: Nat) -> Nat: ...
def trs(i0: Nat) -> Nat: ...
def lr(i0: Nat) -> Real: ...
def rho(i0: Nat, i1: Nat, i2: Nat) -> Real: ...
def Tx(i0: Nat, i1: Nat, i2: Nat) -> Real: ...
def zeta(i0: Nat, i1: Nat) -> Real: ...
def aco(i0: Nat, i1: Nat) -> Real: ...
def eps(i0: Nat, i1: Nat) -> Real: ...
def ze(i0: Nat, i1: Nat) -> Real: ...
def tmu(i0: Nat) -> Real: ...
def bas(i0: Nat, i1: Nat, i2: Nat, i3: Nat) -> Real: ...
def Ds(i0: Nat, i1: Nat) -> Real: ...
def hs(i0: Nat, i1: Nat, i2: Nat) -> Real: ...
def cen(i0: Nat, i1: Nat) -> Real: ...
def rad(i0: Nat, i1: Nat) -> Real: ...
def Lb(i0: Nat, i1: Nat) -> Real: ...
def kap(i0: Nat, i1: Nat) -> Real: ...
def pv(i0: Nat, i1: Nat) -> Real: ...
def fcs(i0: Nat) -> Real: ...
def fb(i0: Nat) -> Real: ...
def fsg(i0: Nat) -> Real: ...
def mus(i0: Nat) -> Real: ...
def rnd(i0: Nat) -> Real: ...
@table(ncert())
def mo(c: Nat) -> Nat: return 0 if c==0 else mo(c-1)+nN(c-1)
@table(ncert())
def tof(c: Nat) -> Nat: return 0 if c==0 else tof(c-1)+nT(c-1)
@table(nmon())
def keys(g: Nat) -> Nat: return (sum(kd(b,g)*256**b for b in range(7))+(0 if g==0 else keys(g-1)))%2**56
def key(c: Nat, i: Nat) -> Nat: return keys(mo(c)+i)
def search(c: Nat, n: Nat, i: Nat, e: Nat, f: Nat) -> Nat: return i if f==0 else search(c,n,i+2**(f-1) if i+2**(f-1)<e and key(c,i+2**(f-1))<=n else i,e,f-1)
@table(ncert(), 2)
def lg(c: Nat, o: Nat) -> Nat: return sum(1 if 2**f<(nT(c) if o==0 else nN(c)) else 0 for f in range(24))
def look(c: Nat, n: Nat) -> Nat:
    i=search(c,n,nT(c),nN(c),lg(c,1))
    j=i if key(c,i)==n else search(c,n,0,nT(c),lg(c,0))
    return j if key(c,j)==n else nN(c)
def exf(n: Nat, p: Nat, f: Nat) -> Nat: return 0 if f==0 else 1+exf(n//p,p,f-1) if 1<p and n%p==0 else 0
def prv(c: Nat, v: Nat) -> Nat: return pr(c,0,v) if v<wd(c,0) else pr(c,1,v-wd(c,0))
def dvs(c: Nat, n: Nat, u: Nat, v: Nat) -> Nat:
    e=1+exf(n,prv(c,v-1),64)
    return 1 if v==0 else 1 if u==0 else prv(c,v-1)**(u%e)*dvs(c,n,u//e,v-1)
def ndv(c: Nat, n: Nat) -> Nat: return prod(1+exf(n,prv(c,v),64) for v in range(wd(c,0)+wd(c,1)))
def cumt(c: Nat, i: Nat, v: Nat) -> Nat: return sum(exf(key(c,i),pr(c,1,u),64) for u in range(v))
@table(ncert(), mT())
def tdeg(c: Nat, i: Nat) -> Nat: return cumt(c,i,wd(c,1)) if i<nT(c) else 0
@table(ncert(), mT(), 12)
def fv(c: Nat, i: Nat, k: Nat) -> Nat: return sum(1 if cumt(c,i,v+1)<=k else 0 for v in range(wd(c,1))) if k<tdeg(c,i) else 0
@table(2*nmon())
def cof(g: Nat) -> Nat: return 0 if g==0 else cof(g-1)+ncs((g-1)%2,(g-1)//2)
def bsn(n: Nat, f: Nat, x: Real) -> Nat: return n if f==0 else bsn(n+2**(f-1) if n+2**(f-1)<x else n,f-1,x)
def toN(x: Real) -> Nat: return 2*bsn(0,63,abs(x)*2**58+0.49173)+(1 if x<1.3e-19 else 0)
def bse(n: Nat, f: Nat, x: Real) -> Nat: return n if f==0 else bse(n*2**2**(f-1) if n*2**2**(f-1)<x else n,f-1,x)
def zadd(a: Nat, n: Nat) -> Nat: return a+n//2 if n%2==0 else a-(n//2+1)
@table(ncoef())
def cfs(g: Nat) -> Nat: return sum(cd(b,g)*256**b for b in range(6))
@table(nmon())
def mc(g: Nat) -> Nat: return 0 if g==0 else mc(g-1)+(1 if g==mo(mc(g-1))+nN(mc(g-1)) else 0)
@table(nmon())
def den(g: Nat) -> Nat: return 1+quant(mc(g))//kxs(g)//(3+sum(exf(keys(g),pr(mc(g),0,l),64)*wo(mc(g),l) for l in range(wd(mc(g),0))))
def ncf(c: Nat, s: Nat, i: Nat) -> Nat: return ncs(s,mo(c)+i)
def kx(c: Nat, s: Nat, i: Nat) -> Nat: return kxs(mo(c)+i) if s==0 else 1
def cfn(c: Nat, s: Nat, i: Nat, k: Nat) -> Nat:
    n=cfs(cof(2*(mo(c)+i)+s)+k)
    return (n+1)//2*2*den(mo(c)+i)+n%2
def tri(n: Nat) -> Nat: return n*(n+1)//2
@table(820)
def tb(q: Nat) -> Nat: return sum(1 if tri(b+1)<=q else 0 for b in range(40))
def mC(c: Nat) -> Nat: return tri(wd(c,0)+wd(c,1))-1
def vof(c: Nat, q: Nat, e: Nat) -> Nat: return zo(c,tb(q) if e==0 else q-tri(tb(q)))
def top(c: Nat, n: Nat, r: Nat) -> Nat: return 0 if r==0 else r if n%prv(c,zo(c,r))==0 else top(c,n,r-1)
def guess(c: Nat, n: Nat) -> Nat:
    a=top(c,n,wd(c,0)+wd(c,1)-1)
    return tri(a)+top(c,n//prv(c,zo(c,a)),a)
def cls(c: Nat, s: Nat, i: Nat, d: Nat) -> Nat: return s+2*(d if 2*d<ncls() else ncls()//2-2+d%2)
def bco(c: Nat, q: Nat, k: Nat, a: Nat) -> Real: return bas(dK(c),q,k,a)/4
def Dc(c: Nat, i: Nat, j: Nat) -> Real: return Ds(j,tof(c)+i)
def hco(c: Nat, i: Nat, k: Nat) -> Real: return hs(c,fv(c,i,0),k) if tdeg(c,i)<2 else 0
def nh(c: Nat, i: Nat) -> Nat: return dK(c) if tdeg(c,i)<2 else 0
@table(nfun())
def fof(f: Nat) -> Nat: return 0 if f==0 else fof(f-1)+nd(fl(f-1))+2
def fc(f: Nat, a: Nat) -> Real: return fcs(fof(f)+a-1) if 0<a and a<nd(fl(f))+3 else 0
@table(nstep())
def fmax(k: Nat) -> Nat: return 0 if k==0 else fmax(k-1)+fnew(k)
def ff(k: Nat) -> Nat: return fmax(k)-fold(k)
@table(nstep())
def upto(k: Nat) -> Nat: return zadd(0 if k==0 else upto(k-1),ends(k))
@table(nstep())
def ib(k: Nat) -> Nat: return 0 if k==0 else ib(k-1)+kind(k-1)//3
def bsr(s: Nat, i: Nat, f: Nat) -> Nat: return i if f==0 else bsr(s,i+2**(f-1) if i+2**(f-1)<nstep() and ib(i+2**(f-1))<=s else i,f-1)
@table(nball())
def bk(s: Nat) -> Nat: return bsr(s,0,22)
@table(nball())
def bp(s: Nat) -> Nat: return zadd(0 if s==0 else bp(s-1),bpd(s))
def spat(k: Nat) -> Nat: return bp(ib(k))
def nr(k: Nat) -> Nat: return tn(spat(k)) if kind(k)==3 else nrs(k)
@table(2, nstep())
def rof(e: Nat, k: Nat) -> Nat: return 0 if k==0 else rof(e,k-1)+(nrs(k-1)+2*e if kind(k-1)==2 else 0)
@table(2, npat())
def pof(e: Nat, p: Nat) -> Nat: return 0 if p==0 else pof(e,p-1)+(tn(p-1) if e==0 else tn(p-1)//2+2*wd(pc(p-1),1))
@table(ntref())
def tref(g: Nat) -> Nat: return zadd(0 if g==0 else tref(g-1),trs(g))
@table(nref())
def rfs(g: Nat) -> Nat: return sum(refs(b,g)*256**b for b in range(3))
def ref(k: Nat, r: Nat) -> Nat: return tref(pof(0,spat(k))+r) if kind(k)==3 else k-rfs(rof(0,k)+r)
def mult(k: Nat, r: Nat) -> Real: return abs(tmu(pof(1,spat(k))+r) if kind(k)==3 else mus(rof(1,k)+r))
def tl(k: Nat, v: Nat, e: Nat) -> Real: return tmu(pof(1,spat(k))+nr(k)//2+2*v+e)
# Trial functions for one spin in the baths of certificate c. Variables of sort 0 are memories, of sort 1 parameters; a monomial is a product of primes.
assert 0<ncert()
# Fixed-point numbers, with the sign in the lowest bit.
ulp=1/real(2)**58
def vl(n: Nat) -> Real: return real(n//2)*ulp if n%2==0 else -(real(n//2)*ulp)
def enc(t: Nat, n: Nat) -> Nat: return 2*(t-2*n) if 2*n<=t else 2*(2*n-t)+1
def uf(a: Nat, b: Nat) -> Nat: return a//536870912*(b//536870912)+(a//536870912*(b%536870912)+a%536870912*(b//536870912)+a%536870912*(b%536870912)//536870912)//536870912
def um(a: Nat, b: Nat) -> Nat: return uf(a//2,b//2)
def un(a: Nat, b: Nat) -> Nat: return um(a,b)*((a%2+b%2)%2)
def nadd(a: Nat, b: Nat) -> Nat: return enc(a//2+b//2,a//2*(a%2)+b//2*(b%2))
def cf(c: Nat, s: Nat, i: Nat, k: Nat) -> Real: return kx(c,s,i)*vl(cfn(c,s,i,k))
@table(nR())
def rate(i: Nat) -> Real: return exp(lr(i))
@table(nR(), nR())
def Pd(i: Nat, s: Nat) -> Real: return 1 if s==0 else 0 if i<s else Pd(i,s-1)*(1-1/rate(s-1)*rate(i))
def pl(c: Nat, k: Nat) -> Real: return rate(pole(c,k))
@table(ncert(), mJ()+1, mJ(), mJ())
def GJ(c: Nat, s: Nat, i: Nat, j: Nat) -> Real: return 0 if not (i<wd(c,0) and j<wd(c,0) and s<=wd(c,0)) else Tx(c,i,j) if s==0 else (0 if i==s-1 or j==s-1 else GJ(c,s-1,i,j))+(1 if i==s-1 else GJ(c,s-1,i,s-1))*(1 if j==s-1 else -GJ(c,s-1,s-1,j))/GJ(c,s-1,s-1,s-1)
def Ri(c: Nat, o: Nat, k: Nat, j: Nat) -> Real: return GJ(c,wd(c,0),k,j) if o==0 else rho(c,k,j)/pl(c,k)
def Am(c: Nat, o: Nat, l: Nat, j: Nat) -> Real: return sum(Tx(c,l,k)*pl(c,k)*Ri(c,o,k,j) for k in range(wd(c,0)))*(2*real(o)-1)
def mZ(c: Nat) -> Real: return sum(zeta(c,k)*rho(c,k,0) for k in range(wd(c,0)))
def aa(c: Nat, w: Real) -> Real: return sum(aco(c,k)*Tc(0,k,w) for k in range(min(dK(c),nK()//2)+1))
def lnr(c: Nat, o: Nat, j: Nat, w: Real, m: Real, a: Real) -> Real: return m**(2*o)*sum((1-a*zeta(c,k))*Ri(c,o,k,j) for k in range(wd(c,0)))-(w+mZ(c)*(1+(a+0.5)**2)/4 if o==1 and j==0 else 0)
def hb(c: Nat, k: Nat, w: Real) -> Real: return 2*Tc(0,k%dK(c),w)+w*Tc(1,k%dK(c),w)
def tkey(c: Nat, o: Nat, a: Nat, b: Nat) -> Nat: return key(c,a)*key(c,b) if o==2 else key(c,a)//pr(c,0,b%wd(c,0))*pr(c,o,b//wd(c,0))
def nB(c: Nat, o: Nat) -> Nat: return nN(c) if o==2 else wd(c,o)*wd(c,0)
def dR(c: Nat) -> Nat: return max(dK(c)+2,nK())+dK(c)+3
@table(17, 129, 32)
def Tn(n: Nat, i: Nat, k: Nat) -> Real: return Tc(0,k,node(8*n,i)) if 0<n and i<=8*n else 0
@table(17, 129, nG())
def Gn(n: Nat, i: Nat, j: Nat) -> Real: return gj(j,node(8*n,i)) if 0<n and i<=8*n else 0
@table(ncert(), mV(), mV())
def CC(c: Nat, u: Nat, v: Nat) -> Real: return sum(rho(c,k,u)*sum(rho(c,l,v)*(2/(pl(c,k)+pl(c,l))) for l in range(wd(c,0))) for k in range(wd(c,0))) if u<wd(c,1) and v<wd(c,1) else 0
assert all(pr(c,1,0)==1 and all(o==1 and j==0 or 2<=pr(c,o,j) and all(d<2 or pr(c,o,j)%d!=0 for d in range(pr(c,o,j))) and all(p==o and i==j or pr(c,p,i)%pr(c,o,j)!=0 for p in range(2) for i in range(wd(c,p))) for o in range(2) for j in range(wd(c,o))) for c in range(ncert()))
assert all(all(pole(c,k)<nR() and 0<abs(GJ(c,k,k,k)) and 0<=zeta(c,k)*rho(c,k,0) and (side()==0 or zeta(c,k)==0) and all(v==0 or zeta(c,k)*rho(c,k,v)==0 for v in range(wd(c,1))) for k in range(wd(c,0))) and mZ(c)<=1 and sum(abs(CC(c,u,v)) for u in range(wd(c,1)) for v in range(wd(c,1)))<=100 and 0<wd(c,1) and 0<dK(c) and 6*dR(c)<5*(8*nW(c)) and all(0<eps(c,v) and 0<ze(c,v) for v in range(wd(c,1))) and nT(c)<=nN(c) and all(key(c,i)==prod(pr(c,1,fv(c,i,k)) for k in range(tdeg(c,i))) and all(fv(c,i,k)<wd(c,1) for k in range(tdeg(c,i))) for i in range(nT(c))) and all(look(c,pr(c,o,j))<nN(c) and key(c,look(c,pr(c,o,j)))==pr(c,o,j) for o in range(2) for j in range(wd(c,o))) for c in range(ncert()))
def L1(c: Nat, l: Nat, v: Nat) -> Real:
    @table(wd(c,0))
    def a(k: Nat) -> Real: return Tx(c,l,k)*rho(c,k,v)
    return sum(abs(sum(a(k)*Pd(pole(c,k),s) for k in range(wd(c,0))))/rate(s) for s in range(nR()))
# A monomial is at most its class, a product of two variables, and that is at most a quadratic form Wt in the parameters.
@table(ncert(), mJ()+mV(), mV())
def Lz(c: Nat, a: Nat, v: Nat) -> Real: return 0 if not v<wd(c,1) else L1(c,a,v) if a<wd(c,0) else 1 if a-wd(c,0)==v else 0
def cvr(c: Nat, q: Nat, e: Nat) -> Nat: return vof(c,q,e)%(wd(c,0)+wd(c,1))
def ck(c: Nat, q: Nat) -> Nat: return prv(c,cvr(c,q,0))*prv(c,cvr(c,q,1))
def cq(c: Nat, n: Nat) -> Nat:
    q=guess(c,n)
    return q if q<=mC(c) and n%ck(c,q)==0 else 0
@table(ncert(), tri(mJ()+mV()), mV())
def Wt(c: Nat, q: Nat, v: Nat) -> Real: return sum(Lz(c,cvr(c,q,e),v)*Lz(c,cvr(c,q,1-e),u)*ze(c,u) for e in range(2) for u in range(wd(c,1)))/(2*ze(c,v)) if q<=mC(c) and v<wd(c,1) else 0
def cert(c: Nat) -> Nat:
    J=wd(c,0)
    N=nN(c)
    @table(N, J)
    def ex(i: Nat, l: Nat) -> Nat: return exf(key(c,i),pr(c,0,l),64)
    @table(2, mU(c,0))
    def A1(o: Nat, b: Nat) -> Real: return Am(c,o,b%J,b//J) if b<nB(c,o) else 0
    @table(2, mU(c,2), mU(c,0))
    def AE(o: Nat, e: Nat, b: Nat) -> Real: return e*A1(o,b)
    @table(3, N)
    def nc(o: Nat, i: Nat) -> Nat: return min(ndv(c,key(c,i)),mU(c,0)) if o==2 else nB(c,o)
    def src(i: Nat, d: Nat) -> Nat:
        b=look(c,d)
        return look(c,key(c,i)//d) if b<N and 0<ncf(c,1,b) else N
    def live(a: Nat) -> Nat: return a if a<N and 0<ncf(c,0,a)+ncf(c,1,a) else N
    @table(3, N, mU(c,0))
    def ca(o: Nat, i: Nat, u: Nat) -> Nat: return N if nc(o,i)<=u else src(i,dvs(c,key(c,i),u,J+wd(c,1))) if o==2 else live(look(c,key(c,i)//pr(c,o,u//J)*pr(c,0,u%J))) if key(c,i)%pr(c,o,u//J)==0 and 1e-25<abs(A1(o,u)) else N
    @table(3, N)
    def cnt(o: Nat, i: Nat) -> Nat: return min(mU(c,1),sum(1 if ca(o,i,u)<N else 0 for u in range(nc(o,i))))
    @table(3, N, mU(c,0))
    def rk(o: Nat, i: Nat, u: Nat) -> Nat: return sum(1 if ca(o,i,v)<N else 0 for v in range(u)) if ca(o,i,u)<N else 9999
    def sel(o: Nat, i: Nat, k: Nat) -> Nat: return sum(u if rk(o,i,u)==k else 0 for u in range(nc(o,i)))
    @table(3, N, mU(c,1))
    def la(o: Nat, i: Nat, k: Nat) -> Nat: return ca(o,i,sel(o,i,k)) if k<cnt(o,i) else 0
    @table(3, N, mU(c,1))
    def lb(o: Nat, i: Nat, k: Nat) -> Nat: return (look(c,key(c,i)//key(c,la(o,i,k))) if o==2 else sel(o,i,k)) if k<cnt(o,i) else 0
    def ps(o: Nat, i: Nat, b: Nat) -> Nat: return sum(k if lb(o,i,k)==b else 0 for k in range(cnt(o,i))) if o==2 else rk(o,i,b)
    def mt(o: Nat, a: Nat, b: Nat, i: Nat) -> Nat: return 1 if i<N and ps(o,i,b)<cnt(o,i) and la(o,i,ps(o,i,b))==a and lb(o,i,ps(o,i,b))==b else 0
    nC=mC(c)+1
    @table(N)
    def cl(i: Nat) -> Nat: return cq(c,key(c,i))
    @table(nC, nC)
    def mg(p: Nat, q: Nat) -> Nat: return cq(c,ck(c,p)*ck(c,q))
    @table(2, N, J*max(J,wd(c,1)))
    def lc(o: Nat, a: Nat, b: Nat) -> Nat: return nC if nB(c,o)<=b or ex(a,b%J)==0 or mt(o,a,b,look(c,tkey(c,o,a,b)))==1 else cq(c,tkey(c,o,a,b))
    @table(2, wd(c,1), N)
    def lw(o: Nat, v: Nat, a: Nat) -> Real: return sum(0 if lc(o,a,b)==nC else abs(AE(o,ex(a,b%J),b))*Wt(c,lc(o,a,b),v) for b in range(nB(c,o)))
    @table(2, wd(c,1), N)
    def ld(o: Nat, v: Nat, a: Nat) -> Nat: return bse(1,6,62.9/(lw(o,v,a)+1e-20))
    @table(2, wd(c,1), N)
    def lu(o: Nat, v: Nat, a: Nat) -> Nat: return bsn(0,6 if 1<ld(o,v,a) else 30,lw(o,v,a)*ld(o,v,a)+0.013)+1
    @table(2, mU(c,0))
    def ka(o: Nat, b: Nat) -> Nat: return bsn(0,30,abs(A1(o,b))*mU(c,2)/31+0.013)+1
    @table(2, mU(c,2), mU(c,0))
    def AN(o: Nat, e: Nat, b: Nat) -> Nat: return toN(AE(o,e,b)/ka(o,b)) if b<nB(c,o) else 0
    @table(2, N, J*max(J,wd(c,1)))
    def an(o: Nat, i: Nat, k: Nat) -> Nat: return AN(o,ex(la(o,i,k),lb(o,i,k)%J),lb(o,i,k)) if k<cnt(o,i) else 0
    def ae(o: Nat, i: Nat, k: Nat) -> Real: return AE(o,ex(la(o,i,k),lb(o,i,k)%J),lb(o,i,k))
    @table(2, N)
    def dx(s: Nat, i: Nat) -> Real: return kx(c,s,i)*sum(abs(vl(cfn(c,s,i,k)))*ulp+ulp for k in range(ncf(c,s,i)))
    @table(2, 2)
    def rd(o: Nat, s: Nat) -> Real: return sum(dx(s,la(o,i,k))*abs(ae(o,i,k))+2*(kx(c,s,la(o,i,k))*ka(o,lb(o,i,k)))*ulp for i in range(N) for k in range(cnt(o,i)))+N*ulp
    @table(2, 2, wd(c,1))
    def l0(o: Nat, s: Nat, v: Nat) -> Real: return sum((dx(s,a)*abs(lw(o,v,a))+kx(c,s,a)*ulp) for a in range(N))+(rd(o,s) if v==0 else 0)
    rb=sum(dx(1,i) for i in range(N))
    rp=sum(cnt(2,i)*ulp for i in range(N))
    @table(nC, N//256+1)
    def blk(q: Nat, b: Nat) -> Nat: return sum(1 if cl(256*b+i)==q else 0 for i in range(min(256,N-256*b)))
    @table(nC, N//256+2)
    def cum(q: Nat, b: Nat) -> Nat: return sum(blk(q,a) for a in range(b))
    @table(N)
    def plc(i: Nat) -> Nat: return cum(cl(i),i//256)+sum(1 if cl(i-1-a)==cl(i) else 0 for a in range(i%256))
    @table(nC)
    def sz(q: Nat) -> Nat: return cum(q,N//256+1)
    def inb(q: Nat, k: Nat, b: Nat) -> Nat: return b+sum(i if cl(b+i)==q and plc(b+i)==k else 0 for i in range(min(256,N-b)))
    @table(nC, N)
    def mem(q: Nat, k: Nat) -> Nat: return inb(q,k,sum(256 if cum(q,b+1)<=k else 0 for b in range(N//256))) if k<sz(q) else 0
    @table(N)
    def yd(i: Nat) -> Nat: return sum(ex(i,l) for l in range(J))
    @table(2, J+wd(c,1))
    def ix(o: Nat, j: Nat) -> Nat: return look(c,pr(c,o,j%wd(c,o)))
    @table(N)
    def sp(i: Nat) -> Nat: return nT(c)-i+sum(1 if ix(o,j)==i else 0 for o in range(2) for j in range(wd(c,o)))
    def atw(n: Nat, w: Real, m: Real) -> Nat:
        @table(ncls(), dK(c)+1)
        def bw(q: Nat, k: Nat) -> Real: return sum(bco(c,q,k,a)*Tn(nW(c),n,a) for a in range(dK(c)+1))
        @table(dK(c))
        def hw(k: Nat) -> Real: return hb(c,k,w)
        aw=aa(c,w)
        @table(2, J+wd(c,1))
        def ln(o: Nat, j: Nat) -> Real: return lnr(c,o,j%wd(c,o),w,m,aw)
        @table(2, ncls(), dK(c)+1)
        def bn(e: Nat, q: Nat, k: Nat) -> Nat: return toN(m**e*bw(q,k))
        def xc(s: Nat, i: Nat, e: Nat, q: Nat) -> Nat: return enc(sum(um(cfn(c,s,i,k),bn(e,q,k)) for k in range(ncf(c,s,i))),sum(un(cfn(c,s,i,k),bn(e,q,k)) for k in range(ncf(c,s,i))))
        @table(2, N)
        def X(s: Nat, i: Nat) -> Nat: return xc(s,i,(s+yd(i))%2,cls(c,s,i,yd(i)))
        def op(o: Nat, s: Nat, i: Nat) -> Nat: return enc(sum(kx(c,s,la(o,i,k))*ka(o,lb(o,i,k))*um(X(s,la(o,i,k)),an(o,i,k)) for k in range(cnt(o,i))),sum(kx(c,s,la(o,i,k))*ka(o,lb(o,i,k))*un(X(s,la(o,i,k)),an(o,i,k)) for k in range(cnt(o,i))))
        def sc(o: Nat, i: Nat) -> Real: return sum(ln(o,j) if ix(o,j)==i else 0 for j in range(wd(c,o)))+(m**(o+1)*sum(hco(c,i,k)*hw(k) for k in range(nh(c,i)))+sum(Dc(c,i,j)*Gn(nW(c),n,j) for j in range(o*nG())) if i<nT(c) else 0)
        @table(2, N)
        def sn(o: Nat, i: Nat) -> Nat: return 0 if sp(i)==0 else toN((2*real(o)-1)*sc(1-o,i))
        @table(2, N)
        def U(o: Nat, i: Nat) -> Nat: return nadd(op(o,0,i),sn(o,i))
        w2=w**2
        wp=w**min(c,1)
        wq=wp*w
        @table(2)
        def pw(o: Nat) -> Real: return wq if o==0 else w2+wq*m
        @table(N, 2)
        def pa(i: Nat, o: Nat) -> Nat: return sum(um(U(o,la(2,i,k)),X(1,lb(2,i,k))) for k in range(cnt(2,i)))
        def pd(o: Nat, i: Nat) -> Nat: return nadd(enc(pa(i,o),sum(un(U(o,la(2,i,k)),X(1,lb(2,i,k))) for k in range(cnt(2,i)))),op(o,1,i))
        def res(i: Nat, u: Real, h: Real) -> Real: return abs(vl(U(0,i))+m*u+w2*h)+wp*abs(w*(u+vl(pd(0,i))-m*h)-vl(nadd(X(1,i),X(1,i))))
        @table(N)
        def ei(i: Nat) -> Real: return res(i,vl(U(1,i)),vl(pd(1,i)))-(pw(0)*pa(i,0)+pw(1)*pa(i,1))*ulp
        @table(2, nC)
        def Su(o: Nat, q: Nat) -> Real: return sum(U(o,mem(q,k))//2 for k in range(sz(q)))*ulp
        @table(nC)
        def Sb(q: Nat) -> Real: return sum(X(1,mem(q,k))//2 for k in range(sz(q)))*ulp
        @table(nC)
        def Se(q: Nat) -> Real: return sum(ei(mem(q,k)) for k in range(sz(q)))
        nb=sum(X(1,i)//2 for i in range(N))*ulp+rb
        def lo(o: Nat, s: Nat, v: Nat) -> Real: return sum(kx(c,s,a)*(X(s,a)//2*lu(o,v,a)//ld(o,v,a)) for a in range(N))*ulp+l0(o,s,v)
        @table(wd(c,1), nC)
        def Sw(v: Nat, p: Nat) -> Real: return sum(Sb(q)*Wt(c,mg(p,q),v) for q in range(nC))
        def lq(o: Nat, v: Nat) -> Real: return lo(o,0,v)*nb+lo(o,1,v)+sum(Su(o,p)*Sw(v,p) for p in range(nC))+(sum(U(o,i)//2 for i in range(N))*ulp*rb+rp if v==0 else 0)
        def rnd_ok(z: Nat) -> Nat: return 1 if all(abs(m**e*bw(q,k)-vl(bn(e,q,k)))<=ulp for e in range(2) for q in range(ncls()) for k in range(dK(c)+1)) and all(X(o,i)//2<=2**58 and (sp(i)==0 or abs((2*real(o)-1)*sc(1-o,i)-vl(sn(o,i)))<=ulp) for o in range(2) for i in range(z)) else 0
        return 1 if rnd_ok(N)==1 and all((1.42-0.42*w)*(sum(Se(p)*Wt(c,p,v) for p in range(nC))+lo(0,0,v)+(m+wq)*lo(1,0,v)+pw(0)*lq(0,v)+pw(1)*lq(1,v)+(2*wp*rb if v==0 else 0)+eps(c,v)*((1+m)*nb))<=gain(dR(c),8*nW(c))*(0.999*eps(c,v)) for v in range(wd(c,1))) else 0
    def srt(n: Nat) -> Nat: return 1 if ck(c,0)==1 and all(plc(i)<sz(cl(i)) and mem(cl(i),plc(i))==i for i in range(N)) and all(mem(q,k)<N and cl(mem(q,k))==q and plc(mem(q,k))==k for q in range(n) for k in range(sz(q))) else 0
    def fxp(o: Nat, i: Nat) -> Nat: return 1 if ncf(c,o,i)<=dK(c)+1 and cls(c,o,i,yd(i))<ncls() and all(abs(ae(o,i,k)-ka(o,lb(o,i,k))*vl(an(o,i,k)))<=ka(o,lb(o,i,k))*ulp for k in range(cnt(o,i))) and all(abs(lw(o,v,i))<=lu(o,v,i)/ld(o,v,i) for v in range(wd(c,1))) else 0
    def mrg(n: Nat) -> Nat: return 1 if all(mg(cl(la(2,i,k)),cl(lb(2,i,k)))==cl(i) for i in range(n) for k in range(cnt(2,i))) and all(fxp(o,i)==1 for o in range(2) for i in range(n)) else 0
    def ent(o: Nat, i: Nat, k: Nat) -> Nat: return 1 if la(o,i,k)<N and lb(o,i,k)<nB(c,o) and tkey(c,o,la(o,i,k),lb(o,i,k))==key(c,i) and ps(o,i,lb(o,i,k))==k else 0
    return 1 if all(look(c,key(c,i))==i and key(c,i)!=0 and all(key(c,i)%pr(c,0,l)**ex(i,l)==0 and key(c,i)%pr(c,0,l)**(ex(i,l)+1)!=0 for l in range(J)) and all(ent(o,i,k)==1 for o in range(3) for k in range(cnt(o,i))) for i in range(N)) and srt(nC)==1 and mrg(N)==1 and all(atw(n,node(8*nW(c),n),sqrt(1-node(8*nW(c),n)**2))==1 for n in range(8*nW(c)+1)) else 0
# A recursive table runs the certificates one at a time, each on all cores.
@table(1, ncert())
def inturn(f: Nat, c: Nat) -> Nat: return cert(c) if f==0 else inturn(f-1,c)
assert all(all(sum(L1(c,l,v) for v in range(wd(c,1)))<=1 for l in range(wd(c,0))) and inturn(0,c)==1 for c in range(ncert()))
# Patch p bounds the value by a quadratic form QQ on a box of the parameters of a certificate.
def kr(a: Nat, b: Nat) -> Real: return real(1) if a==b else 0
def T0(p: Nat, i: Nat, k: Nat) -> Real: return prod(cen(p,fv(pc(p),i,l)) for l in range(k))
def T1(p: Nat, i: Nat, k: Nat, u: Nat) -> Real:
    v=fv(pc(p),i,k-1)
    return kr(u,0) if k==0 else T1(p,i,k-1,u)*cen(p,v)+(T0(p,i,k-1)*(kr(u,v)-kr(u,0)*cen(p,v)) if u==v or u==0 else 0)
def T2(p: Nat, i: Nat, k: Nat, a: Nat, u: Nat) -> Real:
    v=fv(pc(p),i,k-1)
    return kr(a+u,0) if k==0 else T2(p,i,k-1,a,u)*cen(p,v)+(T1(p,i,k-1,a)*(kr(u,v)-kr(u,0)*cen(p,v)) if u==v or u==0 else 0)
def rem(p: Nat, i: Nat, k: Nat, o: Nat) -> Real:
    v=fv(pc(p),i,k-1)
    return kr(o,0) if k==0 else rem(p,i,k-1,o)*abs(cen(p,v))+rem(p,i,k-1,o-1)*rad(p,v)
def has(c: Nat, i: Nat, k: Nat, u: Nat) -> Nat: return (1-u)+sum(1 if fv(c,i,l)==u else 0 for l in range(k))
@table(npat(), mT())
def jet0(p: Nat, i: Nat) -> Real: return T0(p,i,tdeg(pc(p),i))
def jet1(p: Nat, i: Nat, u: Nat) -> Real: return 0 if has(pc(p),i,tdeg(pc(p),i),u)==0 else T1(p,i,tdeg(pc(p),i),u)
def jet2(p: Nat, i: Nat, a: Nat, u: Nat) -> Real: return 0 if has(pc(p),i,tdeg(pc(p),i),a)==0 or has(pc(p),i,tdeg(pc(p),i),u)==0 else T2(p,i,tdeg(pc(p),i),a,u)
@table(npat(), nG())
def dcen(p: Nat, j: Nat) -> Real: return sum(Dc(pc(p),i,j)*jet0(p,i) for i in range(nT(pc(p))))
@table(npat(), 3, mT())
def rm(p: Nat, o: Nat, i: Nat) -> Real: return rem(p,i,tdeg(pc(p),i),o+1)
@table(npat(), 2, nG())
def dr(p: Nat, o: Nat, j: Nat) -> Real: return sum(rm(p,o,i)*abs(Dc(pc(p),i,j)) for i in range(nT(pc(p))))
@table(npat(), nG(), mV())
def gr(p: Nat, j: Nat, u: Nat) -> Real: return sum(Dc(pc(p),i,j)*jet1(p,i,u) for i in range(nT(pc(p))))-kr(u,0)*dcen(p,j)
def ow(p: Nat, j: Nat) -> Real: return 0 if j==0 else om(j)/(0.9*(0.97-pv(p,2)))
@table(npat())
def r1(p: Nat) -> Real: return sum(dr(p,0,j)*(2*abs(dcen(p,j))+dr(p,0,j))*abs(ow(p,j)) for j in range(nG()))
@table(npat(), nG())
def ub(p: Nat, j: Nat) -> Real: return abs(dcen(p,j))+dr(p,0,j)+kr(j,1)*(abs(pv(p,1))+r1(p))+kr(j,3)*9
@table(npat(), nG())
def qa(p: Nat, j: Nat) -> Real: return Lb(p,j)+2*Lb(p,1)*ow(p,j)*dcen(p,j)
@table(npat(), nG())
def qb(p: Nat, j: Nat) -> Real: return 1/(4*kap(p,j))+Lb(p,1)*ow(p,j)
@table(npat(), mT())
def Pq(p: Nat, i: Nat) -> Real: return sum(qa(p,j)*Dc(pc(p),i,j) for j in range(nG())) if i<nT(pc(p)) else 0
@table(npat(), mT())
def rim(p: Nat, i: Nat) -> Real: return rm(p,2,i)/3*abs(Pq(p,i))+rm(p,1,i)*sum(qb(p,j)*dr(p,0,j)*abs(Dc(pc(p),i,j)) for j in range(nG())) if i<nT(pc(p)) else 0
@table(npat(), mV())
def rwt(p: Nat, v: Nat) -> Real: return sum(rim(p,i)/rad(p,v)**2 if fv(pc(p),i,l)==v else 0 for i in range(nT(pc(p))) for l in range(tdeg(pc(p),i)))
def dmv(p: Nat, a: Nat, u: Nat) -> Real: return kr(u,a)-kr(u,0)*cen(p,a)
def Q0(p: Nat) -> Real: return pv(p,0)-sum(qa(p,j)*dcen(p,j) for j in range(nG()))
@table(npat(), mV(), mV())
def QQ(p: Nat, u: Nat, v: Nat) -> Real: return (Q0(p) if u+v==0 else 0)+(eps(pc(p),u) if u==v else 0)+sum(Pq(p,i)*jet2(p,i,u,v) for i in range(nT(pc(p))))+sum(rwt(p,a)*dmv(p,a,u)*dmv(p,a,v) for a in range(wd(pc(p),1)))+sum(qb(p,j)*gr(p,j,u)*gr(p,j,v) for j in range(nG())) if u<wd(pc(p),1) and v<wd(pc(p),1) else 0
def hub(p: Nat, j: Nat, d: Real) -> Real: return d*min(dr(p,0,j),d*kap(p,j))
def edge(p: Nat, l: Nat, q: Nat, e: Nat) -> Nat:
    r=pv(p,0)-sum(abs(Rn(l,q,e,j))*ub(p,j) for j in range(nG()))
    return 1 if all(sum(dcen(p,j)*Ln(l,q,e,i,j)+hub(p,j,abs(Ln(l,q,e,i,j)-Lb(p,j))) for j in range(nG()))+pv(p,1)*Ln(l,q,e,i,1)+abs(Ln(l,q,e,i,1)-Lb(p,1))*r1(p)<=r for i in range(nE(l,q)+1)) else 0
assert all(Ln(l,p,e,i,3)==1 for l in range(nlev()) for p in range(npc()) for e in range(nedge(p)) for i in range(nE(l,p)+1)) and all(gco(1,k)==0 and gco(3,k)==kr(k,0) for k in range(nK()+1))
assert all(pc(p)<ncert() and plev(p)<nlev() and cen(p,0)==1 and rad(p,0)==0 and all(rad(p,v)+abs(cen(p,v))<=1 for v in range(wd(pc(p),1))) and all(0<kap(p,j) and 0<=qb(p,j) for j in range(nG())) and all(dcen(p,j)==kr(j,0) for j in range(2)) and all(dr(p,0,j)==0 for j in range(2)) and pv(p,2)<=0.6 and sum(abs(Hg(j+1))*ub(p,j+1) for j in range(nG()-1))<=pv(p,2) and sum(ow(p,j)*(dcen(p,j)**2+(ub(p,j)**2 if j==1 or j==3 else 0)) for j in range(nG()))<=pv(p,1) and abs(pv(p,0))+sum(abs(qa(p,j))*dr(p,0,j)+abs(qb(p,j))*dr(p,0,j)**2 for j in range(nG()))<=9 and all(edge(p,plev(p),q,e)==1 for q in range(npc()) for e in range(nedge(q))) for p in range(npat()))
# Branch and bound over baths on the grid of rates. Ladder l gives coordinates: 1, the static weight, a tail, and orthonormal ones.
assert 0<nR() and kmax()<=1 and 0<rnd(0) and all(0<pv(p,3) for p in range(npat())) and 1/rate(0)<=rnd(0)**2 and rate(nR()-1)<=4*rnd(0)**2 and all((1/rate(i+1)-1/rate(i))**4/(128*(1/rate(i))**3)<=(rnd(0)*(1+2*(1/rate(i))))**2 for i in range(nR()-1))
@table(nlad(), mD()+1, nR())
def Bl(l: Nat, j: Nat, i: Nat) -> Real: return 1 if j==0 else Bl(l,j-1,i)*((rate(i)-rate(lp(l,j-1)))/(rate(i)+rate(lp(l,j-1)))) if j<=nd(l) else 0
@table(nR())
def kE(i: Nat) -> Real: return 2/rate(i)
@table(nR(), nR())
def Cp(p: Nat, i: Nat) -> Real: return 2*sqrt(rate(p))/(rate(i)+rate(p))
def Co(l: Nat, a: Nat, i: Nat) -> Real: return 0 if a==0 else kE(i) if a==1 else abs(Bl(l,nd(l),i))*Cp(i,i) if a==2 else Bl(l,a-3,i)*Cp(lp(l,a-3),i)
@table(nfun(), nR())
def Fn(f: Nat, i: Nat) -> Real: return sum(0 if fc(f,a)==0 else fc(f,a)*Co(fl(f),a,i) for a in range(nd(fl(f))+3))
# Fact k says 0 <= fb(k) + fsg(k) * (functional ff(k)), and is available up to step upto(k).
def fvec(k: Nat, a: Nat) -> Real: return fb(k) if a==0 else fsg(k)*fc(ff(k),a)
def linear(k: Nat) -> Nat:
    n=nr(k)
    @table(n)
    def m(r: Nat) -> Real: return mult(k,r)*fsg(ref(k,r))
    m0=mult(k,n)
    m1=mult(k,n+1)
    return 1 if sum(mult(k,r)*fb(ref(k,r)) for r in range(n))+m0+m1*kmax()<=fb(k) and all(sum(m(r)*Fn(ff(ref(k,r)),i) for r in range(n))<=fsg(k)*Fn(ff(k),i)+m0+m1*kE(i) for i in range(nR())) else 0
def bc(s: Nat) -> Nat: return pc(spat(bk(s)))
@table(nball())
def bl(s: Nat) -> Nat: return fl(ff(bk(s)))
@table(nball(), mV(), mD()+3)
def tv(s: Nat, v: Nat, a: Nat) -> Real: return kr(a,0)*tl(bk(s),v,0)+tl(bk(s),v,1)*fvec(ref(bk(s),2*v),a) if v<wd(bc(s),1) else 0
@table(nball(), mJ(), mD()+3)
def rv(s: Nat, j: Nat, a: Nat) -> Real: return sum(rho(bc(s),j,v)*tv(s,v,a) for v in range(wd(bc(s),1)))
@table(nball(), mD(), mD()+3)
def df(s: Nat, j: Nat, a: Nat) -> Real: return kr(a,j+3)-sum(Co(bl(s),j+3,pole(bc(s),i))*rv(s,i,a) for i in range(wd(bc(s),0)))
@table(nball(), mD()+3)
def ta(s: Nat, a: Nat) -> Real: return kr(a,2)+(sum(sum(abs(rho(bc(s),i,v)) for v in range(wd(bc(s),1)))*Co(bl(s),2,pole(bc(s),i)) for i in range(wd(bc(s),0))) if a==0 else 0)
@table(nball(), mV(), mD()+3)
def qv(s: Nat, u: Nat, a: Nat) -> Real: return sum((CC(bc(s),u,v)/4-QQ(spat(bk(s)),u,v))*tv(s,v,a) for v in range(wd(bc(s),1)))
def af(s: Nat, a: Nat) -> Real: return fvec(bk(s),a)+kr(a,1)*0.25*mZ(bc(s))-kr(a,0)*((1+1/pv(spat(bk(s)),3))*rnd(0)**2+1e-11)
def boxed(k: Nat, p: Nat) -> Nat: return 1 if all(ff(ref(k,2*v+1))==ff(ref(k,2*v)) and fsg(ref(k,2*v+1))==-fsg(ref(k,2*v)) and abs(tl(k,v,0)-cen(p,v))<=rad(p,v) and abs(tl(k,v,0)+tl(k,v,1)*(fb(ref(k,2*v))+fb(ref(k,2*v+1)))-cen(p,v))<=rad(p,v) for v in range(wd(pc(p),1))) else 0
assert all(spat(bk(s))<npat() and 2*wd(bc(s),1)<=nr(bk(s)) and all(fl(ff(ref(bk(s),r)))==bl(s) for r in range(nr(bk(s)))) and boxed(bk(s),spat(bk(s)))==1 and psd(nd(bl(s))+3,lambda a,b: af(s,a)*kr(b,0)+1e-11*(kr(a,1)*kr(b,1))+sum(tv(s,u,a)*qv(s,u,b) for u in range(wd(bc(s),1)))-(1+pv(spat(bk(s)),3))/4*(sum(df(s,j,a)*df(s,j,b) for j in range(nd(bl(s))))+ta(s,a)*ta(s,b))-sum(mult(bk(s),r)*(fvec(ref(bk(s),2*r),a)*fvec(ref(bk(s),2*r+1),b)) for r in range(nr(bk(s))//2))) for s in range(nball()))
assert 0<nstep() and all(all(ref(k,r)<k and k<=upto(ref(k,r)) for r in range(nr(k))) and (kind(k)==0 and 0<k and k<=upto(k-1) and fsg(k-1)==0 and fb(k-1)<0 or kind(k)==1 and upto(k)+1<nstep() and k<=upto(k) and ff(upto(k))==ff(k) and fsg(upto(k))==-fsg(k) and fb(upto(k))==-fb(k) and all(upto(k+j)<=upto(k) for j in range(upto(k)-k)) or k+1<nstep() and (kind(k)==2 and linear(k)==1 or ib(k)<nball() and bk(ib(k))==k)) for k in range(nstep()))
# The reference bath of the lower bound is that of certificate 0.
def eref() -> Real: ...
def rr(k: Nat) -> Real: return sum(rho(0,k,v) for v in range(wd(0,1)))
kzr=sum(rr(k)*(2/pl(0,k)) for k in range(wd(0,0)))
@table(nK()+1)
def gk(k: Nat) -> Real: return sum(sum(Dc(0,i,j) for i in range(nT(0)))*gco(j,k) for j in range(nG()))
def Hr(w: Real) -> Real: return sum(hco(0,i,k)*Tc(0,k%dK(0),w) for i in range(nT(0)) for k in range(nh(0,i)))
def lev(g: Nat) -> Real: return sum(gk(k)*mu(k+1)-dmu(k+1)*abs(gk(k)) for k in range(nK()+1))-5*eref()-sum(CC(0,u,v) for u in range(wd(0,1)) for v in range(wd(0,1)))/4 if g==0 else targ(g-1)
def rz(g: Nat) -> Real: return sum(zw(g,k)*(2*kzr-2*sum(rr(l)*(2/(zb(g,k)+pl(0,l))) for l in range(wd(0,0)))+sum(zw(g,l)*(2/(zb(g,k)+zb(g,l))) for l in range(2))) for k in range(2))/4
assert side()==0 or all(0<=rr(k) for k in range(wd(0,0))) and kzr<=kref() and kzr<kmax() and nK()<=nM() and abs(sum(eps(0,v) for v in range(wd(0,1))))<=eref() and all(abs(sum(gk(k)*Tw(0,k,node(8*nW(0),i)) for k in range(nK()+1))-node(8*nW(0),i)-node(8*nW(0),i)**2*(kzr/2+Hr(node(8*nW(0),i))))<=gain(dR(0),8*nW(0))*eref() for i in range(8*nW(0)+1)) and crng(nseg()-1,1)==1 and all(crng(g,0)==(0 if g==0 else crng(g-1,1)) and 0<=crng(g,0) and crng(g,0)<=crng(g,1) and crng(g,1)<=1 and 0<zb(g,0) and zb(g,0)<zb(g,1) and 0<=zs(g) and targ(g)<lev(g)-(crng(g,1)**2-crng(g,0)**2)*abs(rz(g)) for g in range(nseg()))
goal=targ(0) if side()==0 else targ(nseg()-1)+sqrt(alpha()-3*Res(0,3))*(Ci(1)-Ci(0))
assert side()==1 and 1.17071314911<goal
```

The certificate's arrays, by value or by size: side = 1; npc = 56; nP: 56; dim: 56 × 2 × 3; coff: 56 × 74; nG = 16; nK = 14; nM = 32; seg: 56; nxt: 56; first: 32; nseg = 32; nlev = 7; nE: 7 × 56; nEm = 816; nR = 676; ncert = 22; npat = 197; nlad = 217; nfun = 13935; nstep = 16659; nball = 11251; mJ = 15; mV = 10; mD = 19; mT = 800; nmon = 222648; ncoef = 2738246; nref = 16940; ntref = 5308; wd: 22 × 2; nN: 22; nT = [1, 3, 12, 29, 15, 20, 42, 84, 56, 27, 53, 356, 36, 429, 20, 308, 800, 28, 287, 48, 52, 475]; dK = [24, 8, 12, 16, 8, 16, 16, 12, 12, 16, 12, 12, 20, 12, 20, 16, 16, 20, 16, 20, 20, 20]; nW = [16, 16, 14, 15, 14, 15, 15, 11, 11, 14, 11, 10, 16, 9, 16, 10, 11, 15, 10, 13, 12, 11]; mU: 22 × 3; pole: 22 × 15; pr: 22 × 2 × 15; ncs: 2 × 222648; ncls = 16; quant: 22; kxs: 222648; zo: 22 × 21; wo: 22 × 15; pc: 197; plev: 197; nd: 217; lp: 217 × 19; fl: 13935; kind: 16659; fnew: 16659; fold: 16659; bpd: 11251; nrs: 16659; tn: 197; trs: 5308; ends: 16659; kd: 7 × 222648; cd: 6 × 2738246; refs: 3 × 16940; gco: 46 × 15; om: 99; Hg: 16; crng: 42 × 2; targ: 42; mu: 80; dmu: 80; kref = 0.8080229593975793; kmax = 0.8080229603975793; qmax = 0.656432254265371; alpha = 0.343667745734629; zb: 32 × 2; eref = 1.3e-09; bump: 56 × 2; nuco: 56 × 36 × 40; Res: 56 × 36; Het: 56 × 36; Hpx: 56 × 36; Vb: 56 × 2; trng: 56 × 2; ….

## Proof for the lower bound

Comments that start with `-->` or `/->` are Lean's own output: what is new in the first goal and its hypotheses before the next tactic, apart from very long entries. In them, … is a subterm that hasn't changed since that goal or hypothesis was last shown.

```lean
section -- Q.Tame

noncomputable section
namespace QSK
open MeasureTheory ProbabilityTheory Real Finset Filter Matrix Topology

/-! Growth conditions that make all Gaussian integrals exist, and log-sum-exp. -/

section lse
variable {A B : Type*} [Fintype A] [Nonempty A] [Fintype B] [Nonempty B]

def lse (x : A → ℝ) : ℝ := log (∑ a, exp (x a))
def gib (x : A → ℝ) (a : A) : ℝ := exp (x a - lse x)
def mx (x : A → ℝ) : ℝ := ⨆ a, x a

lemma sum_exp_pos (x : A → ℝ) : 0 < ∑ a, exp (x a) := by positivity
lemma exp_lse (x : A → ℝ) : exp (lse x) = ∑ a, exp (x a) := exp_log (sum_exp_pos x)
lemma gib_eq (x : A → ℝ) (a : A) : gib x a = exp (x a) / ∑ a, exp (x a) := by
  rw [gib, exp_sub, exp_lse]
lemma gib_pos (x : A → ℝ) (a : A) : 0 < gib x a := exp_pos _
@[simp] lemma sum_gib (x : A → ℝ) : ∑ a, gib x a = 1 := by
  simp [gib_eq, ← sum_div, (sum_exp_pos x).ne']
lemma le_lse (x : A → ℝ) (a : A) : x a ≤ lse x := by
  rw [← exp_le_exp, exp_lse]
  --> ⊢ rexp (x a) ≤ ∑ a, rexp (x a)
  exact single_le_sum (fun a _ => exp_nonneg (x a)) (mem_univ a)
lemma gib_le (x : A → ℝ) (a : A) : gib x a ≤ 1 := by simp [gib, le_lse]
lemma lse_mono {x y : A → ℝ} (h : ∀ a, x a ≤ y a) : lse x ≤ lse y := by
  unfold lse; gcongr; /-> a : A;  a✝ : a ∈ univ  ⊢ x a ≤ y a -/ apply h
lemma lse_add (x : A → ℝ) (c : ℝ) : lse (fun a => x a + c) = lse x + c := by
  apply exp_injective; /-> ⊢ rexp (lse fun a => x a + c) = rexp (lse x + c) -/ simp [exp_add, exp_lse, sum_mul]
lemma lse_le_add {x y : A → ℝ} {c : ℝ} (h : ∀ a, x a ≤ y a + c) : lse x ≤ lse y + c :=
  (lse_mono h).trans (lse_add _ _).le
lemma lse_le {x : A → ℝ} {c : ℝ} (h : ∀ a, x a ≤ c) : lse x ≤ log (Fintype.card A) + c := by
  simpa [lse] using lse_le_add (x := x) (y := 0) (c := c) (by simpa)
lemma abs_lse_sub {x y : A → ℝ} {c : ℝ} (h : ∀ a, |x a - y a| ≤ c) : |lse x - lse y| ≤ c := by
  have := lse_le_add (x := x) (y := y) (c := c) fun a => by linarith [abs_le.1 (h a)]
  --> this : lse x ≤ lse y + c
  have := lse_le_add (x := y) (y := x) (c := c) fun a => by linarith [abs_le.1 (h a)]
  --> this : lse y ≤ lse x + c
  grind
lemma lse_prod (x : A × B → ℝ) : lse x = lse fun a => lse fun b => x (a, b) := by
  apply exp_injective; /-> ⊢ rexp (lse x) = rexp (lse fun a => lse fun b => x (a, b)) -/ simp [exp_lse, Fintype.sum_prod_type]
lemma lse_comm (x : A → B → ℝ) : lse (fun a => lse (x a)) = lse fun b => lse (x · b) := by
  apply exp_injective; simp only [exp_lse]; /-> ⊢ ∑ x_1, ∑ a, rexp (x x_1 a) = ∑ x_1, ∑ a, rexp (x a x_1) -/ exact sum_comm
lemma lse_pi {ι : Type*} [Fintype ι] [DecidableEq ι] (x : ι → A → ℝ) :
    lse (fun σ : ι → A => ∑ i, x i (σ i)) = ∑ i, lse (x i) := by
  apply exp_injective; /-> ⊢ rexp (lse fun σ => ∑ i, x i (σ i)) = rexp (∑ i, lse (x i)) -/ simp [exp_lse, exp_sum, Fintype.prod_sum]
lemma le_mx (x : A → ℝ) (a : A) : x a ≤ mx x := le_ciSup (Finite.bddAbove_range x) a
lemma mx_le {x : A → ℝ} {c : ℝ} (h : ∀ a, x a ≤ c) : mx x ≤ c := ciSup_le h
lemma exists_mx (x : A → ℝ) : ∃ a, x a = mx x := exists_eq_ciSup_of_finite

/-- A probability vector. -/
structure IsPr (p : A → ℝ) : Prop where
  nn : ∀ a, 0 ≤ p a
  one : ∑ a, p a = 1

lemma isPr_gib (x : A → ℝ) : IsPr (gib x) := ⟨fun a => (gib_pos x a).le, sum_gib x⟩

omit [Nonempty A] in
lemma IsPr.const {p : A → ℝ} (h : IsPr p) (c : ℝ) : ∑ a, p a * c = c := by simp [← sum_mul, h.one]
omit [Nonempty A] in
lemma IsPr.mono {p f g : A → ℝ} (h : IsPr p) (H : ∀ a, f a ≤ g a) :
    ∑ a, p a * f a ≤ ∑ a, p a * g a := sum_le_sum fun a _ => mul_le_mul_of_nonneg_left (H a) (h.nn a)
omit [Nonempty A] in
lemma IsPr.le {p f : A → ℝ} {c : ℝ} (h : IsPr p) (H : ∀ a, f a ≤ c) : ∑ a, p a * f a ≤ c :=
  (h.mono H).trans (h.const c).le
omit [Nonempty A] in
lemma IsPr.ge {p f : A → ℝ} {c : ℝ} (h : IsPr p) (H : ∀ a, c ≤ f a) : c ≤ ∑ a, p a * f a :=
  (h.const c).ge.trans (h.mono H)
omit [Nonempty A] in
lemma IsPr.abs {p f : A → ℝ} {c : ℝ} (h : IsPr p) (H : ∀ a, |f a| ≤ c) : |∑ a, p a * f a| ≤ c :=
  abs_le.2 ⟨h.ge fun a => (abs_le.1 (H a)).1, h.le fun a => (abs_le.1 (H a)).2⟩

lemma exp_tangent (x y : ℝ) : exp y * x + exp y * (1 - y) ≤ exp x := by
  have := add_one_le_exp (x - y)
  --> this : x - y + 1 ≤ rexp (x - y)
  rw [exp_sub, le_div_iff₀ (exp_pos _)] at this; /-> this : (x - y + 1) * rexp y ≤ rexp x -/ linarith

omit [Nonempty A] in
lemma IsPr.jensen {p : A → ℝ} (h : IsPr p) (f : A → ℝ) :
    exp (∑ a, p a * f a) ≤ ∑ a, p a * exp (f a) := by
  refine le_trans (le_of_eq ?_) (h.mono fun a => exp_tangent (f a) (∑ a, p a * f a))
  --> ⊢ rexp (∑ a, p a * f a) = ∑ a, p a * (rexp (∑ a, p a * f a) * f a + rexp (∑ a, p a * f a) * (1 - ∑ a, p a * f a))
  simp only [mul_add, sum_add_distrib, h.const]
  --> ⊢ rexp (∑ a, p a * f a) = ∑ x, p x * (rexp (∑ a, p a * f a) * f x) + …
  simp only [mul_left_comm (p _), ← mul_sum]; /-> ⊢ rexp (∑ a, p a * f a) = rexp (∑ a, p a * f a) * ∑ i, p i * f i + rexp (∑ a, p a * f a) * (1 - ∑ a, p a * f a) -/ ring

lemma lse_shift (x y : A → ℝ) : lse (fun a => x a + y a) = lse x + log (∑ a, gib x a * exp (y a)) := by
  have := lse_add (fun a => x a - lse x + y a) (lse x)
  --> this : (lse fun a => x a - lse x + y a + lse x) = (lse fun a => x a - lse x + y a) + lse x
  simp only [gib, ← exp_add]
  --> ⊢ (lse fun a => x a + y a) = lse x + log (∑ a, rexp (x a - lse x + y a))
  rw [add_comm, ← lse, ← this]; congr; ext; /-> x✝ : A  ⊢ x x✝ + y x✝ = x x✝ - lse x + y x✝ + lse x -/ ring

lemma lse_tangent (x y : A → ℝ) : lse x + ∑ a, gib x a * (y a - x a) ≤ lse y := by
  have := lse_shift x (y - x)
  --> this : (lse fun a => x a + (y - x) a) = lse x + log (∑ a, gib x a * rexp ((y - x) a))
  have := log_le_log (exp_pos _) ((isPr_gib x).jensen (y - x))
  --> this : log (rexp (∑ a, gib x a * (y - x) a)) ≤ log (∑ a, gib x a * rexp ((y - x) a))
  simp_all

lemma hasDerivAt_lse {x : ℝ → A → ℝ} {v : A → ℝ} {t : ℝ} (h : ∀ a, HasDerivAt (x · a) (v a) t) :
    HasDerivAt (fun t => lse (x t)) (∑ a, gib (x t) a * v a) t := by
  refine ((HasDerivAt.fun_sum fun a _ => (h a).exp).log (sum_exp_pos _).ne').congr_deriv ?_
  --> ⊢ (∑ i, rexp (x t i) * v i) / ∑ i, rexp (x t i) = ∑ a, gib (x t) a * v a
  simp only [gib_eq, sum_div]; congr; ext; /-> x✝ : A  ⊢ rexp (x t x✝) * v x✝ / ∑ i, rexp (x t i) = (rexp (x t x✝) / ∑ i, rexp (x t i)) * v x✝ -/ ring

lemma hasDerivAt_gib {x : ℝ → A → ℝ} {v : A → ℝ} {t : ℝ} (h : ∀ a, HasDerivAt (x · a) (v a) t) (a : A) :
    HasDerivAt (fun t => gib (x t) a) (gib (x t) a * (v a - ∑ b, gib (x t) b * v b)) t :=
  ((h a).sub (hasDerivAt_lse h)).exp
end lse

section tame
variable {E F : Type*} [NormedAddCommGroup E] [MeasurableSpace E] [NormedAddCommGroup F] [MeasurableSpace F]

def Lin (f : E → F) : Prop := Measurable f ∧ ∃ C ≥ 0, ∀ x, ‖f x‖ ≤ C * (1 + ‖x‖)
def Tame (f : E → ℝ) : Prop := Measurable f ∧ ∃ C, ∀ x, |f x| ≤ exp (C * (1 + ‖x‖))

variable {f g : E → ℝ} {A : Type*} {G : Type*} [NormedAddCommGroup G] [MeasurableSpace G]

lemma Lin.id : Lin fun x : E => x := ⟨measurable_id, 1, by simp⟩
lemma Lin.const (c : F) : Lin fun _ : E => c :=
  ⟨by simp, ‖c‖, by simp, fun x => le_mul_of_one_le_right (by simp) (by simp)⟩
lemma Lin.of_le {f : E → F} {g : E → G} (h : Lin f) (m : Measurable g) (H : ∀ x, ‖g x‖ ≤ ‖f x‖) : Lin g :=
  let ⟨C, c, h⟩ := h.2; ⟨m, C, c, fun x => (H x).trans (h x)⟩
lemma Lin.fst {f : E → F × G} (h : Lin f) : Lin fun x => (f x).1 := h.of_le h.1.fst fun _ => norm_fst_le _
lemma Lin.snd {f : E → F × G} (h : Lin f) : Lin fun x => (f x).2 := h.of_le h.1.snd fun _ => norm_snd_le _
lemma Lin.app [Fintype A] {f : E → A → F} (h : Lin f) (a : A) : Lin fun x => f x a :=
  h.of_le h.1.eval fun _ => norm_le_pi_norm _ _
lemma Lin.ev [Fintype A] (a : A) : Lin fun x : A → F => x a := Lin.id.app a
lemma Lin.ev1 [Fintype A] (a : A) : Lin fun x : (A → F) × E => x.1 a := Lin.id.fst.app a
lemma Lin.ev2 [Fintype A] (a : A) : Lin fun x : E × (A → F) => x.2 a := Lin.id.snd.app a
lemma Lin.evv {B : Type*} [Fintype A] [Fintype B] (a : A) (b : B) : Lin fun x : A → B → F => x a b :=
  (Lin.ev a).app b
lemma Lin.comp {f : F → G} {g : E → F} (hf : Lin f) (hg : Lin g) : Lin fun x => f (g x) := by
  obtain ⟨m, C, c, h⟩ := hf; obtain ⟨m', D, d, h'⟩ := hg
  --> m : Measurable f;  C : ℝ;  c : C ≥ 0;  h : ∀ (x : F), ‖f x‖ ≤ C * (1 + ‖x‖);  m' : Measurable g
  --> D : ℝ;  d : D ≥ 0;  h' : ∀ (x : E), ‖g x‖ ≤ D * (1 + ‖x‖)
  refine ⟨m.comp m', C * (1 + D), by positivity, fun x => ?_⟩
  --> x : E  ⊢ ‖(fun x => f (g x)) x‖ ≤ C * (1 + D) * (1 + ‖x‖)
  grw [h, h']; /-> ⊢ C * (1 + D * (1 + ‖x‖)) ≤ C * (1 + D) * (1 + ‖x‖) -/ nlinarith [norm_nonneg x]
lemma Lin.add (hf : Lin f) (hg : Lin g) : Lin fun x => f x + g x := …  -- left out, as it's much like another proof
lemma Lin.cmul (c : ℝ) (hf : Lin f) : Lin fun x => c * f x := by
  obtain ⟨m, C, _, h⟩ := hf
  --> m : Measurable f;  C : ℝ;  left✝ : C ≥ 0;  h : ∀ (x : E), ‖f x‖ ≤ C * (1 + ‖x‖)
  exact ⟨m.const_mul c, ‖c‖ * C, by positivity, fun x => by grw [norm_mul, h, mul_assoc]⟩
lemma Lin.mulc (c : ℝ) (hf : Lin f) : Lin fun x => f x * c := by simpa [mul_comm] using hf.cmul c
lemma Lin.divc (c : ℝ) (hf : Lin f) : Lin fun x => f x / c := hf.mulc _
lemma Lin.neg (hf : Lin f) : Lin fun x => -f x := by simpa using hf.cmul (-1)
lemma Lin.sub (hf : Lin f) (hg : Lin g) : Lin fun x => f x - g x := hf.add hg.neg
lemma Lin.abs (hf : Lin f) : Lin fun x => |f x| := hf.of_le hf.1.abs (by simp)
lemma Lin.sum {f : A → E → ℝ} (s : Finset A) (h : ∀ a, Lin (f a)) : Lin fun x => ∑ a ∈ s, f a x := by
  induction s using Finset.cons_induction with
  --> ⊢ Lin fun x => ∑ a ∈ ∅, f a x
  | empty => exact .const 0
  --> a : A;  h✝ : a ∉ s;  ih : Lin fun x => ∑ a ∈ s, f a x  ⊢ Lin fun x => ∑ a ∈ cons a s h✝, f a x
  | cons a s _ ih => simpa using (h a).add ih
lemma Lin.pi [Fintype A] {f : E → A → ℝ} (h : ∀ a, Lin (f · a)) : Lin f :=
  (Lin.sum univ fun a => (h a).abs).of_le (measurable_pi_lambda _ fun a => (h a).1) fun x =>
    (pi_norm_le_iff_of_nonneg (norm_nonneg _)).2 fun a =>
      (single_le_sum (fun a _ => abs_nonneg (f x a)) (mem_univ a)).trans (le_abs_self _)
lemma Lin.of_bdd (m : Measurable f) {C : ℝ} (h : ∀ x, |f x| ≤ C) : Lin f :=
  (Lin.const C).of_le m fun x => (h x).trans (le_abs_self _)
lemma Lin.lse [Fintype A] [Nonempty A] {f : E → A → ℝ} (h : ∀ a, Lin (f · a)) : Lin fun x => lse (f x) := by
  have : Lin fun x : A → ℝ => QSK.lse x - QSK.lse (0 : A → ℝ) :=
    Lin.id.of_le (by unfold QSK.lse; fun_prop) fun x => abs_lse_sub fun a => by simpa using norm_le_pi_norm x a
  simpa using (this.add (.const (QSK.lse (0 : A → ℝ)))).comp (.pi h)
lemma Lin.mx [Fintype A] [Nonempty A] {f : E → A → ℝ} (h : ∀ a, Lin (f · a)) : Lin fun x => mx (f x) :=
  (Lin.pi h).of_le (.iSup fun a => (h a).1) fun x => by
    --> ⊢ ‖QSK.mx (f x)‖ ≤ ‖f x‖
    obtain ⟨a, h⟩ := exists_mx (f x); /-> a : A;  h : f x a = QSK.mx (f x) -/ exact h ▸ norm_le_pi_norm _ _
lemma Lin.max (hf : Lin f) (hg : Lin g) : Lin fun x => max (f x) (g x) :=
  (hf.abs.add hg.abs).of_le (hf.1.max hg.1) (by simp only [norm_eq_abs]; /-> ⊢ ∀ (x : E), |Max.max (f x) (g x)| ≤ ||f x| + |g x|| -/ grind)
lemma Lin.min (hf : Lin f) (hg : Lin g) : Lin fun x => min (f x) (g x) :=
  (hf.abs.add hg.abs).of_le (hf.1.min hg.1) (by simp only [norm_eq_abs]; /-> ⊢ ∀ (x : E), |Min.min (f x) (g x)| ≤ ||f x| + |g x|| -/ grind)

lemma Tame.of_le (h : Tame f) (m : Measurable g) (H : ∀ x, |g x| ≤ f x) : Tame g :=
  let ⟨C, h⟩ := h.2; ⟨m, C, fun x => (H x).trans ((le_abs_self _).trans (h x))⟩
lemma Lin.exp (hf : Lin f) : Tame fun x => exp (f x) :=
  let ⟨C, _, h⟩ := hf.2; ⟨hf.1.exp, C, fun x => by simpa using (le_abs_self _).trans (h x)⟩
lemma Lin.tame (hf : Lin f) : Tame f := hf.abs.exp.of_le hf.1 fun x => by linarith [add_one_le_exp |f x|]
alias Tame.exp' := Lin.exp
lemma Tame.const (c : ℝ) : Tame fun _ : E => c := (Lin.const c).tame
lemma Tame.of_bdd (m : Measurable f) {C : ℝ} (h : ∀ x, |f x| ≤ C) : Tame f := (Lin.of_bdd m h).tame
lemma Tame.mul (hf : Tame f) (hg : Tame g) : Tame fun x => f x * g x := by
  obtain ⟨m, C, h⟩ := hf; obtain ⟨m', D, h'⟩ := hg
  --> m : Measurable f;  C : ℝ;  h : ∀ (x : E), |f x| ≤ rexp (C * (1 + ‖x‖));  m' : Measurable g;  D : ℝ
  --> h' : ∀ (x : E), |g x| ≤ rexp (D * (1 + ‖x‖))
  exact ⟨m.mul m', C + D, fun x => by grw [abs_mul, h, h', add_mul, exp_add]⟩
lemma Tame.add (hf : Tame f) (hg : Tame g) : Tame fun x => f x + g x := by
  obtain ⟨m, C, h⟩ := hf; obtain ⟨m', D, h'⟩ := hg
  --> m : Measurable f;  C : ℝ;  h : ∀ (x : E), |f x| ≤ rexp (C * (1 + ‖x‖));  m' : Measurable g;  D : ℝ
  --> h' : ∀ (x : E), |g x| ≤ rexp (D * (1 + ‖x‖))
  refine ⟨m.add m', max C D + 1, fun x => ?_⟩
  --> x : E  ⊢ |(fun x => f x + g x) x| ≤ rexp ((max C D + 1) * (1 + ‖x‖))
  have : 1 + 1 ≤ exp (1 * (1 + ‖x‖)) := by grw [← add_one_le_exp]; /-> ⊢ 1 + 1 ≤ 1 * (1 + ‖x‖) + 1 -/ simp
  grw [abs_add_le, h, h', add_mul, exp_add, ← this, mul_add _ 1 1, mul_one]; /-> ⊢ rexp (C * (1 + ‖x‖)) + rexp (D * (1 + ‖x‖)) ≤ rexp (max C D * (1 + ‖x‖)) + rexp (max C D * (1 + ‖x‖)) -/ gcongr <;> simp
lemma Tame.neg (hf : Tame f) : Tame fun x => -f x := by simpa using hf.mul (.const (-1))
lemma Tame.sub (hf : Tame f) (hg : Tame g) : Tame fun x => f x - g x := hf.add hg.neg
lemma Tame.divc (c : ℝ) (hf : Tame f) : Tame fun x => f x / c := hf.mul (.const _)
lemma Tame.abs (hf : Tame f) : Tame fun x => |f x| := ⟨hf.1.abs, by simpa using hf.2⟩
lemma Tame.pow (n : ℕ) (hf : Tame f) : Tame fun x => f x ^ n := by
  induction n with
  --> ⊢ Tame fun x => f x ^ 0
  | zero => exact .const 1
  --> ih : Tame fun x => f x ^ n  ⊢ Tame fun x => f x ^ (n + 1)
  | succ n ih => exact ih.mul hf
lemma Tame.sum {f : A → E → ℝ} (s : Finset A) (h : ∀ a, Tame (f a)) : Tame fun x => ∑ a ∈ s, f a x := by
  induction s using Finset.cons_induction with
  --> ⊢ Tame fun x => ∑ a ∈ ∅, f a x
  | empty => exact .const 0
  --> a : A;  h✝ : a ∉ s;  ih : Tame fun x => ∑ a ∈ s, f a x  ⊢ Tame fun x => ∑ a ∈ cons a s h✝, f a x
  | cons a s _ ih => simpa using (h a).add ih
lemma Tame.prod {f : A → E → ℝ} (s : Finset A) (h : ∀ a, Tame (f a)) : Tame fun x => ∏ a ∈ s, f a x := …  -- left out, as it's much like another proof
lemma Tame.gib [Fintype A] [Nonempty A] {f : E → A → ℝ} (a : A) (h : ∀ a, Lin (f · a)) :
    Tame fun x => gib (f x) a := ((h a).sub (.lse h)).exp
lemma Tame.comp {f : F → ℝ} {g : E → F} (hf : Tame f) (hg : Lin g) : Tame fun x => f (g x) := by
  obtain ⟨m, C, h⟩ := hf; obtain ⟨m', D, d, h'⟩ := hg
  --> m : Measurable f;  C : ℝ;  h : ∀ (x : F), |f x| ≤ rexp (C * (1 + ‖x‖));  m' : Measurable g;  D : ℝ
  --> d : D ≥ 0;  h' : ∀ (x : E), ‖g x‖ ≤ D * (1 + ‖x‖)
  refine ⟨m.comp m', |C| * (1 + D), fun x => (h _).trans (exp_le_exp.2 ?_)⟩
  --> x : E  ⊢ C * (1 + ‖g x‖) ≤ |C| * (1 + D) * (1 + ‖x‖)
  trans |C| * (1 + D * (1 + ‖x‖))
  --> ⊢ C * (1 + ‖g x‖) ≤ |C| * (1 + D * (1 + ‖x‖))
  · gcongr; /-> ⊢ C ≤ |C| -/ exacts [le_abs_self _, h' x]
  --> ⊢ |C| * (1 + D * (1 + ‖x‖)) ≤ |C| * (1 + D) * (1 + ‖x‖)
  · nlinarith [norm_nonneg x, abs_nonneg C]
lemma Lin.dot [Fintype A] {f : E → A → ℝ} (v : A → ℝ) (h : ∀ a, Lin (f · a)) : Lin fun x => v ⬝ᵥ f x :=
  .sum _ fun a => (h a).cmul _
lemma Lin.dot' [Fintype A] {f : E → A → ℝ} (v : A → ℝ) (h : ∀ a, Lin (f · a)) : Lin fun x => f x ⬝ᵥ v :=
  .sum _ fun a => (h a).mulc _
lemma Tame.dot [Fintype A] {f g : E → A → ℝ} (h : ∀ a, Tame (f · a)) (h' : ∀ a, Tame (g · a)) :
    Tame fun x => f x ⬝ᵥ g x := .sum _ fun a => (h a).mul (h' a)

lemma Lin.ite (p : Prop) [Decidable p] (hf : Lin f) (hg : Lin g) : Lin fun x => if p then f x else g x := by
  split_ifs <;> assumption
lemma Tame.ite (p : Prop) [Decidable p] (hf : Tame f) (hg : Tame g) : Tame fun x => if p then f x else g x := by
  split_ifs <;> assumption

/-- A probability measure with all exponential moments. -/
class ExpMom (μ : Measure E) : Prop where
  int : ∀ C, Integrable (fun x => exp (C * ‖x‖)) μ

lemma Tame.int {μ : Measure E} [ExpMom μ] (h : Tame f) : Integrable f μ :=
  let ⟨C, H⟩ := h.2
  ((ExpMom.int C).const_mul (exp C)).mono' h.1.aestronglyMeasurable
    (ae_of_all _ fun x => by simpa [mul_add, exp_add] using H x)

instance [OpensMeasurableSpace (E × F)] (μ : Measure E) (ν : Measure F) [ExpMom μ] [ExpMom ν] [SFinite ν] :
    ExpMom (μ.prod ν) := by
  refine ⟨fun C => ((ExpMom.int |C|).mul_prod (ExpMom.int |C|)).mono' (by fun_prop) (ae_of_all _ fun x => ?_)⟩
  --> C : ℝ;  x : E × F  ⊢ ‖rexp (C * ‖x‖)‖ ≤ rexp (|C| * ‖x.1‖) * rexp (|C| * ‖x.2‖)
  simp only [norm_eq_abs, abs_exp, ← exp_add, ← mul_add]
  --> ⊢ rexp (C * ‖x‖) ≤ rexp (|C| * (‖x.1‖ + ‖x.2‖))
  gcongr; exacts [le_abs_self _, by simp [Prod.norm_def]]

instance [Fintype A] [OpensMeasurableSpace (A → E)] (μ : A → Measure E) [∀ a, ExpMom (μ a)]
    [∀ a, SigmaFinite (μ a)] : ExpMom (Measure.pi μ) := by
  refine ⟨fun C => (Integrable.fintype_prod fun a => ExpMom.int |C|).mono' (by fun_prop) (ae_of_all _ fun x => ?_)⟩
  --> C : ℝ;  x : A → E  ⊢ ‖rexp (C * ‖x‖)‖ ≤ ∏ i, rexp (|C| * ‖x i‖)
  simp only [norm_eq_abs, abs_exp, ← exp_sum, ← mul_sum]
  --> ⊢ rexp (C * ‖x‖) ≤ rexp (|C| * ∑ i, ‖x i‖)
  gcongr; exacts [le_abs_self _, (pi_norm_le_iff_of_nonneg (by positivity)).2 fun a =>
    single_le_sum (fun a _ => norm_nonneg (x a)) (mem_univ a)]

lemma Tame.integral {ν : Measure F} [ExpMom ν] [SFinite ν] {f : E → F → ℝ} [OpensMeasurableSpace E]
    (h : Tame fun p : E × F => f p.1 p.2) : Tame fun x => ∫ y, f x y ∂ν := by
  obtain ⟨m, C, h⟩ := h
  --> m : Measurable fun p => f p.1 p.2;  C : ℝ
  --> h : ∀ (x : E × F), |(fun p => f p.1 p.2) x| ≤ rexp (C * (1 + ‖x‖))
  have : Lin fun x : E => ‖x‖ := Lin.id.of_le (by fun_prop) (by simp)
  refine ((((Lin.const 1).add this).cmul |C|).exp.mul (.const (∫ y, exp (|C| * ‖y‖) ∂ν))).of_le
    m.stronglyMeasurable.integral_prod_right'.measurable fun x => ?_
  --> x : E  ⊢ |∫ (y : F), f x y ∂ν| ≤ rexp (|C| * (1 + ‖x‖)) * ∫ (y : F), rexp (|C| * ‖y‖) ∂ν
  rw [← integral_const_mul, ← norm_eq_abs]
  --> ⊢ ‖∫ (y : F), f x y ∂ν‖ ≤ ∫ (a : F), rexp (|C| * (1 + ‖x‖)) * rexp (|C| * ‖a‖) ∂ν
  refine norm_integral_le_of_norm_le ((ExpMom.int _).const_mul _) (ae_of_all _ fun y => (h (x, y)).trans ?_)
  --> y : F  ⊢ rexp (C * (1 + ‖(x, y)‖)) ≤ rexp (|C| * (1 + ‖x‖)) * rexp (|C| * ‖y‖)
  rw [← exp_add, ← mul_add, add_assoc]
  --> ⊢ rexp (C * (1 + ‖(x, y)‖)) ≤ rexp (|C| * (1 + (‖x‖ + ‖y‖)))
  gcongr; exacts [le_abs_self _, by simp]
end tame

section
open Lean Meta Elab
/-- Proves `Lin`, `Tame` and `Integrable` goals with the lemma named after the head symbol. -/
def tameGoal : ℕ → MVarId → MetaM Unit
  | 0, _ => failure
  | d + 1, g => do
    let (_, g) ← g.intros
    g.withContext do
    let t := (← instantiateMVars (← g.getType)).cleanupAnnotations.headBeta
    let att (e : MetaM Expr) : MetaM Bool := commitWhen do
      try
        for h in ← withReducible (g.apply (← e)) do unless ← h.isAssigned do tameGoal d h
        return true
      catch _ => return false
    let lem (n : Name) := att (mkConstWithFreshMVarLevels n)
    let p := t.getAppFn.constName
    if p == ``Integrable then if ← lem ``Tame.int then return
    guard (p == ``Lin || p == ``Tame)
    let hs ← (← getLocalHyps).filterM fun h => do return (← instantiateMVars (← inferType h)).getForallBody.cleanupAnnotations.isAppOf p
    for h in hs do if ← att (pure h) then return
    let f ← forallBoundedTelescope (← inferType t.appArg!) (some 1) fun x _ => do
      mkLambdaFVars x (← whnfCore (mkAppN t.appArg! x))
    let hd := f.bindingBody!.getAppFn.constName
    let ns : List String := if !f.bindingBody!.hasLooseBVars then ["const"] else match hd with
      | .str _ "hAdd" => ["add"] | .str _ "hSub" => ["sub"] | .str _ "hMul" => ["mul", "cmul", "mulc"]
      | .str _ "hDiv" => ["divc"] | .str _ "hPow" => ["pow"] | .str _ "dotProduct" => ["dot", "dot'"]
      | .str _ s => [s, s ++ "'"] | _ => ["id", "pi"]
    for n in ns do if (← getEnv).contains (.str p n) then if ← lem (.str p n) then return
    if (`QSK).isPrefixOf hd && !(← getEnv).contains (.str ``Lin ns[0]!) || hd == ``mulVec then
      let some f ← lambdaBoundedTelescope f 1 fun x b => do (← delta? b).mapM (mkLambdaFVars x ·) | failure
      return ← tameGoal d (← g.replaceTargetDefEq (mkApp t.appFn! f))
    if p == ``Lin then for n in [``Lin.ev, ``Lin.ev1, ``Lin.ev2, ``Lin.evv] do if ← lem n then return
    if let .app u (.bvar 0) := f.bindingBody! then pure () else if let .app u _ := f.bindingBody! then
      if !u.hasLooseBVars && !hs.isEmpty then
        if ← att (do
          let m ← mkFreshExprMVar (← mkAppM p #[u])
          tameGoal d m.mvarId!
          let n ← mkFreshExprMVar (← mkAppM ``Lin #[.lam `x f.bindingDomain! f.bindingBody!.appArg! .default])
          tameGoal d n.mvarId!
          mkAppM (.str p "comp") #[m, n]) then return
    if p == ``Tame then if ← lem ``Lin.tame then return
    throwError "tame failed on {t}"
elab "tame" : tactic => Tactic.liftMetaFinishingTactic (tameGoal 60)
end

section integ
variable {E : Type*} [NormedAddCommGroup E] [MeasurableSpace E] {μ : Measure E} [ExpMom μ] {f g : E → ℝ}

lemma imono (h : ∀ x, f x ≤ g x) (hf : Tame f := by tame) (hg : Tame g := by tame) :
    ∫ x, f x ∂μ ≤ ∫ x, g x ∂μ := integral_mono hf.int hg.int h

lemma icongr {E : Type*} [MeasurableSpace E] {μ : Measure E} {f g : E → ℝ} (h : ∀ x, f x = g x) :
    ∫ x, f x ∂μ = ∫ x, g x ∂μ := by simp only [h]

lemma iconst {E : Type*} [MeasurableSpace E] {μ : Measure E} [IsProbabilityMeasure μ] (c : ℝ) :
    ∫ _, c ∂μ = c := by simp

open Lean.Parser.Tactic in
/-- Linearity of the integral. -/
macro "ilin" l:(location)? : tactic => `(tactic| simp (disch := tame) only [integral_add, integral_sub,
  integral_finsetSum, integral_const_mul, integral_mul_const, integral_div, integral_neg, iconst] $[$l]?)

variable [IsProbabilityMeasure μ]

lemma jensen_exp (hf : Lin f) : exp (∫ x, f x ∂μ) ≤ ∫ x, exp (f x) ∂μ := by
  have := imono (μ := μ) fun x => exp_tangent (f x) (∫ x, f x ∂μ)
  --> this : ∫ (x : E), rexp (∫ (x : E), f x ∂μ) * f x + rexp (∫ (x : E), f x ∂μ) * (1 - ∫ (x : E), f x ∂μ) ∂μ ≤ ∫ (x : E), rexp (f x) ∂μ
  ilin at this; /-> this : rexp (∫ (x : E), f x ∂μ) * ∫ (x : E), f x ∂μ + … ≤ ∫ (x : E), rexp (f x) ∂μ -/ linarith

lemma anneal (hf : Lin f) {c : ℝ} (h : ∫ x, exp (f x) ∂μ ≤ exp c) : ∫ x, f x ∂μ ≤ c :=
  exp_le_exp.1 ((jensen_exp hf).trans h)

lemma anneal_lse {A : Type*} [Fintype A] [Nonempty A] {f : E → A → ℝ} {c : A → ℝ}
    (h : ∀ a, ∫ x, exp (f x a) ∂μ ≤ exp (c a)) (hf : ∀ a, Lin (f · a) := by tame) :
    ∫ x, lse (f x) ∂μ ≤ lse c := by
  apply anneal (.lse hf)
  --> ⊢ ∫ (x : E), rexp (lse (f x)) ∂μ ≤ rexp (lse c)
  simp only [exp_lse]; ilin; gcongr; /-> i : A;  a✝ : i ∈ univ  ⊢ ∫ (a : E), rexp (f a i) ∂μ ≤ rexp (c i) -/ apply h
end integ

end QSK
end
end

section -- Q.Tac

noncomputable section
namespace QSK
open MeasureTheory ProbabilityTheory Real Finset Filter Matrix Topology

/-! Tactics for linearity of sums and integrals. -/

section
variable {A : Type*} {s : Finset A} {f : A → ℝ} {a : ℝ}
lemma sl_nil (s : Finset A) : ∑ _ ∈ s, (0 : ℝ) = 0 := by simp
lemma sl_one (c : ℝ) (h : ∑ i ∈ s, f i = a) : ∑ i ∈ s, (c + f i) = c * #s + a := by
  simp [sum_add_distrib, h, mul_comm]
lemma sl_cons (c : ℝ) (g : A → ℝ) (h : ∑ i ∈ s, f i = a) : ∑ i ∈ s, (c * g i + f i) = c * s.sum g + a := by
  simp [sum_add_distrib, h, mul_sum]
lemma sl_end (g : A → ℝ) (h : ∑ i ∈ s, f i = a) (H : ∀ i, g i = f i) : s.sum g = a := by
  rwa [funext H]
end

section
variable {E : Type*} [NormedAddCommGroup E] [MeasurableSpace E] {μ : Measure E} {f : E → ℝ} {a : ℝ}
def HasInt (μ : Measure E) (f : E → ℝ) (a : ℝ) : Prop := Tame f ∧ ∫ x, f x ∂μ = a
lemma il_nil (μ : Measure E) : HasInt μ (fun _ => 0) 0 := ⟨.const 0, by simp⟩
lemma il_one [ExpMom μ] [IsProbabilityMeasure μ] (c : ℝ) (h : HasInt μ f a) :
    HasInt μ (fun x => c + f x) (c + a) := by
  obtain ⟨t, rfl⟩ := h; /-> t : Tame f  ⊢ HasInt μ (fun x => c + f x) (c + ∫ (x : E), f x ∂μ) -/ exact ⟨by tame, by ilin⟩
lemma il_cons (c : ℝ) (g : E → ℝ) [ExpMom μ] (h : HasInt μ f a) (hg : Tame g) :
    HasInt μ (fun x => c * g x + f x) (c * integral μ g + a) := by
  obtain ⟨t, rfl⟩ := h; /-> t : Tame f  ⊢ HasInt μ (fun x => c * g x + f x) (c * integral μ g + ∫ (x : E), f x ∂μ) -/ exact ⟨by tame, by ilin⟩
lemma il_end (g : E → ℝ) (h : HasInt μ f a) (H : ∀ i, g i = f i) : integral μ g = a := by
  rw [funext H]; /-> ⊢ integral μ f = a -/ exact h.2
end

section
open Lean Meta Elab

def expandIn (i : FVarId) : ℕ → Expr → MetaM (List (List Expr × List Expr))
  | 0, _ => failure
  | d + 1, e => do
    if !e.containsFVar i then return [([e], [])]
    let go := expandIn i d
    let mul (p q : List (List Expr × List Expr)) := p.flatMap fun a => q.map fun b => (a.1 ++ b.1, a.2 ++ b.2)
    let neg p : MetaM _ := do return mul [([← mkAppM ``Neg.neg #[← mkNumeral (mkConst ``Real) 1]], [])] p
    match e.headBeta.cleanupAnnotations.getAppFnArgs with
    | (``HAdd.hAdd, #[_, _, _, _, a, b]) => return (← go a) ++ (← go b)
    | (``HSub.hSub, #[_, _, _, _, a, b]) => return (← go a) ++ (← neg (← go b))
    | (``Neg.neg, #[_, _, a]) => neg (← go a)
    | (``HMul.hMul, #[_, _, _, _, a, b]) => return mul (← go a) (← go b)
    | (``HDiv.hDiv, #[_, _, _, _, a, b]) => return mul (← go a) (← go (← mkAppM ``Inv.inv #[b]))
    | (``HPow.hPow, #[_, _, _, _, a, b]) =>
      let some n := b.nat? | return [([], [e])]
      return (List.replicate n (← go a)).foldl mul [([], [])]
    | _ => return [([], [e.headBeta])]

def byTac (p : Expr) (t : TSyntax `tactic) : MetaM Expr := do
  let m ← mkFreshExprMVar (← Core.betaReduce (← inferType p).bindingDomain!)
  let t ← `(tactic| try $t:tactic)
  let gs ← Term.TermElabM.run' <| Term.withoutErrToSorry <| Tactic.run m.mvarId! (Tactic.withoutRecover (Tactic.evalTactic t))
  guard gs.isEmpty
  return mkApp p (← instantiateMVars m)

def linStep (int : Bool) (e : Expr) : MetaM Simp.Step := withDefault do
  unless (← whnfR (← inferType e)).isConstOf ``Real do return .continue
  let f := e.appArg!
  let .lam n t b _ := f | return .continue
  let ts ← withLocalDeclD n t fun i => do
    (← expandIn i.fvarId! 200 (b.instantiate1 i)).mapM fun (c, m) => do
      match m.mergeSort fun a b => (a.abstract #[i]).lt (b.abstract #[i]) with
      | [] => return (c, none)
      | a :: l => return (c, some (← mkLambdaFVars #[i] (← l.foldlM mkMul a)))
  if let [([], some g)] := ts then if ← withReducibleAndInstances (isDefEq f g) then return .continue
  let mut p ← mkAppM (if int then ``il_nil else ``sl_nil) #[e.appFn!.appArg!]
  for (c, m) in ts do
    let c ← c.foldlM mkMul (← mkNumeral (mkConst ``Real) 1)
    match m with
    | none => p ← mkAppM (if int then ``il_one else ``sl_one) #[c, p]
    | some g =>
      p ← mkAppM (if int then ``il_cons else ``sl_cons) #[c, g, p]
      if int then p ← byTac p (← `(tactic| tame))
  p ← byTac (← mkAppM (if int then ``il_end else ``sl_end) #[f, p]) (← `(tactic| (intro _; ring1)))
  return .done { expr := (← inferType p).appArg!, proof? := p }

simproc_decl sumLin (Finset.sum _ _) := fun e => linStep false e
simproc_decl intLin (MeasureTheory.integral _ _) := fun e => do try linStep true e catch _ => pure .continue
end

open Lean.Parser.Tactic in
/-- Expands summands and pulls constants out of sums. -/
syntax "slin" (" [" (simpStar <|> simpErase <|> simpLemma),* "]")? (location)? : tactic
open Lean.Parser.Tactic in
/-- The same for integrals. -/
syntax "elin" (" [" (simpStar <|> simpErase <|> simpLemma),* "]")? (location)? : tactic
macro_rules
  | `(tactic| slin $[$l:location]?) => `(tactic| slin [] $[$l]?)
  | `(tactic| slin [$a,*] $[$l]?) =>
    `(tactic| simp -failIfUnchanged only [sumLin, one_mul, add_zero, card_univ, Fintype.card_fin, card_range, $a,*] $[$l]?)
  | `(tactic| elin $[$l:location]?) => `(tactic| elin [] $[$l]?)
  | `(tactic| elin [$a,*] $[$l]?) => `(tactic| simp -failIfUnchanged only [intLin, one_mul, add_zero, $a,*] $[$l]?)

section
variable {A B C D R : Type*} [AddCommMonoid R] {a : Finset A} {b : Finset B} {c : Finset C} {d : Finset D}
lemma sum_rot3 {f : A → B → C → R} :
    ∑ i ∈ a, ∑ j ∈ b, ∑ k ∈ c, f i j k = ∑ k ∈ c, ∑ i ∈ a, ∑ j ∈ b, f i j k := sum_comm_cycle
lemma sum_rot4 {f : A → B → C → D → R} :
    ∑ i ∈ a, ∑ j ∈ b, ∑ k ∈ c, ∑ l ∈ d, f i j k l = ∑ l ∈ d, ∑ i ∈ a, ∑ j ∈ b, ∑ k ∈ c, f i j k l :=
  (sum_congr rfl fun _ _ => sum_rot3).trans sum_comm
end

macro "scongr" x:(ppSpace colGt term:max)* : tactic =>
  `(tactic| ($[(with_reducible_and_instances refine sum_congr rfl fun $x:term _ => ?_)];*))
syntax "sperm'" : tactic
macro_rules | `(tactic| sperm') => `(tactic| first
  | done | ring1 | (scongr _; sperm')
  | ((with_reducible_and_instances refine sum_comm.trans ?_); scongr _; sperm')
  | ((with_reducible_and_instances refine sum_rot3.trans ?_); scongr _; sperm')
  | ((with_reducible_and_instances refine sum_rot4.trans ?_); scongr _; sperm'))
/-- Proves equality of nested sums up to the order of summation. -/
macro "sswap" : tactic => `(tactic| (simp -failIfUnchanged only [mul_sum, sum_mul, sum_div, dotProduct, mulVec, sq] <;> sperm'))
macro "sring" : tactic => `(tactic| (slin [dotProduct, mulVec, Pi.add_apply, Pi.sub_apply, Pi.smul_apply, Pi.neg_apply, Pi.mul_apply, smul_eq_mul] <;> first | ring1 | (ring_nf; done)))
macro "ering" : tactic => `(tactic| (elin <;> first | ring1 | (ring_nf; done)))
macro "pos" : tactic => `(tactic| first | positivity | linarith)
macro "pos!" : term => `(by pos)


end QSK
end
end

section -- Q.Nodal

set_option autoImplicit false set_option maxHeartbeats 300000
noncomputable section
namespace QSK
open MeasureTheory ProbabilityTheory Real Finset Filter Matrix Topology
/-! A polynomial is bounded by its values at the Chebyshev nodes. -/

inductive Dg {X : Type} (V : Set (X → ℝ)) : ℕ → (X → ℝ) → Prop
  | const c : Dg V 0 fun _ => c
  | var {f} : f ∈ V → Dg V 1 f
  | add {a b f g} : Dg V a f → Dg V b g → Dg V (max a b) fun x => f x + g x
  | mul {a b f g} : Dg V a f → Dg V b g → Dg V (a + b) fun x => f x * g x
  | mono {a b f} : Dg V a f → a ≤ b → Dg V b f
abbrev Deg := Dg {fun x : ℝ => x}
abbrev Dg2 := Dg (X := ℝ × ℝ) {Prod.fst, Prod.snd}
abbrev I01 := Set.Icc (0 : ℝ) 1

namespace Dg
variable {X Y : Type} {V : Set (X → ℝ)} {a b n : ℕ} {f g : X → ℝ}
lemma id : Deg 1 fun x => x := .var rfl
lemma fst : Dg2 1 (·.1) := .var (.inl rfl)
lemma snd : Dg2 1 (·.2) := .var (.inr rfl)
lemma neg (h : Dg V a f) : Dg V a (-f ·) := by simpa using h.mul (.const (-1))
lemma sub (h : Dg V a f) (k : Dg V b g) : Dg V (max a b) fun x => f x - g x := h.add k.neg
lemma div {c : ℝ} (h : Dg V a f) : Dg V a (f · / c) := h.mul (.const _)
lemma pow (h : Dg V a f) : Dg V (n * a) (f · ^ n) := by
  induction n with | zero => simpa using .const 1 | succ n ih => exact n.succ_mul a ▸ ih.mul h
lemma sum {F : ℕ → X → ℝ} (h : ∀ k < n, Dg V a (F k)) : Dg V a (∑ k ∈ range n, F k ·) := by
  induction n with
  --> h : ∀ k < 0, Dg V a (F k)  ⊢ Dg V a fun x => ∑ k ∈ range 0, F k x
  | zero => exact (const 0).mono a.zero_le
  --> ih : (∀ k < n, Dg V a (F k)) → Dg V a fun x => ∑ k ∈ range n, F k x;  h : ∀ k < n + 1, Dg V a (F k)
  --> ⊢ Dg V a fun x => ∑ k ∈ range (n + 1), F k x
  | succ n ih => simpa [sum_range_succ] using (ih fun k l => h k (by omega)).add (h n (by omega))
lemma ite {p : Prop} [Decidable p] (h : Dg V a f) (k : Dg V b g) : Dg V (max a b) fun x => if p then f x else g x := by
  split_ifs; /-> h✝ : p  ⊢ Dg V (max a b) fun x => f x -/ exacts [h.mono (by simp), k.mono (by simp)]

open Polynomial in
lemma circ {x y : X → ℝ} (h : Dg {x, y} a f) : ∃ p q : ℝ[X], p.natDegree ≤ a ∧ (.X * q).natDegree ≤ a ∧ ∀ z, x z ^ 2 + y z ^ 2 = 1 → f z = p.eval (x z) + y z * q.eval (x z) := by
  induction h with
  --> c : ℝ
  --> ⊢ ∃ p q, p.natDegree ≤ 0 ∧ (Polynomial.X * q).natDegree ≤ 0 ∧ ∀ (z : X), x z ^ 2 + y z ^ 2 = 1 → (fun x => c) z = eval (x z) p + y z * eval (x z) q
  | const c => exact ⟨C c, 0, by simp⟩
  --> h : f✝ ∈ {x, y}
  --> ⊢ ∃ p q, p.natDegree ≤ 1 ∧ (Polynomial.X * q).natDegree ≤ 1 ∧ ∀ (z : X), x z ^ 2 + y z ^ 2 = 1 → f✝ z = eval (x z) p + y z * eval (x z) q
  | var h => obtain rfl | rfl := h; /-> ⊢ ∃ p q, p.natDegree ≤ 1 ∧ (Polynomial.X * q).natDegree ≤ 1 ∧ ∀ (z : X), f✝ z ^ 2 + y z ^ 2 = 1 → f✝ z = eval (f✝ z) p + y z * eval (f✝ z) q -/ exacts [⟨.X, 0, by simp⟩, ⟨0, 1, by simp⟩]
  --> a✝ : Dg {x, y} a✝¹ f✝;  l : a✝¹ ≤ b✝
  --> h : ∃ p q, p.natDegree ≤ a✝¹ ∧ (Polynomial.X * q).natDegree ≤ a✝¹ ∧ ∀ (z : X), x z ^ 2 + y z ^ 2 = 1 → f✝ z = eval (x z) p + y z * eval (x z) q
  --> ⊢ ∃ p q, p.natDegree ≤ b✝ ∧ (Polynomial.X * q).natDegree ≤ b✝ ∧ ∀ (z : X), x z ^ 2 + y z ^ 2 = 1 → f✝ z = eval (x z) p + y z * eval (x z) q
  | mono _ l h => exact h.imp fun _ => .imp fun _ ⟨a, b, c⟩ => ⟨a.trans l, b.trans l, c⟩
  | add _ _ h k =>
    --> a✝¹ : Dg {x, y} a✝² f✝;  a✝ : Dg {x, y} b✝ g✝
    --> h : ∃ p q, p.natDegree ≤ a✝² ∧ (Polynomial.X * q).natDegree ≤ a✝² ∧ ∀ (z : X), x z ^ 2 + y z ^ 2 = 1 → f✝ z = eval (x z) p + y z * eval (x z) q
    --> k : ∃ p q, p.natDegree ≤ b✝ ∧ (Polynomial.X * q).natDegree ≤ b✝ ∧ ∀ (z : X), x z ^ 2 + y z ^ 2 = 1 → g✝ z = eval (x z) p + y z * eval (x z) q
    --> ⊢ ∃ p q, p.natDegree ≤ max a✝² b✝ ∧ (Polynomial.X * q).natDegree ≤ max a✝² b✝ ∧ ∀ (z : X), x z ^ 2 + y z ^ 2 = 1 → (fun x => f✝ x + g✝ x) z = eval (x z) p + y z * eval (x z) q
    obtain ⟨p, q, a, b, c⟩ := h; obtain ⟨r, s, d, e, f⟩ := k
    --> p q : ℝ[X];  a : p.natDegree ≤ a✝²;  b : (Polynomial.X * q).natDegree ≤ a✝²
    --> c : ∀ (z : X), x z ^ 2 + y z ^ 2 = 1 → f✝ z = eval (x z) p + y z * eval (x z) q;  r s : ℝ[X]
    --> d : r.natDegree ≤ b✝;  e : (Polynomial.X * s).natDegree ≤ b✝
    --> f : ∀ (z : X), x z ^ 2 + y z ^ 2 = 1 → g✝ z = eval (x z) r + y z * eval (x z) s
    exact ⟨p + r, q + s, natDegree_add_le_of_le a d, mul_add _ q s ▸ natDegree_add_le_of_le b e, fun z h => by simp [c z h, f z h]; /-> z : X;  h : x z ^ 2 + y z ^ 2 = 1  ⊢ eval (x z) p + y z * eval (x z) q + (eval (x z) r + y z * eval (x z) s) = eval (x z) p + eval (x z) r + y z * (eval (x z) q + eval (x z) s) -/ ring⟩
  | mul _ _ h k =>
    --> a✝¹ : Dg {x, y} a✝² f✝;  a✝ : Dg {x, y} b✝ g✝
    --> h : ∃ p q, p.natDegree ≤ a✝² ∧ (Polynomial.X * q).natDegree ≤ a✝² ∧ ∀ (z : X), x z ^ 2 + y z ^ 2 = 1 → f✝ z = eval (x z) p + y z * eval (x z) q
    --> k : ∃ p q, p.natDegree ≤ b✝ ∧ (Polynomial.X * q).natDegree ≤ b✝ ∧ ∀ (z : X), x z ^ 2 + y z ^ 2 = 1 → g✝ z = eval (x z) p + y z * eval (x z) q
    --> ⊢ ∃ p q, p.natDegree ≤ a✝² + b✝ ∧ (Polynomial.X * q).natDegree ≤ a✝² + b✝ ∧ ∀ (z : X), x z ^ 2 + y z ^ 2 = 1 → (fun x => f✝ x * g✝ x) z = eval (x z) p + y z * eval (x z) q
    obtain ⟨p, q, a, b, c⟩ := h; obtain ⟨r, s, d, e, f⟩ := k
    --> p q : ℝ[X];  a : p.natDegree ≤ a✝²;  b : (Polynomial.X * q).natDegree ≤ a✝²
    --> c : ∀ (z : X), x z ^ 2 + y z ^ 2 = 1 → f✝ z = eval (x z) p + y z * eval (x z) q;  r s : ℝ[X]
    --> d : r.natDegree ≤ b✝;  e : (Polynomial.X * s).natDegree ≤ b✝
    --> f : ∀ (z : X), x z ^ 2 + y z ^ 2 = 1 → g✝ z = eval (x z) r + y z * eval (x z) s
    have l (q : ℝ[X]) : q.natDegree ≤ (.X * q).natDegree := by by_cases h : q = 0 <;> simp [h]
    refine ⟨p * r + q * s - .X * q * (.X * s), p * s + q * r, ?_, ?_, fun z h => by simp [c z h, f z h]; /-> z : X;  h : x z ^ 2 + y z ^ 2 = 1  ⊢ (eval (x z) p + y z * eval (x z) q) * (eval (x z) r + y z * eval (x z) s) = eval (x z) p * eval (x z) r + eval (x z) q * eval (x z) s - x z * eval (x z) q * (x z * eval (x z) s) + y z * (eval (x z) p * eval (x z) s + eval (x z) q * eval (x z) r) -/ grind only⟩
    --> ⊢ (p * r + q * s - Polynomial.X * q * (Polynomial.X * s)).natDegree ≤ a✝² + b✝
    · grw [natDegree_sub_le, natDegree_add_le, natDegree_mul_le_of_le b e, natDegree_mul_le, natDegree_mul_le, l q, l s]; /-> ⊢ max (max (p.natDegree + r.natDegree) ((Polynomial.X * q).natDegree + (Polynomial.X * s).natDegree)) (a✝² + b✝) ≤ a✝² + b✝ -/ omega
    --> ⊢ (Polynomial.X * (p * s + q * r)).natDegree ≤ a✝² + b✝
    · grw [mul_add, mul_left_comm, ← mul_assoc _ q, natDegree_add_le, natDegree_mul_le_of_le a e, natDegree_mul_le]; /-> ⊢ max (a✝² + b✝) ((Polynomial.X * q).natDegree + r.natDegree) ≤ a✝² + b✝ -/ omega

open Polynomial in
lemma poly {f : ℝ → ℝ} (h : Deg a f) : ∃ p : ℝ[X], p.natDegree ≤ a ∧ f = p.eval := by
  induction h with
  --> c : ℝ  ⊢ ∃ p, p.natDegree ≤ 0 ∧ (fun x => c) = fun x => eval x p
  | const c => exact ⟨C c, by simp⟩
  --> h : f✝ ∈ {fun x => x}  ⊢ ∃ p, p.natDegree ≤ 1 ∧ f✝ = fun x => eval x p
  | var h => exact ⟨.X, by simpa⟩
  --> a✝ : Dg {fun x => x} a✝¹ f✝;  l : a✝¹ ≤ b✝;  h : ∃ p, p.natDegree ≤ a✝¹ ∧ f✝ = fun x => eval x p
  --> ⊢ ∃ p, p.natDegree ≤ b✝ ∧ f✝ = fun x => eval x p
  | mono _ l h => exact h.imp fun _ => .imp_left l.trans'
  --> a✝¹ : Dg {fun x => x} a✝² f✝;  a✝ : Dg {fun x => x} b✝ g✝
  --> h : ∃ p, p.natDegree ≤ a✝² ∧ f✝ = fun x => eval x p
  --> k : ∃ p, p.natDegree ≤ b✝ ∧ g✝ = fun x => eval x p
  --> ⊢ ∃ p, p.natDegree ≤ max a✝² b✝ ∧ (fun x => f✝ x + g✝ x) = fun x => eval x p
  | add _ _ h k => obtain ⟨p, a, rfl⟩ := h; obtain ⟨q, b, rfl⟩ := k; /-> p : ℝ[X];  a : p.natDegree ≤ a✝²;  a✝¹ : Dg {fun x => x} a✝² fun x => eval x p;  q : ℝ[X];  b : q.natDegree ≤ b✝;  a✝ : Dg {fun x => x} b✝ fun x => eval x q  ⊢ ∃ p_1, p_1.natDegree ≤ max a✝² b✝ ∧ (fun x => (fun x => eval x p) x + (fun x => eval x q) x) = fun x => eval x p_1 -/ exact ⟨_, natDegree_add_le_of_le a b, by simp⟩
  --> a✝¹ : Dg {fun x => x} a✝² f✝;  a✝ : Dg {fun x => x} b✝ g✝
  --> h : ∃ p, p.natDegree ≤ a✝² ∧ f✝ = fun x => eval x p
  --> k : ∃ p, p.natDegree ≤ b✝ ∧ g✝ = fun x => eval x p
  --> ⊢ ∃ p, p.natDegree ≤ a✝² + b✝ ∧ (fun x => f✝ x * g✝ x) = fun x => eval x p
  | mul _ _ h k => obtain ⟨p, a, rfl⟩ := h; obtain ⟨q, b, rfl⟩ := k; /-> p : ℝ[X];  a : p.natDegree ≤ a✝²;  a✝¹ : Dg {fun x => x} a✝² fun x => eval x p;  q : ℝ[X];  b : q.natDegree ≤ b✝;  a✝ : Dg {fun x => x} b✝ fun x => eval x q  ⊢ ∃ p_1, p_1.natDegree ≤ a✝² + b✝ ∧ (fun x => (fun x => eval x p) x * (fun x => eval x q) x) = fun x => eval x p_1 -/ exact ⟨_, natDegree_mul_le_of_le a b, by simp⟩
lemma eval {p : Polynomial ℝ} (h : Dg V a f) : Dg V (p.natDegree * a) fun x => p.eval (f x) := by
  simp only [p.eval_eq_sum_range]; /-> ⊢ Dg V (p.natDegree * a) fun x => ∑ i ∈ range (p.natDegree + 1), p.coeff i * f x ^ i -/ exact .sum fun k l => (mul (.const _) h.pow).mono (by rw [zero_add]; gcongr; /-> k : ℕ;  l : k < p.natDegree + 1  ⊢ k ≤ p.natDegree -/ omega)
end Dg

syntax "deg1" : tactic
macro_rules | `(tactic| deg1) => `(tactic| with_reducible first
  | apply Dg.mul | apply Dg.add | apply Dg.sub | apply Dg.id | apply Dg.fst | apply Dg.snd | apply Dg.neg | apply Dg.div | apply Dg.pow | apply Dg.ite
  | apply Dg.eval | (apply Dg.sum; intro _ _) | apply_assumption -exfalso -symm)
macro "deg'" : tactic => `(tactic| (apply Dg.mono; (· repeat' first | with_reducible apply Dg.const | deg1)))
macro "deg" : tactic => `(tactic| (deg'; simp -failIfUnchanged only [Nat.reduceAdd, Nat.reduceMul, Nat.zero_max, Nat.max_zero, max_self, Nat.reduceEqDiff, and_true, and_false, if_true, if_false] <;> omega))

open Polynomial in
lemma bernstein2 {p : ℝ[X]} {M : ℝ} (M0 : 0 < M) (h : ∀ θ, |p.eval (cos θ)| ≤ M) : ConvexOn ℝ .univ fun θ => p.eval (cos θ) + M * p.natDegree ^ 2 / 2 * θ ^ 2 := by
  let D (p : ℝ[X]) θ := p.derivative.eval (cos θ) * -sin θ
  have d (p : ℝ[X]) θ : HasDerivAt (p.eval <| cos ·) (D p θ) θ := (p.hasDerivAt _).comp θ (hasDerivAt_cos θ)
  have e p θ : HasDerivAt (D p) _ θ := (d p.derivative θ).mul (hasDerivAt_sin θ).neg
  --> e : ∀ (p : ℝ[X]) (θ : ℝ), HasDerivAt (D p) (D (derivative p) θ * -sin θ + eval (cos θ) (derivative p) * -cos θ) θ
  refine convexOn_of_hasDerivWithinAt2_nonneg convex_univ (by fun_prop) (fun θ _ => ((d p θ).add ((hasDerivAt_pow ..).const_mul _)).hasDerivWithinAt)
    (fun θ _ => ((e p θ).add (((hasDerivAt_pow ..).const_mul _).const_mul _)).hasDerivWithinAt) fun θ _ => ?_
  --> θ : ℝ;  x✝ : θ ∈ interior Set.univ
  --> ⊢ 0 ≤ D (derivative p) θ * -sin θ + eval (cos θ) (derivative p) * -cos θ + M * ↑p.natDegree ^ 2 / 2 * (↑2 * (↑(2 - 1) * θ ^ (2 - 1 - 1)))
  obtain ⟨q, r, a, -, b⟩ := Dg.circ (show Dg2 p.natDegree fun z => p.eval (cos θ * z.1 - sin θ * z.2) / M by deg)
  --> q r : ℝ[X];  a : q.natDegree ≤ p.natDegree
  --> b : ∀ (z : ℝ × ℝ), z.1 ^ 2 + z.2 ^ 2 = 1 → eval (cos θ * z.1 - sin θ * z.2) p / M = eval z.1 q + z.2 * eval z.1 r
  have k φ : p.eval (cos (θ + φ)) + p.eval (cos (θ - φ)) = 2 * M * q.eval (cos φ) := by
    have u := b (cos φ, sin φ) (by simp); have v := b (cos φ, -sin φ) (by simp)
    --> u : eval (cos θ * (cos φ, sin φ).1 - sin θ * (cos φ, sin φ).2) p / M = eval (cos φ, sin φ).1 q + (cos φ, sin φ).2 * eval (cos φ, sin φ).1 r
    --> v : eval (cos θ * (cos φ, -sin φ).1 - sin θ * (cos φ, -sin φ).2) p / M = eval (cos φ, -sin φ).1 q + (cos φ, -sin φ).2 * eval (cos φ, -sin φ).1 r
    simp [cos_add, cos_sub, div_eq_iff M0.ne'] at u v ⊢; /-> u : eval (cos θ * cos φ - sin θ * sin φ) p = (eval (cos φ) q + sin φ * eval (cos φ) r) * M;  v : eval (cos θ * cos φ + sin θ * sin φ) p = (eval (cos φ) q + -(sin φ * eval (cos φ) r)) * M  ⊢ eval (cos θ * cos φ - sin θ * sin φ) p + eval (cos θ * cos φ + sin θ * sin φ) p = 2 * M * eval (cos φ) q -/ linarith
  have l φ := ((d p _).comp_const_add θ φ).fun_add ((d p _).comp_const_sub θ φ)
  --> l : ∀ (φ : ℝ), HasDerivAt (fun i => eval (cos (θ + i)) p + eval (cos (θ - i)) p) (D p (θ + φ) + -D p (θ - φ)) φ
  have m := ((e p _).comp_const_add θ 0).fun_add ((e p _).comp_const_sub θ 0).fun_neg
  --> m : HasDerivAt (fun i => D p (θ + i) + -D p (θ - i)) (D (derivative p) (θ + 0) * -sin (θ + 0) + eval (cos (θ + 0)) (derivative p) * -cos (θ + 0) + - -(D (derivative p) (θ - 0) * -sin (θ - 0) + eval (cos (θ - 0)) (derivative p) * -cos (θ - 0))) 0
  simp only [k] at l; simp only [fun φ => (l φ).unique ((d q φ).const_mul _)] at m
  --> l : ∀ (φ : ℝ), HasDerivAt (fun i => 2 * M * eval (cos i) q) (D p (θ + φ) + -D p (θ - φ)) φ
  --> m : HasDerivAt (fun i => 2 * M * D q i) … 0
  replace m := m.unique ((e q 0).const_mul _)
  --> m : … + … = 2 * M * (D (derivative q) 0 * -sin 0 + eval (cos 0) (derivative q) * -cos 0)
  have := Chebyshev.eval_iterate_derivative_le_of_forall_abs_le_one (k := 1) le_rfl (degree_le_of_natDegree_le a) fun x i => by
    --> x : ℝ;  i : x ∈ Set.Icc (-1) 1  ⊢ |eval x q| ≤ 1
    have := congr(|$(k (arccos x))|).ge
    --> this : |2 * M * eval (cos (arccos x)) q| ≤ |eval (cos (θ + arccos x)) p + eval (cos (θ - arccos x)) p|
    grw [abs_add_le, h, h, cos_arccos i.1 i.2, abs_mul, abs_of_pos pos!] at this; /-> this : 2 * M * |eval x q| ≤ M + M -/ nlinarith only [this, M0]
  --> this : eval 1 ((⇑derivative)^[1] q) ≤ eval 1 ((⇑derivative)^[1] (Chebyshev.T ℝ ↑p.natDegree))
  simp [Chebyshev.derivative_T_eval_one] at this m ⊢; /-> this : eval 1 (derivative q) ≤ ↑p.natDegree ^ 2;  m : -(D (derivative p) θ * sin θ) + -(eval (cos θ) (derivative p) * cos θ) + (-(D (derivative p) θ * sin θ) + -(eval (cos θ) (derivative p) * cos θ)) = -(2 * M * eval 1 (derivative q))  ⊢ 0 ≤ -(D (derivative p) θ * sin θ) + -(eval (cos θ) (derivative p) * cos θ) + M * ↑p.natDegree ^ 2 -/ linear_combination -m / 2 + M * this

def nde (n i : ℕ) : ℝ := (1 + cos (π * i / n)) / 2
def gn (d n : ℕ) : ℝ := 1 - 1.25 * (d / n) ^ 2
variable {d n : ℕ} {R x : ℝ}
lemma nde_mem (n i : ℕ) : nde n i ∈ I01 := by have := abs_cos_le_one (π * i / n); /-> this : |cos (π * ↑i / ↑n)| ≤ 1 -/ grind [nde]
lemma gn0 (h : 6 * d < 5 * n) : 0 < gn d n := by
  have : 0 < n := by omega
  rify at h; grw [gn, show (d / n : ℝ) ≤ 5 / 6 by field_simp; pos]; /-> h : 6 * ↑d < 5 * ↑n  ⊢ 0 < 1 - 1.25 * (5 / 6) ^ 2 -/ norm_num

theorem nodal {f : ℝ → ℝ} (hx : x ∈ I01) (H : ∀ i < n + 1, |f (nde n i)| ≤ gn d n * R) (l : 6 * d < 5 * n) (h : Deg d f := by deg) : |f x| ≤ R := by
  obtain ⟨q, dq, rfl⟩ := h.poly
  --> q : Polynomial ℝ;  dq : q.natDegree ≤ d
  --> H : ∀ i < n + 1, |(fun x => Polynomial.eval x q) (nde n i)| ≤ gn d n * R
  --> h : Deg d fun x => Polynomial.eval x q  ⊢ |(fun x => Polynomial.eval x q) x| ≤ R
  obtain ⟨p, dp, e⟩ := Dg.poly (show Deg d fun x => q.eval ((1 + x) / 2) by deg)
  --> p : Polynomial ℝ;  dp : p.natDegree ≤ d
  --> e : (fun x => Polynomial.eval ((1 + x) / 2) q) = fun x => Polynomial.eval x p
  obtain ⟨y, i, m⟩ := (isCompact_Icc (a := -1) (b := 1)).exists_isMaxOn (by simp) p.continuous.abs.continuousOn
  --> y : ℝ;  i : y ∈ Set.Icc (-1) 1;  m : IsMaxOn (fun x => |Polynomial.eval x p|) (Set.Icc (-1) 1) y
  replace e := congrFun e
  --> e : ∀ (a : ℝ), Polynomial.eval ((1 + a) / 2) q = Polynomial.eval a p
  have g := gn0 l
  --> g : 0 < gn d n
  have n0 : 0 < n := by omega
  refine le_trans (by simp [← e]) ((@m (2 * x - 1) (by clear * - hx; grind)).trans ?_)
  --> ⊢ (fun x => |Polynomial.eval x p|) y ≤ R
  simp only [nde, e] at H ⊢
  --> H : ∀ i < n + 1, |Polynomial.eval (cos (π * ↑i / ↑n)) p| ≤ gn d n * R  ⊢ |Polynomial.eval y p| ≤ R
  by_cases z : p.eval y = 0; /-> z : Polynomial.eval y p = 0 -/ simpa [z, g] using (abs_nonneg _).trans (H 0 pos!)
  --> z : ¬Polynomial.eval y p = 0
  have b θ : |(p.eval y • p).eval (cos θ)| ≤ p.eval y ^ 2 := by simp; grw [show |p.eval (cos θ)| ≤ _ from m (cos_mem_Icc θ)]; /-> ⊢ |Polynomial.eval y p| * (fun x => |Polynomial.eval x p|) y ≤ Polynomial.eval y p ^ 2 -/ simp [sq]
  obtain ⟨θ, ⟨t0, t1⟩, rfl⟩ := surjOn_cos i
  --> θ : ℝ;  t0 : 0 ≤ θ;  t1 : θ ≤ π;  i : cos θ ∈ Set.Icc (-1) 1
  --> m : IsMaxOn (fun x => |Polynomial.eval x p|) (Set.Icc (-1) 1) (cos θ)
  --> z : ¬Polynomial.eval (cos θ) p = 0
  --> b : ∀ (θ_1 : ℝ), |Polynomial.eval (cos θ_1) (Polynomial.eval (cos θ) p • p)| ≤ Polynomial.eval (cos θ) p ^ 2
  --> ⊢ |Polynomial.eval (cos θ) p| ≤ R
  have k := (((p.eval (cos θ) • p).hasDerivAt _).comp θ (hasDerivAt_cos θ))
  --> k : HasDerivAt ((fun x => Polynomial.eval x (Polynomial.eval (cos θ) p • p)) ∘ cos) (Polynomial.eval (cos θ) (Polynomial.derivative (Polynomial.eval (cos θ) p • p)) * -sin θ) θ
  rw [IsLocalMax.hasDerivAt_eq_zero (.of_forall fun φ => (le_of_abs_le (b φ)).trans (by simp [sq])) k] at k
  --> k : HasDerivAt ((fun x => Polynomial.eval x (Polynomial.eval (cos θ) p • p)) ∘ cos) 0 θ
  replace k := k.add ((hasDerivAt_pow 2 θ).const_mul (p.eval (cos θ) ^ 2 * (p.eval (cos θ) • p).natDegree ^ 2 / 2))
  --> k : HasDerivAt (… ∘ cos + fun y => Polynomial.eval (cos θ) p ^ 2 * ↑(Polynomial.eval (cos θ) p • p).natDegree ^ 2 / 2 * y ^ 2) (0 + Polynomial.eval (cos θ) p ^ 2 * ↑(Polynomial.eval (cos θ) p • p).natDegree ^ 2 / 2 * (↑2 * θ ^ (2 - 1))) θ
  have c := bernstein2 pos! b
  --> c : ConvexOn ℝ Set.univ fun θ_1 => Polynomial.eval (cos θ_1) (Polynomial.eval (cos θ) p • p) + Polynomial.eval (cos θ) p ^ 2 * ↑(Polynomial.eval (cos θ) p • p).natDegree ^ 2 / 2 * θ_1 ^ 2
  have t φ : p.eval (cos θ) ^ 2 * (1 - p.natDegree ^ 2 / 2 * (φ - θ) ^ 2) ≤ p.eval (cos θ) * p.eval (cos φ) := by
    rcases lt_trichotomy φ θ with l | rfl | l
    --> l : φ < θ
    · have := c.slope_le_of_hasDerivAt trivial trivial l k
      --> this : slope (fun θ_1 => Polynomial.eval (cos θ_1) (Polynomial.eval (cos θ) p • p) + Polynomial.eval (cos θ) p ^ 2 * ↑(Polynomial.eval (cos θ) p • p).natDegree ^ 2 / 2 * θ_1 ^ 2) φ θ ≤ 0 + Polynomial.eval (cos θ) p ^ 2 * ↑(Polynomial.eval (cos θ) p • p).natDegree ^ 2 / 2 * (↑2 * θ ^ (2 - 1))
      simp [slope_def_field, div_le_iff₀, l, p.natDegree_smul z] at this; /-> this : Polynomial.eval (cos θ) p * Polynomial.eval (cos θ) p + Polynomial.eval (cos θ) p ^ 2 * ↑p.natDegree ^ 2 / 2 * θ ^ 2 ≤ Polynomial.eval (cos θ) p ^ 2 * ↑p.natDegree ^ 2 / 2 * (2 * θ) * (θ - φ) + (Polynomial.eval (cos θ) p * Polynomial.eval (cos φ) p + Polynomial.eval (cos θ) p ^ 2 * ↑p.natDegree ^ 2 / 2 * φ ^ 2) -/ linarith
    --> t0 : 0 ≤ φ;  t1 : φ ≤ π;  i : cos φ ∈ Set.Icc (-1) 1
    --> m : IsMaxOn (fun x => |Polynomial.eval x p|) (Set.Icc (-1) 1) (cos φ)
    --> z : ¬Polynomial.eval (cos φ) p = 0
    --> b : ∀ (θ : ℝ), |Polynomial.eval (cos θ) (Polynomial.eval (cos φ) p • p)| ≤ Polynomial.eval (cos φ) p ^ 2
    --> k : HasDerivAt ((fun x => Polynomial.eval x (Polynomial.eval (cos φ) p • p)) ∘ cos + fun y => Polynomial.eval (cos φ) p ^ 2 * ↑(Polynomial.eval (cos φ) p • p).natDegree ^ 2 / 2 * y ^ 2) (0 + Polynomial.eval (cos φ) p ^ 2 * ↑(Polynomial.eval (cos φ) p • p).natDegree ^ 2 / 2 * (↑2 * φ ^ (2 - 1))) φ
    --> c : ConvexOn ℝ Set.univ fun θ => Polynomial.eval (cos θ) (Polynomial.eval (cos φ) p • p) + Polynomial.eval (cos φ) p ^ 2 * ↑(Polynomial.eval (cos φ) p • p).natDegree ^ 2 / 2 * θ ^ 2
    --> ⊢ Polynomial.eval (cos φ) p ^ 2 * (1 - ↑p.natDegree ^ 2 / 2 * (φ - φ) ^ 2) ≤ Polynomial.eval (cos φ) p * Polynomial.eval (cos φ) p
    · simp [sq]
    --> l : θ < φ
    · have := c.le_slope_of_hasDerivAt trivial trivial l k
      --> this : 0 + Polynomial.eval (cos θ) p ^ 2 * ↑(Polynomial.eval (cos θ) p • p).natDegree ^ 2 / 2 * (↑2 * θ ^ (2 - 1)) ≤ slope (fun θ_1 => Polynomial.eval (cos θ_1) (Polynomial.eval (cos θ) p • p) + Polynomial.eval (cos θ) p ^ 2 * ↑(Polynomial.eval (cos θ) p • p).natDegree ^ 2 / 2 * θ_1 ^ 2) θ φ
      simp [slope_def_field, le_div_iff₀, l, p.natDegree_smul z] at this; /-> this : Polynomial.eval (cos θ) p ^ 2 * ↑p.natDegree ^ 2 / 2 * (2 * θ) * (φ - θ) ≤ Polynomial.eval (cos θ) p * Polynomial.eval (cos φ) p + Polynomial.eval (cos θ) p ^ 2 * ↑p.natDegree ^ 2 / 2 * φ ^ 2 - (Polynomial.eval (cos θ) p * Polynomial.eval (cos θ) p + Polynomial.eval (cos θ) p ^ 2 * ↑p.natDegree ^ 2 / 2 * θ ^ 2) -/ linarith
  specialize H ⌊θ * n / π + 1 / 2⌋₊ ((Nat.floor_lt pos!).2 (by grw [t1]; /-> ⊢ π * ↑n / π + 1 / 2 < ↑(n + 1) -/ norm_num))
  --> H : |Polynomial.eval (cos (π * ↑⌊θ * ↑n / π + 1 / 2⌋₊ / ↑n)) p| ≤ gn d n * R
  have u := Nat.floor_le (pos! : 0 ≤ θ * n / π + 1 / 2); have v := Nat.lt_floor_add_one (θ * n / π + 1 / 2)
  --> u : ↑⌊θ * ↑n / π + 1 / 2⌋₊ ≤ θ * ↑n / π + 1 / 2;  v : θ * ↑n / π + 1 / 2 < ↑⌊θ * ↑n / π + 1 / 2⌋₊ + 1
  generalize ⌊θ * n / π + 1 / 2⌋₊ = j at *
  --> j : ℕ;  H : |Polynomial.eval (cos (π * ↑j / ↑n)) p| ≤ gn d n * R;  u : ↑j ≤ θ * ↑n / π + 1 / 2
  --> v : θ * ↑n / π + 1 / 2 < ↑j + 1
  specialize t (π * j / n)
  --> t : Polynomial.eval (cos θ) p ^ 2 * (1 - ↑p.natDegree ^ 2 / 2 * (π * ↑j / ↑n - θ) ^ 2) ≤ Polynomial.eval (cos θ) p * Polynomial.eval (cos (π * ↑j / ↑n)) p
  grw [dp, ← sq_abs (_ - θ), show |_ - θ| ≤ π / 2 / n by rw [abs_le]; field_simp at u v ⊢; /-> u : ↑j * π * 2 ≤ θ * ↑n * 2 + π;  v : θ * ↑n * 2 + π < π * 2 * (↑j + 1)  ⊢ -π ≤ 2 * (↑j * π - θ * ↑n) ∧ 2 * (↑j * π - θ * ↑n) ≤ π -/ constructor <;> linarith,
    le_abs_self (p.eval _ * _), abs_mul, H, pi_lt_d2.le, ← sq_abs, sq, mul_assoc, mul_le_mul_iff_right₀ pos!, mul_comm] at t
  --> t : (1 - ↑d ^ 2 / 2 * (3.15 / 2 / ↑n) ^ 2) * |Polynomial.eval (cos θ) p| ≤ gn d n * R
  refine le_of_mul_le_mul_left (t.trans' ?_) g
  --> ⊢ gn d n * |Polynomial.eval (cos θ) p| ≤ (1 - ↑d ^ 2 / 2 * (3.15 / 2 / ↑n) ^ 2) * |Polynomial.eval (cos θ) p|
  gcongr; unfold gn; /-> ⊢ 1 - 1.25 * (↑d / ↑n) ^ 2 ≤ 1 - ↑d ^ 2 / 2 * (3.15 / 2 / ↑n) ^ 2 -/ linear_combination 0.0096875 * sq_nonneg (d / n : ℝ)

theorem nodal2 {f : ℝ × ℝ → ℝ} {m : ℝ} (x0 : 0 ≤ x) (c : x ^ 2 + m ^ 2 = 1) (l : 6 * d < 5 * n) (h : Dg2 d f)
    (H : ∀ i < n + 1, ∀ s : ℝ, |s| = 1 → (1.42 - 0.42 * nde n i) * |f (nde n i, s * √(1 - nde n i ^ 2))| ≤ gn d n * R) : |f (x, m)| ≤ R := by
  obtain ⟨p, q, a, b, e⟩ := h.circ
  --> p q : Polynomial ℝ;  a : p.natDegree ≤ d;  b : (Polynomial.X * q).natDegree ≤ d
  --> e : ∀ (z : ℝ × ℝ), z.1 ^ 2 + z.2 ^ 2 = 1 → f z = Polynomial.eval z.1 p + z.2 * Polynomial.eval z.1 q
  have n0 : 0 < n := by omega
  obtain ⟨u, rfl⟩ : ∃ u, m = √(1 + x) * u := ⟨m / √(1 + x), by field_simp⟩
  --> ⊢ |f (x, √(1 + x) * u)| ≤ R
  have eu : 1 - u ^ 2 = x := by rw [mul_pow, sq_sqrt pos!] at c; /-> c : x ^ 2 + (1 + x) * u ^ 2 = 1 -/ exact mul_left_cancel₀ (pos! : 1 + x ≠ 0) pos!
  refine le_trans (by simp [e (_, _) c, mul_div_cancel₀, eu]) (nodal (x := (u + 1) / 2) (d := 2 * d) (n := 2 * n)
    (f := fun y => p.eval (1 - (2 * y - 1) ^ 2) + √(1 + x) * (2 * y - 1) * q.eval (1 - (2 * y - 1) ^ 2))
    (by constructor <;> nlinarith only [eu, x0]) (fun i l => ?_) (by omega) (by by_cases z : q = 0 <;> simp [z] at b ⊢ <;> deg))
  --> i : ℕ;  l : i < 2 * n + 1
  --> ⊢ |Polynomial.eval (1 - (2 * nde (2 * n) i - 1) ^ 2) p + √(1 + x) * (2 * nde (2 * n) i - 1) * Polynomial.eval (1 - (2 * nde (2 * n) i - 1) ^ 2) q| ≤ gn (2 * d) (2 * n) * R
  obtain ⟨j, ej⟩ := Int.eq_nat_or_neg (n - i)
  --> j : ℕ;  ej : ↑n - ↑i = ↑j ∨ ↑n - ↑i = -↑j
  have k : 1 - (2 * nde (2 * n) i - 1) ^ 2 = nde n j := by
    simp [nde, mul_div_cancel₀, cos_sq]; rw [← neg_neg (cos _), ← cos_pi_sub, show π - _ = π * (n - i : ℤ) / n by push_cast; /-> ⊢ π - 2 * (π * ↑i / (2 * ↑n)) = π * (↑n - ↑i) / ↑n -/ field_simp]
    --> ⊢ 1 - (2⁻¹ + -cos (π * ↑(↑n - ↑i) / ↑n) / 2) = (1 + cos (π * ↑j / ↑n)) / 2
    rcases ej with e | e <;> simp [e, neg_div] <;> ring
  specialize H j (by omega); obtain ⟨w0, w1⟩ := nde_mem n j
  --> H : ∀ (s : ℝ), |s| = 1 → (1.42 - 0.42 * nde n j) * |f (nde n j, s * √(1 - nde n j ^ 2))| ≤ gn d n * R
  --> w0 : 0 ≤ nde n j;  w1 : nde n j ≤ 1
  rw [k, show gn _ _ = gn d n by simp [gn, mul_div_mul_left]]
  --> ⊢ |Polynomial.eval (nde n j) p + √(1 + x) * (2 * nde (2 * n) i - 1) * Polynomial.eval (nde n j) q| ≤ gn d n * R
  generalize nde n j = w at *; generalize 2 * nde _ i - 1 = v at *
  --> w : ℝ;  H : ∀ (s : ℝ), |s| = 1 → (1.42 - 0.42 * w) * |f (w, s * √(1 - w ^ 2))| ≤ gn d n * R
  --> w0 : 0 ≤ w;  w1 : w ≤ 1;  v : ℝ;  k : 1 - v ^ 2 = w
  --> ⊢ |Polynomial.eval w p + √(1 + x) * v * Polynomial.eval w q| ≤ gn d n * R
  have s := sq_sqrt (sub_nonneg.2 (pow_le_one₀ (n := 2) w0 w1))
  --> s : √(1 - w ^ 2) ^ 2 = 1 - w ^ 2
  have a := H 1 (by simp); have b := H (-1) (by simp)
  --> a : (1.42 - 0.42 * w) * |f (w, 1 * √(1 - w ^ 2))| ≤ gn d n * R
  --> b : (1.42 - 0.42 * w) * |f (w, -1 * √(1 - w ^ 2))| ≤ gn d n * R
  rw [e _ (by simp [s])] at a b
  --> a : (1.42 - 0.42 * w) * |Polynomial.eval (w, 1 * √(1 - w ^ 2)).1 p + (w, 1 * √(1 - w ^ 2)).2 * Polynomial.eval (w, 1 * √(1 - w ^ 2)).1 q| ≤ gn d n * R
  --> b : (1.42 - 0.42 * w) * |Polynomial.eval (w, -1 * √(1 - w ^ 2)).1 p + (w, -1 * √(1 - w ^ 2)).2 * Polynomial.eval (w, -1 * √(1 - w ^ 2)).1 q| ≤ gn d n * R
  have l1 : 1 ≤ 1.42 - 0.42 * w := pos!
  grw [abs_add_le, abs_mul, show |_ * v| ≤ (1.42 - 0.42 * w) * |√(1 - w ^ 2)| from abs_le_of_sq_le_sq ?_ pos!,
    le_mul_of_one_le_left (abs_nonneg (p.eval w)) l1, mul_assoc, ← abs_mul, ← mul_add, ← max_le a b, ← mul_max_of_nonneg _ _ pos!]
  --> ⊢ (1.42 - 0.42 * w) * (|Polynomial.eval w p| + |√(1 - w ^ 2) * Polynomial.eval w q|) ≤ (1.42 - 0.42 * w) * max |Polynomial.eval (w, 1 * √(1 - w ^ 2)).1 p + (w, 1 * √(1 - w ^ 2)).2 * Polynomial.eval (w, 1 * √(1 - w ^ 2)).1 q| |Polynomial.eval (w, -1 * √(1 - w ^ 2)).1 p + (w, -1 * √(1 - w ^ 2)).2 * Polynomial.eval (w, -1 * √(1 - w ^ 2)).1 q|
  · gcongr; clear * -; /-> ⊢ |Polynomial.eval w p| + … ≤ … -/ grind
  --> ⊢ (√(1 + x) * v) ^ 2 ≤ ((1.42 - 0.42 * w) * |√(1 - w ^ 2)|) ^ 2
  rw [mul_pow, mul_pow, sq_abs, s, sq_sqrt pos!, ← eu]; subst k
  --> H : ∀ (s : ℝ), |s| = 1 → (1.42 - 0.42 * (1 - v ^ 2)) * |f (1 - v ^ 2, s * √(1 - (1 - v ^ 2) ^ 2))| ≤ gn d n * R
  --> w0 : 0 ≤ 1 - v ^ 2;  w1 : 1 - v ^ 2 ≤ 1;  s : √(1 - (1 - v ^ 2) ^ 2) ^ 2 = 1 - (1 - v ^ 2) ^ 2
  --> a : (1.42 - 0.42 * (1 - v ^ 2)) * |Polynomial.eval (1 - v ^ 2, 1 * √(1 - (1 - v ^ 2) ^ 2)).1 p + (1 - v ^ 2, 1 * √(1 - (1 - v ^ 2) ^ 2)).2 * Polynomial.eval (1 - v ^ 2, 1 * √(1 - (1 - v ^ 2) ^ 2)).1 q| ≤ gn d n * R
  --> b : (1.42 - 0.42 * (1 - v ^ 2)) * |Polynomial.eval (1 - v ^ 2, -1 * √(1 - (1 - v ^ 2) ^ 2)).1 p + (1 - v ^ 2, -1 * √(1 - (1 - v ^ 2) ^ 2)).2 * Polynomial.eval (1 - v ^ 2, -1 * √(1 - (1 - v ^ 2) ^ 2)).1 q| ≤ gn d n * R
  --> l1 : 1 ≤ 1.42 - 0.42 * (1 - v ^ 2)
  --> ⊢ (1 + (1 - u ^ 2)) * v ^ 2 ≤ (1.42 - 0.42 * (1 - v ^ 2)) ^ 2 * (1 - (1 - v ^ 2) ^ 2)
  linear_combination (pos! : 0 ≤ v ^ 2 * (u ^ 2 + v ^ 2 * (0.0164 + (1 - v ^ 2) * (0.6636 + 0.1764 * v ^ 2))))

lemma nodal_le {f : ℝ → ℝ} (hx : x ∈ I01) (l : 6 * d < 5 * n) (h : Deg d f) :
    ∃ i < n + 1, f x ≤ f (nde n i) + (1 / gn d n - 1) * (∑ i ∈ range n, |f (nde n (i + 1)) - f (nde n i)|) / 2 := by
  obtain ⟨i, a, b⟩ := (range (n + 1)).exists_max_image (f <| nde n ·) (by simp)
  --> i : ℕ;  a : i ∈ range (n + 1);  b : ∀ x' ∈ range (n + 1), f (nde n x') ≤ f (nde n i)
  set T := ∑ i ∈ range n, |f (nde n (i + 1)) - f (nde n i)|
  --> ⊢ ∃ i < n + 1, f x ≤ f (nde n i) + (1 / gn d n - 1) * T / 2
  have t i j (l : i ≤ j) (m : j < n + 1) : |f (nde n i) - f (nde n j)| ≤ T :=
    (dist_le_Ico_sum_of_dist_le (f := (f <| nde n ·)) l fun _ _ => (dist_comm ..).le).trans (sum_le_sum_of_subset_of_nonneg (by clear * - m; grind) (by simp))
  have g := gn0 l
  --> g : 0 < gn d n
  simp only [mem_range] at a b
  --> a : i < n + 1;  b : ∀ x' < n + 1, f (nde n x') ≤ f (nde n i)
  have := le_of_abs_le <| nodal (f := (f · - f (nde n i) + T / 2)) (R := T / 2 / gn d n) hx (fun j m => by
    --> j : ℕ;  m : j < n + 1  ⊢ |f (nde n j) - f (nde n i) + T / 2| ≤ gn d n * (T / 2 / gn d n)
    rw [mul_div_cancel₀ _ pos!, abs_le]; specialize b j m
    --> b : f (nde n j) ≤ f (nde n i)
    --> ⊢ -(T / 2) ≤ f (nde n j) - f (nde n i) + T / 2 ∧ f (nde n j) - f (nde n i) + T / 2 ≤ T / 2
    rcases le_total i j with l | l <;> constructor <;> linarith [abs_le.1 (t _ _ l ‹_›)]) l
  --> this : f x - f (nde n i) + T / 2 ≤ T / 2 / gn d n
  exact ⟨i, a, by linear_combination this⟩

end QSK
end
end

section -- Q.Gauss

noncomputable section
namespace QSK
open MeasureTheory ProbabilityTheory Real Finset Filter Matrix Topology

/-! Gaussian integration by parts and the comparison inequality. -/

abbrev g1 : Measure ℝ := gaussianReal 0 1
abbrev gm (ι : Type*) [Fintype ι] : Measure (ι → ℝ) := Measure.pi fun _ => g1

instance : ExpMom g1 :=
  ⟨fun _ => integrable_exp_mul_abs (integrable_exp_mul_gaussianReal _) (integrable_exp_mul_gaussianReal _)⟩

variable {ι κ A B : Type*} [Fintype ι] [Fintype κ] [Fintype A] [Nonempty A] [Fintype B] [Nonempty B]

lemma dot_self_nn (v : ι → ℝ) : 0 ≤ v ⬝ᵥ v := sum_nonneg fun _ _ => mul_self_nonneg _

lemma g1_exp (t : ℝ) : ∫ x, exp (t * x) ∂g1 = exp (t ^ 2 / 2) := by
  simpa [mgf] using congrFun (mgf_fun_id_gaussianReal (μ := 0) (v := 1)) t
lemma g1_id : ∫ x, x ∂g1 = 0 := by simp
lemma g1_sq : ∫ x, x ^ 2 ∂g1 = 1 := by
  have := variance_fun_id_gaussianReal (μ := 0) (v := 1)
  rw [variance_eq_integral (by fun_prop)] at this; simpa using this

lemma g1_mul : ∫ x, x * x ∂g1 = 1 := by simpa only [sq] using g1_sq
lemma gm_exp (v : ι → ℝ) : ∫ g, exp (v ⬝ᵥ g) ∂gm ι = exp (v ⬝ᵥ v / 2) := by
  simp only [dotProduct, sum_div, exp_sum]
  --> ⊢ ∫ (g : ι → ℝ), ∏ x, rexp (v x * g x) ∂gm ι = ∏ x, rexp (v x * v x / 2)
  rw [integral_fintype_prod_eq_prod fun i x => exp (v i * x)]
  --> ⊢ ∏ i, ∫ (x : ℝ), rexp (v i * x) ∂g1 = ∏ x, rexp (v x * v x / 2)
  simp [g1_exp, sq]

lemma gm_eq : gm ι = volume.withDensity fun g => .ofReal (∏ i, gaussianPDFReal 0 1 (g i)) := by
  refine Measure.pi_eq fun s hs => ?_
  --> s : ι → Set ℝ;  hs : ∀ (i : ι), MeasurableSet (s i)
  --> ⊢ (ℙ.withDensity fun g => ENNReal.ofReal (∏ i, gaussianPDFReal 0 1 (g i))) (Set.univ.pi s) = ∏ i, g1 (s i)
  rw [withDensity_apply _ (.univ_pi hs), volume_pi, Measure.restrict_pi_pi, ← ofReal_integral_eq_lintegral_ofReal,
    integral_fintype_prod_eq_prod fun _ => gaussianPDFReal 0 1, ENNReal.ofReal_prod_of_nonneg]
  --> ⊢ ∏ i, ENNReal.ofReal (∫ (x : ℝ) in s i, gaussianPDFReal 0 1 x) = ∏ i, g1 (s i)
  · simp [gaussianReal_apply_eq_integral]
  --> ⊢ ∀ i ∈ univ, 0 ≤ ∫ (x : ℝ) in s i, gaussianPDFReal 0 1 x
  · exact fun _ _ => integral_nonneg (gaussianPDFReal_nonneg _ _)
  --> ⊢ Integrable (fun a => ∏ i, gaussianPDFReal 0 1 (a i)) (Measure.pi fun i => ℙ.restrict (s i))
  · exact .fintype_prod fun _ => (integrable_gaussianPDFReal _ _).restrict
  --> ⊢ 0 ≤ᵐ[Measure.pi fun i => ℙ.restrict (s i)] fun a => ∏ i, gaussianPDFReal 0 1 (a i)
  · exact ae_of_all _ fun _ => prod_nonneg fun _ _ => gaussianPDFReal_nonneg _ _ _

lemma gm_int (F : (ι → ℝ) → ℝ) :
    ∫ g, F g ∂gm ι = (√(2 * π))⁻¹ ^ Fintype.card ι * ∫ g, exp (-(g ⬝ᵥ g) / 2) * F g ∧
    (Integrable F (gm ι) → Integrable fun g => exp (-(g ⬝ᵥ g) / 2) * F g) := by
  have h (g : ι → ℝ) : (ENNReal.ofReal (∏ i, gaussianPDFReal 0 1 (g i))).toReal • F g =
      (√(2 * π))⁻¹ ^ Fintype.card ι * (exp (-(g ⬝ᵥ g) / 2) * F g) := by
    rw [ENNReal.toReal_ofReal (prod_nonneg fun _ _ => gaussianPDFReal_nonneg _ _ _)]
    --> ⊢ (∏ i, gaussianPDFReal 0 1 (g i)) • F g = (√(2 * π))⁻¹ ^ Fintype.card ι * (rexp (-(g ⬝ᵥ g) / 2) * F g)
    simp only [dotProduct, ← sum_neg_distrib, sum_div, exp_sum]
    --> ⊢ … = (√(2 * π))⁻¹ ^ Fintype.card ι * ((∏ x, rexp (-(g x * g x) / 2)) * F g)
    simp [gaussianPDFReal, prod_mul_distrib, sq, mul_pow, mul_assoc]
  rw [gm_eq, integral_withDensity_eq_integral_toReal_smul (by fun_prop) (by simp),
    integrable_withDensity_iff_integrable_smul' (by fun_prop) (by simp)]
  --> ⊢ ∫ (x : ι → ℝ), (ENNReal.ofReal (∏ i, gaussianPDFReal 0 1 (x i))).toReal • F x ∂ℙ = … ∧ (Integrable (fun x => (ENNReal.ofReal (∏ i, gaussianPDFReal 0 1 (x i))).toReal • F x) ℙ → …)
  simp only [h, integral_const_mul, true_and]
  --> ⊢ Integrable (fun x => (√(2 * π))⁻¹ ^ Fintype.card ι * (rexp (-(x ⬝ᵥ x) / 2) * F x)) ℙ → Integrable (fun a => rexp (-(a ⬝ᵥ a) / 2) * F a) ℙ
  exact (integrable_const_mul_iff (Ne.isUnit (by positivity)) _).1

lemma gm_shift (F : (ι → ℝ) → ℝ) (v : ι → ℝ) :
    ∫ g, exp (v ⬝ᵥ g - v ⬝ᵥ v / 2) * F g ∂gm ι = ∫ g, F (g + v) ∂gm ι := by
  rw [(gm_int _).1, (gm_int _).1, ← integral_add_right_eq_self _ v]
  --> ⊢ (√(2 * π))⁻¹ ^ Fintype.card ι * ∫ (x : ι → ℝ), rexp (-((x + v) ⬝ᵥ (x + v)) / 2) * (rexp (v ⬝ᵥ (x + v) - v ⬝ᵥ v / 2) * F (x + v)) ∂ℙ = (√(2 * π))⁻¹ ^ Fintype.card ι * ∫ (g : ι → ℝ), rexp (-(g ⬝ᵥ g) / 2) * F (g + v)
  congr 2; ext g; rw [← mul_assoc, ← exp_add]; congr 2
  --> g : ι → ℝ  ⊢ -((g + v) ⬝ᵥ (g + v)) / 2 + (v ⬝ᵥ (g + v) - v ⬝ᵥ v / 2) = -(g ⬝ᵥ g) / 2
  simp [dotProduct_comm g v]; /-> ⊢ (-(v ⬝ᵥ v) + -(v ⬝ᵥ g) + (-(v ⬝ᵥ g) + -(g ⬝ᵥ g))) / 2 + (v ⬝ᵥ g + v ⬝ᵥ v - v ⬝ᵥ v / 2) = -(g ⬝ᵥ g) / 2 -/ ring

lemma _root_.HasDerivAt.dot {f g : ℝ → ι → ℝ} {f' g' : ι → ℝ} {t : ℝ} (hf : HasDerivAt f f' t)
    (hg : HasDerivAt g g' t) : HasDerivAt (fun t => f t ⬝ᵥ g t) (f' ⬝ᵥ g t + f t ⬝ᵥ g') t := by
  simp only [dotProduct, ← sum_add_distrib]
  --> ⊢ HasDerivAt (fun t => ∑ i, f t i * g t i) (∑ x, (f' x * g t x + f t x * g' x)) t
  exact .fun_sum fun i _ => (hasDerivAt_pi.1 hf i).mul (hasDerivAt_pi.1 hg i)

lemma hasDerivAt_line (g v : ι → ℝ) (t : ℝ) : HasDerivAt (fun t : ℝ => g + t • v) v t := by
  simpa using ((hasDerivAt_id' t).smul_const v).const_add g
lemma hasDerivAt_aff (a b t : ℝ) : HasDerivAt (fun t : ℝ => a + t * b) b t :=
  (hasDerivAt_mul_const b).const_add a

lemma gm_ibp {F F' : (ι → ℝ) → ℝ} (v : ι → ℝ) (h : ∀ g, HasDerivAt (fun t : ℝ => F (g + t • v)) (F' g) 0)
    (hF : Tame F := by tame) (hF' : Tame F' := by tame) : ∫ g, v ⬝ᵥ g * F g ∂gm ι = ∫ g, F' g ∂gm ι := by
  rw [(gm_int _).1, (gm_int _).1]; congr 1
  --> ⊢ ∫ (g : ι → ℝ), rexp (-(g ⬝ᵥ g) / 2) * (v ⬝ᵥ g * F g) = ∫ (g : ι → ℝ), rexp (-(g ⬝ᵥ g) / 2) * F' g
  have := integral_bilinear_hasLineDerivAt_right_eq_neg_left_of_integrable (B := .mul ℝ ℝ) (v := v) (μ := volume)
    (f := fun g => exp (-(g ⬝ᵥ g) / 2)) (f' := fun g => exp (-(g ⬝ᵥ g) / 2) * -(v ⬝ᵥ g))
    (by simpa [mul_assoc] using (gm_int fun g => -(v ⬝ᵥ g) * F g).2 (by tame))
    ((gm_int F').2 hF'.int) ((gm_int F).2 hF.int) (fun g _ =>
      (((hasDerivAt_line g v 0).dot (hasDerivAt_line g v 0)).neg.div_const 2).exp.congr_deriv
        (by simp [dotProduct_comm g v])) fun g _ => h g
  --> this : ∫ (x : ι → ℝ), ((ContinuousLinearMap.mul ℝ ℝ) (rexp (-(x ⬝ᵥ x) / 2))) (F' x) = -∫ (x : ι → ℝ), ((ContinuousLinearMap.mul ℝ ℝ) (rexp (-(x ⬝ᵥ x) / 2) * -(v ⬝ᵥ x))) (F x)
  simpa [mul_assoc, integral_neg] using this.symm

/-- The quenched free energy of a Gaussian Hamiltonian with mean `w` and features `x`. -/
def FE (w : A → ℝ) (x : A → ι → ℝ) : ℝ := ∫ g, lse (fun a => w a + x a ⬝ᵥ g) ∂gm ι
abbrev gb (w : A → ℝ) (x : A → ι → ℝ) (g : ι → ℝ) (a : A) : ℝ := gib (fun a => w a + x a ⬝ᵥ g) a

lemma hasDerivAt_gb (w : A → ℝ) (x : A → ι → ℝ) (g v : ι → ℝ) (a : A) :
    HasDerivAt (fun t : ℝ => gb w x (g + t • v) a) (gb w x g a * (x a ⬝ᵥ v - ∑ b, gb w x g b * x b ⬝ᵥ v)) 0 := by
  simpa [gb, add_assoc] using hasDerivAt_gib (fun a => hasDerivAt_aff (w a + x a ⬝ᵥ g) (x a ⬝ᵥ v) 0) a

lemma FE_orth {w w' : A → ℝ} {x y : A → ι → ℝ} (o : ∀ a b, x a ⬝ᵥ y b = 0)
    (h : ∀ a b, y a ⬝ᵥ y a + y b ⬝ᵥ y b - 2 * y a ⬝ᵥ y b - (x a ⬝ᵥ x a + x b ⬝ᵥ x b - 2 * x a ⬝ᵥ x b)
      ≤ 2 * (w' a - w a + (w' b - w b))) : FE w y ≤ FE w' x := by
  let u (t : ℝ) a := w a + sin t * sin t * (w' a - w a)
  let z (t : ℝ) a := sin t • x a + cos t • y a
  let z' (t : ℝ) a := cos t • x a + (-sin t) • y a
  have d t : HasDerivAt (fun t => FE (u t) (z t))
      (∫ g, ∑ a, gb (u t) (z t) g a * (2 * sin t * cos t * (w' a - w a) + z' t a ⬝ᵥ g) ∂gm ι) t := by
    unfold FE
    --> ⊢ HasDerivAt (fun t => ∫ (g : ι → ℝ), lse fun a => u t a + z t a ⬝ᵥ g ∂gm ι) … t
    refine (hasDerivAt_integral_of_dominated_loc_of_deriv_le (x₀ := t) (μ := gm ι) univ_mem
      (F := fun t g => lse fun a => u t a + z t a ⬝ᵥ g)
      (F' := fun t g => ∑ a, gb (u t) (z t) g a * (2 * sin t * cos t * (w' a - w a) + z' t a ⬝ᵥ g))
      (bound := fun g => ∑ a, (2 * |w' a - w a| + (|x a ⬝ᵥ g| + |y a ⬝ᵥ g|)))
      (.of_forall fun t => Integrable.aestronglyMeasurable (by tame)) (by tame)
      (Integrable.aestronglyMeasurable (by tame)) (ae_of_all _ fun g t _ => norm_sum_le_of_le _ fun a _ => ?_) (by tame)
      (ae_of_all _ fun g t _ => hasDerivAt_lse fun a => .add ?_ ?_)).2
    --> g : ι → ℝ;  x✝¹ : t ∈ Set.univ;  a : A;  x✝ : a ∈ univ
    --> ⊢ ‖…‖ ≤ 2 * |w' a - w a| + (|x a ⬝ᵥ g| + |y a ⬝ᵥ g|)
    · simp only [z', add_dotProduct, smul_dotProduct, norm_eq_abs, abs_mul, abs_of_pos (gib_pos _ _)]
      --> ⊢ gib (fun a => u t a + z t a ⬝ᵥ g) a * |2 * sin t * cos t * (w' a - w a) + (cos t • (x a ⬝ᵥ g) + -sin t • (y a ⬝ᵥ g))| ≤ …
      grw [gib_le, abs_add_le, abs_add_le]; simp
      --> ⊢ 2 * |sin t| * |cos t| * |w' a - w a| + (|cos t| * |x a ⬝ᵥ g| + |sin t| * |y a ⬝ᵥ g|) ≤ …
      grw [abs_sin_le_one, abs_cos_le_one]; /-> ⊢ 2 * 1 * 1 * |w' a - w a| + (1 * |x a ⬝ᵥ g| + 1 * |y a ⬝ᵥ g|) ≤ 2 * |w' a - w a| + (|x a ⬝ᵥ g| + |y a ⬝ᵥ g|) -/ simp
    --> g : ι → ℝ;  x✝ : t ∈ Set.univ;  a : A
    --> ⊢ HasDerivAt (fun x => u x a) (2 * sin t * cos t * (w' a - w a)) t
    · exact ((((hasDerivAt_sin t).mul (hasDerivAt_sin t)).mul_const _).const_add _).congr_deriv (by ring)
    --> g : ι → ℝ;  x✝ : t ∈ Set.univ;  a : A  ⊢ HasDerivAt (fun x => z x a ⬝ᵥ g) (z' t a ⬝ᵥ g) t
    · exact ((((hasDerivAt_sin t).smul_const _).add ((hasDerivAt_cos t).smul_const _)).dot
        (hasDerivAt_const _ _)).congr_deriv (by simp [z'])
  have := monotoneOn_of_hasDerivWithinAt_nonneg (convex_Icc 0 (π / 2)) (HasDerivAt.continuousOn fun t _ => d t)
    (fun t _ => (d t).hasDerivWithinAt) (fun t ht => ?_) (a := 0) (by simp; positivity) (b := π / 2)
    (by simp; positivity) (by positivity)
  --> this : (fun t => FE (u t) (z t)) 0 ≤ (fun t => FE (u t) (z t)) (π / 2)
  · simpa [u, z] using this
  --> t : ℝ;  ht : t ∈ interior (Set.Icc 0 (π / 2))
  --> ⊢ 0 ≤ ∫ (g : ι → ℝ), ∑ a, gb (u t) (z t) g a * (2 * sin t * cos t * (w' a - w a) + z' t a ⬝ᵥ g) ∂gm ι
  obtain ⟨t0, t1⟩ := interior_subset ht
  --> t0 : 0 ≤ t;  t1 : t ≤ π / 2
  have p : 0 ≤ sin t * cos t := mul_nonneg (sin_nonneg_of_nonneg_of_le_pi t0 (by linarith))
    (cos_nonneg_of_mem_Icc ⟨by linarith, t1⟩)
  let D a b := 2 * sin t * cos t * (w' a - w a) + (z t a ⬝ᵥ z' t a - z t b ⬝ᵥ z' t a)
  have hD a b : 0 ≤ D a b + D b a := by
    simp only [D, z, z', add_dotProduct, dotProduct_add, smul_dotProduct, dotProduct_smul, dotProduct_comm (y _) (x _), o,
      dotProduct_comm (x b) (x a), dotProduct_comm (y b) (y a), smul_eq_mul]
    nlinarith [mul_le_mul_of_nonneg_left (h a b) p]
  trans ∫ g, ∑ a, gb (u t) (z t) g a * ∑ b, gb (u t) (z t) g b * D a b ∂gm ι
  --> ⊢ 0 ≤ ∫ (g : ι → ℝ), ∑ a, gb (u t) (z t) g a * ∑ b, gb (u t) (z t) g b * D a b ∂gm ι
  · refine integral_nonneg fun g => ?_
    --> g : ι → ℝ  ⊢ 0 g ≤ ∑ a, gb (u t) (z t) g a * ∑ b, gb (u t) (z t) g b * D a b
    have hp : IsPr (gb (u t) (z t) g) := isPr_gib _
    have := hp.ge fun a => hp.ge (hD a)
    --> this : 0 ≤ ∑ a, gb (u t) (z t) g a * ∑ a_1, gb (u t) (z t) g a_1 * (D a a_1 + D a_1 a)
    simp only [mul_sum, mul_add, sum_add_distrib, Pi.zero_apply] at this ⊢
    --> this : 0 ≤ ∑ x, ∑ i, gb (u t) (z t) g x * (gb (u t) (z t) g i * D x i) + ∑ x, ∑ i, gb (u t) (z t) g x * (gb (u t) (z t) g i * D i x)
    --> ⊢ 0 ≤ ∑ x, ∑ i, gb (u t) (z t) g x * (gb (u t) (z t) g i * D x i)
    nth_rw 2 [sum_comm] at this
    --> this : 0 ≤ … + ∑ y, ∑ x, gb (u t) (z t) g x * (gb (u t) (z t) g y * D y x)
    refine nonneg_add_self_iff.1 (this.trans_eq (congrArg _ (by sswap)))
  --> ⊢ ∫ (g : ι → ℝ), ∑ a, gb (u t) (z t) g a * ∑ b, gb (u t) (z t) g b * D a b ∂gm ι ≤ …
  rw [integral_finsetSum _ (by tame), integral_finsetSum _ (by tame)]
  --> ⊢ ∑ i, ∫ (a : ι → ℝ), gb (u t) (z t) a i * ∑ b, gb (u t) (z t) a b * D i b ∂gm ι ≤ ∑ i, ∫ (a : ι → ℝ), gb (u t) (z t) a i * (2 * sin t * cos t * (w' i - w i) + z' t i ⬝ᵥ a) ∂gm ι
  refine sum_le_sum fun a _ => le_of_eq ?_
  --> a : A;  x✝ : a ∈ univ
  --> ⊢ ∫ (a_1 : ι → ℝ), gb (u t) (z t) a_1 a * ∑ b, gb (u t) (z t) a_1 b * D a b ∂gm ι = ∫ (a_1 : ι → ℝ), gb (u t) (z t) a_1 a * (2 * sin t * cos t * (w' a - w a) + z' t a ⬝ᵥ a_1) ∂gm ι
  simp only [D, mul_add, mul_sub _ (_ ⬝ᵥ _) (_ ⬝ᵥ _), sum_add_distrib, sum_sub_distrib, (isPr_gib _).const]
  --> ⊢ ∫ (a_1 : ι → ℝ), gb (u t) (z t) a_1 a * (2 * sin t * cos t * (w' a - w a)) + gb (u t) (z t) a_1 a * (z t a ⬝ᵥ z' t a - ∑ x, gb (u t) (z t) a_1 x * z t x ⬝ᵥ z' t a) ∂gm ι = ∫ (a_1 : ι → ℝ), gb (u t) (z t) a_1 a * (2 * sin t * cos t * (w' a - w a)) + gb (u t) (z t) a_1 a * z' t a ⬝ᵥ a_1 ∂gm ι
  rw [integral_add (by tame) (by tame), integral_add (by tame) (by tame),
    ← gm_ibp (F := (gb (u t) (z t) · a)) _ fun g => hasDerivAt_gb _ _ g (z' t a) a]
  --> ⊢ ∫ (a_1 : ι → ℝ), … ∂gm ι + ∫ (g : ι → ℝ), z' t a ⬝ᵥ g * gb (u t) (z t) g a ∂gm ι = ∫ (a_1 : ι → ℝ), … ∂gm ι + ∫ (a_1 : ι → ℝ), … ∂gm ι
  simp only [mul_comm]

lemma mp_inj {e : κ → ι} (he : e.Injective) : MeasurePreserving (fun g k => g (e k)) (gm ι) (gm κ) := by
  refine ⟨by fun_prop, ?_⟩
  --> ⊢ Measure.map (fun g k => g (e k)) (gm ι) = gm κ
  rw [(iIndepFun_iff_map_fun_eq_pi_map fun _ => (measurable_pi_apply _).aemeasurable).1
    ((iIndepFun_pi (X := fun _ => id) fun _ => aemeasurable_id).precomp he)]
  --> ⊢ (Measure.pi fun i => Measure.map (fun f => f (e i)) (Measure.pi fun x => g1)) = gm κ
  congr; ext1 k; /-> k : κ  ⊢ Measure.map (fun f => f (e k)) (Measure.pi fun x => g1) = g1 -/ exact (measurePreserving_eval _ _).map_eq

lemma int_mp {X Y : Type*} [MeasurableSpace X] [MeasurableSpace Y] {μ : Measure X} {ν : Measure Y} {e : X → Y}
    (h : MeasurePreserving e μ ν) (F : Y → ℝ) (m : Measurable F) : ∫ x, F (e x) ∂μ = ∫ y, F y ∂ν := by
  rw [← h.map_eq, integral_map h.aemeasurable m.aestronglyMeasurable]

lemma gm_inj {e : κ → ι} (he : e.Injective) (F : (κ → ℝ) → ℝ) (m : Tame F := by tame) :
    ∫ g, F (fun k => g (e k)) ∂gm ι = ∫ g, F g ∂gm κ := int_mp (mp_inj he) F m.1

lemma gm_sum (F : (ι ⊕ κ → ℝ) → ℝ) (h : Tame F := by tame) :
    ∫ g, F g ∂gm _ = ∫ a, ∫ b, F (Sum.elim a b) ∂gm κ ∂gm ι := by
  have m := (measurePreserving_sumPiEquivProdPi fun _ : ι ⊕ κ => g1).symm
  --> m : MeasurePreserving (⇑(MeasurableEquiv.sumPiEquivProdPi fun x => ℝ).symm) ((Measure.pi fun i => g1).prod (Measure.pi fun i => g1)) (Measure.pi fun x => g1)
  rw [← m.integral_comp']
  --> ⊢ ∫ (x : (ι → ℝ) × (κ → ℝ)), F ((MeasurableEquiv.sumPiEquivProdPi fun x => ℝ).symm x) ∂(Measure.pi fun i => g1).prod (Measure.pi fun i => g1) = …
  exact integral_prod _ (m.integrable_comp_of_integrable h.int)

lemma gm_curry (F : (ι → κ → ℝ) → ℝ) :
    ∫ g, F (fun i k => g (i, k)) ∂gm _ = ∫ g, F g ∂Measure.pi fun _ => gm κ := by
  have := Measure.infinitePi_map_curry fun (_ : ι) (_ : κ) => g1
  --> this : Measure.map (⇑(MeasurableEquiv.curry ι κ ℝ)) (Measure.infinitePi fun p => g1) = Measure.infinitePi fun i => Measure.infinitePi fun j => g1
  simp only [Measure.infinitePi_eq_pi] at this
  --> this : Measure.map (⇑(MeasurableEquiv.curry ι κ ℝ)) (Measure.pi fun p => g1) = Measure.pi fun i => Measure.pi fun j => g1
  rw [← this, integral_map_equiv]; /-> ⊢ … = ∫ (x : ι × κ → ℝ), F ((MeasurableEquiv.curry ι κ ℝ) x) ∂Measure.pi fun p => g1 -/ rfl

lemma FE_sum (w : A → ℝ) (x : A → ι → ℝ) (y : A → κ → ℝ) :
    FE w (fun a => Sum.elim (x a) (y a)) = ∫ g, FE (fun a => w a + x a ⬝ᵥ g) y ∂gm ι := by
  rw [FE, gm_sum _]; /-> ⊢ ∫ (a : ι → ℝ), ∫ (b : κ → ℝ), lse fun a_1 => w a_1 + (x a_1 ⊕ᵥ y a_1) ⬝ᵥ (a ⊕ᵥ b) ∂gm κ ∂gm ι = … -/ simp [FE, sumElim_dotProduct_sumElim, add_assoc]

theorem FE_le {w w' : A → ℝ} {x : A → ι → ℝ} {y : A → κ → ℝ}
    (h : ∀ a b, y a ⬝ᵥ y a + y b ⬝ᵥ y b - 2 * y a ⬝ᵥ y b - (x a ⬝ᵥ x a + x b ⬝ᵥ x b - 2 * x a ⬝ᵥ x b)
      ≤ 2 * (w' a - w a + (w' b - w b))) : FE w y ≤ FE w' x := by
  have := FE_orth (w := w) (w' := w') (x := fun a => Sum.elim (x a) 0) (y := fun a => Sum.elim 0 (y a))
    (by simp [sumElim_dotProduct_sumElim]) (by simpa [sumElim_dotProduct_sumElim] using h)
  --> this : (FE w fun a => 0 ⊕ᵥ y a) ≤ FE w' fun a => x a ⊕ᵥ 0
  rw [FE_sum, FE_sum] at this; /-> this : ∫ (g : ι → ℝ), FE (fun a => w a + 0 ⬝ᵥ g) y ∂gm ι ≤ ∫ (g : ι → ℝ), FE (fun a => w' a + x a ⬝ᵥ g) fun a => 0 ∂gm ι -/ simpa [FE] using this

lemma FE_congr (w : A → ℝ) {x : A → ι → ℝ} {y : A → κ → ℝ} (h : ∀ a b, x a ⬝ᵥ x b = y a ⬝ᵥ y b) :
    FE w x = FE w y := le_antisymm (FE_le (by simp [h])) (FE_le (by simp [h]))
lemma FE_mono {w w' : A → ℝ} {x : A → ι → ℝ} (h : ∀ a, w a ≤ w' a) : FE w x ≤ FE w' x :=
  FE_le fun a b => by linarith [h a, h b]
lemma FE_add (w : A → ℝ) (x : A → ι → ℝ) (c : ℝ) : FE (fun a => w a + c) x = FE w x + c := by
  simp only [FE, add_right_comm _ c, lse_add]; /-> ⊢ ∫ (g : ι → ℝ), (lse fun a => w a + x a ⬝ᵥ g) + c ∂gm ι = ∫ (g : ι → ℝ), lse fun a => w a + x a ⬝ᵥ g ∂gm ι + c -/ ilin
lemma FE_le_add {w w' : A → ℝ} {x : A → ι → ℝ} {c : ℝ} (h : ∀ a, w a ≤ w' a + c) : FE w x ≤ FE w' x + c :=
  (FE_mono h).trans (FE_add ..).le
lemma FE_anneal (w : A → ℝ) (x : A → ι → ℝ) : FE w x ≤ lse fun a => w a + x a ⬝ᵥ x a / 2 :=
  anneal_lse fun a => by simp [exp_add, integral_const_mul, gm_exp]
lemma lse_le_FE (w : A → ℝ) (x : A → ι → ℝ) : lse w ≤ FE w x := by
  simpa [FE] using FE_le (w := w) (w' := w) (x := x) (y := (0 : A → ι → ℝ)) fun a b => by
    --> a b : A
    --> ⊢ 0 a ⬝ᵥ 0 a + 0 b ⬝ᵥ 0 b - 2 * 0 a ⬝ᵥ 0 b - (x a ⬝ᵥ x a + x b ⬝ᵥ x b - 2 * x a ⬝ᵥ x b) ≤ 2 * (w a - w a + (w b - w b))
    have := dot_self_nn (x a - x b)
    --> this : 0 ≤ (x a - x b) ⬝ᵥ (x a - x b)
    simp [dotProduct_comm (x b) (x a)] at this ⊢; /-> this : x a ⬝ᵥ x b ≤ x a ⬝ᵥ x a - x a ⬝ᵥ x b + x b ⬝ᵥ x b  ⊢ 2 * x a ⬝ᵥ x b ≤ x a ⬝ᵥ x a + x b ⬝ᵥ x b -/ linarith

lemma Lin.FE {E : Type*} [NormedAddCommGroup E] [MeasurableSpace E] {f : E → A → ℝ} (x : A → ι → ℝ)
    (h : ∀ a, Lin (f · a)) : Lin fun e => FE (f e) x := by
  have t : Tame fun w : A → ℝ => QSK.FE w x - QSK.FE 0 x := by unfold QSK.FE; /-> ⊢ Tame fun w => ∫ (g : ι → ℝ), QSK.lse fun a => w a + x a ⬝ᵥ g ∂gm ι - ∫ (g : ι → ℝ), QSK.lse fun a => 0 a + x a ⬝ᵥ g ∂gm ι -/ tame
  have := Lin.id.of_le t.1 fun w => by
    --> w : A → ℝ  ⊢ ‖QSK.FE w x - QSK.FE 0 x‖ ≤ ‖w‖
    have h a := abs_le.1 (norm_le_pi_norm w a)
    --> h : ∀ (a : A), -‖w‖ ≤ w a ∧ w a ≤ ‖w‖
    have := FE_le_add (w := w) (w' := 0) (x := x) (c := ‖w‖) fun a => by simp [h]
    --> this : QSK.FE w x ≤ QSK.FE 0 x + ‖w‖
    have := FE_le_add (w := 0) (w' := w) (x := x) (c := ‖w‖) fun a => by simp; /-> a : A  ⊢ 0 ≤ w a + ‖w‖ -/ linarith [h a]
    --> this : QSK.FE 0 x ≤ QSK.FE w x + ‖w‖
    rw [norm_eq_abs]; /-> ⊢ |QSK.FE w x - QSK.FE 0 x| ≤ ‖w‖ -/ grind
  --> this : Lin fun w => QSK.FE w x - QSK.FE 0 x
  simpa using (this.add (.const (QSK.FE 0 x))).comp (.pi h)

lemma FE_pi [DecidableEq ι] (w : ι → A → ℝ) (x : ι → A → κ → ℝ) :
    FE (fun σ : ι → A => ∑ i, w i (σ i)) (fun σ (p : ι × κ) => x p.1 (σ p.1) p.2) = ∑ i, FE (w i) (x i) := by
  trans ∫ g, ∑ i, lse fun a => w i a + x i a ⬝ᵥ fun k => g (i, k) ∂gm _
  --> ⊢ … = ∫ (g : ι × κ → ℝ), ∑ i, lse fun a => w i a + x i a ⬝ᵥ fun k => g (i, k) ∂gm (ι × κ)
  · refine icongr fun g => ?_
    --> g : ι × κ → ℝ
    --> ⊢ (lse fun a => (fun σ => ∑ i, w i (σ i)) a + (fun σ p => x p.1 (σ p.1) p.2) a ⬝ᵥ g) = …
    simp [← lse_pi, dotProduct, sum_add_distrib, Fintype.sum_prod_type]
  --> ⊢ ∫ (g : ι × κ → ℝ), ∑ i, lse fun a => w i a + x i a ⬝ᵥ fun k => g (i, k) ∂gm (ι × κ) = ∑ i, FE (w i) (x i)
  ilin; congr; ext i; /-> i : ι  ⊢ ∫ (a : ι × κ → ℝ), lse fun a_1 => w i a_1 + x i a_1 ⬝ᵥ fun k => a (i, k) ∂gm (ι × κ) = FE (w i) (x i) -/ exact gm_inj (Prod.mk_right_injective i) fun g => lse fun a => w i a + x i a ⬝ᵥ g

lemma le_of_large {a b c : ℝ} (h : ∀ t > 0, t * a ≤ c + t * b) : a ≤ b := by
  by_contra! H
  --> H : b < a  ⊢ False
  obtain ⟨t, p, q⟩ := exists_pos_lt_mul (sub_pos.2 H) c
  --> t : ℝ;  p : 0 < t;  q : c < t * (a - b)
  linarith [h t p]


end QSK
end
end

section -- Q.Conc

set_option autoImplicit false set_option maxHeartbeats 300000
noncomputable section
namespace QSK
open MeasureTheory ProbabilityTheory Real Finset Filter Matrix Topology
open Function

/-! Arguments that treat one coordinate at a time: concentration and Lindeberg's replacement. -/

variable {ι A : Type*} [Fintype ι] [DecidableEq ι] [Fintype A] [Nonempty A]

lemma Lin.update {E : Type*} [NormedAddCommGroup E] [MeasurableSpace E] {f : E → ι → ℝ} {g : E → ℝ} (k : ι)
    (hf : ∀ i, Lin (f · i)) (hg : Lin g) : Lin fun x => update (f x) k (g x) :=
  .pi fun i => by simp only [update_apply]; /-> ⊢ Lin fun x => if i = k then g x else f x i -/ tame

lemma resample (k : ι) (F : (ι → ℝ) → ℝ) (h : Tame F := by tame) :
    ∫ g, F g ∂gm ι = ∫ g, ∫ t, F (update g k t) ∂g1 ∂gm ι := by
  rw [← gm_inj (e := update Sum.inl k (.inr ())) (fun a b => by grind) F, gm_sum _ (h.comp (by tame))]
  --> ⊢ ∫ (a : ι → ℝ), ∫ (b : Unit → ℝ), F fun k_1 => (a ⊕ᵥ b) (update Sum.inl k (Sum.inr ()) k_1) ∂gm Unit ∂gm ι = …
  refine icongr fun g => ?_
  --> g : ι → ℝ
  --> ⊢ ∫ (b : Unit → ℝ), F fun k_1 => (g ⊕ᵥ b) (update Sum.inl k (Sum.inr ()) k_1) ∂gm Unit = ∫ (t : ℝ), F (update g k t) ∂g1
  rw [← int_mp (measurePreserving_eval (fun _ => g1) ()) _ (h.comp (by tame)).1]
  --> ⊢ … = ∫ (x : Unit → ℝ), F (update g k (eval () x)) ∂Measure.pi fun x => g1
  congr! 3; ext i; /-> x✝ : Unit → ℝ;  i : ι  ⊢ (g ⊕ᵥ x✝) (update Sum.inl k (Sum.inr ()) i) = update g k (eval () x✝) i -/ by_cases h : i = k <;> simp [h]

lemma lin_of_lip {F : (ι → ℝ) → ℝ} {c : ℝ} {S : Finset ι} (h : ∀ g g', |F g - F g'| ≤ ∑ k ∈ S, c * |g k - g' k|) :
    Lin F := by
  have : Continuous F := continuous_iff_continuousAt.2 fun g => tendsto_iff_norm_sub_tendsto_zero.2 <|
    squeeze_zero (fun _ => norm_nonneg _) (h · g) (Continuous.tendsto' (by fun_prop) _ _ (by simp))
  have := Lin.of_le (f := fun g : ι → ℝ => ∑ k ∈ S, c * |g k - 0|) (by tame) (this.measurable.sub_const (F 0))
    fun g => (h g 0).trans (le_abs_self _)
  --> this : Lin fun x => F x - F 0
  simpa using this.add (.const (F 0))

lemma conc1 {f : ℝ → ℝ} {c : ℝ} (hf : Lin f) (h : ∀ x y, |f x - f y| ≤ c * |x - y|) :
    ∫ x, exp (f x) ∂g1 ≤ exp (∫ x, f x ∂g1 + c ^ 2) := by
  have h1 x y : exp (f x) * exp (-f y) + exp (f y) * exp (-f x) ≤
      exp (c * x) * exp (-c * y) + exp (c * y) * exp (-c * x) := by
    have := (cosh_le_cosh (x := f x - f y) (y := c * (x - y))).2 (by grw [h, abs_mul, ← le_abs_self c])
    --> this : cosh (f x - f y) ≤ cosh (c * (x - y))
    simp only [cosh_eq, ← exp_add] at this ⊢; ring_nf at this ⊢; /-> this : rexp (f x - f y) * (1 / 2) + rexp (-f x + f y) * (1 / 2) ≤ rexp (c * x - c * y) * (1 / 2) + rexp (-(c * x) + c * y) * (1 / 2)  ⊢ rexp (f x - f y) + rexp (-f x + f y) ≤ rexp (c * x - c * y) + rexp (-(c * x) + c * y) -/ linarith
  have := imono (μ := g1) fun x => imono (μ := g1) (h1 x)
  --> this : ∫ (x : ℝ), ∫ (x_1 : ℝ), rexp (f x) * rexp (-f x_1) + rexp (f x_1) * rexp (-f x) ∂g1 ∂g1 ≤ ∫ (x : ℝ), ∫ (x_1 : ℝ), rexp (c * x) * rexp (-c * x_1) + rexp (c * x_1) * rexp (-c * x) ∂g1 ∂g1
  elin at this
  --> this : (∫ (x : ℝ), rexp (-f x) ∂g1) * ∫ (x : ℝ), rexp (f x) ∂g1 + (∫ (x : ℝ), rexp (f x) ∂g1) * ∫ (x : ℝ), rexp (-f x) ∂g1 ≤ (∫ (x : ℝ), rexp (-c * x) ∂g1) * ∫ (x : ℝ), rexp (c * x) ∂g1 + (∫ (x : ℝ), rexp (c * x) ∂g1) * ∫ (x : ℝ), rexp (-c * x) ∂g1
  simp only [g1_exp, ← exp_add, neg_sq, add_halves] at this
  --> this : … ≤ rexp (c ^ 2) + rexp (c ^ 2)
  grw [← jensen_exp hf.neg, integral_neg, exp_neg] at this
  --> this : (rexp (∫ (a : ℝ), f a ∂g1))⁻¹ * ∫ (x : ℝ), rexp (f x) ∂g1 + (∫ (x : ℝ), rexp (f x) ∂g1) * (rexp (∫ (a : ℝ), f a ∂g1))⁻¹ ≤ rexp (c ^ 2) + rexp (c ^ 2)
  rw [exp_add, ← div_le_iff₀' pos!]; ring_nf at this ⊢; /-> this : ((rexp (∫ (a : ℝ), f a ∂g1))⁻¹ * ∫ (x : ℝ), rexp (f x) ∂g1) * 2 ≤ rexp (c ^ 2) * 2  ⊢ (rexp (∫ (a : ℝ), f a ∂g1))⁻¹ * ∫ (x : ℝ), rexp (f x) ∂g1 ≤ rexp (c ^ 2) -/ linarith

theorem conc {F : (ι → ℝ) → ℝ} {c : ℝ} {S : Finset ι} (h : ∀ g g', |F g - F g'| ≤ ∑ k ∈ S, c * |g k - g' k|) :
    ∫ g, exp (F g) ∂gm ι ≤ exp (∫ g, F g ∂gm ι + #S * c ^ 2) := by
  induction S using Finset.induction generalizing F with
  | empty =>
    --> h : ∀ (g g' : ι → ℝ), |F g - F g'| ≤ ∑ k ∈ ∅, c * |g k - g' k|
    --> ⊢ ∫ (g : ι → ℝ), rexp (F g) ∂gm ι ≤ rexp (∫ (g : ι → ℝ), F g ∂gm ι + ↑(#∅) * c ^ 2)
    obtain ⟨a, rfl⟩ : ∃ a, F = fun _ => a := ⟨F 0, funext fun g => by simpa [sub_eq_zero] using h g 0⟩
    --> a : ℝ;  h : ∀ (g g' : ι → ℝ), |(fun x => a) g - (fun x => a) g'| ≤ ∑ k ∈ ∅, c * |g k - g' k|
    --> ⊢ ∫ (g : ι → ℝ), rexp ((fun x => a) g) ∂gm ι ≤ rexp (∫ (g : ι → ℝ), (fun x => a) g ∂gm ι + ↑(#∅) * c ^ 2)
    simp
  | insert k S hk ih =>
    --> k : ι;  hk : k ∉ S
    --> ih : ∀ {F : (ι → ℝ) → ℝ}, (∀ (g g' : ι → ℝ), |F g - F g'| ≤ ∑ k ∈ S, c * |g k - g' k|) → ∫ (g : ι → ℝ), rexp (F g) ∂gm ι ≤ rexp (∫ (g : ι → ℝ), F g ∂gm ι + ↑(#S) * c ^ 2)
    --> h : ∀ (g g' : ι → ℝ), |F g - F g'| ≤ ∑ k ∈ insert k S, c * |g k - g' k|
    --> ⊢ ∫ (g : ι → ℝ), rexp (F g) ∂gm ι ≤ rexp (∫ (g : ι → ℝ), F g ∂gm ι + ↑(#(insert k S)) * c ^ 2)
    have l := lin_of_lip h
    --> l : Lin F
    have l1 g : Lin fun t => F (update g k t) := l.comp (by tame)
    have l2 : Lin fun p : _ × ℝ => F (update p.1 k p.2) := l.comp (by tame)
    --> l2 : Lin fun p => F (update p.1 k p.2)
    have h1 g g' s t : |F (update g k s) - F (update g' k t)| ≤ c * |s - t| + ∑ k ∈ S, c * |g k - g' k| := by
      grw [h, sum_insert hk]; simp only [update_self]; gcongr 2 with i hi; /-> i : ι;  hi : i ∈ S  ⊢ c * |update g k s i - update g' k t i| ≤ c * |g i - g' i| -/ simp [ne_of_mem_of_not_mem hi hk]
    have h2 g g' : |∫ t, F (update g k t) ∂g1 - ∫ t, F (update g' k t) ∂g1| ≤ ∑ k ∈ S, c * |g k - g' k| := by
      grw [← integral_sub (by tame) (by tame), abs_integral_le_integral_abs, imono fun t => h1 g g' t t]; /-> ⊢ ∫ (x : ℝ), c * |x - x| + ∑ k ∈ S, c * |g k - g' k| ∂g1 ≤ ∑ k ∈ S, c * |g k - g' k| -/ simp
    have l3 := lin_of_lip h2
    --> l3 : Lin fun g => ∫ (t : ℝ), F (update g k t) ∂g1
    grw [resample k F, resample k _, imono fun g => conc1 (c := c) (l1 g) (by simpa using h1 g g)]
    --> ⊢ ∫ (x : ι → ℝ), rexp (∫ (x_1 : ℝ), F (update x k x_1) ∂g1 + c ^ 2) ∂gm ι ≤ rexp (∫ (g : ι → ℝ), ∫ (t : ℝ), F (update g k t) ∂g1 ∂gm ι + ↑(#(insert k S)) * c ^ 2)
    simp only [exp_add _ (c ^ 2), integral_mul_const]
    --> ⊢ (∫ (a : ι → ℝ), rexp (∫ (x : ℝ), F (update a k x) ∂g1) ∂gm ι) * rexp (c ^ 2) ≤ …
    grw [ih h2, ← exp_add]; simp [hk]; /-> ⊢ … + ↑(#S) * c ^ 2 + c ^ 2 ≤ ∫ (g : ι → ℝ), ∫ (t : ℝ), F (update g k t) ∂g1 ∂gm ι + (↑(#S) + 1) * c ^ 2 -/ linarith

lemma lse_conc (w : A → ℝ) {x : A → ι → ℝ} {c : ℝ} (h : ∀ a k, |x a k| ≤ c) (t : ℝ) :
    ∫ g, exp (t * lse fun a => w a + x a ⬝ᵥ g) ∂gm ι ≤ exp (t * FE w x + t ^ 2 * (Fintype.card ι * c ^ 2)) := by
  refine (conc (S := univ) (c := |t| * c) fun g g' => ?_).trans_eq ?_
  --> g g' : ι → ℝ
  --> ⊢ |(t * lse fun a => w a + x a ⬝ᵥ g) - t * lse fun a => w a + x a ⬝ᵥ g'| ≤ ∑ k, |t| * c * |g k - g' k|
  · simp only [← mul_sub, abs_mul, mul_assoc, ← mul_sum _ _ |t|]
    --> ⊢ |t| * |(lse fun a => w a + x a ⬝ᵥ g) - lse fun a => w a + x a ⬝ᵥ g'| ≤ |t| * ∑ i, c * |g i - g' i|
    gcongr; refine abs_lse_sub fun a => ?_
    --> a : A  ⊢ |w a + x a ⬝ᵥ g - (w a + x a ⬝ᵥ g')| ≤ ∑ i, c * |g i - g' i|
    grw [add_sub_add_left_eq_sub, ← dotProduct_sub, dotProduct, abs_sum_le_sum_abs]
    --> ⊢ ∑ i, |x a i * (g - g') i| ≤ ∑ i, c * |g i - g' i|
    gcongr with k; grw [abs_mul, h]; /-> k : ι;  a✝ : k ∈ univ  ⊢ c * |(g - g') k| ≤ c * |g k - g' k| -/ rfl
  --> ⊢ rexp (∫ (g : ι → ℝ), t * lse fun a => w a + x a ⬝ᵥ g ∂gm ι + ↑(#univ) * (|t| * c) ^ 2) = …
  · simp [integral_const_mul, FE, mul_pow]; /-> ⊢ ↑(Fintype.card ι) * (t ^ 2 * c ^ 2) = t ^ 2 * (↑(Fintype.card ι) * c ^ 2) -/ ring

lemma taylor_step {f f' : ℝ → ℝ} {B R : ℝ} {k : ℕ} (hB : 0 ≤ B) (h0 : f 0 = 0)
    (d : ∀ t, |t| ≤ R → HasDerivAt f (f' t) t) (h : ∀ t, |t| ≤ R → |f' t| ≤ B * |t| ^ k) (t : ℝ) (ht : |t| ≤ R) :
    |f t| ≤ B * |t| ^ (k + 1) := by
  have := Convex.norm_image_sub_le_of_norm_hasDerivWithin_le (s := .Icc (-|t|) |t|) (hs := convex_Icc _ _) (C := B * |t| ^ k)
    (fun s hs => (d s ((abs_le.2 hs).trans ht)).hasDerivWithinAt)
    (fun s hs => (h s ((abs_le.2 hs).trans ht)).trans (by grw [abs_le.2 hs])) (x := 0) ⟨by simp, by simp⟩ (abs_le.1 le_rfl)
  --> this : ‖f t - f 0‖ ≤ B * |t| ^ k * ‖t - 0‖
  simpa [h0, pow_succ, mul_assoc] using this

lemma taylor2 {f f1 f2 : ℝ → ℝ} {B R : ℝ} (d : ∀ t, |t| ≤ R → HasDerivAt f (f1 t) t)
    (d1 : ∀ t, |t| ≤ R → HasDerivAt f1 (f2 t) t) (h : ∀ t, |t| ≤ R → |f2 t| ≤ B) (t : ℝ) (ht : |t| ≤ R) :
    |f t - (f 0 + t * f1 0)| ≤ B * |t| ^ 2 :=
  have hB := (abs_nonneg _).trans (h t ht)
  taylor_step hB (by simp) (fun t ht => (d t ht).fun_sub (hasDerivAt_aff _ _ t))
    (taylor_step hB (by simp) (fun t ht => (d1 t ht).sub_const _) (by simpa)) t ht

lemma taylor3 {f f1 f2 f3 : ℝ → ℝ} {B R : ℝ} (d : ∀ t, |t| ≤ R → HasDerivAt f (f1 t) t)
    (d1 : ∀ t, |t| ≤ R → HasDerivAt f1 (f2 t) t) (d2 : ∀ t, |t| ≤ R → HasDerivAt f2 (f3 t) t)
    (h : ∀ t, |t| ≤ R → |f3 t| ≤ B) (t : ℝ) (ht : |t| ≤ R) :
    |f t - (f 0 + t * f1 0 + t ^ 2 / 2 * f2 0)| ≤ B * |t| ^ 3 :=
  taylor_step ((abs_nonneg _).trans (h t ht)) (by simp) (fun t ht => ((d t ht).fun_sub
    ((hasDerivAt_aff _ _ t).fun_add (((hasDerivAt_pow 2 t).div_const 2).mul_const _))).congr_deriv (by simp))
    (taylor2 d1 d2 h) t ht

def sg (b : Bool) : ℝ := if b then 1 else -1
@[simp] lemma sg_true : sg true = 1 := rfl
@[simp] lemma sg_false : sg false = -1 := rfl
@[simp] lemma sg_not (b : Bool) : sg (!b) = -sg b := by cases b <;> simp
@[simp] lemma sg_abs (b : Bool) : |sg b| = 1 := by cases b <;> simp
@[simp] lemma sg_sq (b : Bool) : sg b ^ 2 = 1 := by cases b <;> simp
@[simp] lemma sg_mul_self (b : Bool) : sg b * sg b = 1 := by cases b <;> simp

def bit (x : ℝ) : Bool := 0 < x
@[fun_prop] lemma measurable_bit : Measurable bit := measurable_to_bool (by simp [bit, Set.preimage]; /-> ⊢ Measurable (LT.lt 0) -/ fun_prop)

lemma lin_finite {E B : Type*} [NormedAddCommGroup E] [MeasurableSpace E] [Finite B] [MeasurableSpace B]
    [MeasurableSingletonClass B] (F : B → ℝ) {f : E → B} (h : Measurable f) : Lin fun x => F (f x) :=
  let ⟨_, H⟩ := Finite.exists_le fun b => |F b|; .of_bdd ((measurable_of_finite F).comp h) fun _ => H _
lemma Lin.sg {E : Type*} [NormedAddCommGroup E] [MeasurableSpace E] {f : E → ℝ} (h : Lin f) :
    Lin fun x => sg (bit (f x)) := lin_finite _ (measurable_bit.comp h.1)

lemma g1_neg (f : ℝ → ℝ) : ∫ x, f (-x) ∂g1 = ∫ x, f x ∂g1 := by
  simpa [gaussianReal_map_neg] using (measurableEmbedding_neg.integral_map (μ := g1) f).symm

lemma g1_bit (f : Bool → ℝ) : ∫ x, f (bit x) ∂g1 = (f true + f false) / 2 := by
  have := noAtoms_gaussianReal (μ := 0) one_ne_zero
  --> this : NullSingletonClass (gaussianReal 0 1)
  have : ∫ x, f (bit x) + f (bit (-x)) ∂g1 = ∫ _, f true + f false ∂g1 := by
    refine integral_congr_ae ((Measure.ae_ne g1 0).mono fun x hx => ?_)
    --> x : ℝ;  hx : x ≠ 0  ⊢ (fun x => f (bit x) + f (bit (-x))) x = (fun x => f true + f false) x
    rcases hx.lt_or_gt with h | h <;> simp [bit, h, h.not_gt, add_comm]
  --> this : ∫ (x : ℝ), f (bit x) + f (bit (-x)) ∂g1 = ∫ (x : ℝ), f true + f false ∂g1
  rw [integral_add (lin_finite f (by fun_prop)).tame.int (lin_finite f (by fun_prop)).tame.int,
    g1_neg fun x => f (bit x), iconst] at this
  --> this : ∫ (a : ℝ), f (bit a) ∂g1 + ∫ (x : ℝ), f (bit x) ∂g1 = f true + f false
  linarith

lemma gm_bit (F : (ι → Bool) → ℝ) : ∫ g, F (fun k => bit (g k)) ∂gm ι = Finset.expect univ F := by
  have h (b : ι → Bool) : F b = ∑ J, F J * ∏ k, if b k = J k then 1 else 0 := by simp [prod_boole, ← funext_iff]
  rw [icongr fun g => h _, integral_finsetSum, Fintype.expect_eq_sum_div_card, sum_div]
  --> ⊢ ∑ i, ∫ (a : ι → ℝ), F i * ∏ k, if bit (a k) = i k then 1 else 0 ∂gm ι = ∑ i, F i / ↑(Fintype.card (ι → Bool))
  · scongr J
    --> J : ι → Bool;  x✝ : J ∈ univ
    --> ⊢ ∫ (a : ι → ℝ), F J * ∏ k, if bit (a k) = J k then 1 else 0 ∂gm ι = F J / ↑(Fintype.card (ι → Bool))
    rw [integral_const_mul, integral_fintype_prod_eq_prod fun k x => if bit x = J k then (1 : ℝ) else 0]
    --> ⊢ F J * ∏ i, ∫ (x : ℝ), if bit x = J i then 1 else 0 ∂g1 = F J / ↑(Fintype.card (ι → Bool))
    have (c : Bool) : ∫ x, (if bit x = c then (1 : ℝ) else 0) ∂g1 = 2⁻¹ := by
      rw [g1_bit fun b => if b = c then 1 else 0]; /-> ⊢ ((if true = c then 1 else 0) + if false = c then 1 else 0) / 2 = 2⁻¹ -/ cases c <;> simp
    simp [this, div_eq_mul_inv]
  --> ⊢ ∀ i ∈ univ, Integrable (fun x => F i * ∏ k, if bit (x k) = i k then 1 else 0) (gm ι)
  · exact fun J _ => (lin_finite (fun b : ι → Bool => F J * ∏ k, if b k = J k then 1 else 0) (by fun_prop)).tame.int

def CL : ℝ := 6 + 6 * ∫ x, |x| * |x| * |x| ∂g1

lemma lindeberg1 (w : A → ℝ) {x : A → ℝ} {c : ℝ} (h : ∀ a, |x a| ≤ c) :
    |∫ t, lse (fun a => w a + sg (bit t) * x a) - lse (fun a => w a + t * x a) ∂g1| ≤ CL * c ^ 3 := by
  let m (k : ℕ) (t : ℝ) := ∑ a, gib (fun a => w a + t * x a) a * x a ^ k
  have hc : 0 ≤ c := (abs_nonneg _).trans (h Classical.ofNonempty)
  have b k t : |m k t| ≤ c ^ k := (isPr_gib _).abs fun a => by grw [abs_pow, h]
  have d k t : HasDerivAt (m k) (m (k + 1) t - m k t * m 1 t) t :=
    (HasDerivAt.fun_sum fun a _ => (hasDerivAt_gib (fun a => hasDerivAt_aff (w a) (x a) t) a).mul_const _).congr_deriv
      (by simp only [m]; rw [sum_mul, ← sum_sub_distrib]; scongr a; simp only [pow_one]; /-> k : ℕ;  t : ℝ;  a : A;  x✝ : a ∈ univ  ⊢ gib (fun a => w a + t * x a) a * (x a - ∑ b, gib (fun a => w a + t * x a) b * x b) * x a ^ k = gib (fun a => w a + t * x a) a * x a ^ (k + 1) - gib (fun a => w a + t * x a) a * x a ^ k * ∑ b, gib (fun a => w a + t * x a) b * x b -/ ring)
  have T t := abs_le.1 <| taylor3 (B := 6 * c ^ 3) (f := fun t => lse fun a => w a + t * x a)
    (fun t _ => by simpa [m] using hasDerivAt_lse fun a => hasDerivAt_aff (w a) (x a) t) (fun t _ => d 1 t)
    (fun t _ => (d 2 t).fun_sub ((d 1 t).fun_mul (d 1 t))) (fun t _ => by
      --> t : ℝ;  x✝ : |t| ≤ |t✝|
      --> ⊢ |m (2 + 1) t - m 2 t * m 1 t - ((m (1 + 1) t - m 1 t * m 1 t) * m 1 t + m 1 t * (m (1 + 1) t - m 1 t * m 1 t))| ≤ 6 * c ^ 3
      grw [abs_sub, abs_sub, abs_add_le]; simp only [abs_mul]; grw [abs_sub, abs_mul]; (repeat grw [b]); ring_nf; rfl) t le_rfl
  --> T : ∀ (t : ℝ), -(6 * c ^ 3 * |t| ^ 3) ≤ (lse fun a => w a + t * x a) - ((lse fun a => w a + 0 * x a) + t * m 1 0 + t ^ 2 / 2 * (m (1 + 1) 0 - m 1 0 * m 1 0)) ∧ (lse fun a => w a + t * x a) - ((lse fun a => w a + 0 * x a) + t * m 1 0 + t ^ 2 / 2 * (m (1 + 1) 0 - m 1 0 * m 1 0)) ≤ 6 * c ^ 3 * |t| ^ 3
  have h1 := imono (μ := g1) fun t => sub_le_sub (T t).1 (T (sg (bit t))).2
  --> h1 : ∫ (x : ℝ), -(6 * c ^ 3 * |x| ^ 3) - 6 * c ^ 3 * |sg (bit x)| ^ 3 ∂g1 ≤ ∫ (x_1 : ℝ), (lse fun a => w a + x_1 * x a) - ((lse fun a => w a + 0 * x a) + x_1 * m 1 0 + x_1 ^ 2 / 2 * (m (1 + 1) 0 - m 1 0 * m 1 0)) - ((lse fun a => w a + sg (bit x_1) * x a) - ((lse fun a => w a + 0 * x a) + sg (bit x_1) * m 1 0 + sg (bit x_1) ^ 2 / 2 * (m (1 + 1) 0 - m 1 0 * m 1 0))) ∂g1
  have h2 := imono (μ := g1) fun t => sub_le_sub (T t).2 (T (sg (bit t))).1
  --> h2 : ∫ (x_1 : ℝ), (lse fun a => w a + x_1 * x a) - ((lse fun a => w a + 0 * x a) + x_1 * m 1 0 + x_1 ^ 2 / 2 * (m (1 + 1) 0 - m 1 0 * m 1 0)) - ((lse fun a => w a + sg (bit x_1) * x a) - ((lse fun a => w a + 0 * x a) + sg (bit x_1) * m 1 0 + sg (bit x_1) ^ 2 / 2 * (m (1 + 1) 0 - m 1 0 * m 1 0))) ∂g1 ≤ ∫ (x : ℝ), 6 * c ^ 3 * |x| ^ 3 - -(6 * c ^ 3 * |sg (bit x)| ^ 3) ∂g1
  elin [sg_sq, sg_abs] at h1 h2 ⊢
  --> ⊢ |-1 * ∫ (t : ℝ), lse fun a => w a + t * x a ∂g1 + ∫ (t : ℝ), lse fun a => w a + sg (bit t) * x a ∂g1| ≤ CL * c ^ 3
  simp only [g1_mul, g1_id, g1_bit sg, sg_true, sg_false] at h1 h2
  --> h2 : -1 * -1 * (1 / 2 * (m (1 + 1) 0 - m 1 0 * m 1 0)) + (-1 * -1 * m 1 0 * ((1 + -1) / 2) + ((-1 * -1 * lse fun a => w a + 0 * x a) + (-1 * ∫ (x_1 : ℝ), lse fun a => w a + sg (bit x_1) * x a ∂g1 + (-1 * 2⁻¹ * (m (1 + 1) 0 - m 1 0 * m 1 0) * 1 + (-1 * m 1 0 * 0 + ((-1 * lse fun a => w a + 0 * x a) + ∫ (x_1 : ℝ), lse fun a => w a + x_1 * x a ∂g1)))))) ≤ -1 * -(6 * c ^ 3 * 1 ^ 3) + 6 * c ^ 3 * ∫ (x : ℝ), |x| * |x| * |x| ∂g1
  rw [abs_le, CL]; /-> ⊢ -((6 + 6 * ∫ (x : ℝ), |x| * |x| * |x| ∂g1) * c ^ 3) ≤ … ∧ -1 * ∫ (t : ℝ), lse fun a => w a + t * x a ∂g1 + ∫ (t : ℝ), lse fun a => w a + sg (bit t) * x a ∂g1 ≤ (6 + 6 * ∫ (x : ℝ), |x| * |x| * |x| ∂g1) * c ^ 3 -/ constructor <;> linarith

theorem lindeberg (w : A → ℝ) {x : A → ι → ℝ} {c : ℝ} (h : ∀ a k, |x a k| ≤ c) :
    |∫ g, lse (fun a => w a + x a ⬝ᵥ fun k => sg (bit (g k))) ∂gm ι - FE w x| ≤ Fintype.card ι * (CL * c ^ 3) := by
  let F (S : Finset ι) (g : ι → ℝ) := lse fun a => w a + x a ⬝ᵥ fun k => if k ∈ S then sg (bit (g k)) else g k
  have l S : Lin (F S) := by tame
  suffices ∀ S, |∫ g, F S g ∂gm ι - FE w x| ≤ #S * (CL * c ^ 3) by simpa [F] using this univ
  intro S
  --> S : Finset ι
  induction S using Finset.induction with
  --> ⊢ |∫ (g : ι → ℝ), F ∅ g ∂gm ι - FE w x| ≤ ↑(#∅) * (CL * c ^ 3)
  | empty => simp [F, FE]
  | insert k S hk ih =>
    --> k : ι;  hk : k ∉ S;  ih : |∫ (g : ι → ℝ), F S g ∂gm ι - FE w x| ≤ ↑(#S) * (CL * c ^ 3)
    --> ⊢ |∫ (g : ι → ℝ), F (insert k S) g ∂gm ι - FE w x| ≤ ↑(#(insert k S)) * (CL * c ^ 3)
    suffices |∫ g, F (insert k S) g - F S g ∂gm ι| ≤ CL * c ^ 3 by
      --> this : |∫ (g : ι → ℝ), F (insert k S) g - F S g ∂gm ι| ≤ CL * c ^ 3
      ilin at this; grw [abs_sub_le, this, ih]; simp [hk]; /-> this : |∫ (a : ι → ℝ), F (insert k S) a ∂gm ι - ∫ (a : ι → ℝ), F S a ∂gm ι| ≤ CL * c ^ 3  ⊢ CL * c ^ 3 + ↑(#S) * (CL * c ^ 3) ≤ (↑(#S) + 1) * (CL * c ^ 3) -/ linarith
    rw [resample k _]
    --> ⊢ |∫ (g : ι → ℝ), ∫ (t : ℝ), F (insert k S) (update g k t) - F S (update g k t) ∂g1 ∂gm ι| ≤ CL * c ^ 3
    refine (norm_integral_le_of_norm_le_const (G := ℝ) (C := CL * c ^ 3) (ae_of_all _ fun g => ?_)).trans (by simp)
    --> g : ι → ℝ  ⊢ ‖∫ (t : ℝ), F (insert k S) (update g k t) - F S (update g k t) ∂g1‖ ≤ CL * c ^ 3
    refine le_trans (le_of_eq (congrArg abs (icongr fun t => ?_))) (lindeberg1
      (fun a => w a + ∑ j ∈ univ.erase k, x a j * if j ∈ S then sg (bit (g j)) else g j) (h · k))
    --> t : ℝ
    --> ⊢ … = (lse fun a => (w a + ∑ j ∈ univ.erase k, x a j * if j ∈ S then sg (bit (g j)) else g j) + sg (bit t) * x a k) - lse fun a => (w a + ∑ j ∈ univ.erase k, x a j * if j ∈ S then sg (bit (g j)) else g j) + t * x a k
    simp only [F, dotProduct, ← sum_erase_add _ _ (mem_univ k), add_assoc]
    congr 2 <;> ext a <;> congr 2 <;> try (scongr j; simp [ne_of_mem_erase ‹j ∈ _›])
    --> a : A
    --> ⊢ (x a k * if k ∈ insert k S then sg (bit (update g k t k)) else update g k t k) = sg (bit t) * x a k
    all_goals simp [hk, mul_comm]

end QSK
end
end

section -- Q.Path

set_option autoImplicit false set_option maxHeartbeats 300000
noncomputable section
namespace QSK
open MeasureTheory ProbabilityTheory Real Finset Filter Matrix Topology

/-! Periodic paths, and sums over paths of a state machine. -/

abbrev Tm (N : ℕ) := ZMod (2 * N + 1)
abbrev Pth (N : ℕ) := Tm N → Bool

lemma sum_zmod {M : ℕ} [NeZero M] {R : Type*} [AddCommMonoid R] (f : ZMod M → R) :
    ∑ t ∈ range M, f t = ∑ t, f t :=
  sum_bij' (fun t _ => t) (fun t _ => t.val) (by simp) (by simp [ZMod.val_lt])
    (by simp +contextual [Nat.mod_eq_of_lt]) (by simp) (by simp)
lemma sum_shift {G R : Type*} [AddCommGroup G] [Fintype G] [AddCommMonoid R] (f : G → R) (a : G) :
    ∑ t, f (t + a) = ∑ t, f t := Equiv.sum_comp (.addRight a) f
lemma sum_refl {G R : Type*} [AddCommGroup G] [Fintype G] [AddCommMonoid R] (f : G → R) (a : G) :
    ∑ t, f (a - t) = ∑ t, f t := (Equiv.subLeft a).sum_comp f

variable {X A B : Type*} [Fintype A] [Nonempty A] [Fintype B] {N n : ℕ}

lemma lse_equiv (e : B ≃ A) (f : A → ℝ) : lse (fun b => f (e b)) = lse f :=
  congrArg log (e.sum_comp fun a => exp (f a))

def run (nx : X → A → X) (x : X) (σ : ℕ → A) : ℕ → X
  | 0 => x
  | t + 1 => nx (run nx x σ t) (σ t)

def tot (nx : X → A → X) (w : X → A → ℝ) : ℕ → X → ℝ
  | 0, _ => 0
  | k + 1, x => lse fun a => w x a + tot nx w k (nx x a)

lemma run_congr (nx : X → A → X) (x : X) {σ τ : ℕ → A} {k : ℕ} (h : ∀ t < k, σ t = τ t) :
    run nx x σ k = run nx x τ k := by
  induction k <;> grind [run]

lemma tot_eq (nx : X → A → X) (w : X → A → ℝ) (x : X) : tot nx w (2 * N + 1) x =
    lse fun σ : Tm N → A => ∑ t ∈ range (2 * N + 1), w (run nx x (σ ·) t) (σ t) := by
  let ex {k} (σ : Fin k → A) (t : ℕ) : A := if h : t < k then σ ⟨t, h⟩ else Classical.ofNonempty
  have r x σ t : run nx x σ (t + 1) = run nx (nx x (σ 0)) (fun t => σ (t + 1)) t := by
    induction t <;> grind [run]
  have this k : ∀ x, tot nx w k x = lse fun σ : Fin k → A => ∑ t ∈ range k, w (run nx x (ex σ) t) (ex σ t) := by
    induction k with
    --> ⊢ ∀ (x : X), tot nx w 0 x = lse fun σ => ∑ t ∈ range 0, w (run nx x (ex σ) t) (ex σ t)
    | zero => simp [tot, lse]
    | succ k ih =>
      --> ih : ∀ (x : X), tot nx w k x = lse fun σ => ∑ t ∈ range k, w (run nx x (ex σ) t) (ex σ t)
      --> ⊢ ∀ (x : X), tot nx w (k + 1) x = lse fun σ => ∑ t ∈ range (k + 1), w (run nx x (ex σ) t) (ex σ t)
      intro x
      rw [← lse_equiv (Fin.consEquiv _), lse_prod, tot]
      --> ⊢ (lse fun a => w x a + tot nx w k (nx x a)) = lse fun a => lse fun b => ∑ t ∈ range (k + 1), w (run nx x (ex ((Fin.consEquiv fun i => A) (a, b))) t) (ex ((Fin.consEquiv fun i => A) (a, b)) t)
      congr; ext a; rw [ih, add_comm, ← lse_add]; congr; ext σ
      --> a : A;  σ : Fin k → A
      --> ⊢ ∑ t ∈ range k, w (run nx (nx x a) (ex σ) t) (ex σ t) + w x a = ∑ t ∈ range (k + 1), w (run nx x (ex ((Fin.consEquiv fun i => A) (a, σ))) t) (ex ((Fin.consEquiv fun i => A) (a, σ)) t)
      have this t : ex (Fin.consEquiv (fun _ => A) (a, σ)) (t + 1) = ex σ t := by simp [ex]; /-> ⊢ (if h : t < k then Fin.cons a σ ⟨t + 1, ⋯⟩ else Classical.ofNonempty) = if h : t < k then σ ⟨t, h⟩ else Classical.ofNonempty -/ rfl
      --> this : ∀ (t : ℕ), ex ((Fin.consEquiv fun x => A) (a, σ)) (t + 1) = ex σ t
      simp only [sum_range_succ', r, this]; /-> ⊢ … = ∑ x_1 ∈ range k, w (run nx (nx x (ex ((Fin.consEquiv fun i => A) (a, σ)) 0)) (fun t => ex σ t) x_1) (ex σ x_1) + w (run nx x … 0) (ex ((Fin.consEquiv fun i => A) (a, σ)) 0) -/ rfl
  rw [this]; congr; ext σ
  --> σ : Fin (2 * N + 1) → A  ⊢ ∑ t ∈ range (2 * N + 1), w (run nx x (ex σ) t) (ex σ t) = …
  have this t (h : t < 2 * N + 1) : ex σ t = σ (t : Tm N) :=
    (dif_pos h).trans (congrArg σ (Fin.ext (ZMod.val_natCast_of_lt h).symm))
  refine sum_congr rfl fun t ht => ?_
  --> t : ℕ;  ht : t ∈ range (2 * N + 1)
  --> ⊢ w (run nx x (ex σ) t) (ex σ t) = w (run nx x (fun x => σ ↑x) t) (σ ↑t)
  rw [mem_range] at ht
  --> ht : t < 2 * N + 1
  rw [this t ht, run_congr nx x fun s hs => this s (hs.trans ht)]

lemma tot_le {nx : X → A → X} {w : X → A → ℝ} {P : X → Prop} {f : X → ℝ} {c C : ℝ} (hP : ∀ x a, P x → P (nx x a))
    (h0 : ∀ x, P x → C ≤ f x) (h : ∀ x, P x → lse (fun a => w x a + f (nx x a)) ≤ f x + c) (k : ℕ) (x : X) (hx : P x) :
    tot nx w k x ≤ f x + k * c - C := by
  induction k generalizing x with
  --> ⊢ tot nx w 0 x ≤ f x + ↑0 * c - C
  | zero => simp [tot, h0 x hx]
  | succ k ih =>
    --> ih : ∀ (x : X), P x → tot nx w k x ≤ f x + ↑k * c - C  ⊢ tot nx w (k + 1) x ≤ f x + ↑(k + 1) * c - C
    grw [tot, lse_le_add (y := fun a => w x a + f (nx x a)) (c := k * c - C) fun a => by linarith [ih _ (hP x a hx)], h x hx]
    --> ⊢ f x + c + (↑k * c - C) ≤ f x + ↑(k + 1) * c - C
    push_cast; /-> ⊢ f x + c + (↑k * c - C) ≤ f x + (↑k + 1) * c - C -/ linarith

lemma le_tot {nx : X → A → X} {w : X → A → ℝ} {P : X → Prop} {f : X → ℝ} {c C : ℝ} (hP : ∀ x a, P x → P (nx x a))
    (h0 : ∀ x, P x → f x ≤ C) (h : ∀ x, P x → f x + c ≤ lse fun a => w x a + f (nx x a)) (k : ℕ) (x : X) (hx : P x) :
    f x + k * c - C ≤ tot nx w k x := by
  induction k generalizing x with
  --> ⊢ f x + ↑0 * c - C ≤ tot nx w 0 x
  | zero => simp [tot, h0 x hx]
  | succ k ih =>
    --> ih : ∀ (x : X), P x → f x + ↑k * c - C ≤ tot nx w k x  ⊢ f x + ↑(k + 1) * c - C ≤ tot nx w (k + 1) x
    have := (h x hx).trans (lse_le_add (y := fun a => w x a + tot nx w k (nx x a)) (c := C - k * c)
      fun a => by linarith [ih _ (hP x a hx)])
    --> this : f x + c ≤ (lse fun a => w x a + tot nx w k (nx x a)) + (C - ↑k * c)
    rw [tot]; push_cast; /-> ⊢ f x + (↑k + 1) * c - C ≤ lse fun a => w x a + tot nx w k (nx x a) -/ linarith

lemma sum_open (f : A → A → ℝ) (σ : Tm N → A) (p : ℕ → A) (h : ∀ t, p (t + 1) = σ t) :
    ∑ t ∈ range (2 * N + 1), f (p t) (σ t) = ∑ t, f (σ (t - 1)) (σ t) + (f (p 0) (σ 0) - f (σ (-1)) (σ 0)) := by
  rw [← sum_zmod]; /-> ⊢ … = ∑ t ∈ range (2 * N + 1), f (σ (↑t - 1)) (σ ↑t) + (f (p 0) (σ 0) - f (σ (-1)) (σ 0)) -/ simp [sum_range_succ', h]

/-- The log weight of one time step of a free spin. -/
def jw (dt : ℝ) (a b : Bool) : ℝ := if a = b then 0 else log dt
def lw (dt : ℝ) (σ : Pth N) : ℝ := ∑ t, jw dt (σ (t - 1)) (σ t)
def sv (σ : Pth N) : Tm N → ℝ := fun t => sg (σ t)
/-- The inverse temperature. -/
def bet (dt : ℝ) (N : ℕ) : ℝ := (2 * N + 1) * dt

/-- Features of the SK Hamiltonian with vector spins. -/
def ft (s : Fin n → B → ℝ) (p : Fin n × Fin n) : ℝ := s p.1 ⬝ᵥ s p.2 / √(2 * n)

lemma ft_dot {C : Type*} [Fintype C] (s : Fin n → B → ℝ) (r : Fin n → C → ℝ) :
    ft s ⬝ᵥ ft r = (∑ t, ∑ u, (∑ i, s i t * r i u) ^ 2) / (2 * n) := by
  simp only [dotProduct, ft, Fintype.sum_prod_type, div_mul_div_comm, @mul_self_sqrt (2 * n) pos!]
  --> ⊢ ∑ x, ∑ x_1, ((∑ x_2, s x x_2 * s x_1 x_2) * ∑ x_2, r x x_2 * r x_1 x_2) / (2 * ↑n) = …
  sswap

/-- The free energy of the Gaussian model in discrete imaginary time. -/
def fe (dt : ℝ) (N n : ℕ) : ℝ :=
  FE (fun σ : Fin n → Pth N => ∑ i, lw dt (σ i)) fun σ => dt • ft fun i => sv (σ i)

lemma ev_lin {ε : ℝ} (h : 0 < ε) (C : ℝ) : ∀ᶠ n : ℕ in atTop, C ≤ ε * n :=
  (tendsto_natCast_atTop_atTop.const_mul_atTop h).eventually_ge_atTop _
lemma ev_sqrt {ε : ℝ} (h : 0 < ε) (C : ℝ) : ∀ᶠ n : ℕ in atTop, C * √n ≤ ε * n :=
  (((tendsto_sqrt_atTop.comp tendsto_natCast_atTop_atTop).const_mul_atTop h).eventually_ge_atTop C).mono
    fun n h => by grw [h]; /-> ⊢ ε * ((fun x => √x) ∘ Nat.cast) n * √↑n ≤ ε * ↑n -/ simp [mul_assoc]
lemma ev_bet {ε dt : ℝ} (h : 0 < ε) (hd : 0 < dt) (C : ℝ) : ∀ᶠ N in atTop, C ≤ ε * bet dt N :=
  (ev_lin (mul_pos h (mul_pos two_pos hd)) C).mono fun N H => by rw [bet]; /-> ⊢ C ≤ ε * ((2 * ↑N + 1) * dt) -/ nlinarith
lemma ev_small {f : ℝ → ℝ} {c : ℝ} (h : f 0 < c) (hf : ContinuousAt f 0 := by fun_prop) :
    ∀ᶠ t in 𝓝[>] 0, f t ≤ c := (hf.eventually_le_const h).filter_mono nhdsWithin_le_nhds
lemma ev_pos : ∀ᶠ t : ℝ in 𝓝[>] 0, 0 < t := self_mem_nhdsWithin
lemma ev_mul {ε : ℝ} (h : 0 < ε) (C : ℝ) : ∀ᶠ t in 𝓝[>] 0, t * C ≤ ε := ev_small (by simpa)

end QSK
end
end

section -- Q.RP

set_option autoImplicit false set_option maxHeartbeats 300000
noncomputable section
namespace QSK
open MeasureTheory ProbabilityTheory Real Finset Filter Matrix Topology

/-! Reflection positivity. -/

/-- A configuration space made of a centre and two halves, which `θ` swaps.
`same` holds if the centres and left halves agree. -/
structure Refl (X : Type) where
  θ : X → X
  same : X → X → Prop
  split : ∃ (C Y : Type) (_ : Fintype C) (_ : Fintype Y) (e : X ≃ C × Y × Y), (∀ x, e (θ x) = ((e x).1, (e x).2.swap)) ∧
    ∀ x y, (e x).1 = (e y).1 → (e x).2.1 = (e y).2.1 → same x y

variable {X Y K : Type} {R : Refl X} {a b c a' b' c' F G : X → ℝ} {N : ℕ}

def Refl.Lf (R : Refl X) {V : Type} (F : X → V) : Prop := ∀ x y, R.same x y → F x = F y

lemma Refl.inv (R : Refl X) : R.θ.Involutive := by
  obtain ⟨_, _, _, _, e, h, -⟩ := R.split
  --> w✝¹ : Fintype w✝³;  w✝ : Fintype w✝²;  e : X ≃ w✝³ × w✝² × w✝²
  --> h : ∀ (x : X), e (R.θ x) = ((e x).1, (e x).2.swap)
  exact fun x => e.injective (by simp [h])

lemma Refl.nn [Fintype X] (hF : R.Lf F) : 0 ≤ ∑ x, F x * F (R.θ x) := by
  obtain ⟨_, _, _, _, e, h, s⟩ := R.split
  --> w✝¹ : Fintype w✝³;  w✝ : Fintype w✝²;  e : X ≃ w✝³ × w✝² × w✝²
  --> h : ∀ (x : X), e (R.θ x) = ((e x).1, (e x).2.swap)
  --> s : ∀ (x y : X), (e x).1 = (e y).1 → (e x).2.1 = (e y).2.1 → R.same x y
  refine le_of_le_of_eq (b := ∑ c, (∑ y, F (e.symm (c, y, y))) ^ 2) pos! ?_
  --> ⊢ ∑ c, (∑ y, F (e.symm (c, y, y))) ^ 2 = ∑ x, F x * F (R.θ x)
  simp only [← e.symm.sum_comp, Fintype.sum_prod_type, sq, sum_mul_sum]
  --> ⊢ ∑ x, ∑ i, ∑ j, F (e.symm (x, i, i)) * F (e.symm (x, j, j)) = ∑ x, ∑ x_1, ∑ y, F (e.symm (x, x_1, y)) * F (R.θ (e.symm (x, x_1, y)))
  scongr c y z; /-> c : w✝³;  x✝² : c ∈ univ;  y : w✝²;  x✝¹ : y ∈ univ;  z : w✝²;  x✝ : z ∈ univ  ⊢ F (e.symm (c, y, y)) * F (e.symm (c, z, z)) = F (e.symm (c, y, z)) * F (R.θ (e.symm (c, y, z))) -/ congr 1 <;> apply hF <;> apply s <;> simp [h]

/-- The Hamiltonian `b` reflects to `a` on the left and to `c` on the right. -/
inductive RP3 (R : Refl X) : (a b c : X → ℝ) → Prop
  | side {F G : X → ℝ} : R.Lf F → R.Lf G → RP3 R (fun x => F x + F (R.θ x)) (fun x => F x + G (R.θ x)) fun x => G x + G (R.θ x)
  | cross {F G : X → ℝ} : R.Lf F → R.Lf G → RP3 R (fun x => F x * F (R.θ x)) (fun x => F x * G (R.θ x)) fun x => G x * G (R.θ x)
  | add {a b c a' b' c' : X → ℝ} : RP3 R a b c → RP3 R a' b' c' → RP3 R (fun x => a x + a' x) (fun x => b x + b' x) fun x => c x + c' x

abbrev RP1 (R : Refl X) (a : X → ℝ) := RP3 R a a a

lemma RP3.congr (h : RP3 R a b c) (ha : ∀ x, a' x = a x) (hb : ∀ x, b' x = b x) (hc : ∀ x, c' x = c x) : RP3 R a' b' c' := by
  rwa [funext ha, funext hb, funext hc]
lemma RP3.of (h : RP3 R a a a) (ha : ∀ x, a' x = a x) : RP1 R a' := h.congr ha ha ha
lemma RP3.const (t : ℝ) : RP1 R fun _ => t :=
  have h : R.Lf fun _ => t / 2 := fun _ _ _ => rfl; (side h h).of (by simp)
lemma RP3.smul (h : RP3 R a b c) {t : ℝ} (ht : 0 ≤ t) : RP3 R (t * a ·) (t * b ·) (t * c ·) := by
  have l {F} (t : ℝ) (h : R.Lf F) : R.Lf (t * F ·) := fun x y e => congrArg _ (h x y e)
  induction h with
  --> f : R.Lf F✝;  g : R.Lf G✝
  --> ⊢ RP3 R (fun x => t * (fun x => F✝ x + F✝ (R.θ x)) x) (fun x => t * (fun x => F✝ x + G✝ (R.θ x)) x) fun x => t * (fun x => G✝ x + G✝ (R.θ x)) x
  | side f g => simpa only [mul_add] using side (l t f) (l t g)
  --> f : R.Lf F✝;  g : R.Lf G✝
  --> ⊢ RP3 R (fun x => t * (fun x => F✝ x * F✝ (R.θ x)) x) (fun x => t * (fun x => F✝ x * G✝ (R.θ x)) x) fun x => t * (fun x => G✝ x * G✝ (R.θ x)) x
  | cross f g => simpa only [mul_mul_mul_comm √t _ √t, mul_self_sqrt ht] using cross (l √t f) (l √t g)
  --> a✝¹ : RP3 R a✝² b✝ c✝;  a✝ : RP3 R a'✝ b'✝ c'✝
  --> f : RP3 R (fun x => t * a✝² x) (fun x => t * b✝ x) fun x => t * c✝ x
  --> g : RP3 R (fun x => t * a'✝ x) (fun x => t * b'✝ x) fun x => t * c'✝ x
  --> ⊢ RP3 R (fun x => t * (fun x => a✝² x + a'✝ x) x) (fun x => t * (fun x => b✝ x + b'✝ x) x) fun x => t * (fun x => c✝ x + c'✝ x) x
  | add _ _ f g => simpa only [mul_add] using f.add g
lemma RP3.sum {a b c : K → X → ℝ} (s : Finset K) (h : ∀ k, RP3 R (a k) (b k) (c k)) :
    RP3 R (∑ k ∈ s, a k ·) (∑ k ∈ s, b k ·) (∑ k ∈ s, c k ·) := by
  induction s using Finset.cons_induction with
  --> ⊢ RP3 R (fun x => ∑ k ∈ ∅, a k x) (fun x => ∑ k ∈ ∅, b k x) fun x => ∑ k ∈ ∅, c k x
  | empty => exact const 0
  --> h : ∀ (k : K), RP3 R (a✝ k) (b k) (c k);  a : K;  h✝ : a ∉ s
  --> ih : RP3 R (fun x => ∑ k ∈ s, a✝ k x) (fun x => ∑ k ∈ s, b k x) fun x => ∑ k ∈ s, c k x
  --> ⊢ RP3 R (fun x => ∑ k ∈ cons a s h✝, a✝ k x) (fun x => ∑ k ∈ cons a s h✝, b k x) fun x => ∑ k ∈ cons a s h✝, c k x
  | cons a s _ ih => simpa using (h a).add ih
lemma RP3.comp (h : RP3 R a b c) {S : Refl Y} (f : Y → X) (h1 : ∀ x, f (S.θ x) = R.θ (f x))
    (h2 : ∀ x y, S.same x y → R.same (f x) (f y)) : RP3 S (a <| f ·) (b <| f ·) (c <| f ·) := by
  have l {F : X → ℝ} (h : R.Lf F) : S.Lf (F <| f ·) := fun x y e => h _ _ (h2 x y e)
  induction h with
  --> h1 : ∀ (x : Y), f✝ (S.θ x) = R.θ (f✝ x);  h2 : ∀ (x y : Y), S.same x y → R.same (f✝ x) (f✝ y)
  --> l : ∀ {F : X → ℝ}, R.Lf F → S.Lf fun x => F (f✝ x);  f : R.Lf F✝;  g : R.Lf G✝
  --> ⊢ RP3 S (fun x => (fun x => F✝ x + F✝ (R.θ x)) (f✝ x)) (fun x => (fun x => F✝ x + G✝ (R.θ x)) (f✝ x)) fun x => (fun x => G✝ x + G✝ (R.θ x)) (f✝ x)
  | side f g => simpa only [h1] using side (l f) (l g)
  --> h1 : ∀ (x : Y), f✝ (S.θ x) = R.θ (f✝ x);  h2 : ∀ (x y : Y), S.same x y → R.same (f✝ x) (f✝ y)
  --> l : ∀ {F : X → ℝ}, R.Lf F → S.Lf fun x => F (f✝ x);  f : R.Lf F✝;  g : R.Lf G✝
  --> ⊢ RP3 S (fun x => (fun x => F✝ x * F✝ (R.θ x)) (f✝ x)) (fun x => (fun x => F✝ x * G✝ (R.θ x)) (f✝ x)) fun x => (fun x => G✝ x * G✝ (R.θ x)) (f✝ x)
  | cross f g => simpa only [h1] using cross (l f) (l g)
  --> h1 : ∀ (x : Y), f✝ (S.θ x) = R.θ (f✝ x);  h2 : ∀ (x y : Y), S.same x y → R.same (f✝ x) (f✝ y)
  --> l : ∀ {F : X → ℝ}, R.Lf F → S.Lf fun x => F (f✝ x);  a✝¹ : RP3 R a✝² b✝ c✝;  a✝ : RP3 R a'✝ b'✝ c'✝
  --> f : RP3 S (fun x => a✝² (f✝ x)) (fun x => b✝ (f✝ x)) fun x => c✝ (f✝ x)
  --> g : RP3 S (fun x => a'✝ (f✝ x)) (fun x => b'✝ (f✝ x)) fun x => c'✝ (f✝ x)
  --> ⊢ RP3 S (fun x => (fun x => a✝² x + a'✝ x) (f✝ x)) (fun x => (fun x => b✝ x + b'✝ x) (f✝ x)) fun x => (fun x => c✝ x + c'✝ x) (f✝ x)
  | add _ _ f g => exact f.add g

open MatrixOrder in
lemma RP3.psd [Fintype K] {S : Matrix K K ℝ} (h : S.PosSemidef) {F G : X → K → ℝ} (f : R.Lf F) (g : R.Lf G) :
    RP3 R (fun x => F x ⬝ᵥ S *ᵥ F (R.θ x)) (fun x => F x ⬝ᵥ S *ᵥ G (R.θ x)) fun x => G x ⬝ᵥ S *ᵥ G (R.θ x) := by
  classical
  obtain ⟨B, rfl⟩ := CStarAlgebra.nonneg_iff_eq_star_mul_self.1 h.nonneg
  --> B : Matrix K K ℝ;  h : (star B * B).PosSemidef
  --> ⊢ RP3 R (fun x => F x ⬝ᵥ (star B * B) *ᵥ F (R.θ x)) (fun x => F x ⬝ᵥ (star B * B) *ᵥ G (R.θ x)) fun x => G x ⬝ᵥ (star B * B) *ᵥ G (R.θ x)
  apply (sum univ fun k => cross (F := fun x => B k ⬝ᵥ F x) (G := fun x => B k ⬝ᵥ G x)
    (fun x y e => congrArg _ (f x y e)) fun x y e => congrArg _ (g x y e)).congr <;>
  · intro x; simp only [dotProduct, mulVec, Matrix.mul_apply, star_apply, star_trivial]; sswap

lemma hasSum_exp [Fintype X] (a W : X → ℝ) :
    HasSum (fun k : ℕ => (∑ x, a x ^ k * W x) / k.factorial) (∑ x, exp (a x) * W x) := by
  simp only [sum_div, mul_div_right_comm, exp_eq_exp_ℝ]
  --> ⊢ HasSum (fun k => ∑ x, a x ^ k / ↑k.factorial * W x) (∑ x, NormedSpace.exp (a x) * W x)
  exact hasSum_sum fun x _ => (NormedSpace.expSeries_div_hasSum_exp (a x)).mul_right _

theorem RP3.cs [Fintype X] (h : RP3 R a b c) (f : R.Lf F) (g : R.Lf G) :
    2 * ∑ x, exp (b x) * (F x * G (R.θ x)) ≤ ∑ x, exp (a x) * (F x * F (R.θ x)) + ∑ x, exp (c x) * (G x * G (R.θ x)) := by
  let P (a b c : X → ℝ) := ∀ F G, R.Lf F → R.Lf G →
    2 * ∑ x, b x * (F x * G (R.θ x)) ≤ ∑ x, a x * (F x * F (R.θ x)) + ∑ x, c x * (G x * G (R.θ x))
  suffices ∀ u v w, P u v w → P (fun x => exp (a x) * u x) (fun x => exp (b x) * v x) fun x => exp (c x) * w x by
    --> this : ∀ (u v w : X → ℝ), P u v w → P (fun x => rexp (a x) * u x) (fun x => rexp (b x) * v x) fun x => rexp (c x) * w x
    simpa using this 1 1 1 (fun F G f g => by
      --> f✝ : R.Lf F✝;  g✝ : R.Lf G✝
      --> ⊢ 2 * ∑ x, 1 x * (F x * G (R.θ x)) ≤ ∑ x, 1 x * (F x * F (R.θ x)) + ∑ x, 1 x * (G x * G (R.θ x))
      have h := Refl.nn (R := R) (F := fun x => F x - G x) fun x y e => by simp [f x y e, g x y e]
      --> h : 0 ≤ ∑ x, (F x - G x) * (F (R.θ x) - G (R.θ x))
      have := R.inv.bijective.sum_comp fun x => F x * G (R.θ x)
      --> this : ∑ i, F (R.θ i) * G (R.θ (R.θ i)) = ∑ i, F i * G (R.θ i)
      slin [R.inv _, Pi.one_apply] at h this ⊢; linarith) F G f g
  clear f g
  induction h with
  | @side A B a b =>
    --> A B : X → ℝ;  a : R.Lf A;  b : R.Lf B
    --> ⊢ ∀ (u v w : X → ℝ), P u v w → P (fun x => rexp ((fun x => A x + A (R.θ x)) x) * u x) (fun x => rexp ((fun x => A x + B (R.θ x)) x) * v x) fun x => rexp ((fun x => B x + B (R.θ x)) x) * w x
    intro u v w h F G f g
    --> u v w : X → ℝ;  h : P u v w
    --> ⊢ 2 * ∑ x, … x * (F x * G (R.θ x)) ≤ ∑ x, (fun x => rexp ((fun x => A x + A (R.θ x)) x) * u x) x * (F x * F (R.θ x)) + ∑ x, (fun x => …) x * (G x * G (R.θ x))
    convert h (fun x => exp (A x) * F x) (fun x => exp (B x) * G x) (fun x y e => by simp [f x y e, a x y e])
      (fun x y e => by simp [g x y e, b x y e]) using 2 <;> simp only [exp_add] <;> sswap
  | @cross A B a b =>
    --> A B : X → ℝ;  a : R.Lf A;  b : R.Lf B
    --> ⊢ ∀ (u v w : X → ℝ), P u v w → P (fun x => rexp ((fun x => A x * A (R.θ x)) x) * u x) (fun x => rexp ((fun x => A x * B (R.θ x)) x) * v x) fun x => rexp ((fun x => B x * B (R.θ x)) x) * w x
    intro u v w h F G f g
    --> u v w : X → ℝ;  h : P u v w
    --> ⊢ 2 * ∑ x, … x * (F x * G (R.θ x)) ≤ ∑ x, (fun x => rexp ((fun x => A x * A (R.θ x)) x) * u x) x * (F x * F (R.θ x)) + ∑ x, (fun x => …) x * (G x * G (R.θ x))
    simp only [mul_assoc]
    --> ⊢ 2 * ∑ x, rexp (A x * B (R.θ x)) * (v x * (F x * G (R.θ x))) ≤ ∑ x, rexp (A x * A (R.θ x)) * (u x * (F x * F (R.θ x))) + ∑ x, rexp (B x * B (R.θ x)) * (w x * (G x * G (R.θ x)))
    refine hasSum_le (fun k => ?_) ((hasSum_exp _ _).mul_left 2) ((hasSum_exp _ _).add (hasSum_exp _ _))
    --> k : ℕ
    --> ⊢ 2 * ((∑ x, (A x * B (R.θ x)) ^ k * (v x * (F x * G (R.θ x)))) / ↑k.factorial) ≤ (∑ x, (A x * A (R.θ x)) ^ k * (u x * (F x * F (R.θ x)))) / ↑k.factorial + (∑ x, (B x * B (R.θ x)) ^ k * (w x * (G x * G (R.θ x)))) / ↑k.factorial
    rw [← add_div, mul_div]; gcongr
    --> ⊢ 2 * ∑ x, … ≤ ∑ x, … + ∑ x, …
    convert h (fun x => A x ^ k * F x) (fun x => B x ^ k * G x) (fun x y e => by simp [f x y e, a x y e])
      (fun x y e => by simp [g x y e, b x y e]) using 3 <;> first | rfl | ring
  --> a✝¹ : RP3 R a✝² b✝ c✝;  a✝ : RP3 R a'✝ b'✝ c'✝
  --> f : ∀ (u v w : X → ℝ), P u v w → P (fun x => rexp (a✝² x) * u x) (fun x => rexp (b✝ x) * v x) fun x => rexp (c✝ x) * w x
  --> g : ∀ (u v w : X → ℝ), P u v w → P (fun x => rexp (a'✝ x) * u x) (fun x => rexp (b'✝ x) * v x) fun x => rexp (c'✝ x) * w x
  --> ⊢ ∀ (u v w : X → ℝ), P u v w → P (fun x => rexp ((fun x => a✝² x + a'✝ x) x) * u x) (fun x => rexp ((fun x => b✝ x + b'✝ x) x) * v x) fun x => rexp ((fun x => c✝ x + c'✝ x) x) * w x
  | add _ _ f g => exact fun u v w h => by simpa only [exp_add, mul_assoc] using f _ _ _ (g u v w h)

lemma RP3.nn [Fintype X] [Nonempty X] (h : RP3 R a a a) (f : R.Lf F) : 0 ≤ ∑ x, gib a x * (F x * F (R.θ x)) := by
  simp only [gib_eq, div_mul_eq_mul_div, ← sum_div]
  --> ⊢ 0 ≤ (∑ i, rexp (a i) * (F i * F (R.θ i))) / ∑ a_1, rexp (a a_1)
  exact div_nonneg (by simpa using h.cs (G := 0) f fun _ _ _ => rfl) pos!

lemma RP3.lse_le [Fintype X] [Nonempty X] (h : RP3 R a b c) : 2 * lse b ≤ lse a + lse c := by
  have := h.cs (F := fun _ => exp (-lse a / 2)) (G := fun _ => exp (-lse c / 2)) (fun _ _ _ => rfl) fun _ _ _ => rfl
  --> this : 2 * ∑ x, rexp (b x) * (rexp (-lse a / 2) * rexp (-lse c / 2)) ≤ ∑ x, rexp (a x) * (rexp (-lse a / 2) * rexp (-lse a / 2)) + ∑ x, rexp (c x) * (rexp (-lse c / 2) * rexp (-lse c / 2))
  simp only [← sum_mul] at this
  --> this : 2 * ((∑ i, rexp (b i)) * …) ≤ (∑ i, rexp (a i)) * … + (∑ i, rexp (c i)) * …
  norm_num [← exp_lse, ← exp_add] at this; /-> this : lse b + (-lse a / 2 + -lse c / 2) ≤ 0 -/ linarith

def Refl.pi (R : Refl X) (n : ℕ) : Refl (Fin n → X) where
  θ x i := R.θ (x i)
  same x y := ∀ i, R.same (x i) (y i)
  split := by
    --> ⊢ ∃ C Y x x e, (∀ (x : Fin n → X), (e fun i => R.θ (x i)) = ((e x).1, (e x).2.swap)) ∧ ∀ (x y : Fin n → X), (e x).1 = (e y).1 → (e x).2.1 = (e y).2.1 → ∀ (i : Fin n), R.same (x i) (y i)
    obtain ⟨C, Y, _, _, e, h, s⟩ := R.split
    --> C : Type;  w✝¹ : Fintype C;  w✝ : Fintype Y;  e : X ≃ C × Y × Y
    --> h : ∀ (x : X), e (R.θ x) = ((e x).1, (e x).2.swap)
    --> s : ∀ (x y : X), (e x).1 = (e y).1 → (e x).2.1 = (e y).2.1 → R.same x y
    exact ⟨Fin n → C, Fin n → Y, inferInstance, inferInstance,
      ⟨fun x => (fun i => (e (x i)).1, fun i => (e (x i)).2.1, fun i => (e (x i)).2.2),
        fun p i => e.symm (p.1 i, p.2.1 i, p.2.2 i), fun _ => by simp, fun _ => by simp⟩, by simp [h],
      fun x y a b i => s _ _ (congrFun a i) (congrFun b i)⟩

def Refl.lab (R : Refl X) (L : Type) [Fintype L] : Refl (L × X) where
  θ x := (x.1, R.θ x.2)
  same x y := x.1 = y.1 ∧ R.same x.2 y.2
  split := by
    --> ⊢ ∃ C Y x x e, (∀ (x : L × X), e (x.1, R.θ x.2) = ((e x).1, (e x).2.swap)) ∧ ∀ (x y : L × X), (e x).1 = (e y).1 → (e x).2.1 = (e y).2.1 → x.1 = y.1 ∧ R.same x.2 y.2
    obtain ⟨C, Y, _, _, e, h, s⟩ := R.split
    --> C : Type;  w✝¹ : Fintype C;  w✝ : Fintype Y;  e : X ≃ C × Y × Y
    --> h : ∀ (x : X), e (R.θ x) = ((e x).1, (e x).2.swap)
    --> s : ∀ (x y : X), (e x).1 = (e y).1 → (e x).2.1 = (e y).2.1 → R.same x y
    exact ⟨L × C, Y, inferInstance, inferInstance, ((Equiv.refl L).prodCongr e).trans (Equiv.prodAssoc ..).symm, by simp [h],
      fun x y a b => ⟨congr($a.1), s _ _ congr($a.2) b⟩⟩

/-- The times in the left half. -/
def tm (k : Fin (N + 1)) : Tm N := (k : ℕ)

lemma tm_neg {j k : ℕ} (h : j + k = 2 * N + 1) : (j : Tm N) = -k := by
  rw [eq_neg_iff_add_eq_zero, ← Nat.cast_add, h, ZMod.natCast_self]
lemma tm_cases (t : Tm N) : ∃ k, t = tm k ∨ t = -tm k := by
  have := t.val_lt
  --> this : ZMod.val t < 2 * N + 1
  by_cases h : t.val < N + 1
  --> h : ZMod.val t < N + 1
  · exact ⟨⟨_, h⟩, by simp [tm]⟩
  --> h : ¬ZMod.val t < N + 1
  · exact ⟨⟨2 * N + 1 - t.val, by omega⟩, .inr (t.natCast_zmod_val.symm.trans (tm_neg (by simp only; /-> ⊢ ZMod.val t + (2 * N + 1 - ZMod.val t) = 2 * N + 1 -/ omega)))⟩

def RT (N : ℕ) : Refl (Pth N) where
  θ σ t := σ (-t)
  same σ τ := ∀ k, σ (tm k) = τ (tm k)
  split := by
    --> ⊢ ∃ C Y x x e, (∀ (x : Pth N), (e fun t => x (-t)) = ((e x).1, (e x).2.swap)) ∧ ∀ (x y : Pth N), (e x).1 = (e y).1 → (e x).2.1 = (e y).2.1 → ∀ (k : Fin (N + 1)), x (tm k) = y (tm k)
    have h (σ τ : Pth N) (a : σ 0 = τ 0) (b : (fun k : Fin N => σ (tm k.succ)) = fun k => τ (tm k.succ)) k :
      σ (tm k) = τ (tm k) := k.cases (by simpa [tm]) (congrFun b)
    refine ⟨Bool, Fin N → Bool, inferInstance, inferInstance, .ofBijective
      (fun σ => (σ 0, fun k => σ (tm k.succ), fun k => σ (-tm k.succ))) ((Fintype.bijective_iff_injective_and_card _).2
        ⟨fun σ τ e => funext fun t => ?_, by simp; ring⟩), by simp, h⟩
    --> σ τ : Pth N
    --> e : (fun σ => (σ 0, fun k => σ (tm k.succ), fun k => σ (-tm k.succ))) σ = (fun σ => (σ 0, fun k => σ (tm k.succ), fun k => σ (-tm k.succ))) τ
    --> t : Tm N  ⊢ σ t = τ t
    simp only [Prod.mk.injEq] at e
    --> e : σ 0 = τ 0 ∧ ((fun k => σ (tm k.succ)) = fun k => τ (tm k.succ)) ∧ (fun k => σ (-tm k.succ)) = fun k => τ (-tm k.succ)
    obtain ⟨k, rfl | rfl⟩ := tm_cases t
    --> k : Fin (N + 1)  ⊢ σ (tm k) = τ (tm k)
    exacts [h σ τ e.1 e.2.1 k, h (σ <| -·) (τ <| -·) (by simpa using e.1) e.2.2 k]

def hw (k : Fin (N + 1)) : ℝ := if k = 0 then 1 / 2 else 1
def half (u : Tm N → ℝ) (k : Fin (N + 1)) : ℝ := hw k * u (tm k)

lemma sum_halves (f : Tm N → ℝ) : ∑ t, f t = f 0 + ∑ k : Fin N, (f (tm k.succ) + f (-tm k.succ)) := by
  simp only [tm, Fin.val_succ, sum_add_distrib]
  --> ⊢ ∑ t, f t = f 0 + (∑ x, f ↑(↑x + 1) + ∑ x, f (-↑(↑x + 1)))
  rw [← sum_zmod, show range (2 * N + 1) = range (N + N + 1) by rw [two_mul], sum_range_succ', sum_range_add, add_comm,
    Nat.cast_zero, sum_range, ← sum_range_reflect, sum_range]
  --> ⊢ f 0 + (∑ i, f ↑(↑i + 1) + ∑ i, f ↑(N + (N - 1 - ↑i) + 1)) = f 0 + (∑ x, f ↑(↑x + 1) + ∑ x, f (-↑(↑x + 1)))
  congr! 4 with k; /-> k : Fin N;  a✝ : k ∈ univ  ⊢ ↑(N + (N - 1 - ↑k) + 1) = -↑(↑k + 1) -/ exact tm_neg (by omega)
lemma sum_half (f : Tm N → ℝ) : ∑ t, f t = ∑ k, half f k + ∑ k, half (f <| -·) k := by
  simp [sum_halves, half, Fin.sum_univ_succ, hw, sum_add_distrib, tm]; /-> ⊢ f 0 + (∑ x, f (↑↑x + 1) + ∑ x, f (-1 + -↑↑x)) = 2⁻¹ * f 0 + ∑ x, f (↑↑x + 1) + (2⁻¹ * f 0 + ∑ x, f (-1 + -↑↑x)) -/ ring

def qf (κ u : Tm N → ℝ) : ℝ := u ⬝ᵥ circulant κ *ᵥ u
def hank (κ : Tm N → ℝ) : Matrix (Fin (N + 1)) (Fin (N + 1)) ℝ := .of fun j k => κ (tm j + tm k)
def toep (κ : Tm N → ℝ) (u : Fin (N + 1) → ℝ) : ℝ := ∑ j, u j * ∑ k, κ (tm j - tm k) * u k

lemma qf_half {κ : Tm N → ℝ} (h : ∀ t, κ (-t) = κ t) (u : Tm N → ℝ) :
    qf κ u = toep κ (half u) + toep κ (half (u <| -·)) + 2 * half u ⬝ᵥ hank κ *ᵥ half (u <| -·) := by
  have a s t : κ (-s - t) = κ (s + t) := by rw [← h]; /-> ⊢ κ (-(-s - t)) = κ (s + t) -/ ring_nf
  simp only [qf, toep, dotProduct, mulVec, circulant_apply, sum_half, half, hank, of_apply, a]
  have : ∑ j, ∑ k, half u j * half (u <| -·) k * κ (tm j + tm k) = ∑ k, ∑ j, half u j * half (u <| -·) k * κ (tm k + tm j) := by
    rw [sum_comm]; /-> ⊢ ∑ y, ∑ x, half u x * half (fun x => u (-x)) y * κ (tm x + tm y) = … -/ simp only [add_comm]
  slin [sub_neg_eq_add, ← sub_eq_add_neg, half] at this ⊢; /-> this : ∑ j, u (tm j) * hw j * ∑ k, κ (tm j + tm k) * u (-tm k) * hw k = ∑ k, u (-tm k) * hw k * ∑ j, κ (tm k + tm j) * u (tm j) * hw j  ⊢ (long) -/ linarith

/-- `a` and `c` are the two reflections of the time-dependent observable `b`. -/
structure Tri (R : Refl X) (a b c : X → Tm N → ℝ) : Prop where
  la : ∀ k, R.Lf (a · (tm k))
  lc : ∀ k, R.Lf (c · (tm k))
  ra : ∀ x t, a x (-t) = a (R.θ x) t
  rc : ∀ x t, c x (-t) = c (R.θ x) t
  bl : ∀ x k, b x (tm k) = a x (tm k)
  br : ∀ x k, b x (-tm k) = c x (-tm k)

lemma lf_half {a : X → Tm N → ℝ} (h : ∀ k, R.Lf (a · (tm k))) {V : Type} (f : _ → V) : R.Lf fun x => f (half (a x)) :=
  fun x y e => congrArg f (funext fun k => congrArg (hw k * ·) (h k x y e))

lemma Tri.sum {a b c : X → Tm N → ℝ} (h : Tri R a b c) : RP3 R (∑ t, a · t) (∑ t, b · t) (∑ t, c · t) := by
  apply (RP3.side (lf_half h.la (∑ k, · k)) (lf_half h.lc (∑ k, · k))).congr <;>
    simp [sum_half, half, h.ra, h.rc, h.bl, h.br]

lemma Tri.qf {a b c : X → Tm N → ℝ} (h : Tri R a b c) {κ : Tm N → ℝ} (s : ∀ t, κ (-t) = κ t) (p : (hank κ).PosSemidef) :
    RP3 R (qf κ <| a ·) (qf κ <| b ·) (qf κ <| c ·) := by
  apply ((RP3.side (lf_half h.la (toep κ)) (lf_half h.lc (toep κ))).add
    ((RP3.psd p (lf_half h.la id) (lf_half h.lc id)).smul zero_le_two)).congr <;>
    simp +unfoldPartialApp [qf_half s, half, h.ra, h.rc, h.bl, h.br]

lemma rp_lw {dt : ℝ} (h : log dt ≤ 0) : RP1 (RT N) (lw dt) := by
  have l : (RT N).Lf fun σ => ∑ k : Fin N, jw dt (σ (tm k.castSucc)) (σ (tm k.succ)) + log dt / 4 := by
    simp +contextual [Refl.Lf, RT]
  have m : (RT N).Lf fun σ => sg (σ (tm (.last N))) := fun x y e => congrArg sg (e _)
  refine ((RP3.side l l).add ((RP3.cross m m).smul (t := -log dt / 2) pos!)).of fun σ => ?_
  --> σ : Pth N
  --> ⊢ lw dt σ = ∑ k, jw dt (σ (tm k.castSucc)) (σ (tm k.succ)) + log dt / 4 + (∑ k, jw dt ((RT N).θ σ (tm k.castSucc)) ((RT N).θ σ (tm k.succ)) + log dt / 4) + -log dt / 2 * (sg (σ (tm (Fin.last N))) * sg ((RT N).θ σ (tm (Fin.last N))))
  have s a b : jw dt a b = log dt / 2 * (1 - sg a * sg b) := by cases a <;> cases b <;> norm_num [jw]
  have := (Fin.sum_univ_succ fun k => jw dt (σ (-tm k - 1)) (σ (-tm k))).symm.trans (Fin.sum_univ_castSucc _)
  --> this : jw dt (σ (-tm 0 - 1)) (σ (-tm 0)) + ∑ i, jw dt (σ (-tm i.succ - 1)) (σ (-tm i.succ)) = ∑ i, jw dt (σ (-tm i.castSucc - 1)) (σ (-tm i.castSucc)) + jw dt (σ (-tm (Fin.last N) - 1)) (σ (-tm (Fin.last N)))
  have e : (-N - 1 : Tm N) = N := by simpa [neg_add', -neg_add_rev] using (tm_neg (N := N) (j := N) (k := N + 1) (by omega)).symm
  simp only [lw, sum_halves, RT, tm, Fin.val_succ, Fin.val_castSucc, Fin.val_last, Fin.val_zero, Nat.cast_zero, Nat.cast_succ,
    neg_zero, add_sub_cancel_right, e, neg_add', s] at this ⊢
  --> this : log dt / 2 * (1 - sg (σ (0 - 1)) * sg (σ 0)) + ∑ x, log dt / 2 * (1 - sg (σ (-↑↑x - 1 - 1)) * sg (σ (-↑↑x - 1))) = ∑ i, log dt / 2 * (1 - sg (σ (-↑↑i - 1)) * sg (σ (-↑↑i))) + log dt / 2 * (1 - sg (σ ↑N) * sg (σ (-↑N)))
  --> ⊢ log dt / 2 * (1 - sg (σ (0 - 1)) * sg (σ 0)) + ∑ x, (log dt / 2 * (1 - sg (σ ↑↑x) * sg (σ (↑↑x + 1))) + log dt / 2 * (1 - sg (σ (-↑↑x - 1 - 1)) * sg (σ (-↑↑x - 1)))) = ∑ k, log dt / 2 * (1 - sg (σ ↑↑k) * sg (σ (↑↑k + 1))) + log dt / 4 + (∑ k, log dt / 2 * (1 - sg (σ (-↑↑k)) * sg (σ (-↑↑k - 1))) + log dt / 4) + -log dt / 2 * (sg (σ ↑N) * sg (σ (-↑N)))
  slin at this ⊢; linarith

/-- The periodic exponential kernel. -/
def ek (r : ℝ) (t : Tm N) : ℝ := r ^ t.val + r ^ (2 * N + 1 - t.val)

lemma ek_nat (r : ℝ) {j k : ℕ} (h : j + k = 2 * N + 1) : ek r (j : Tm N) = r ^ j + r ^ k := by
  rcases k.eq_zero_or_pos with rfl | p
  --> h : j + 0 = 2 * N + 1  ⊢ ek r ↑j = r ^ j + r ^ 0
  · obtain rfl : j = _ := h; rw [ZMod.natCast_self]; /-> ⊢ ek r 0 = r ^ (2 * N + 1) + r ^ 0 -/ simp [ek, add_comm]
  --> p : k > 0
  · rw [ek, ZMod.val_natCast_of_lt (by omega)]; congr; /-> ⊢ 2 * N + 1 - j = k -/ omega
lemma ek_neg (r : ℝ) (t : Tm N) : ek r (-t) = ek r t := by
  have := Nat.sub_add_cancel t.val_le
  --> this : 2 * N + 1 - ZMod.val t + ZMod.val t = 2 * N + 1
  nth_rw 1 [← t.natCast_zmod_val]; /-> ⊢ ek r (-↑(ZMod.val t)) = ek r t -/ rw [← tm_neg this, ek_nat r this, add_comm, ek]
lemma hank_ek (r : ℝ) : hank (ek r) = vecMulVec (fun k : Fin (N + 1) => r ^ k.1) (r ^ ·.1) +
    r • vecMulVec (fun k : Fin (N + 1) => r ^ (N - k)) fun k : Fin (N + 1) => r ^ (N - k) := by
  ext j k
  --> j k : Fin (N + 1)  ⊢ hank (ek r) j k = (… + …) j k
  simp only [hank, tm, of_apply, ← Nat.cast_add]
  --> ⊢ ek r ↑(↑j + ↑k) = ((vecMulVec (fun k => r ^ ↑k) fun k => r ^ ↑k) + …) j k
  rw [ek_nat r (k := N - j + (N - k) + 1) (by omega)]; simp [vecMulVec]; /-> ⊢ r ^ (↑j + ↑k) + r ^ (N - ↑j + (N - ↑k) + 1) = r ^ ↑j * r ^ ↑k + r * (r ^ (N - ↑j) * r ^ (N - ↑k)) -/ ring
lemma psd_vec [Fintype K] (v : K → ℝ) : (vecMulVec v v).PosSemidef := posSemidef_vecMulVec_self_star v
lemma psd_ek {r : ℝ} (h : 0 ≤ r) : (hank (N := N) (ek r)).PosSemidef :=
  hank_ek r ▸ (psd_vec _).add ((psd_vec _).smul h)

def shf (u : Tm N) (σ : Pth N) : Pth N := fun t => σ (t + u)

lemma lw_shf (dt : ℝ) (u : Tm N) (σ : Pth N) : lw dt (shf u σ) = lw dt σ := by
  symm; rw [lw, ← sum_shift _ u]; /-> ⊢ ∑ t, jw dt (σ (t + u - 1)) (σ (t + u)) = lw dt (shf u σ) -/ simp [lw, shf, add_sub_right_comm]
lemma qf_shift (κ v : Tm N → ℝ) (u : Tm N) : qf κ (fun t => v (t + u)) = qf κ v := by
  symm; simp only [qf, dotProduct, mulVec]
  --> ⊢ ∑ x, v x * ∑ x_1, circulant κ x x_1 * v x_1 = ∑ x, v (x + u) * ∑ x_1, circulant κ x x_1 * v (x_1 + u)
  rw [← sum_shift _ u]; scongr t; rw [← sum_shift _ u]; /-> t : Tm N;  x✝ : t ∈ univ  ⊢ v (t + u) * ∑ t_1, circulant κ (t + u) (t_1 + u) * v (t_1 + u) = v (t + u) * ∑ x, circulant κ t x * v (x + u) -/ simp

/-- A strictly reflection-positive perturbation. -/
lemma source (N : ℕ) : ∃ w : Pth N → ℝ, (∀ u σ, w (shf u σ) = w σ) ∧
    RP1 (RT N) fun σ => w σ - ∑ k, sv σ (tm k) * sv σ (-tm k) := by
  let V := vandermonde fun j : Fin (N + 1) => (j : ℝ)
  have i := V.nonsing_inv_mul (det_vandermonde_ne_zero_iff.2 (Nat.cast_injective.comp Fin.val_injective)).isUnit
  --> i : V⁻¹ * V = 1
  let C := 2 * ∑ j, ∑ k, V⁻¹ j k ^ 2
  let κ (t : Tm N) := C * ∑ j : Fin (N + 1), ek j t
  have p : (hank κ - (2 : ℝ) • 1).PosSemidef := by
    refine .of_dotProduct_mulVec_nonneg (by ext j k; simp [hank, add_comm, one_apply, eq_comm]) fun x => ?_
    --> x : Fin (N + 1) → ℝ  ⊢ 0 ≤ star x ⬝ᵥ (hank κ - 2 • 1) *ᵥ x
    have a : x ⬝ᵥ x ≤ C / 2 * ∑ j, (V *ᵥ x) j ^ 2 := by
      simp only [C, mul_div_cancel_left₀ _ (two_ne_zero' ℝ)]
      --> ⊢ x ⬝ᵥ x ≤ (∑ j, ∑ k, V⁻¹ j k ^ 2) * ∑ j, (V *ᵥ x) j ^ 2
      rw [sum_mul]; refine sum_le_sum fun j _ => le_trans ?_ (sum_mul_sq_le_sq_mul_sq ..)
      --> j : Fin (N + 1);  x✝ : j ∈ univ  ⊢ x j * x j ≤ (∑ i, V⁻¹ j i * (V *ᵥ x) i) ^ 2
      change _ ≤ (V⁻¹ *ᵥ V *ᵥ x) j ^ 2; /-> ⊢ x j * x j ≤ (V⁻¹ *ᵥ V *ᵥ x) j ^ 2 -/ simp [i, sq]
    have b : hank κ = C • ∑ j : Fin (N + 1), hank (ek j) := by ext; /-> i✝ j✝ : Fin (N + 1)  ⊢ hank κ i✝ j✝ = (C • ∑ j, hank (ek ↑↑j)) i✝ j✝ -/ simp [hank, κ, Matrix.sum_apply]
    have c j : (V *ᵥ x) j ^ 2 ≤ x ⬝ᵥ hank (ek j) *ᵥ x := by
      rw [hank_ek, add_mulVec, dotProduct_add]
      --> ⊢ (V *ᵥ x) j ^ 2 ≤ x ⬝ᵥ (vecMulVec (fun k => ↑↑j ^ ↑k) fun x => ↑↑j ^ ↑x) *ᵥ x + x ⬝ᵥ (↑↑j • vecMulVec (fun k => ↑↑j ^ (N - ↑k)) fun k => ↑↑j ^ (N - ↑k)) *ᵥ x
      refine le_add_of_le_of_nonneg (le_of_eq ?_) (((psd_vec _).smul j.1.cast_nonneg).dotProduct_mulVec_nonneg x)
      --> ⊢ (V *ᵥ x) j ^ 2 = x ⬝ᵥ (vecMulVec (fun k => ↑↑j ^ ↑k) fun x => ↑↑j ^ ↑x) *ᵥ x
      simp only [V, mulVec, vandermonde_apply, vecMulVec, of_apply, dotProduct]; /-> ⊢ (∑ i, ↑↑j ^ ↑i * x i) ^ 2 = ∑ i, x i * ∑ i_1, ↑↑j ^ ↑i * ↑↑j ^ ↑i_1 * x i_1 -/ sring
    grw [sum_le_sum fun j _ => c j] at a
    --> a : x ⬝ᵥ x ≤ C / 2 * ∑ i, x ⬝ᵥ hank (ek ↑↑i) *ᵥ x
    simp [b, sub_mulVec, smul_mulVec, sum_mulVec, dotProduct_sum]; /-> ⊢ 2 * x ⬝ᵥ x ≤ C * ∑ i, x ⬝ᵥ hank (ek ↑↑i) *ᵥ x -/ linarith
  have l k : (RT N).Lf (sv · (tm k)) := fun x y e => congrArg sg (e _)
  refine ⟨fun σ => qf κ (sv σ), fun u σ => qf_shift κ (sv σ) u, (((RP3.side (lf_half l (toep κ)) (lf_half l (toep κ))).add
    ((RP3.psd p (lf_half l id) (lf_half l id)).smul zero_le_two)).add (.sum univ fun k =>
      (RP3.cross (l k) (l k)).smul (t := 4 * hw k ^ 2 - 1) (by unfold hw; split_ifs <;> norm_num))).of fun σ => ?_⟩
  --> σ : Pth N
  --> ⊢ (fun σ => qf κ (sv σ)) σ - ∑ k, sv σ (tm k) * sv σ (-tm k) = toep κ (half (sv σ)) + toep κ (half (sv ((RT N).θ σ))) + 2 * id (half (sv σ)) ⬝ᵥ (hank κ - 2 • 1) *ᵥ id (half (sv ((RT N).θ σ))) + ∑ k, (4 * hw k ^ 2 - 1) * (sv σ (tm k) * sv ((RT N).θ σ) (tm k))
  simp only [qf_half (κ := κ) (by simp [κ, ek_neg]), id, sub_mulVec, smul_mulVec, one_mulVec, RT]
  --> ⊢ (toep κ (half (sv σ)) + toep κ (half fun x => sv σ (-x)) + 2 * half (sv σ) ⬝ᵥ hank κ *ᵥ half fun x => sv σ (-x)) - ∑ k, sv σ (tm k) * sv σ (-tm k) = toep κ (half (sv σ)) + toep κ (half (sv fun t => σ (-t))) + 2 * half (sv σ) ⬝ᵥ (hank κ *ᵥ half (sv fun t => σ (-t)) - 2 • half (sv fun t => σ (-t))) + ∑ k, (4 * hw k ^ 2 - 1) * (sv σ (tm k) * sv (fun t => σ (-t)) (tm k))
  unfold half sv; sring

/-- Rotating two reflection-positive features into each other does not increase the partition function. -/
theorem rotation [Fintype X] [Nonempty X] {n : ℕ} {H : X → ℝ} {a b : X → Fin n → ℝ} {ε : ℝ} (hε : 0 < ε)
    (la : R.Lf a) (lb : R.Lf b) (ba : ∀ x i, |a x i| ≤ 1) (bb : ∀ x i, |b x i| ≤ 1)
    (h : RP1 R fun x => H x - ε * (a x ⬝ᵥ a (R.θ x) + b x ⬝ᵥ b (R.θ x))) :
    ∑ x, gib H x * |a x ⬝ᵥ b (R.θ x) - b x ⬝ᵥ a (R.θ x)| ≤ 2 * exp (2 * ε) / ε * √n := by
  rcases n.eq_zero_or_pos with rfl | hn
  --> a b : X → Fin 0 → ℝ;  ba : ∀ (x : X) (i : Fin 0), |a x i| ≤ 1
  --> bb : ∀ (x : X) (i : Fin 0), |b x i| ≤ 1
  --> ⊢ ∑ x, gib H x * |a x ⬝ᵥ b (R.θ x) - b x ⬝ᵥ a (R.θ x)| ≤ 2 * rexp (2 * ε) / ε * √↑0
  · simp
  --> hn : n > 0
  let D x := a x ⬝ᵥ b (R.θ x) - b x ⬝ᵥ a (R.θ x)
  have k (s : ℝ) (hs : s ^ 2 * n = 1) : ∑ x, gib H x * exp (ε * s * D x) ≤ exp (2 * ε) := by
    have n1 : (1 : ℝ) ≤ n := mod_cast hn
    obtain ⟨c, c0, c1⟩ : ∃ c ≥ 0, c ^ 2 = 1 - s ^ 2 := ⟨_, sqrt_nonneg _, sq_sqrt (by nlinarith)⟩
    have l (c s : ℝ) i : R.Lf fun x => c * a x i + s * b x i := fun x y e => by simp [la x y e, lb x y e]
    have : RP3 R H (fun x => H x + ε * (s * D x - (1 - c) * (a x ⬝ᵥ a (R.θ x) + b x ⬝ᵥ b (R.θ x)))) H := by
      apply (h.add ((RP3.sum univ fun i => (RP3.cross (l 1 0 i) (l c s i)).add
        (.cross (l 0 1 i) (l (-s) c i))).smul hε.le)).congr <;> intro x <;> slin [D, dotProduct] <;> grind only
    have u {a : X → Fin n → ℝ} (h : ∀ x i, |a x i| ≤ 1) x : (1 - c) * a x ⬝ᵥ a (R.θ x) ≤ 1 := by
      have c2 : 0 ≤ 1 - c := by nlinarith
      grw [dotProduct, sum_le_card_nsmul _ _ 1 fun i _ => (le_abs_self _).trans (by grw [abs_mul, h, h, one_mul])]
      --> ⊢ (1 - c) * #univ • 1 ≤ 1
      simp; /-> ⊢ (1 - c) * ↑n ≤ 1 -/ nlinarith [mul_nonneg c0 c2]
    have v := this.lse_le
    --> v : (2 * lse fun x => H x + ε * (s * D x - (1 - c) * (a x ⬝ᵥ a (R.θ x) + b x ⬝ᵥ b (R.θ x)))) ≤ lse H + lse H
    rw [← le_div_iff₀' two_pos] at v
    --> v : (lse fun x => H x + ε * (s * D x - (1 - c) * (a x ⬝ᵥ a (R.θ x) + b x ⬝ᵥ b (R.θ x)))) ≤ (lse H + lse H) / 2
    replace v := (lse_le_add (x := fun x => H x + ε * s * D x) (c := 2 * ε) fun x => by
      --> x : X
      --> ⊢ H x + ε * s * D x ≤ H x + ε * (s * D x - (1 - c) * (a x ⬝ᵥ a (R.θ x) + b x ⬝ᵥ b (R.θ x))) + 2 * ε
      linear_combination ε * (u ba x + u bb x)).trans (add_le_add v le_rfl)
    --> v : (lse fun x => H x + ε * s * D x) ≤ (lse H + lse H) / 2 + 2 * ε
    rw [lse_shift] at v; /-> v : lse H + log (∑ a, gib H a * rexp (ε * s * D a)) ≤ (lse H + lse H) / 2 + 2 * ε -/ exact le_exp_of_log_le pos!
  have s : (√n)⁻¹ ^ 2 * n = 1 := by simp [hn.ne']
  have := (isPr_gib H).mono (f := fun x => |ε * (√n)⁻¹ * D x|)
    (g := fun x => exp (ε * (√n)⁻¹ * D x) + exp (ε * -(√n)⁻¹ * D x)) fun x => by
      --> x : X  ⊢ |ε * (√↑n)⁻¹ * D x| ≤ rexp (ε * (√↑n)⁻¹ * D x) + rexp (ε * -(√↑n)⁻¹ * D x)
      grw [mul_neg, neg_mul, ← exp_abs_le, ← add_one_le_exp]; /-> ⊢ |ε * (√↑n)⁻¹ * D x| ≤ |ε * (√↑n)⁻¹ * D x| + 1 -/ linarith
  --> this : ∑ a, gib H a * |ε * (√↑n)⁻¹ * D a| ≤ ∑ a, gib H a * (rexp (ε * (√↑n)⁻¹ * D a) + rexp (ε * -(√↑n)⁻¹ * D a))
  simp only [mul_add, sum_add_distrib, abs_mul _ (D _), abs_of_pos (pos! : 0 < ε * (√n)⁻¹), mul_left_comm (gib H _), ← mul_sum] at this
  --> this : ε * (√↑n)⁻¹ * ∑ i, gib H i * |D i| ≤ ∑ x, gib H x * rexp (ε * (√↑n)⁻¹ * D x) + ∑ x, gib H x * rexp (ε * -(√↑n)⁻¹ * D x)
  grw [k _ s, k _ (by rwa [neg_sq])] at this
  --> this : ε * (√↑n)⁻¹ * ∑ i, gib H i * |D i| ≤ rexp (2 * ε) + rexp (2 * ε)
  field_simp at this ⊢; /-> this : ε * ∑ x, gib H x * |D x| ≤ √↑n * rexp (ε * 2) * (1 + 1)  ⊢ ε * ∑ x, gib H x * |a x ⬝ᵥ b (R.θ x) - b x ⬝ᵥ a (R.θ x)| ≤ √↑n * 2 * rexp (ε * 2) -/ linarith

end QSK
end
end

section -- Q.Cone

set_option autoImplicit false set_option maxHeartbeats 300000
noncomputable section
namespace QSK
open MeasureTheory ProbabilityTheory Real Finset Filter Matrix Topology
/-! The spectrum of a reflection-positive kernel is a limit of sums of Lorentzians. -/

variable {N : ℕ} {κ η : Tm N → ℝ}

def cs (x : Tm N) : ℝ := (ZMod.stdAddChar x).re
lemma cs_int (k : ℤ) : cs (k : Tm N) = cos (2 * π / (2 * N + 1) * k) := by
  rw [cs, ZMod.stdAddChar_coe, ← Complex.exp_ofReal_mul_I_re]; push_cast; /-> ⊢ (Complex.exp (2 * ↑π * Complex.I * ↑k / (2 * ↑N + 1))).re = (Complex.exp (2 * ↑π / (2 * ↑N + 1) * ↑k * Complex.I)).re -/ ring_nf
@[simp] lemma cs_zero : cs (0 : Tm N) = 1 := by simp [cs]
lemma cs_add (x y : Tm N) : cs (x + y) + cs (x - y) = 2 * cs x * cs y := by
  obtain ⟨x, rfl⟩ := x.intCast_surjective; obtain ⟨y, rfl⟩ := y.intCast_surjective
  --> x y : ℤ  ⊢ cs (↑x + ↑y) + cs (↑x - ↑y) = 2 * cs ↑x * cs ↑y
  norm_cast; simp only [cs_int]; push_cast; rw [mul_add, mul_sub, cos_add, cos_sub]; /-> ⊢ cos (2 * π / (2 * ↑N + 1) * ↑x) * cos (2 * π / (2 * ↑N + 1) * ↑y) - sin (2 * π / (2 * ↑N + 1) * ↑x) * sin (2 * π / (2 * ↑N + 1) * ↑y) + (cos (2 * π / (2 * ↑N + 1) * ↑x) * cos (2 * π / (2 * ↑N + 1) * ↑y) + sin (2 * π / (2 * ↑N + 1) * ↑x) * sin (2 * π / (2 * ↑N + 1) * ↑y)) = 2 * cos (2 * π / (2 * ↑N + 1) * ↑x) * cos (2 * π / (2 * ↑N + 1) * ↑y) -/ ring
@[simp] lemma cs_neg (x : Tm N) : cs (-x) = cs x := by have := cs_add 0 x; simp at this; /-> this : cs x + cs (-x) = 2 * cs x -/ linarith
lemma sum_cs (j : Tm N) : ∑ t, cs (t * j) = if j = 0 then 2 * (N : ℝ) + 1 else 0 := by
  simp only [cs, ← Complex.re_sum, AddChar.sum_mulShift j (ZMod.isPrimitive_stdAddChar _)]; /-> ⊢ (↑(if j = 0 then Fintype.card (Tm N) else 0)).re = if j = 0 then 2 * ↑N + 1 else 0 -/ split_ifs <;> simp
lemma cs_lt {j k : ℕ} (h : j < k) (l : k ≤ N) : cs (k : Tm N) < cs (j : Tm N) := by
  rw [← Int.cast_natCast, cs_int, ← Int.cast_natCast j, cs_int]
  --> ⊢ cos (2 * π / (2 * ↑N + 1) * ↑↑k) < cos (2 * π / (2 * ↑N + 1) * ↑↑j)
  refine cos_lt_cos_of_nonneg_of_le_pi pos! ?_ (by gcongr)
  --> ⊢ 2 * π / (2 * ↑N + 1) * ↑↑k ≤ π
  field_simp; norm_cast; /-> ⊢ 2 * k ≤ 2 * N + 1 -/ omega
lemma cs_cases (j : Tm N) (k : ℕ) : cs j ≤ cs (k : Tm N) ∨ ∃ i < k, j = i ∨ j = -i := by
  obtain ⟨i, h⟩ := tm_cases j
  --> i : Fin (N + 1);  h : j = tm i ∨ j = -tm i
  rw [show cs j = cs (tm i) by rcases h with h | h <;> simp [h]]
  --> ⊢ cs (tm i) ≤ cs ↑k ∨ ∃ i < k, j = ↑i ∨ j = -↑i
  rcases lt_trichotomy i.1 k with a | rfl | a
  --> a : ↑i < k
  exacts [.inr ⟨i, a, h⟩, .inl le_rfl, .inl (cs_lt a i.is_le).le]
lemma cs_le {j : Tm N} (h : j ≠ 0) : cs j ≤ cs (1 : Tm N) := by simpa [h] using cs_cases j 1
lemma cs_lt_one {j : Tm N} (h : j ≠ 0) : cs j < 1 := by
  obtain ⟨i, rfl | rfl⟩ := tm_cases j <;> simpa [tm] using cs_lt (j := 0) (Nat.pos_of_ne_zero fun e => by simp [tm, e] at h) i.is_le

def dft (κ : Tm N → ℝ) (j : Tm N) : ℝ := ∑ t, cs (t * j) * κ t
lemma dft_dot (κ η : Tm N → ℝ) : ∑ j, η j * dft κ j = ∑ t, dft η t * κ t := by
  unfold dft; conv_lhs => enter [2, j, 2, 2, t]; rw [mul_comm t]
  --> ⊢ ∑ j, η j * ∑ t, cs (j * t) * κ t = ∑ t, (∑ t_1, cs (t_1 * t) * η t_1) * κ t
  sswap
lemma dft_dft (h : κ.Even) (t : Tm N) : dft (dft κ) t = (2 * N + 1) * κ t := by
  have e u j : cs (j * u) * cs (j * t) = (cs (j * (u + t)) + cs (j * (u - t))) / 2 := by rw [mul_add, mul_sub, cs_add]; /-> ⊢ cs (j * u) * cs (j * t) = 2 * cs (j * u) * cs (j * t) / 2 -/ ring
  rw [dft, dft_dot]; simp only [dft, e, ← sum_div, sum_add_distrib, sum_cs]
  --> ⊢ ∑ x, ((if x + t = 0 then 2 * ↑N + 1 else 0) + if x - t = 0 then 2 * ↑N + 1 else 0) / 2 * κ x = (2 * ↑N + 1) * κ t
  simp [add_eq_zero_iff_eq_neg, sub_eq_zero, add_div, add_mul, ite_div, sum_add_distrib, h t]; /-> ⊢ ↑N * κ t + 2⁻¹ * κ t + (↑N * κ t + 2⁻¹ * κ t) = 2 * ↑N * κ t + κ t -/ ring
lemma dft_shift (h : κ.Even) (u j : Tm N) : ∑ t, cs (t * j) * κ (t - u) = dft κ j * cs (u * j) := by
  rw [← add_self_div_two (∑ _, _)]; nth_rw 1 [← sum_shift _ u]; nth_rw 2 [← sum_refl _ u]
  --> ⊢ (∑ t, cs ((t + u) * j) * κ (t + u - u) + ∑ t, cs ((u - t) * j) * κ (u - t - u)) / 2 = dft κ j * cs (u * j)
  simp only [← sum_add_distrib, sum_div, dft, sum_mul, add_sub_cancel_right, sub_sub_cancel_left, h _]; scongr t
  --> t : Tm N;  x✝ : t ∈ univ
  --> ⊢ (cs ((t + u) * j) * κ t + cs ((u - t) * j) * κ t) / 2 = cs (t * j) * κ t * cs (u * j)
  rw [add_comm t, add_mul, sub_mul]; /-> ⊢ (cs (u * j + t * j) * κ t + cs (u * j - t * j) * κ t) / 2 = cs (t * j) * κ t * cs (u * j) -/ linear_combination κ t / 2 * cs_add (u * j) (t * j)
lemma dft_conv (h : κ.Even) (η : Tm N → ℝ) (j : Tm N) : dft (circulant κ *ᵥ η) j = dft κ j * dft η j := by
  simp only [dft.eq_1 η, mul_sum, ← mul_assoc, ← dft_shift h]; simp only [dft, mulVec, circulant_apply]; /-> ⊢ ∑ t, cs (t * j) * (fun j => κ (t - j)) ⬝ᵥ η = ∑ x, (∑ t, cs (t * j) * κ (t - x)) * η x -/ sswap

def CRP (κ : Tm N → ℝ) : Prop :=
  κ.Even ∧ ∀ f : Tm N → ℝ, ∑ t, f t = 0 → (RT N).Lf (f ⬝ᵥ sv ·) → 0 ≤ f ⬝ᵥ circulant κ *ᵥ (f <| -·)

lemma CRP.quad (h : CRP κ) (i : Fin (N + 1) → Fin (N + 1)) (a : Fin (N + 1) → ℝ) (z : ∑ k, a k = 0) :
    0 ≤ ∑ j, ∑ k, a j * a k * κ (tm (i j) + tm (i k)) := by
  refine (h.2 (∑ k, Pi.single (tm (i k)) (a k)) (by simp only [Finset.sum_apply]; rw [sum_comm]; /-> ⊢ ∑ y, ∑ x, Pi.single (tm (i y)) (a y) x = 0 -/ simpa)
    (by simp +contextual [sum_dotProduct, Refl.Lf, RT, sv])).trans_eq ?_
  --> ⊢ ((∑ k, Pi.single (tm (i k)) (a k)) ⬝ᵥ circulant κ *ᵥ fun x => (∑ k, Pi.single (tm (i k)) (a k)) (-x)) = …
  simp only [sum_dotProduct, single_dotProduct]; scongr j
  --> j : Fin (N + 1);  x✝ : j ∈ univ  ⊢ a j * (circulant κ *ᵥ …) (tm (i j)) = …
  simp only [mulVec, dotProduct, Finset.sum_apply, mul_sum]; rw [sum_comm]; scongr k
  --> k : Fin (N + 1);  x✝ : k ∈ univ
  --> ⊢ ∑ x, a j * (circulant κ (tm (i j)) x * Pi.single (tm (i k)) (a k) (-x)) = a j * a k * κ (tm (i j) + tm (i k))
  simp [Pi.single_apply, neg_eq_iff_eq_neg]; /-> ⊢ a j * (κ (tm (i j) + tm (i k)) * a k) = a j * a k * κ (tm (i j) + tm (i k)) -/ ring

section
open Polynomial
def LL (κ : Tm N → ℝ) : ℝ[X] →ₗ[ℝ] ℝ := lsum fun n => LinearMap.mulRight ℝ (κ n)
@[simp] lemma LL_mon (n : ℕ) (c : ℝ) : LL κ (monomial n c) = c * κ n := by simp [LL]

lemma CRP.sq (h : CRP κ) {A : ℝ[X]} (e : ℕ) (d : e + 2 * A.natDegree ≤ 2 * N + 1) (z : A.eval 1 = 0) : 0 ≤ LL κ (X ^ e * A ^ 2) := by
  wlog l : e < 2
  --> this : ∀ {N : ℕ} {κ : Tm N → ℝ}, CRP κ → ∀ {A : ℝ[X]} (e : ℕ), e + 2 * A.natDegree ≤ 2 * N + 1 → eval 1 A = 0 → e < 2 → 0 ≤ (LL κ) (X ^ e * A ^ 2)
  --> l : ¬e < 2
  · convert this h (A := X ^ (e / 2) * A) (e % 2) (by grw [natDegree_mul_le]; simp; omega) (by simpa) (by omega) using 2
    --> ⊢ X ^ e * A ^ 2 = X ^ (e % 2) * (X ^ (e / 2) * A) ^ 2
    nth_rw 1 [← e.div_add_mod 2]; /-> ⊢ X ^ (2 * (e / 2) + e % 2) * A ^ 2 = X ^ (e % 2) * (X ^ (e / 2) * A) ^ 2 -/ ring
  --> κ✝ : Tm N✝ → ℝ;  l : e < 2
  replace d : A.natDegree < N + 1 := by omega
  rw [A.as_sum_range' _ d, sum_range] at z ⊢
  --> z : eval 1 (∑ i, (monomial ↑i) (A.coeff ↑i)) = 0
  --> ⊢ 0 ≤ (LL κ) (X ^ e * (∑ i, (monomial ↑i) (A.coeff ↑i)) ^ 2)
  simp only [eval_finsetSum, eval_monomial, one_pow, mul_one] at z
  --> z : ∑ x, A.coeff ↑x = 0
  rw [pow_two, sum_mul_sum]; simp only [mul_sum, monomial_mul_monomial, X_pow_mul_monomial, map_sum, LL_mon]
  --> ⊢ 0 ≤ ∑ x, ∑ x_1, A.coeff ↑x * A.coeff ↑x_1 * κ ↑(↑x + ↑x_1 + e)
  interval_cases e
  --> l : 0 < 2  ⊢ 0 ≤ ∑ x, ∑ x_1, A.coeff ↑x * A.coeff ↑x_1 * κ ↑(↑x + ↑x_1 + 0)
  · simpa [tm] using h.quad id _ z
  --> l : 1 < 2  ⊢ 0 ≤ ∑ x, ∑ x_1, A.coeff ↑x * A.coeff ↑x_1 * κ ↑(↑x + ↑x_1 + 1)
  have (a b : Fin (N + 1)) : ((a + b + 1 : ℕ) : Tm N) = -(tm a.rev + tm b.rev) := by
    rw [tm_neg (k := a.rev + b.rev) (by simp; omega), Nat.cast_add]; /-> ⊢ -(↑↑a.rev + ↑↑b.rev) = -(tm a.rev + tm b.rev) -/ rfl
  simpa only [this, h.1 _] using h.quad .rev _ z

theorem CRP.poly (h : CRP κ) (n : ℕ) {A p : ℝ[X]} (e : ℕ) (dp : p.natDegree ≤ n) (d : e + 2 * A.natDegree + n ≤ 2 * N + 1)
    (z : A.eval 1 = 0 ∨ p.eval 1 = 0) (r : ℝ) (H : ∀ x > 0, x ≠ r → 0 ≤ p.eval x) : 0 ≤ LL κ (X ^ e * A ^ 2 * p) := by
  induction n using Nat.strong_induction_on generalizing A p e r with | _ n ih
  --> ih : ∀ m < n, ∀ {A p : ℝ[X]} (e : ℕ), p.natDegree ≤ m → e + 2 * A.natDegree + m ≤ 2 * N + 1 → eval 1 A = 0 ∨ eval 1 p = 0 → ∀ (r : ℝ), (∀ x > 0, x ≠ r → 0 ≤ eval x p) → 0 ≤ (LL κ) (X ^ e * A ^ 2 * p)
  replace H x (hx : 0 ≤ x) : 0 ≤ p.eval x := ge_of_tendsto (p.continuousWithinAt (s := Set.Ioi x)) <| by
    --> x : ℝ;  hx : 0 ≤ x  ⊢ ∀ᶠ (c : ℝ) in 𝓝[>] x, 0 ≤ eval c p
    filter_upwards [self_mem_nhdsWithin, nhdsGT_le_nhdsNE _ (nhdsNE_le_cofinite _ (eventually_cofinite_ne r))] with y a b using H y (hx.trans_lt a) b
  obtain ⟨x, x0, m⟩ := p.continuous.abs.continuousOn.exists_isMinOn' (isClosed_Ici (a := 0)) (x₀ := 0) (by simp) <| by
    --> ⊢ ∀ᶠ (x : ℝ) in cocompact ℝ ⊓ 𝓟 (Set.Ici 0), |eval 0 p| ≤ |eval x p|
    refine .filter_mono inf_le_left ?_
    --> ⊢ ∀ᶠ (x : ℝ) in cocompact ℝ, |eval 0 p| ≤ |eval x p|
    rcases lt_or_ge 0 p.degree with a | a
    --> a : 0 < p.degree
    · exact (p.tendsto_norm_atTop a tendsto_norm_cocompact_atTop).eventually_ge_atTop _
    --> a : p.degree ≤ 0
    · rw [eq_C_of_degree_le_zero a]; /-> ⊢ ∀ᶠ (x : ℝ) in cocompact ℝ, |eval 0 (C (p.coeff 0))| ≤ |eval x (C (p.coeff 0))| -/ simp
  --> x : ℝ;  x0 : x ∈ Set.Ici 0;  m : IsMinOn (fun x => |eval x p|) (Set.Ici 0) x
  replace m y (y0 : 0 ≤ y) : p.eval x ≤ p.eval y := by simpa [abs_of_nonneg, H _ x0, H _ y0] using m y0
  obtain ⟨q, hq⟩ := X_sub_C_dvd_sub_C_eval (a := x) (p := p)
  --> q : ℝ[X];  hq : p - C (eval x p) = (X - C x) * q
  have z' (a : p.eval 1 = 0) : p.eval x = 0 := (a ▸ m 1 pos!).antisymm (H _ x0)
  suffices 0 ≤ LL κ (X ^ e * A ^ 2 * (p - C (p.eval x))) by
    --> this : 0 ≤ (LL κ) (X ^ e * A ^ 2 * (p - C (eval x p)))
    rw [mul_sub, mul_comm _ (C _), C_mul', map_sub, map_smul, sub_nonneg] at this
    --> this : eval x p • (LL κ) (X ^ e * A ^ 2) ≤ (LL κ) (X ^ e * A ^ 2 * p)
    exact le_trans (z.elim (fun z => smul_nonneg (H _ x0) (h.sq e (by omega) z)) fun z => by simp [z' z]) this
  by_cases q0 : q = 0
  --> q0 : q = 0
  · simp [hq, q0]
  --> q0 : ¬q = 0
  rw [← natDegree_sub_C (a := p.eval x), hq, natDegree_mul (X_sub_C_ne_zero _) q0, natDegree_X_sub_C] at dp
  --> dp : 1 + q.natDegree ≤ n
  have ev y : p.eval y = p.eval x + (y - x) * q.eval y := by simpa [sub_eq_iff_eq_add'] using congr(eval y $hq)
  rcases x0.out.eq_or_lt with rfl | x0
  --> x0 : 0 ∈ Set.Ici 0;  m : ∀ (y : ℝ), 0 ≤ y → eval 0 p ≤ eval y p
  --> hq : p - C (eval 0 p) = (X - C 0) * q;  z' : eval 1 p = 0 → eval 0 p = 0
  --> ev : ∀ (y : ℝ), eval y p = eval 0 p + (y - 0) * eval y q
  --> ⊢ 0 ≤ (LL κ) (X ^ e * A ^ 2 * (p - C (eval 0 p)))
  · convert ih (n - 1) (by omega) (A := A) (p := q) (e + 1) (by omega) (by omega) (z.imp id fun z => by linarith [ev 1, z' z]) 0
      (fun y a _ => by nlinarith [ev y, m y a.le]) using 2
    --> ⊢ X ^ e * A ^ 2 * (p - C (eval 0 p)) = X ^ (e + 1) * A ^ 2 * q
    rw [hq, C_0]; /-> ⊢ X ^ e * A ^ 2 * ((X - 0) * q) = X ^ (e + 1) * A ^ 2 * q -/ ring
  --> x0 : 0 < x
  obtain ⟨q, rfl⟩ : X - C x ∣ q := by
    have := IsLocalMin.deriv_eq_zero (f := p.eval) ((le_mem_nhds x0).mono m)
    --> this : deriv (fun x => eval x p) x = 0
    simpa [dvd_iff_isRoot, show derivative p = _ by simpa using congr(derivative $hq)] using this
  rw [natDegree_mul (X_sub_C_ne_zero _) (right_ne_zero_of_mul q0), natDegree_X_sub_C] at dp
  --> dp : 1 + (1 + q.natDegree) ≤ n
  simp only [eval_mul, eval_sub, eval_X, eval_C] at ev
  --> ev : ∀ (y : ℝ), eval y p = eval x p + (y - x) * ((y - x) * eval y q)
  convert ih (n - 2) (by omega) (A := A * (X - C x)) (p := q) e (by omega) (by grw [natDegree_mul_le]; simp; /-> ⊢ e + 2 * (A.natDegree + 1) + (n - 2) ≤ 2 * N + 1 -/ omega)
    (by specialize ev 1; simp; grind only) x (fun y a b => by nlinarith [ev y, m y a.le, mul_self_pos.2 (sub_ne_zero.2 b)]) using 2
  --> ⊢ X ^ e * A ^ 2 * (p - C (eval x p)) = X ^ e * (A * (X - C x)) ^ 2 * q
  rw [hq]; /-> ⊢ X ^ e * A ^ 2 * ((X - C x) * ((X - C x) * q)) = X ^ e * (A * (X - C x)) ^ 2 * q -/ ring

lemma geom_cs (r : ℝ) (j : Tm N) : (1 - 2 * r * cs j + r ^ 2) * ∑ t ∈ range (2 * N + 1), cs (N := N) (t * j) * r ^ t =
    (1 - r ^ (2 * N + 1)) * (1 - r * cs j) := by
  have this n : (1 - 2 * r * cs j + r ^ 2) * ∑ t ∈ range n, cs (N := N) (t * j) * r ^ t = 1 - r * cs j - r ^ n * (cs (N := N) (n * j) - r * cs (N := N) (n * j - j)) := by
    induction n with
    --> ⊢ (1 - 2 * r * cs j + r ^ 2) * ∑ t ∈ range 0, cs (↑t * j) * r ^ t = 1 - r * cs j - r ^ 0 * (cs (↑0 * j) - r * cs (↑0 * j - j))
    | zero => simp
    --> ih : (1 - 2 * r * cs j + r ^ 2) * ∑ t ∈ range n, cs (↑t * j) * r ^ t = 1 - r * cs j - r ^ n * (cs (↑n * j) - r * cs (↑n * j - j))
    --> ⊢ (1 - 2 * r * cs j + r ^ 2) * ∑ t ∈ range (n + 1), cs (↑t * j) * r ^ t = 1 - r * cs j - r ^ (n + 1) * (cs (↑(n + 1) * j) - r * cs (↑(n + 1) * j - j))
    | succ n ih => rw [sum_range_succ, Nat.cast_succ, add_one_mul, add_sub_cancel_right]; /-> ⊢ (1 - 2 * r * cs j + r ^ 2) * (∑ x ∈ range n, cs (↑x * j) * r ^ x + cs (↑n * j) * r ^ n) = 1 - r * cs j - r ^ (n + 1) * (cs (↑n * j + j) - r * cs (↑n * j)) -/ linear_combination ih + r ^ n * r * cs_add (N := N) (n * j) j
  rw [this, ZMod.natCast_self]; simp; /-> ⊢ 1 - r * cs j - r ^ (2 * N + 1) * (1 - r * cs j) = (1 - r ^ (2 * N + 1)) * (1 - r * cs j) -/ ring

theorem CRP.dual (h : CRP κ) {φ : Tm N → ℝ} (z : φ 0 = 0) (H : ∀ a ≥ 0, ∀ b ≥ 0, 0 ≤ ∑ j, φ j / (a + b * (2 - 2 * cs j))) :
    0 ≤ ∑ j, φ j * dft κ j := by
  let p := ∑ t ∈ range (2 * N + 1), monomial t (dft φ t) + (monomial (2 * N + 1) (dft φ 0 / 2) - monomial 0 (dft φ 0 / 2))
  have e r (r0 : 0 < r) : p.eval r = (1 - r ^ (2 * N + 1)) * (1 - r ^ 2) / 2 * ∑ j, φ j / ((1 - r) ^ 2 + r * (2 - 2 * cs j)) := by
    simp only [p, eval_add, eval_sub, eval_finsetSum, eval_monomial, dft, sum_mul, sum_div, mul_sum]
    --> ⊢ ∑ x ∈ range (2 * N + 1), ∑ i, cs (i * ↑x) * φ i * r ^ x + (∑ i, cs (i * 0) * φ i / 2 * r ^ (2 * N + 1) - ∑ i, cs (i * 0) * φ i / 2 * r ^ 0) = ∑ i, … * (φ i / ((1 - r) ^ 2 + r * (2 - 2 * cs i)))
    rw [sum_comm, ← sum_sub_distrib, ← sum_add_distrib]; scongr j
    --> j : Tm N;  x✝ : j ∈ univ
    --> ⊢ ∑ x ∈ range (2 * N + 1), cs (j * ↑x) * φ j * r ^ x + (cs (j * 0) * φ j / 2 * r ^ (2 * N + 1) - cs (j * 0) * φ j / 2 * r ^ 0) = … * (φ j / ((1 - r) ^ 2 + r * (2 - 2 * cs j)))
    by_cases a : j = 0
    --> a : j = 0
    · simp [a, z]
    --> a : ¬j = 0
    rw [mul_div, eq_div_iff (by nlinarith [cs_lt_one a, sq_nonneg (1 - r)])]
    --> ⊢ (… + …) * ((1 - r) ^ 2 + r * (2 - 2 * cs j)) = … * φ j
    simp only [mul_comm j, mul_right_comm _ (φ j), ← sum_mul, zero_mul, cs_zero]; /-> ⊢ ((∑ i ∈ range (2 * N + 1), cs (↑i * j) * r ^ i) * φ j + (1 * φ j / 2 * r ^ (2 * N + 1) - 1 * φ j / 2 * r ^ 0)) * ((1 - r) ^ 2 + r * (2 - 2 * cs j)) = … -/ linear_combination φ j * geom_cs r j
  convert h.poly (2 * N + 1) (A := 1) (p := p) 0 ?_ (by simp) (by simp [e]) 0 fun r r0 _ => ?_
  --> ⊢ ∑ j, φ j * dft κ j = (LL κ) (X ^ 0 * 1 ^ 2 * p)
  · simp only [p, pow_zero, one_pow, one_mul, map_add, map_sub, map_sum, LL_mon, ZMod.natCast_self, dft_dot]
    --> ⊢ ∑ t, dft φ t * κ t = ∑ x ∈ range (2 * N + 1), dft φ ↑x * κ ↑x + (dft φ 0 / 2 * κ 0 - dft φ 0 / 2 * κ ↑0)
    rw [← sum_zmod]; /-> ⊢ ∑ t ∈ range (2 * N + 1), dft φ ↑t * κ ↑t = … -/ simp
  --> ⊢ p.natDegree ≤ 2 * N + 1
  · exact natDegree_add_le_of_degree_le (natDegree_sum_le_of_forall_le _ _ fun _ h => (natDegree_monomial_le _).trans (mem_range_le h))
      (by grw [natDegree_sub_le, natDegree_monomial_le, natDegree_monomial_le]; /-> ⊢ max (2 * N + 1) 0 ≤ 2 * N + 1 -/ simp)
  --> r : ℝ;  r0 : r > 0;  x✝ : r ≠ 0  ⊢ 0 ≤ eval r p
  rw [e r r0, ← mul_neg_geom_sum]
  --> ⊢ 0 ≤ ((1 - r) * ∑ i ∈ range (2 * N + 1), r ^ i) * (1 - r ^ 2) / 2 * ∑ j, φ j / ((1 - r) ^ 2 + r * (2 - 2 * cs j))
  exact mul_nonneg (le_of_le_of_eq (b := (1 - r) ^ 2 * (1 + r) / 2 * ∑ i ∈ range (2 * N + 1), r ^ i) pos! (by ring)) (H _ pos! _ r0.le)
end

lemma dft_ek (r : ℝ) (j : Tm N) : (1 - 2 * r * cs j + r ^ 2) * dft (ek r) j = (1 - r ^ (2 * N + 1)) * (1 - r ^ 2) := by
  have a : dft (ek r) j = ∑ t ∈ range (2 * N + 1), (cs (N := N) (t * j) * r ^ t + cs (N := N) ((2 * N + 1 - t : ℕ) * j) * r ^ (2 * N + 1 - t)) := by
    rw [dft, ← sum_zmod]; refine sum_congr rfl fun t h => ?_
    --> t : ℕ;  h : t ∈ range (2 * N + 1)
    --> ⊢ cs (↑t * j) * ek r ↑t = cs (↑t * j) * r ^ t + cs (↑(2 * N + 1 - t) * j) * r ^ (2 * N + 1 - t)
    have e := Nat.add_sub_cancel' (mem_range_le h)
    --> e : t + (2 * N + 1 - t) = 2 * N + 1
    rw [ek_nat r e, tm_neg e]; /-> ⊢ cs (-↑(2 * N + 1 - t) * j) * (r ^ t + r ^ (2 * N + 1 - t)) = cs (-↑(2 * N + 1 - t) * j) * r ^ t + … -/ simp [mul_add]
  have b := sum_flip (n := 2 * N + 1) fun t => cs (N := N) (t * j) * r ^ t
  --> b : ∑ r_1 ∈ range (2 * N + 1 + 1), cs (↑(2 * N + 1 - r_1) * j) * r ^ (2 * N + 1 - r_1) = ∑ k ∈ range (2 * N + 1 + 1), cs (↑k * j) * r ^ k
  simp only [sum_range_succ _ (2 * N + 1), ZMod.natCast_self, Nat.sub_self, Nat.cast_zero, zero_mul, cs_zero] at b
  --> b : ∑ r_1 ∈ range (2 * N + 1), … + 1 * r ^ 0 = ∑ k ∈ range (2 * N + 1), cs (↑k * j) * r ^ k + 1 * r ^ (2 * N + 1)
  rw [a, sum_add_distrib]; /-> ⊢ (1 - 2 * r * cs j + r ^ 2) * (∑ x ∈ range (2 * N + 1), cs (↑x * j) * r ^ x + ∑ x ∈ range (2 * N + 1), cs (↑(2 * N + 1 - x) * j) * r ^ (2 * N + 1 - x)) = (1 - r ^ (2 * N + 1)) * (1 - r ^ 2) -/ linear_combination 2 * geom_cs r j + (1 - 2 * r * cs j + r ^ 2) * b

end QSK
end
end

section -- Q.Spec

set_option autoImplicit false set_option maxHeartbeats 300000
noncomputable section
namespace QSK
open MeasureTheory ProbabilityTheory Real Finset Filter Matrix Topology
/-! Spectra of reflection-positive kernels, and Plefka's condition. -/

open Lean Meta Mathlib.Meta.Positivity in
@[positivity (_ : ℝ)] def evalQ : PositivityExt where
  eval _ p e := match p with
  | none => pure .none
  | some _ => do
    let e : Expr ← whnfR e
    let .const n us := e.getAppFn | failure
    guard ((`QSK).isPrefixOf n)
    let go (s : String) : MetaM Expr := do
      let r := mkAppN (.const (n.appendAfter s) us) e.getAppArgs
      discard (inferType r); pure r
    (do pure (.positive (← go "_pos"))) <|> do pure (.nonnegative (← go "_nn"))

structure Ix where (τ : ℝ) (N : ℕ) (τ0 : 0 < τ) (τ1 : τ ≤ 1 / 2) (N2 : 2 ≤ N)
variable {i : Ix}
def Ix.dt (i : Ix) : ℝ := i.τ
lemma Ix.dt_pos (i : Ix) : 0 < i.dt := i.τ0
lemma Ix.dt1 (i : Ix) : i.dt ≤ 1 / 2 := i.τ1
def Ix.β (i : Ix) : ℝ := (2 * i.N + 1) * i.dt
lemma Ix.β_pos (i : Ix) : 0 < i.β := by unfold β; /-> ⊢ 0 < (2 * ↑i.N + 1) * i.dt -/ pos
abbrev Ix.Fr (i : Ix) := {j : Tm i.N // j ≠ 0}
lemma Ix.ne (i : Ix) (k : ℕ) (h : 0 < k ∧ k < 4) : (k : Tm i.N) ≠ 0 := by
  rw [Ne, ZMod.natCast_eq_zero_iff]; /-> ⊢ ¬2 * i.N + 1 ∣ k -/ exact Nat.not_dvd_of_pos_of_lt h.1 (by have := i.N2; /-> this : 2 ≤ i.N  ⊢ k < 2 * i.N + 1 -/ omega)
def Ix.j1 (i : Ix) : i.Fr := ⟨1, by simpa using i.ne 1⟩
def Ix.j2 (i : Ix) : i.Fr := ⟨2, i.ne 2 (by simp)⟩
lemma sum_fr (f : Tm i.N → ℝ) : ∑ j, f j = f 0 + ∑ j : i.Fr, f j := Fintype.sum_eq_add_sum_subtype_ne ..
def xx (j : i.Fr) : ℝ := (2 - 2 * cs j.1) / i.dt ^ 2
lemma xx_pos (j : i.Fr) : 0 < xx j := div_pos (by linarith [cs_lt_one j.2]) pos!
lemma cs_xx (j : i.Fr) : cs j.1 = 1 - xx j * i.dt ^ 2 / 2 := by unfold xx; field_simp; /-> ⊢ cs ↑j = 1 - (1 - cs ↑j) -/ ring
def yy (j : i.Fr) : ℝ := xx j - xx i.j1
@[simp] lemma yy_one : yy i.j1 = 0 := sub_self _
lemma yy_le {j k : i.Fr} (h : cs k.1 ≤ cs j.1) : yy j ≤ yy k := by unfold yy xx; /-> ⊢ (2 - 2 * cs ↑j) / i.dt ^ 2 - (2 - 2 * cs ↑i.j1) / i.dt ^ 2 ≤ (2 - 2 * cs ↑k) / i.dt ^ 2 - (2 - 2 * cs ↑i.j1) / i.dt ^ 2 -/ gcongr
lemma yy_nn (j : i.Fr) : 0 ≤ yy j := yy_one.ge.trans (yy_le (cs_le j.2))
lemma yy_two : 0 < yy i.j2 ∧ yy i.j2 ≤ 3 * xx i.j1 := by
  have a := cs_lt one_lt_two i.N2
  --> a : cs ↑2 < cs ↑1
  have b := cs_add (N := i.N) 1 1
  --> b : cs (1 + 1) + cs (1 - 1) = 2 * cs 1 * cs 1
  simp only [yy, xx, Ix.j1, Ix.j2]; norm_num at a b; /-> a : cs 2 < cs 1;  b : cs 2 + 1 = 2 * cs 1 * cs 1  ⊢ 0 < (2 - 2 * cs 2) / i.dt ^ 2 - (2 - 2 * cs 1) / i.dt ^ 2 ∧ (2 - 2 * cs 2) / i.dt ^ 2 - (2 - 2 * cs 1) / i.dt ^ 2 ≤ 3 * ((2 - 2 * cs 1) / i.dt ^ 2) -/ constructor <;> field_simp <;> nlinarith [sq_nonneg (cs (N := i.N) 1 - 1)]

def Cn (v : i.Fr → ℝ) : Prop := ∀ T : Set (i.Fr → ℝ), (∀ t ≥ 0, ∀ θ ≥ 0, θ * xx i.j1 ≤ 1 → (fun j => t / (1 + θ * yy j)) ∈ T) →
  (∀ u ∈ T, ∀ w ∈ T, u + w ∈ T) → v ∈ closure T

def spc (κ : Tm i.N → ℝ) (j : i.Fr) : ℝ := i.dt * dft κ j

theorem CRP.cn {κ : Tm i.N → ℝ} (h : CRP κ) : Cn (spc κ) := fun T g ad => by
  --> ⊢ spc κ ∈ closure T
  let C := {u | ∀ t ≥ (0 : ℝ), t • u ∈ T}
  refine closure_mono (s := C) (fun u h => by simpa using h 1 pos!) (by_contra fun n => ?_)
  --> n : spc κ ∉ closure C  ⊢ False
  have cv : Convex ℝ C := fun u a w b r s _ _ _ t _ => by simpa [mul_smul] using ad _ (a (t * r) pos!) _ (b (t * s) pos!)
  obtain ⟨f, u, h1, h2⟩ := geometric_hahn_banach_point_closed cv.closure isClosed_closure n
  --> f : StrongDual ℝ (i.Fr → ℝ);  u : ℝ;  h1 : f (spc κ) < u;  h2 : ∀ b ∈ closure C, u < f b
  have z : 0 ∈ C := fun t _ => by simpa [← Pi.zero_def] using g 0 le_rfl 0
  have e (F : Tm i.N → ℝ) : ∑ j, f (fun k => if k.1 = j then 1 else 0) * F j = f (F ·) := by
    simp only [mul_comm (f _), ← smul_eq_mul (F _), ← map_smul, ← map_sum]; congr; ext; /-> x✝ : i.Fr  ⊢ (∑ x, F x • fun k => if ↑k = x then 1 else 0) x✝ = F ↑x✝ -/ simp
  have := h.dual (φ := fun j => f fun k => if k.1 = j then 1 else 0) (by simp [fun k : i.Fr => k.2, ← Pi.zero_def]) fun a a0 b b0 => by
    --> a : ℝ;  a0 : a ≥ 0;  b : ℝ;  b0 : b ≥ 0
    --> ⊢ 0 ≤ ∑ j, (f fun k => if ↑k = j then 1 else 0) / (a + b * (2 - 2 * cs j))
    refine (e _).ge.trans' <| le_of_large (c := -u) fun t _ => ?_
    --> t : ℝ;  x✝ : t > 0  ⊢ t * 0 ≤ -u + t * f fun x => (a + b * (2 - 2 * cs ↑x))⁻¹
    suffices t • (fun j : i.Fr => (a + b * (2 - 2 * cs j.1))⁻¹) ∈ C by have := h2 _ (subset_closure this); simp at this; /-> this✝ : (t • fun j => (a + b * (2 - 2 * cs ↑j))⁻¹) ∈ C;  this : u < t * f fun j => (a + b * (2 - 2 * cs ↑j))⁻¹ -/ linarith
    rcases (pos! : 0 ≤ a + b * i.dt ^ 2 * xx i.j1).eq_or_lt' with e | e
    --> e : a + b * i.dt ^ 2 * xx i.j1 = 0
    · obtain ⟨rfl, e⟩ := (add_eq_zero_iff_of_nonneg a0 pos!).1 e
      --> e✝ : b * i.dt ^ 2 * xx i.j1 = 0;  a0 : 0 ≥ 0;  e : 0 + b * i.dt ^ 2 * xx i.j1 = 0
      --> ⊢ (t • fun j => (0 + b * (2 - 2 * cs ↑j))⁻¹) ∈ C
      simpa [show b = 0 by simpa [i.dt_pos.ne', (xx_pos _).ne'] using e, ← Pi.zero_def]
    --> e : 0 < a + b * i.dt ^ 2 * xx i.j1
    intro s _
    --> s : ℝ;  a✝ : s ≥ 0  ⊢ (s • t • fun j => (a + b * (2 - 2 * cs ↑j))⁻¹) ∈ T
    convert g (s * t / (a + b * i.dt ^ 2 * xx i.j1)) pos! (b * i.dt ^ 2 / (a + b * i.dt ^ 2 * xx i.j1)) pos! (by field_simp; linarith) with j
    --> j : i.Fr
    --> ⊢ … j = s * t / (a + b * i.dt ^ 2 * xx i.j1) / (1 + b * i.dt ^ 2 / (a + b * i.dt ^ 2 * xx i.j1) * yy j)
    simp only [Pi.smul_apply, smul_eq_mul, cs_xx, yy]; field_simp; /-> ⊢ s / (a + b * (2 - (2 - xx j * i.dt ^ 2))) = s / (a + b * i.dt ^ 2 * xx i.j1 + b * i.dt ^ 2 * (xx j - xx i.j1)) -/ ring
  --> this : 0 ≤ ∑ j, (f fun k => if ↑k = j then 1 else 0) * dft κ j
  rw [e] at this
  --> this : 0 ≤ f fun x => dft κ ↑x
  specialize h2 0 (subset_closure z)
  --> h2 : u < f 0
  rw [show spc κ = i.dt • fun j : i.Fr => dft κ j from rfl] at h1; simp at h1 h2; /-> h1 : (i.dt * f fun j => dft κ ↑j) < u;  h2 : u < 0 -/ nlinarith [i.dt_pos]

namespace Cn
variable {v : i.Fr → ℝ} (h : Cn v)
include h
lemma lin (a b c : ℝ) (j k : i.Fr) (H : ∀ θ ≥ 0, θ * xx i.j1 ≤ 1 → 0 ≤ a * (1 + θ * yy k) + (b + c * (1 + θ * yy k)) * (1 + θ * yy j)) :
    0 ≤ a * v j + b * v k + c * v i.j1 := by
  refine (isClosed_le (by fun_prop) (by fun_prop)).closure_subset (h {v | 0 ≤ a * v j + b * v k + c * v i.j1} (fun t _ θ p q => ?_) fun u p w q => ?_)
  --> t : ℝ;  x✝ : t ≥ 0;  θ : ℝ;  p : θ ≥ 0;  q : θ * xx i.j1 ≤ 1
  --> ⊢ (fun j => t / (1 + θ * yy j)) ∈ {v | 0 ≤ a * v j + b * v k + c * v i.j1}
  · have := H θ p q
    --> this : 0 ≤ a * (1 + θ * yy k) + (b + c * (1 + θ * yy k)) * (1 + θ * yy j)
    simp; field_simp; /-> ⊢ 0 * (1 + θ * yy j) * (1 + θ * yy k) ≤ t * (a * (1 + θ * yy k) + (1 + θ * yy j) * b + (1 + θ * yy j) * (1 + θ * yy k) * c) -/ nlinarith
  --> u : i.Fr → ℝ;  p : u ∈ {v | 0 ≤ a * v j + b * v k + c * v i.j1};  w : i.Fr → ℝ
  --> q : w ∈ {v | 0 ≤ a * v j + b * v k + c * v i.j1}  ⊢ u + w ∈ {v | 0 ≤ a * v j + b * v k + c * v i.j1}
  · simp at p q ⊢; /-> p : 0 ≤ a * u j + b * u k + c * u i.j1;  q : 0 ≤ a * w j + b * w k + c * w i.j1  ⊢ 0 ≤ a * (u j + w j) + b * (u k + w k) + c * (u i.j1 + w i.j1) -/ linarith
lemma nn (j : i.Fr) : 0 ≤ v j := by simpa using h.lin 1 0 0 j j fun _ _ _ => pos!
lemma anti {j k : i.Fr} (l : yy j ≤ yy k) : v k ≤ v j := by simpa using h.lin 1 (-1) 0 j k fun _ _ _ => by nlinarith
lemma top (j : i.Fr) : v j ≤ v i.j1 := h.anti (by simp [yy_nn])
lemma four : v i.j1 ≤ 4 * v i.j2 := by simpa using h.lin 4 (-1) 0 i.j2 i.j1 fun _ _ _ => by simp; /-> x✝² : ℝ;  x✝¹ : x✝² ≥ 0;  x✝ : x✝² * xx i.j1 ≤ 1  ⊢ 0 ≤ 4 + (-(x✝² * yy i.j2) + -1) -/ nlinarith [(@yy_two i).2]
lemma flat (e : v i.j1 ≤ v i.j2) (m : ∑ j, v j ≤ i.β) : v i.j2 ≤ 1 := by
  have y := (@yy_two i).1
  --> y : 0 < yy i.j2
  have this j : v i.j2 ≤ v j := (le_total (yy j) (yy i.j2)).elim h.anti fun l => by
    --> j : i.Fr;  l : yy i.j2 ≤ yy j  ⊢ v i.j2 ≤ v j
    have := h.lin (yy i.j2) (-yy j) (yy j - yy i.j2) j i.j2 fun θ _ _ => by linear_combination θ ^ 2 * yy j * yy i.j2 * l
    --> this : 0 ≤ yy i.j2 * v j + -yy j * v i.j2 + (yy j - yy i.j2) * v i.j1
    nlinarith
  grw [← sum_le_sum fun j _ => this j, Ix.β, i.dt1] at m
  --> m : ∑ i_1, v i.j2 ≤ (2 * ↑i.N + 1) * (1 / 2)
  have : (2 : ℝ) ≤ i.N := mod_cast i.N2
  simp at m; /-> m : 2 * ↑i.N * v i.j2 ≤ (2 * ↑i.N + 1) * 2⁻¹ -/ nlinarith
end Cn

variable {L : Type} [Fintype L] {p f g : L → ℝ}
lemma IsPr.mono' (h : IsPr p) (H : ∀ a, 0 < p a → f a ≤ g a) : ∑ a, p a * f a ≤ ∑ a, p a * g a :=
  sum_le_sum fun a _ => (h.nn a).eq_or_lt.elim (by simp [← ·]) fun q => by grw [H a q]

theorem plefka (hp : IsPr p) {x : L → i.Fr → ℝ} {k : i.Fr → ℝ} (hk : ∀ j, k j = ∑ l, p l * x l j) (m : ∀ l, ∑ j, x l j ≤ i.β)
    (h : ∀ l, 0 < p l → ∀ a, Cn fun j => (1 + a * k j) ^ 2 * x l j + a ^ 2 * k j) :
    k i.j2 ≤ 1 ∧ ∀ j, ∑ l, p l * x l j ^ 2 ≤ 1 - (k i.j2 - k j) + if j.1 ∈ ({1, -1} : Finset _) then 15 else 0 := by
  have c l (q : 0 < p l) : Cn (x l) := by simpa using h l q 0
  have mo {j j'} (y : yy j ≤ yy j') : k j' ≤ k j := by rw [hk, hk]; /-> ⊢ ∑ l, p l * x l j' ≤ ∑ l, p l * x l j -/ exact hp.mono' fun l q => (c l q).anti y
  have A {j j'} (y : yy j ≤ yy j') l (q : 0 < p l) : (k j - k j') * (x l j * x l j') ≤ x l j - x l j' := by
    have u := (c l q).anti y; have := (c l q).nn j'
    --> u : x l j' ≤ x l j;  this : 0 ≤ x l j'
    rcases (sub_nonneg.2 (mo y)).eq_or_lt with e | e
    --> e : 0 = k j - k j'
    · simpa [← e]
    --> e : 0 < k j - k j'
    have := discrim_le_zero (a := k j ^ 2 * x l j + k j - k j' ^ 2 * x l j' - k j') (b := 2 * (k j * x l j - k j' * x l j'))
      (c := x l j - x l j') fun a => by linear_combination (h l q a).anti y
    --> this : discrim (k j ^ 2 * x l j + k j - k j' ^ 2 * x l j' - k j') (2 * (k j * x l j - k j' * x l j')) (x l j - x l j') ≤ 0
    rw [discrim] at this
    --> this : (2 * (k j * x l j - k j' * x l j')) ^ 2 - 4 * … * (x l j - x l j') ≤ 0
    exact le_of_mul_le_mul_left (by linear_combination this / 4) e
  have a {j j'} (y : yy j ≤ yy j') l (q : 0 < p l) : (k j - k j') * x l j' ^ 2 ≤ x l j - x l j' := by
    have := (c l q).nn j'; have := sub_nonneg.2 (mo y); /-> this✝ : 0 ≤ x l j';  this : 0 ≤ k j - k j' -/ linear_combination A y l q + (k j - k j') * x l j' * (c l q).anti y
  have y : yy i.j1 ≤ yy i.j2 := by simp [yy_nn]
  have b : ∑ l, p l * x l i.j2 ^ 2 ≤ 1 := by
    have d : ∑ l, p l * (x l i.j1 - x l i.j2) = k i.j1 - k i.j2 := by rw [hk, hk]; /-> ⊢ ∑ l, p l * (x l i.j1 - x l i.j2) = ∑ l, p l * x l i.j1 - ∑ l, p l * x l i.j2 -/ sring
    rcases (sub_nonneg.2 (mo y)).eq_or_lt with e | e
    --> e : 0 = k i.j1 - k i.j2
    · rw [← e, sum_eq_zero_iff_of_nonneg fun l _ => (hp.nn l).eq_or_lt.elim (by simp [← ·]) fun q => by simp [q, (c l q).top]] at d
      --> d : ∀ i_1 ∈ univ, p i_1 * (x i_1 i.j1 - x i_1 i.j2) = 0
      exact (hp.mono' fun l q => pow_le_one₀ ((c l q).nn _) ((c l q).flat (by nlinarith [d l (mem_univ _)]) (m l))).trans_eq (hp.const _)
    --> e : 0 < k i.j1 - k i.j2
    · have := (hp.mono' (a y)).trans_eq d
      --> this : ∑ a, p a * ((k i.j1 - k i.j2) * x a i.j2 ^ 2) ≤ k i.j1 - k i.j2
      simp only [mul_left_comm (p _), ← mul_sum] at this; /-> this : (k i.j1 - k i.j2) * ∑ i_1, p i_1 * x i_1 i.j2 ^ 2 ≤ k i.j1 - k i.j2 -/ nlinarith
  have k1 : k i.j2 ≤ 1 := by
    have := hp.ge fun l => sq_nonneg (x l i.j2 - 1)
    --> this : 0 ≤ ∑ a, p a * (x a i.j2 - 1) ^ 2
    slin [hk, hp.one] at this b ⊢; /-> this : 0 ≤ -1 * 1 * -1 * 1 * 1 + (-1 * 1 * ∑ a, p a * x a i.j2 + (-1 * 1 * ∑ a, p a * x a i.j2 + ∑ a, p a * x a i.j2 * x a i.j2));  b : ∑ l, p l * x l i.j2 * x l i.j2 ≤ 1  ⊢ ∑ l, p l * x l i.j2 ≤ 1 -/ linarith
  refine ⟨k1, fun j => ?_⟩
  --> j : i.Fr
  split_ifs with e
  --> e : ↑j ∈ {1, -1}  ⊢ ∑ l, p l * x l j ^ 2 ≤ 1 - (k i.j2 - k j) + 15
  · have := mo ((yy_le (j := j) (by simp at e; rcases e with e | e <;> simp [e, Ix.j1])).trans y)
    --> this : k i.j2 ≤ k j
    grw [hp.mono' fun l q => pow_le_pow_left₀ ((c l q).nn j) (((c l q).top j).trans (c l q).four) 2]
    --> ⊢ ∑ a, p a * (4 * x a i.j2) ^ 2 ≤ 1 - (k i.j2 - k j) + 15
    slin at b ⊢; /-> b : ∑ l, p l * x l i.j2 * x l i.j2 ≤ 1  ⊢ 4 * 4 * ∑ a, p a * x a i.j2 * x a i.j2 ≤ 1 - (k i.j2 - k j) + 15 -/ linarith
  --> e : ↑j ∉ {1, -1}  ⊢ ∑ l, p l * x l j ^ 2 ≤ 1 - (k i.j2 - k j) + 0
  replace y : yy i.j2 ≤ yy j := yy_le <| (cs_cases j.1 2).resolve_right fun ⟨n, a, b⟩ => e <| by
    --> x✝ : ∃ i_1 < 2, ↑j = ↑i_1 ∨ ↑j = -↑i_1;  n : ℕ;  a : n < 2;  b : ↑j = ↑n ∨ ↑j = -↑n  ⊢ ↑j ∈ {1, -1}
    interval_cases n <;> simp [j.2] at b ⊢; /-> a : 1 < 2;  b : ↑j = 1 ∨ ↑j = -1  ⊢ ↑j = 1 ∨ ↑j = -1 -/ exact b
  have d := sub_nonneg.2 (mo y)
  --> d : 0 ≤ k i.j2 - k j
  rcases d.eq_or_lt with z | z
  --> z : 0 = k i.j2 - k j
  · simpa [← z] using (hp.mono' fun l q => pow_le_pow_left₀ ((c l q).nn j) ((c l q).anti y) 2).trans b
  --> z : 0 < k i.j2 - k j
  have u := hk j; have v := hk i.j2; replace A := A y; generalize eD : k i.j2 - k j = D at A z ⊢
  --> u : k j = ∑ l, p l * x l j;  v : k i.j2 = ∑ l, p l * x l i.j2;  D : ℝ;  eD : k i.j2 - k j = D
  --> A : ∀ (l : L), 0 < p l → D * (x l i.j2 * x l j) ≤ x l i.j2 - x l j;  z : 0 < D
  --> ⊢ ∑ l, p l * x l j ^ 2 ≤ 1 - D + 0
  have s := hp.mono' (f := fun l => D * (x l j ^ 2 - D * x l j)) (g := fun l => (1 - D) ^ 2 * (x l i.j2 - x l j)) fun l q => by
    --> l : L;  q : 0 < p l  ⊢ D * (x l j ^ 2 - D * x l j) ≤ (1 - D) ^ 2 * (x l i.j2 - x l j)
    have := (c l q).nn j; have := (c l q).nn i.j2
    --> this✝ : 0 ≤ x l j;  this : 0 ≤ x l i.j2
    have t : x l j ≤ (1 - D) ^ 2 * x l i.j2 + D := le_of_mul_le_mul_left (a := 1 + D * x l i.j2) (by linear_combination A l q + D * sq_nonneg ((1 - D) * x l i.j2 - 1)) pos!
    linear_combination D * x l j * t + (1 - D) ^ 2 * A l q
  --> s : ∑ a, p a * (D * (x a j ^ 2 - D * x a j)) ≤ ∑ a, p a * ((1 - D) ^ 2 * (x a i.j2 - x a j))
  simp only [mul_left_comm (p _), mul_sub (p _), ← mul_sum, sum_sub_distrib, ← u, ← v, eD] at s
  --> s : D * (∑ x_1, p x_1 * x x_1 j ^ 2 - D * k j) ≤ (1 - D) ^ 2 * D
  exact le_of_mul_le_mul_left (by linear_combination s + D ^ 2 * k1 - D ^ 2 * eD) z

end QSK
end
end

section -- Q.Bath

set_option autoImplicit false set_option maxHeartbeats 300000
noncomputable section
namespace QSK
open MeasureTheory ProbabilityTheory Real Finset Filter Matrix Topology
/-! Baths: finite sums of exponential kernels, indexed by the logarithm of the rate. -/

lemma exists_ultra : ∃ U : Ultrafilter Ix, ∀ {P : ℝ → ℕ → Prop}, (∀ᶠ dt in 𝓝[>] 0, ∀ᶠ N in atTop, P dt N) → ∀ᶠ i in U.1, P i.dt i.N := by
  let F := comap (fun i : Ix => (i.dt, i.N)) ((𝓝[>] 0).curry atTop)
  have : F.NeBot := comap_neBot fun s h => by
    --> s : Set (ℝ × ℕ);  h : s ∈ (𝓝[>] 0).curry atTop  ⊢ ∃ a, (a.dt, a.N) ∈ s
    obtain ⟨t, a, b, c⟩ := (ev_pos.and <| (ev_mul one_pos 2).and (eventually_curry_iff.1 h)).exists
    --> t : ℝ;  a : 0 < t;  b : t * 2 ≤ 1;  c : ∀ᶠ (y : ℕ) in atTop, s (t, y)
    obtain ⟨N, c, d⟩ := (c.and (eventually_ge_atTop 2)).exists
    --> N : ℕ;  c : s (t, N);  d : 2 ≤ N
    exact ⟨⟨t, N, a, pos!, d⟩, c⟩
  exact ⟨.of F, fun {P} h => Ultrafilter.of_le F (preimage_mem_comap (t := {p : ℝ × ℕ | P p.1 p.2}) h)⟩
abbrev UU : Filter Ix := exists_ultra.choose
lemma evU {P : ℝ → ℕ → Prop} (h : ∀ᶠ dt in 𝓝[>] 0, ∀ᶠ N in atTop, P dt N) : ∀ᶠ i in UU, P i.dt i.N := exists_ultra.choose_spec h
abbrev Lim (f : Ix → ℝ) (x : ℝ) : Prop := Tendsto f UU (𝓝 x)

variable {i : Ix} {f g : Ix → ℝ} {a b : ℝ}
lemma exists_lim (h : ∀ᶠ i in UU, f i ∈ Set.Icc a b) : ∃ x ∈ Set.Icc a b, Lim f x :=
  isCompact_Icc.ultrafilter_le_nhds' (.map f _) h
lemma Lim.of (h : Lim f a) (e : ∀ i, g i = f i) (e' : b = a) : Lim g b := by rwa [funext e, e']
lemma lim_dt : Lim Ix.dt 0 := fun s h => evU (P := fun t _ => t ∈ s) ((eventually_nhdsWithin_of_eventually_nhds h).mono fun _ h => .of_forall fun _ => h)
lemma ev_lt (f : ℝ → ℝ) (c : ℝ) (h : f 0 < c := by simpa) (hf : ContinuousAt f 0 := by fun_prop (disch := pos)) : ∃ t > 0, f t < c :=
  (ev_pos.and (nhdsWithin_le_nhds (hf.eventually_lt_const h))).exists
lemma lim_N {F : ℝ → ℕ → ℝ} (h : ∀ t > 0, Tendsto (F t) atTop (𝓝 a)) : Lim (fun i => F i.dt (2 * i.N + 1)) a := fun s m =>
  evU (P := fun t N => F t (2 * N + 1) ∈ s) (ev_pos.mono fun t p => (h t p).comp (tendsto_atTop_mono (by simp; omega) tendsto_id) m)
lemma lim_β (F : ℝ → ℝ) : Lim (fun i => F i.dt / i.β) 0 :=
  (lim_N fun t _ => tendsto_const_div_atTop_nhds_zero_nat (F t / t)).of (fun i => by simp [Ix.β]; field_simp) rfl
lemma ev_β (h : 0 < a) (F : ℝ → ℝ) : ∀ᶠ i in UU, F i.dt ≤ a * i.β := ((lim_β F).eventually_le_const h).mono fun _ => (div_le_iff₀ pos!).1
lemma lim_x1 : Lim (fun i => xx i.j1) 0 := by
  refine squeeze_zero (fun _ => pos!) (fun i => ?_) (by simpa using (lim_β fun _ => 2 * π).pow 2)
  --> i : Ix  ⊢ xx i.j1 ≤ (2 * π / i.β) ^ 2
  have := cs_int (N := i.N) 1
  --> this : cs ↑1 = cos (2 * π / (2 * ↑i.N + 1) * ↑1)
  simp at this; simp only [xx, Ix.j1, this, Ix.β]; grw [← one_sub_sq_div_two_le_cos]; field_simp; /-> this : cs 1 = cos (2 * π / (2 * ↑i.N + 1))  ⊢ (2 * ↑i.N + 1) ^ 2 - ((2 * ↑i.N + 1) ^ 2 - 2 * π ^ 2) ≤ 2 * π ^ 2 -/ linarith
lemma lim_fun (F : ℝ → ℝ → ℝ → ℝ) (c : ContinuousAt (fun p : ℝ × ℝ × ℝ => F p.1 p.2.1 p.2.2) (0, 0, 0) := by fun_prop (disch := simp [*] <;> pos)) :
    Lim (fun i => F i.dt (xx i.j1) (yy i.j2)) (F 0 0 0) :=
  (c.tendsto.comp (lim_dt.prodMk_nhds (lim_x1.prodMk_nhds (squeeze_zero (yy_nn ·.j2) (fun _ => yy_two.2) (by simpa using lim_x1.const_mul 3)))) :)

def lo (e t x : ℝ) : ℝ := exp e * (2 + exp e * t) / (exp e ^ 2 + (1 + exp e * t) * x)
def lor (e : ℝ) (j : i.Fr) : ℝ := lo e i.dt (xx j)
lemma lor_pos (e : ℝ) (j : i.Fr) : 0 < lor e j := by unfold lor lo; /-> ⊢ 0 < rexp e * (2 + rexp e * i.dt) / (rexp e ^ 2 + (1 + rexp e * i.dt) * xx j) -/ pos
def rM (e : ℝ) (i : Ix) : ℝ := (1 + exp e * i.dt)⁻¹ ^ (2 * i.N + 1)
lemma lim_rM (e : ℝ) : Lim (rM e) 0 := lim_N (F := fun t n => (1 + exp e * t)⁻¹ ^ n) fun _ _ =>
  tendsto_pow_atTop_nhds_zero_of_lt_one pos! (inv_lt_one_of_one_lt₀ (by simp; /-> ⊢ 0 < rexp e * x✝¹ -/ pos))
lemma rM_lt (e : ℝ) (i : Ix) : 0 < 1 - rM e i := sub_pos.2 (pow_lt_one₀ pos! (inv_lt_one_of_one_lt₀ (by simp; pos)) pos!)
lemma dft_lo (e : ℝ) (j : Tm i.N) : dft (ek (1 + exp e * i.dt)⁻¹) j = (1 - rM e i) / i.dt * lo e i.dt ((2 - 2 * cs j) / i.dt ^ 2) := by
  have := dft_ek (1 + exp e * i.dt)⁻¹ j
  --> this : (1 - 2 * (1 + rexp e * i.dt)⁻¹ * cs j + (1 + rexp e * i.dt)⁻¹ ^ 2) * dft (ek (1 + rexp e * i.dt)⁻¹) j = (1 - (1 + rexp e * i.dt)⁻¹ ^ (2 * i.N + 1)) * (1 - (1 + rexp e * i.dt)⁻¹ ^ 2)
  have _ : 0 ≤ 2 - 2 * cs j := (eq_or_ne j 0).elim (by simp [·]) (by linarith [cs_lt_one ·])
  rw [← rM] at this; rw [lo, mul_div, eq_div_iff pos!]; field_simp at this ⊢
  --> this : ((1 + rexp e * i.dt) * (1 + rexp e * i.dt - 2 * cs j) + 1) * dft (ek (1 / (1 + rexp e * i.dt))) j = (1 - rM e i) * ((1 + rexp e * i.dt) ^ 2 - 1)
  --> ⊢ dft (ek (1 / (1 + rexp e * i.dt))) j * (rexp e ^ 2 * i.dt ^ 2 + 2 * (1 + rexp e * i.dt) * (1 - cs j)) = rexp e * i.dt * (1 - rM e i) * (2 + rexp e * i.dt)
  exact mul_left_cancel₀ i.dt_pos.ne' (by linear_combination i.dt * this)

lemma lim_lor (e : ℝ) : Lim (fun i => (∑ j : i.Fr, lor e j) / i.β) 1 := by
  refine Lim.of ((((lim_rM e).const_add 1).div ((lim_rM e).const_sub 1) (by simp)).sub (lim_β (lo e · 0))) (fun i => ?_) (by simp)
  --> i : Ix  ⊢ (∑ j, lor e j) / i.β = ((fun x => 1 + rM e x) / fun x => 1 - rM e x) i - lo e i.dt 0 / i.β
  have := dft_dft (ek_neg (1 + exp e * i.dt)⁻¹) (0 : Tm i.N)
  --> this : dft (dft (ek (1 + rexp e * i.dt)⁻¹)) 0 = (2 * ↑i.N + 1) * ek (1 + rexp e * i.dt)⁻¹ 0
  rw [dft, sum_fr] at this; simp [dft_lo, ek, ← mul_sum, -inv_pow, ← rM.eq_1, ← xx.eq_1] at this
  --> this : (1 - rM e i) / i.dt * lo e i.dt 0 + (1 - rM e i) / i.dt * ∑ i_1, lo e i.dt (xx i_1) = (2 * ↑i.N + 1) * (1 + rM e i)
  have _ := rM_lt e i
  --> x✝ : 0 < 1 - rM e i
  simp only [Pi.div_apply, lor, Ix.β]; field_simp at this ⊢; /-> this : (1 - rM e i) * (lo e i.dt 0 + ∑ i_1, lo e i.dt (xx i_1)) = i.dt * (2 * ↑i.N + 1) * (1 + rM e i)  ⊢ (1 - rM e i) * ∑ i_1, lo e i.dt (xx i_1) = i.dt * (2 * ↑i.N + 1) * (1 + rM e i) - (1 - rM e i) * lo e i.dt 0 -/ linear_combination this

lemma lor_le {e t : ℝ} (h : 0 < t) (j : i.Fr) : lor e j / exp t ^ 2 ≤ lor (e + t) j ∧ lor (e + t) j / exp t ^ 2 ≤ lor e j := by
  obtain ⟨u, _, h⟩ := exists_pos_add_of_lt' (one_lt_exp_iff.2 h)
  --> u : ℝ;  left✝ : 0 < u;  h : 1 + u = rexp t
  simp only [lor, lo, exp_add, ← h]; /-> ⊢ rexp e * (2 + rexp e * i.dt) / (rexp e ^ 2 + (1 + rexp e * i.dt) * xx j) / (1 + u) ^ 2 ≤ rexp e * (1 + u) * (2 + rexp e * (1 + u) * i.dt) / ((rexp e * (1 + u)) ^ 2 + (1 + rexp e * (1 + u) * i.dt) * xx j) ∧ rexp e * (1 + u) * (2 + rexp e * (1 + u) * i.dt) / ((rexp e * (1 + u)) ^ 2 + (1 + rexp e * (1 + u) * i.dt) * xx j) / (1 + u) ^ 2 ≤ rexp e * (2 + rexp e * i.dt) / (rexp e ^ 2 + (1 + rexp e * i.dt) * xx j) -/ constructor <;> (field_simp; rw [← sub_nonneg]; ring_nf; pos)

lemma lim_lor2 (e d : ℝ) : Lim (fun i => lor (i := i) e ⬝ᵥ lor d / i.β) (2 / (exp e + exp d)) := by
  have k d (h : exp d - exp e ≠ 0) : Lim (fun i => lor (i := i) e ⬝ᵥ lor d / i.β) (2 / (exp e + exp d)) := by
    have l e d := (lim_fun fun t _ _ => (1 + exp e * t) * exp d * (2 + exp d * t) / (exp e + exp d + exp e * exp d * t)).mul (lim_lor e)
    --> l : ∀ (e d : ℝ), Tendsto (fun x => (1 + rexp e * x.dt) * rexp d * (2 + rexp d * x.dt) / (rexp e + rexp d + rexp e * rexp d * x.dt) * ((∑ j, lor e j) / x.β)) UU (𝓝 ((1 + rexp e * 0) * rexp d * (2 + rexp d * 0) / (rexp e + rexp d + rexp e * rexp d * 0) * 1))
    refine Lim.of (((l e d).sub (l d e)).div_const (exp d - exp e)) (fun i => ?_) (by field_simp; /-> ⊢ 2 * (rexp e + rexp d + rexp e * rexp d * 0) * (rexp d + rexp e + rexp e * rexp d * 0) * (rexp d - rexp e) = (rexp e + rexp d) * (rexp d * (1 + rexp e * 0) * (2 + rexp d * 0) * (rexp d + rexp e + rexp e * rexp d * 0) - rexp e * (rexp e + rexp d + rexp e * rexp d * 0) * (1 + rexp d * 0) * (2 + rexp e * 0)) -/ ring)
    --> i : Ix
    --> ⊢ lor e ⬝ᵥ lor d / i.β = ((1 + rexp e * i.dt) * rexp d * (2 + rexp d * i.dt) / (rexp e + rexp d + rexp e * rexp d * i.dt) * ((∑ j, lor e j) / i.β) - (1 + rexp d * i.dt) * rexp e * (2 + rexp e * i.dt) / (rexp d + rexp e + rexp d * rexp e * i.dt) * ((∑ j, lor d j) / i.β)) / (rexp d - rexp e)
    simp only [dotProduct, sum_div, mul_sum, ← sum_sub_distrib, lor, lo]; scongr j; field_simp; /-> j : i.Fr;  x✝ : j ∈ univ  ⊢ (rexp e + rexp d + rexp e * i.dt * rexp d) * (rexp d + rexp e + rexp e * i.dt * rexp d) * (rexp d - rexp e) = (1 + rexp e * i.dt) * (rexp d ^ 2 + xx j * (1 + i.dt * rexp d)) * (rexp d + rexp e + rexp e * i.dt * rexp d) - (rexp e ^ 2 + (1 + rexp e * i.dt) * xx j) * (1 + i.dt * rexp d) * (rexp e + rexp d + rexp e * i.dt * rexp d) -/ ring
  by_cases h : exp d - exp e = 0; swap; /-> h : ¬rexp d - rexp e = 0 -/ exact k d h
  --> h : rexp d - rexp e = 0
  obtain rfl := exp_injective (sub_eq_zero.1 h)
  --> k : ∀ (d_1 : ℝ), rexp d_1 - rexp d ≠ 0 → Lim (fun i => lor d ⬝ᵥ lor d_1 / i.β) (2 / (rexp d + rexp d_1))
  --> h : rexp d - rexp d = 0  ⊢ Lim (fun i => lor d ⬝ᵥ lor d / i.β) (2 / (rexp d + rexp d))
  replace k t (p : 0 < t) := k (d + t) (by simp [sub_eq_zero, p.ne'])
  --> k : ∀ (t : ℝ), 0 < t → Lim (fun i => lor d ⬝ᵥ lor (d + t) / i.β) (2 / (rexp d + rexp (d + t)))
  refine tendsto_order.2 ⟨fun a l => ?_, fun a l => ?_⟩
  --> a : ℝ;  l : a < 2 / (rexp d + rexp d)  ⊢ ∀ᶠ (b : Ix) in UU, a < lor d ⬝ᵥ lor d / b.β
  · obtain ⟨t, p, q⟩ := ev_lt (fun t => -(2 / (exp d + exp (d + t)) / exp t ^ 2)) (-a)
    --> t : ℝ;  p : t > 0;  q : -(2 / (rexp d + rexp (d + t)) / rexp t ^ 2) < -a
    refine (((k t p).div_const _).eventually_const_lt (neg_lt_neg_iff.1 q)).mono fun i h => h.trans_le ?_
    --> i : Ix;  h : a < lor d ⬝ᵥ lor (d + t) / i.β / rexp t ^ 2
    --> ⊢ lor d ⬝ᵥ lor (d + t) / i.β / rexp t ^ 2 ≤ lor d ⬝ᵥ lor d / i.β
    rw [div_right_comm, dotProduct, dotProduct, sum_div]; gcongr with j; /-> j : i.Fr;  a✝ : j ∈ univ  ⊢ lor d j * lor (d + t) j / rexp t ^ 2 ≤ lor d j * lor d j -/ grw [mul_div_assoc, (lor_le p j).2]
  --> a : ℝ;  l : a > 2 / (rexp d + rexp d)  ⊢ ∀ᶠ (b : Ix) in UU, lor d ⬝ᵥ lor d / b.β < a
  · obtain ⟨t, p, q⟩ := ev_lt (fun t => 2 / (exp d + exp (d + t)) * exp t ^ 2) a
    --> t : ℝ;  p : t > 0;  q : 2 / (rexp d + rexp (d + t)) * rexp t ^ 2 < a
    refine (((k t p).mul_const _).eventually_lt_const q).mono fun i h => h.trans_le' ?_
    --> i : Ix;  h : lor d ⬝ᵥ lor (d + t) / i.β * rexp t ^ 2 < a
    --> ⊢ lor d ⬝ᵥ lor d / i.β ≤ lor d ⬝ᵥ lor (d + t) / i.β * rexp t ^ 2
    rw [div_mul_eq_mul_div, dotProduct, dotProduct, sum_mul]; gcongr (∑ j, ?_) / _; grw [← (lor_le p j).1]; field_simp; /-> j : i.Fr;  a✝ : j ∈ univ  ⊢ 1 ≤ 1 -/ rfl

abbrev Bath := ℝ →₀ ℝ
def bi (B : Bath) (F : ℝ → ℝ) : ℝ := B.linearCombination ℝ F
lemma bi_eq (B : Bath) (F : ℝ → ℝ) : bi B F = ∑ e ∈ B.support, B e * F e := rfl
def mass (B : Bath) : ℝ := bi B fun _ => 1
def kz (B : Bath) : ℝ := bi B fun e => 2 / exp e
def ip (B C : Bath) : ℝ := bi B fun e => bi C fun d => 2 / (exp e + exp d)
def kB (B : Bath) (j : i.Fr) : ℝ := bi B (lor · j)

lemma lim_dot {S T : Finset ℝ} {p q : Ix → ℝ → ℝ} {P Q : ℝ → ℝ} (hp : ∀ e ∈ S, Lim (p · e) (P e)) (hq : ∀ e ∈ T, Lim (q · e) (Q e)) :
    Lim (fun i => (∑ j : i.Fr, (∑ e ∈ S, p i e * lor e j) * ∑ e ∈ T, q i e * lor e j) / i.β) (∑ e ∈ S, P e * ∑ d ∈ T, Q d * (2 / (exp e + exp d))) :=
  Lim.of (tendsto_finsetSum S fun e h => (hp e h).mul (tendsto_finsetSum T fun d h => (hq d h).mul (lim_lor2 e d))) (fun _ => by sswap) rfl
lemma lim_ip (B C : Bath) : Lim (fun i => kB (i := i) B ⬝ᵥ kB C / i.β) (ip B C) :=
  lim_dot (fun _ _ => tendsto_const_nhds) fun _ _ => tendsto_const_nhds
lemma lim_mass (B : Bath) : Lim (fun i => (∑ j : i.Fr, kB B j) / i.β) (mass B) :=
  Lim.of (tendsto_finsetSum B.support fun e _ => (lim_lor e).const_mul (B e)) (fun _ => by simp only [kB, bi_eq]; sswap) rfl

lemma grid {τ : ℝ} (h : 0 < τ) : ∃ S : Finset ℝ, ∀ᶠ i in UU, ∀ θ ≥ 0, (∑ j : i.Fr, 1 / (1 + θ * yy j)) / i.β ≤ τ ∨
    τ⁻¹ ≤ (∑ j : i.Fr, 1 / (1 + θ * yy j)) / i.β ∨ ∃ e ∈ S, ∃ c > 0, ∀ j : i.Fr, c * lor e j ≤ 1 / (1 + θ * yy j) ∧ 1 / (1 + θ * yy j) ≤ (1 + 4 * τ) * (c * lor e j) := by
  let T e (i : Ix) := (1 + exp e * i.dt) / (exp e ^ 2 + (1 + exp e * i.dt) * xx i.j1)
  have lT e : Lim (T e) (exp e ^ 2)⁻¹ := by exact (lim_fun fun t x _ => (1 + exp e * t) / (exp e ^ 2 + (1 + exp e * t) * x)).of (fun _ => rfl) (by simp)
  have eT e i (j : i.Fr) : (lor e i.j1)⁻¹ * lor e j = 1 / (1 + T e i * yy j) := by
    rw [eq_div_iff pos!]; simp only [lor, lo, T, yy]; field_simp; /-> ⊢ rexp e ^ 2 + (1 + rexp e * i.dt) * xx i.j1 + (1 + rexp e * i.dt) * (xx j - xx i.j1) = rexp e ^ 2 + (1 + rexp e * i.dt) * xx j -/ ring
  have T0 e i : 0 < T e i := pos!
  clear_value T
  have l x (p : 0 < x) : Lim (fun i => (∑ j : i.Fr, 1 / (1 + T (log x) i * yy j)) / i.β) (x / 2) :=
    Lim.of (((lim_fun (fun t y _ => lo (log x) t y) (by unfold lo; fun_prop (disch := simp))).inv₀ (by simp [lo])).mul (lim_lor (log x)))
      (fun i => by simp only [← eT, lor]; sswap) (by simp [lo, exp_log p]; /-> x : ℝ;  p : 0 < x  ⊢ x / 2 = x ^ 2 / (x * 2) -/ field_simp)
  obtain ⟨S, hS⟩ := (isCompact_Icc (a := (exp (log (3 * τ⁻¹)) ^ 2)⁻¹ / 2) (b := (exp (log τ) ^ 2)⁻¹ + 1)).elim_finite_subcover
    (fun e => {θ | (1 + τ) * θ < (exp e ^ 2)⁻¹} ∩ {θ | (exp e ^ 2)⁻¹ < (1 + 3 * τ) * θ}) (fun _ => by apply IsOpen.inter <;> apply isOpen_lt <;> fun_prop) fun θ m => by
      --> θ : ℝ;  m : θ ∈ Set.Icc ((rexp (log (3 * τ⁻¹)) ^ 2)⁻¹ / 2) ((rexp (log τ) ^ 2)⁻¹ + 1)
      --> ⊢ θ ∈ ⋃ i, {θ | (1 + τ) * θ < (rexp i ^ 2)⁻¹} ∩ {θ | (rexp i ^ 2)⁻¹ < (1 + 3 * τ) * θ}
      have : 0 < θ := m.1.trans_lt' pos!
      refine Set.mem_iUnion.2 ⟨log √((1 + 2 * τ) * θ)⁻¹, ?_⟩
      --> ⊢ θ ∈ {θ_1 | (1 + τ) * θ_1 < (rexp (log √((1 + 2 * τ) * θ)⁻¹) ^ 2)⁻¹} ∩ {θ_1 | (rexp (log √((1 + 2 * τ) * θ)⁻¹) ^ 2)⁻¹ < (1 + 3 * τ) * θ_1}
      rw [exp_log pos!, sq_sqrt pos!]; /-> ⊢ θ ∈ {θ_1 | (1 + τ) * θ_1 < ((1 + 2 * τ) * θ)⁻¹⁻¹} ∩ {θ_1 | ((1 + 2 * τ) * θ)⁻¹⁻¹ < (1 + 3 * τ) * θ_1} -/ norm_num [this, h]
  --> S : Finset ℝ
  --> hS : Set.Icc ((rexp (log (3 * τ⁻¹)) ^ 2)⁻¹ / 2) ((rexp (log τ) ^ 2)⁻¹ + 1) ⊆ ⋃ i ∈ S, {θ | (1 + τ) * θ < (rexp i ^ 2)⁻¹} ∩ {θ | (rexp i ^ 2)⁻¹ < (1 + 3 * τ) * θ}
  use S
  --> ⊢ ∀ᶠ (i : Ix) in UU, ∀ θ ≥ 0, (∑ j, 1 / (1 + θ * yy j)) / i.β ≤ τ ∨ τ⁻¹ ≤ (∑ j, 1 / (1 + θ * yy j)) / i.β ∨ ∃ e ∈ S, ∃ c > 0, ∀ (j : i.Fr), c * lor e j ≤ 1 / (1 + θ * yy j) ∧ 1 / (1 + θ * yy j) ≤ (1 + 4 * τ) * (c * lor e j)
  filter_upwards [(lT (log τ)).eventually_le_const (lt_add_one _), (lT (log (3 * τ⁻¹))).eventually_const_le (half_lt_self pos!),
    (l τ h).eventually_le_const (half_lt_self h), (l (3 * τ⁻¹) pos!).eventually_const_le (u := τ⁻¹) (by linarith [inv_pos.2 h]),
    S.eventually_all.2 fun e _ => (((lT e).const_mul (1 + τ)).eventually_const_le (lt_mul_left pos! pos!)).and
      (((lT e).const_mul (1 + 3 * τ)).eventually_le_const (u := (1 + 4 * τ) * (exp e ^ 2)⁻¹) (by gcongr; norm_num))] with i a b c d k θ _
  --> i : Ix;  a : T (log τ) i ≤ (rexp (log τ) ^ 2)⁻¹ + 1
  --> b : (rexp (log (3 * τ⁻¹)) ^ 2)⁻¹ / 2 ≤ T (log (3 * τ⁻¹)) i
  --> c : (∑ j, 1 / (1 + T (log τ) i * yy j)) / i.β ≤ τ
  --> d : τ⁻¹ ≤ (∑ j, 1 / (1 + T (log (3 * τ⁻¹)) i * yy j)) / i.β
  --> k : ∀ i_1 ∈ S, (rexp i_1 ^ 2)⁻¹ ≤ (1 + τ) * T i_1 i ∧ (1 + 3 * τ) * T i_1 i ≤ (1 + 4 * τ) * (rexp i_1 ^ 2)⁻¹
  --> θ : ℝ;  a✝ : θ ≥ 0
  refine or_iff_not_imp_left.2 fun n => or_iff_not_imp_left.2 fun m => ?_
  --> n : ¬(∑ j, 1 / (1 + θ * yy j)) / i.β ≤ τ;  m : ¬τ⁻¹ ≤ (∑ j, 1 / (1 + θ * yy j)) / i.β
  --> ⊢ ∃ e ∈ S, ∃ c > 0, ∀ (j : i.Fr), c * lor e j ≤ 1 / (1 + θ * yy j) ∧ 1 / (1 + θ * yy j) ≤ (1 + 4 * τ) * (c * lor e j)
  obtain ⟨e, s, p, q⟩ := Set.mem_iUnion₂.1 <| @hS θ ⟨b.trans (le_of_not_ge fun _ => m (d.trans (by gcongr))),
    a.trans' (le_of_not_ge fun _ => n (c.trans' (by have := T0 (log τ) i; /-> x✝ : T (log τ) i ≤ θ;  this : 0 < T (log τ) i  ⊢ (∑ j, 1 / (1 + θ * yy j)) / i.β ≤ (∑ j, 1 / (1 + T (log τ) i * yy j)) / i.β -/ gcongr)))⟩
  --> e : ℝ;  s : e ∈ S;  p : θ ∈ {θ | (1 + τ) * θ < (rexp e ^ 2)⁻¹}
  --> q : θ ∈ {θ | (rexp e ^ 2)⁻¹ < (1 + 3 * τ) * θ}
  refine ⟨e, s, (lor e i.j1)⁻¹, pos!, fun j => ?_⟩
  --> j : i.Fr
  --> ⊢ (lor e i.j1)⁻¹ * lor e j ≤ 1 / (1 + θ * yy j) ∧ 1 / (1 + θ * yy j) ≤ (1 + 4 * τ) * ((lor e i.j1)⁻¹ * lor e j)
  have := T0 e i
  --> this : 0 < T e i
  obtain ⟨u, v⟩ := k e s
  --> u : (rexp e ^ 2)⁻¹ ≤ (1 + τ) * T e i;  v : (1 + 3 * τ) * T e i ≤ (1 + 4 * τ) * (rexp e ^ 2)⁻¹
  grw [← p.out, mul_lt_mul_iff_right₀ pos!] at u
  --> u : θ < T e i
  grw [q.out, mul_left_comm, mul_lt_mul_iff_right₀ pos!] at v
  --> v : T e i < (1 + 4 * τ) * θ
  rw [eT]; /-> ⊢ 1 / (1 + T e i * yy j) ≤ 1 / (1 + θ * yy j) ∧ 1 / (1 + θ * yy j) ≤ (1 + 4 * τ) * (1 / (1 + T e i * yy j)) -/ exact ⟨by gcongr, by grw [v]; field_simp; /-> ⊢ 1 + θ * yy j * (1 + 4 * τ) ≤ (1 + θ * yy j) * (1 + 4 * τ) -/ linarith⟩

lemma rounding {τ : ℝ} (h : 0 < τ) : ∃ S : Finset ℝ, ∀ᶠ i in UU, ∀ k : i.Fr → ℝ, Cn k → k i.j1 ≤ 4 → ∑ j, k j ≤ i.β → ∃ ρ : ℝ → ℝ,
    0 ≤ ρ ∧ (∀ j, ∑ e ∈ S, ρ e * lor e j ≤ k j + i.dt ^ 2) ∧ ∑ j, (k j - ∑ e ∈ S, ρ e * lor e j) * k j ≤ 34 * τ * i.β :=
  (grid h).imp fun S H => H.mono fun i H k c k4 m => by
    --> ⊢ ∃ ρ, 0 ≤ ρ ∧ (∀ (j : i.Fr), ∑ e ∈ S, ρ e * lor e j ≤ k j + i.dt ^ 2) ∧ ∑ j, (k j - ∑ e ∈ S, ρ e * lor e j) * k j ≤ 34 * τ * i.β
    have k0 := c.nn
    --> k0 : ∀ (j : i.Fr), 0 ≤ k j
    have k1 j := (c.top j).trans k4
    --> k1 : ∀ (j : i.Fr), k j ≤ 4
    refine (mem_closure_iff_frequently.1 (c {v | ∃ ρ : ℝ → ℝ, 0 ≤ ρ ∧ (∀ j, ∑ e ∈ S, ρ e * lor e j ≤ v j) ∧
      ∑ j, (v j - ∑ e ∈ S, ρ e * lor e j) * k j ≤ τ * (4 * i.β * v i.j1 + 16 * ∑ j, v j)} (fun t _ θ p _ => ?_) ?_)).and_eventually
      ((eventually_all.2 fun j => (continuous_apply j).continuousAt.eventually_le_const (lt_add_of_pos_right _ (pow_pos i.dt_pos 2))).and
      (ContinuousAt.eventually_lt (f := fun v => (k - v) ⬝ᵥ k + τ * (4 * i.β * v i.j1 + 16 * ∑ j, v j)) (g := fun _ => 34 * τ * i.β)
        (by fun_prop) (by fun_prop) (by grw [k4, m]; simp; nlinarith [i.β_pos]))) |>.exists.elim fun v ⟨⟨ρ, a, b, c⟩, d, e⟩ =>
          ⟨ρ, a, fun j => (b j).trans (d j), by slin [dotProduct, Pi.sub_apply] at c e ⊢; linarith⟩
    --> t : ℝ;  x✝¹ : t ≥ 0;  θ : ℝ;  p : θ ≥ 0;  x✝ : θ * xx i.j1 ≤ 1
    --> ⊢ (fun j => t / (1 + θ * yy j)) ∈ {v | ∃ ρ, 0 ≤ ρ ∧ (∀ (j : i.Fr), ∑ e ∈ S, ρ e * lor e j ≤ v j) ∧ ∑ j, (v j - ∑ e ∈ S, ρ e * lor e j) * k j ≤ τ * (4 * i.β * v i.j1 + 16 * ∑ j, v j)}
    · have z (u : ∑ j, 1 / (1 + θ * yy j) * k j ≤ τ * (4 * i.β + 16 * ∑ j : i.Fr, 1 / (1 + θ * yy j))) :
          ∑ j, t / (1 + θ * yy j) * k j ≤ τ * (4 * i.β * t + 16 * ∑ j : i.Fr, t / (1 + θ * yy j)) := by slin at u ⊢; /-> u : ∑ j, k j * (1 + θ * yy j)⁻¹ ≤ τ * (4 * i.β + 16 * ∑ j, (1 + θ * yy j)⁻¹)  ⊢ t * ∑ j, k j * (1 + θ * yy j)⁻¹ ≤ τ * (4 * i.β * t + 16 * (t * ∑ j, (1 + θ * yy j)⁻¹)) -/ linear_combination t * u
      have s0 : 0 ≤ τ * ∑ j : i.Fr, 1 / (1 + θ * yy j) := pos!
      have s1 : 0 ≤ τ * i.β := pos!
      rcases H θ p with a | a | ⟨e, s, c, _, a⟩
      --> a : (∑ j, 1 / (1 + θ * yy j)) / i.β ≤ τ
      iterate 2
        refine ⟨0, le_rfl, fun _ => by simp; pos, ?_⟩
        refine le_trans (by simp) ((z ?_).trans (by simp)); rotate_left
      rotate_right 2
      --> ⊢ ∑ j, 1 / (1 + θ * yy j) * k j ≤ τ * (4 * i.β + 16 * ∑ j, 1 / (1 + θ * yy j))
      · rw [div_le_iff₀ pos!] at a; grw [sum_le_sum fun j _ => mul_le_mul_of_nonneg_left (k1 j) pos!, ← sum_mul]; /-> a : ∑ j, 1 / (1 + θ * yy j) ≤ τ * i.β  ⊢ (∑ i_1, 1 / (1 + θ * yy i_1)) * 4 ≤ τ * (4 * i.β + 16 * ∑ j, 1 / (1 + θ * yy j)) -/ linarith
      --> a : τ⁻¹ ≤ (∑ j, 1 / (1 + θ * yy j)) / i.β
      --> ⊢ ∑ j, 1 / (1 + θ * yy j) * k j ≤ τ * (4 * i.β + 16 * ∑ j, 1 / (1 + θ * yy j))
      · rw [le_div_iff₀ pos!, inv_mul_le_iff₀ h] at a
        --> a : i.β ≤ τ * ∑ j, 1 / (1 + θ * yy j)
        grw [sum_le_sum fun j _ => mul_le_of_le_one_left (k0 j) (div_le_self pos! (by simp; pos))]; /-> ⊢ ∑ i, k i ≤ τ * (4 * i.β + 16 * ∑ j, 1 / (1 + θ * yy j)) -/ linarith
      --> e : ℝ;  s : e ∈ S;  c : ℝ;  left✝ : c > 0
      --> a : ∀ (j : i.Fr), c * lor e j ≤ 1 / (1 + θ * yy j) ∧ 1 / (1 + θ * yy j) ≤ (1 + 4 * τ) * (c * lor e j)
      refine ⟨Pi.single e (t * c), by simp; pos, ?_⟩
      --> ⊢ (∀ (j : i.Fr), ∑ e_1 ∈ S, Pi.single e (t * c) e_1 * lor e_1 j ≤ (fun j => t / (1 + θ * yy j)) j) ∧ ∑ j, ((fun j => t / (1 + θ * yy j)) j - ∑ e_1 ∈ S, Pi.single e (t * c) e_1 * lor e_1 j) * k j ≤ τ * (4 * i.β * (fun j => t / (1 + θ * yy j)) i.j1 + 16 * ∑ j, (fun j => t / (1 + θ * yy j)) j)
      simp only [Pi.single_apply, ite_mul, zero_mul, sum_ite_eq', s, if_true]
      --> ⊢ (∀ (j : i.Fr), t * c * lor e j ≤ t / (1 + θ * yy j)) ∧ ∑ x, (t / (1 + θ * yy x) - t * c * lor e x) * k x ≤ τ * (4 * i.β * (t / (1 + θ * yy i.j1)) + 16 * ∑ x, t / (1 + θ * yy x))
      refine ⟨fun j => by linear_combination t * (a j).1, ?_⟩
      --> ⊢ ∑ x, (t / (1 + θ * yy x) - t * c * lor e x) * k x ≤ τ * (4 * i.β * (t / (1 + θ * yy i.j1)) + 16 * ∑ x, t / (1 + θ * yy x))
      grw [← (pos! : 0 ≤ 4 * i.β * (t / (1 + θ * yy i.j1))), zero_add, mul_sum, mul_sum]; refine sum_le_sum fun j _ => ?_
      --> j : i.Fr;  x✝ : j ∈ univ
      --> ⊢ (t / (1 + θ * yy j) - t * c * lor e j) * k j ≤ τ * (16 * (t / (1 + θ * yy j)))
      have := k0 j; have := sub_nonneg.2 (a j).1
      --> this✝ : 0 ≤ k j;  this : 0 ≤ 1 / (1 + θ * yy j) - c * lor e j
      linear_combination t * (1 / (1 + θ * yy j) - c * lor e j) * k1 j + 4 * t * (a j).2 + 16 * τ * t * (a j).1
    · rintro u ⟨p, a, b, c⟩ v ⟨q, d, e, f⟩
      --> u : i.Fr → ℝ;  p : ℝ → ℝ;  a : 0 ≤ p;  b : ∀ (j : i.Fr), ∑ e ∈ S, p e * lor e j ≤ u j
      --> c : ∑ j, (u j - ∑ e ∈ S, p e * lor e j) * k j ≤ τ * (4 * i.β * u i.j1 + 16 * ∑ j, u j);  v : i.Fr → ℝ
      --> q : ℝ → ℝ;  d : 0 ≤ q;  e : ∀ (j : i.Fr), ∑ e ∈ S, q e * lor e j ≤ v j
      --> f : ∑ j, (v j - ∑ e ∈ S, q e * lor e j) * k j ≤ τ * (4 * i.β * v i.j1 + 16 * ∑ j, v j)
      --> ⊢ u + v ∈ {v | ∃ ρ, 0 ≤ ρ ∧ (∀ (j : i.Fr), ∑ e ∈ S, ρ e * lor e j ≤ v j) ∧ ∑ j, (v j - ∑ e ∈ S, ρ e * lor e j) * k j ≤ τ * (4 * i.β * v i.j1 + 16 * ∑ j, v j)}
      refine ⟨p + q, add_nonneg a d, fun j => ?_, ?_⟩
      --> j : i.Fr  ⊢ ∑ e ∈ S, (p + q) e * lor e j ≤ (u + v) j
      · specialize b j; specialize e j; slin [Pi.add_apply] at b e ⊢; /-> e : ∑ e ∈ S, q e * lor e j ≤ v j;  b : ∑ e ∈ S, p e * lor e j ≤ u j  ⊢ ∑ x ∈ S, q x * lor x j + ∑ x ∈ S, p x * lor x j ≤ u j + v j -/ linarith
      --> ⊢ ∑ j, ((u + v) j - ∑ e ∈ S, (p + q) e * lor e j) * k j ≤ τ * (4 * i.β * (u + v) i.j1 + 16 * ∑ j, (u + v) j)
      · slin [Pi.add_apply, add_mul, sum_add_distrib] at c f ⊢; /-> c : -1 * ∑ j, k j * ∑ e ∈ S, p e * lor e j + ∑ j, k j * u j ≤ τ * (4 * i.β * u i.j1 + 16 * ∑ j, u j);  f : -1 * ∑ j, k j * ∑ e ∈ S, q e * lor e j + ∑ j, k j * v j ≤ τ * (4 * i.β * v i.j1 + 16 * ∑ j, v j)  ⊢ -1 * ∑ x, k x * ∑ x_1 ∈ S, q x_1 * lor x_1 x + (-1 * ∑ x, k x * ∑ x_1 ∈ S, p x_1 * lor x_1 x + (∑ x, k x * v x + ∑ x, k x * u x)) ≤ τ * (4 * i.β * (u i.j1 + v i.j1) + 16 * (∑ x, u x + ∑ x, v x)) -/ linarith

theorem transfer {k : ∀ i : Ix, i.Fr → ℝ} {c τ : ℝ} (c1 : c ≤ 1) (h : 0 < τ) (H : ∀ᶠ i in UU, Cn (k i) ∧ k i i.j2 ≤ c ∧ ∑ j, k i j ≤ i.β) :
    ∃ B ≥ 0, mass B ≤ 1 ∧ kz B ≤ c ∧ ∀ C, ip C C ≤ 100 → ∀ᶠ i in UU, k i ⬝ᵥ k i - 2 * kB C ⬝ᵥ k i ≤ i.β * (ip B B - 2 * ip C B + 173 * τ) := by
  obtain ⟨S, R⟩ := rounding (pow_pos h 2)
  --> S : Finset ℝ
  --> R : ∀ᶠ (i : Ix) in UU, ∀ (k : i.Fr → ℝ), Cn k → k i.j1 ≤ 4 → ∑ j, k j ≤ i.β → ∃ ρ, 0 ≤ ρ ∧ (∀ (j : i.Fr), ∑ e ∈ S, ρ e * lor e j ≤ k j + i.dt ^ 2) ∧ ∑ j, (k j - ∑ e ∈ S, ρ e * lor e j) * k j ≤ 34 * τ ^ 2 * i.β
  obtain ⟨ρ, R⟩ := ((H.and R).mono fun i ⟨a, r⟩ => (r _ a.1 (by linarith [a.1.four]) a.2.2).imp fun _ => And.intro a).choice
  --> ρ : Ix → ℝ → ℝ
  --> R : ∀ᶠ (x : Ix) in UU, (Cn (k x) ∧ k x x.j2 ≤ c ∧ ∑ j, k x j ≤ x.β) ∧ 0 ≤ ρ x ∧ (∀ (j : x.Fr), ∑ e ∈ S, ρ x e * lor e j ≤ k x j + x.dt ^ 2) ∧ ∑ j, (k x j - ∑ e ∈ S, ρ x e * lor e j) * k x j ≤ 34 * τ ^ 2 * x.β
  have l2 e : Lim (lor e ·.j2) (2 / exp e) := (lim_fun (fun t x y => lo e t (x + y)) (by unfold lo; fun_prop (disch := simp))).of
    (by simp [yy, lor]) (by simp [lo]; /-> e : ℝ  ⊢ 2 / rexp e = rexp e * 2 / rexp e ^ 2 -/ field_simp)
  have this e (s : e ∈ S) := exists_lim (f := (ρ · e)) (a := 0) (b := 2 * exp e) <| by
    --> e : ℝ;  s : e ∈ S  ⊢ ∀ᶠ (i : Ix) in UU, ρ i e ∈ Set.Icc 0 (2 * rexp e)
    filter_upwards [R, (l2 e).eventually_const_le (half_lt_self pos!)] with i ⟨a, p, b, _⟩ d
    --> i : Ix;  a : Cn (k i) ∧ k i i.j2 ≤ c ∧ ∑ j, k i j ≤ i.β;  p : 0 ≤ ρ i
    --> b : ∀ (j : i.Fr), ∑ e ∈ S, ρ i e * lor e j ≤ k i j + i.dt ^ 2
    --> right✝ : ∑ j, (k i j - ∑ e ∈ S, ρ i e * lor e j) * k i j ≤ 34 * τ ^ 2 * i.β
    --> d : 2 / rexp e / 2 ≤ lor e i.j2
    have := (single_le_sum (fun e _ => mul_nonneg (p e) pos!) s).trans (b i.j2)
    --> this : ρ i e * lor e i.j2 ≤ k i i.j2 + i.dt ^ 2
    have p : 0 ≤ ρ i e := p e
    grw [← d, a.2.1, c1, i.dt1] at this; field_simp at this; /-> this : ρ i e * 2 ^ 2 ≤ rexp e * (2 ^ 2 + 1) -/ exact ⟨p, by linarith⟩
  --> this : ∀ e ∈ S, ∃ x ∈ Set.Icc 0 (2 * rexp e), Lim (fun x => ρ x e) x
  choose! P P0 lP using this
  --> P : ℝ → ℝ;  P0 : ∀ e ∈ S, P e ∈ Set.Icc 0 (2 * rexp e);  lP : ∀ e ∈ S, Lim (fun x => ρ x e) (P e)
  have eB F : bi (∑ e ∈ S, .single e (P e)) F = ∑ e ∈ S, P e * F e := by simp [bi]
  have sd (i : Ix) : ∑ _ : i.Fr, i.dt ^ 2 ≤ i.β * i.dt := by simp [Ix.β]; /-> ⊢ 2 * ↑i.N * i.dt ^ 2 ≤ (2 * ↑i.N + 1) * i.dt * i.dt -/ nlinarith
  --> sd : ∀ (i : Ix), ∑ x, i.dt ^ 2 ≤ i.β * i.dt
  have ms : ∀ᶠ i in UU, ∑ j : i.Fr, ∑ e ∈ S, ρ i e * lor e j ≤ (1 + i.dt) * i.β := R.mono fun i ⟨a, _, b, _⟩ => by
    --> i : Ix
    --> x✝ : (Cn (k i) ∧ k i i.j2 ≤ c ∧ ∑ j, k i j ≤ i.β) ∧ 0 ≤ ρ i ∧ (∀ (j : i.Fr), ∑ e ∈ S, ρ i e * lor e j ≤ k i j + i.dt ^ 2) ∧ ∑ j, (k i j - ∑ e ∈ S, ρ i e * lor e j) * k i j ≤ 34 * τ ^ 2 * i.β
    --> a : Cn (k i) ∧ k i i.j2 ≤ c ∧ ∑ j, k i j ≤ i.β;  left✝ : 0 ≤ ρ i
    --> b : ∀ (j : i.Fr), ∑ e ∈ S, ρ i e * lor e j ≤ k i j + i.dt ^ 2
    --> right✝ : ∑ j, (k i j - ∑ e ∈ S, ρ i e * lor e j) * k i j ≤ 34 * τ ^ 2 * i.β
    --> ⊢ ∑ j, ∑ e ∈ S, ρ i e * lor e j ≤ (1 + i.dt) * i.β
    grw [sum_le_sum fun j _ => b j, sum_add_distrib, sd]; /-> ⊢ ∑ x, k i x + i.β * i.dt ≤ (1 + i.dt) * i.β -/ linarith
  refine ⟨∑ e ∈ S, .single e (P e), sum_nonneg fun e s => by simpa using (P0 e s).1, ?_, ?_, fun C hC => ?_⟩ <;> simp only [mass, kz, ip, eB]
  --> ⊢ ∑ e ∈ S, P e * 1 ≤ 1
  · refine (le_of_tendsto_of_tendsto (tendsto_finsetSum S fun e s => (lP e s).mul (lim_lor e)) (lim_dt.const_add 1) (ms.mono fun i h => ?_)).trans (by simp)
    --> i : Ix;  h : ∑ j, ∑ e ∈ S, ρ i e * lor e j ≤ (1 + i.dt) * i.β
    --> ⊢ (fun b => ∑ c ∈ S, ρ b c * ((∑ j, lor c j) / b.β)) i ≤ (fun x => 1 + x.dt) i
    exact le_of_eq_of_le (by sswap) ((div_le_iff₀ pos!).2 h)
  --> ⊢ ∑ e ∈ S, P e * (2 / rexp e) ≤ c
  · exact (le_of_tendsto_of_tendsto (tendsto_finsetSum S fun e s => (lP e s).mul (l2 e)) ((lim_dt.pow 2).const_add c)
      (R.mono fun i ⟨a, _, b, _⟩ => (b _).trans (by simp [a]))).trans (by simp)
  --> C : Bath;  hC : ip C C ≤ 100
  --> ⊢ ∀ᶠ (i : Ix) in UU, k i ⬝ᵥ k i - 2 * kB C ⬝ᵥ k i ≤ i.β * ((∑ e ∈ S, P e * ∑ e_1 ∈ S, P e_1 * (2 / (rexp e + rexp e_1)) - 2 * bi C fun e => ∑ e_1 ∈ S, P e_1 * (2 / (rexp e + rexp e_1))) + 173 * τ)
  filter_upwards [R, ms, (((((lim_dot lP lP).sub ((lim_dot (S := C.support) (P := C) (fun _ _ => tendsto_const_nhds) lP).const_mul 2)).add
    ((lim_ip C C).const_mul τ))).add ((lim_dt.pow 2).const_mul (3 / τ))).eventually_le_const (lt_add_of_pos_right _ h)] with i ⟨⟨cn, k2, m⟩, p, b, d⟩ ms l
  --> i : Ix;  cn : Cn (k i);  k2 : k i i.j2 ≤ c;  m : ∑ j, k i j ≤ i.β;  p : 0 ≤ ρ i
  --> b : ∀ (j : i.Fr), ∑ e ∈ S, ρ i e * lor e j ≤ k i j + i.dt ^ 2
  --> d : ∑ j, (k i j - ∑ e ∈ S, ρ i e * lor e j) * k i j ≤ 34 * τ ^ 2 * i.β
  --> ms : ∑ j, ∑ e ∈ S, ρ i e * lor e j ≤ (1 + i.dt) * i.β
  --> l : (∑ j, (∑ e ∈ S, ρ i e * lor e j) * ∑ e ∈ S, ρ i e * lor e j) / i.β - 2 * ((∑ j, (∑ e ∈ C.support, C e * lor e j) * ∑ e ∈ S, ρ i e * lor e j) / i.β) + τ * (kB C ⬝ᵥ kB C / i.β) + 3 / τ * i.dt ^ 2 ≤ ∑ e ∈ S, P e * ∑ d ∈ S, P d * (2 / (rexp e + rexp d)) - 2 * ∑ e ∈ C.support, C e * ∑ d ∈ S, P d * (2 / (rexp e + rexp d)) + τ * ip C C + 3 / τ * 0 ^ 2 + τ
  obtain ⟨v, hv⟩ : ∃ v : i.Fr → ℝ, ∀ j, ∑ e ∈ S, ρ i e * lor e j = v j := ⟨_, fun _ => rfl⟩
  have v0 j : 0 ≤ v j := hv j ▸ sum_nonneg fun e _ => mul_nonneg (p e) pos!
  simp only [hv, ← bi_eq, ← kB.eq_1] at b d ms l
  --> b : ∀ (j : i.Fr), v j ≤ k i j + i.dt ^ 2;  d : ∑ x, (k i x - v x) * k i x ≤ 34 * τ ^ 2 * i.β
  --> ms : ∑ x, v x ≤ (1 + i.dt) * i.β
  --> l : (∑ x, v x * v x) / i.β - 2 * ((∑ x, kB C x * v x) / i.β) + τ * (kB C ⬝ᵥ kB C / i.β) + 3 / τ * i.dt ^ 2 ≤ (… - 2 * bi C fun e => …) + τ * ip C C + 3 / τ * 0 ^ 2 + τ
  have := sum_le_sum (s := univ) fun j _ => show τ * (k i j ^ 2 - 2 * kB C j * (k i j - v j) - v j ^ 2) ≤
      τ ^ 2 * (4 * k i j + kB C j ^ 2) + 2 * ((k i j - v j) * k i j + i.dt ^ 2 * v j) by
    have := v0 j; have := cn.nn j
    --> this✝ : 0 ≤ v j;  this : 0 ≤ k i j
    linear_combination 2 * v j * b j + τ ^ 2 * k i j * (cn.top j + cn.four + 4 * (k2 + c1)) + sq_nonneg (k i j - v j - τ * k i j) +
      sq_nonneg (k i j - v j + τ * kB C j) + τ * sq_nonneg (k i j - v j)
  --> this : ∑ i_1, τ * (k i i_1 ^ 2 - 2 * kB C i_1 * (k i i_1 - v i_1) - v i_1 ^ 2) ≤ ∑ i_1, (τ ^ 2 * (4 * k i i_1 + kB C i_1 ^ 2) + 2 * ((k i i_1 - v i_1) * k i i_1 + i.dt ^ 2 * v i_1))
  slin [dotProduct] at this d l ms m ⊢
  --> this : τ * -1 * ∑ i, v i * v i + (τ * -1 * 2 * -1 * ∑ i_1, v i_1 * kB C i_1 + (τ * -1 * 2 * ∑ i_1, k i i_1 * kB C i_1 + τ * ∑ i_1, k i i_1 * k i i_1)) ≤ 2 * i.dt ^ 2 * ∑ i, v i + (2 * -1 * ∑ i_1, v i_1 * k i i_1 + (2 * ∑ i_1, k i i_1 * k i i_1 + (τ ^ 2 * ∑ i_1, kB C i_1 * kB C i_1 + τ ^ 2 * 4 * ∑ i_1, k i i_1)))
  --> d : -1 * ∑ x, v x * k i x + ∑ x, k i x * k i x ≤ 34 * τ ^ 2 * i.β
  --> l : (∑ x, v x * v x) / i.β - 2 * ((∑ x, v x * kB C x) / i.β) + τ * ((∑ i_1, kB C i_1 * kB C i_1) / i.β) + 3 / τ * i.dt ^ 2 ≤ (2 * ∑ x ∈ S, P x * ∑ d ∈ S, P d * (rexp x + rexp d)⁻¹ - 2 * bi C fun e => 2 * ∑ d ∈ S, P d * (rexp e + rexp d)⁻¹) + τ * ip C C + 3 / τ * 0 ^ 2 + τ
  --> ⊢ ∑ i_1, k i i_1 * k i i_1 - 2 * ∑ i_1, k i i_1 * kB C i_1 ≤ i.β * ((2 * ∑ x ∈ S, P x * ∑ e ∈ S, P e * (rexp x + rexp e)⁻¹ - 2 * bi C fun e => 2 * ∑ e_1 ∈ S, P e_1 * (rexp e + rexp e_1)⁻¹) + 173 * τ)
  linear_combination (norm := (field_simp; linarith)) (this + 2 * d + 2 * i.dt ^ 2 * (ms + i.β * i.dt1)) / τ + i.β * (l + τ * hC) + 4 * τ * m

end QSK
end
end

section -- Q.Barta

set_option autoImplicit false set_option maxHeartbeats 300000
noncomputable section
namespace QSK
open MeasureTheory ProbabilityTheory Real Finset Filter Matrix Topology
/-! Barta's identity for a spin with exponential memories. -/

variable {i : Ix} {ι : Type} [Fintype ι]

def xs (e : ℝ) (σ : Pth i.N) (t : Tm i.N) : ℝ := i.dt / (1 - rM e i) * ∑ k ∈ range (2 * i.N + 1), (1 + exp e * i.dt)⁻¹ ^ (k + 1) * sv σ (t - k)

lemma xs_rec (e : ℝ) (σ : Pth i.N) (t : Tm i.N) : xs e σ t = (xs e σ (t - 1) + i.dt * sv σ t) / (1 + exp e * i.dt) := by
  have := sum_range_succ' (fun k => (1 + exp e * i.dt)⁻¹ ^ (k + 1) * sv σ (t - k)) (2 * i.N + 1)
  --> this : ∑ k ∈ range (2 * i.N + 1 + 1), (1 + rexp e * i.dt)⁻¹ ^ (k + 1) * sv σ (t - ↑k) = ∑ k ∈ range (2 * i.N + 1), (1 + rexp e * i.dt)⁻¹ ^ (k + 1 + 1) * sv σ (t - ↑(k + 1)) + (1 + rexp e * i.dt)⁻¹ ^ (0 + 1) * sv σ (t - ↑0)
  rw [sum_range_succ, ZMod.natCast_self, pow_succ, ← rM, ← eq_sub_iff_add_eq] at this
  --> this : ∑ x ∈ range (2 * i.N + 1), (1 + rexp e * i.dt)⁻¹ ^ (x + 1) * sv σ (t - ↑x) = … - rM e i * (1 + rexp e * i.dt)⁻¹ * sv σ (t - 0)
  have _ := rM_lt e i
  --> x✝ : 0 < 1 - rM e i
  rw [xs, xs, this]; slin [pow_succ, Nat.cast_succ, sub_add_eq_sub_sub_swap]; simp [-inv_pow]; field_simp; /-> ⊢ ∑ x ∈ range (2 * i.N + 1), sv σ (t - 1 - ↑x) * (1 / (1 + i.dt * rexp e)) ^ x + (1 + i.dt * rexp e) * sv σ t - rM e i * (1 + i.dt * rexp e) * sv σ t = ∑ x ∈ range (2 * i.N + 1), sv σ (t - 1 - ↑x) * (1 / (1 + i.dt * rexp e)) ^ x + (1 - rM e i) * (1 + i.dt * rexp e) * sv σ t -/ ring

/-- A bound on the output of the filter `c`. -/
def Bd (e c : ι → ℝ) (b : ℝ) : Prop := ∀ (i : Ix) (σ : Pth i.N) t, |∑ k, c k * xs (e k) σ t| ≤ b

lemma Bd.step {e c : ι → ℝ} {b h : ℝ} (h0 : 0 ≤ h) (H : Bd e (fun k => c k * (1 - h * exp (e k))) b) : Bd e c (b + h * |∑ k, c k|) := fun i σ u => by
  --> ⊢ |∑ k, c k * xs (e k) σ u| ≤ b + h * |∑ k, c k|
  obtain ⟨t, m⟩ := Finite.exists_max fun t => |∑ k, c k * xs (e k) σ t|
  --> t : Tm i.N;  m : ∀ (x : Tm i.N), |∑ k, c k * xs (e k) σ x| ≤ |∑ k, c k * xs (e k) σ t|
  have : (i.dt + h) * ∑ k, c k * xs (e k) σ t =
      h * ∑ k, c k * xs (e k) σ (t - 1) + i.dt * (∑ k, c k * (1 - h * exp (e k)) * xs (e k) σ t + h * sg (σ t) * ∑ k, c k) := by
    simp only [mul_sum, ← sum_add_distrib]; scongr k; rw [xs_rec _ σ t, sv]; field_simp; /-> k : ι;  x✝ : k ∈ univ  ⊢ (i.dt + h) * c k * (xs (e k) σ (t - 1) + i.dt * sg (σ t)) = c k * (h * xs (e k) σ (t - 1) * (1 + i.dt * rexp (e k)) + i.dt * ((xs (e k) σ (t - 1) + i.dt * sg (σ t)) * (1 - h * rexp (e k)) + h * sg (σ t) * (1 + i.dt * rexp (e k)))) -/ ring
  replace := congr(|$this|).le
  --> this : |(i.dt + h) * ∑ k, c k * xs (e k) σ t| ≤ |h * ∑ k, c k * xs (e k) σ (t - 1) + i.dt * (∑ k, c k * (1 - h * rexp (e k)) * xs (e k) σ t + h * sg (σ t) * ∑ k, c k)|
  grw [abs_add_le, abs_mul i.dt, abs_add_le, H i, abs_mul h, m (t - 1)] at this
  --> this : … ≤ |h| * |∑ k, c k * xs (e k) σ t| + |i.dt| * (b + |h * sg (σ t) * ∑ k, c k|)
  simp (disch := pos) only [abs_mul, sg_abs, abs_of_nonneg] at this
  --> this : (i.dt + h) * |∑ k, c k * xs (e k) σ t| ≤ h * |∑ k, c k * xs (e k) σ t| + i.dt * (b + h * 1 * |∑ k, c k|)
  nlinarith [m u, i.dt_pos]

lemma abs_xs (e : ℝ) (σ : Pth i.N) (t : Tm i.N) : |xs e σ t| ≤ (exp e)⁻¹ := by
  simpa using Bd.step (e := fun _ : Unit => e) (c := 1) (b := 0) (h := (exp e)⁻¹) pos! (by simp [Bd]) i σ t

def LE' (e : ι → ℝ) (F : Bool → (ι → ℝ) → ℝ) (b : Bool) (x : ι → ℝ) : ℝ :=
  fderiv ℝ (F b) x (fun k => sg b - exp (e k) * x k) + exp (F (!b) x - F b x)
def nxt (e : ι → ℝ) (t : ℝ) (x : ι → ℝ) (a : Bool) (k : ι) : ℝ := (x k + t * sg a) / (1 + exp (e k) * t)

lemma barta_step (e : ι → ℝ) {F : Bool → (ι → ℝ) → ℝ} (c : ∀ b, ContDiff ℝ 2 (F b)) {ε : ℝ} (h : 0 < ε) (b : Bool) (x : ι → ℝ) :
    ∀ᶠ p in 𝓝 (0, x), 0 < p.1 → |lse (fun a => jw p.1 b a - p.1 * LE' e F b p.2 + F a (nxt e p.1 p.2 a)) - F b p.2| ≤ ε * p.1 := by
  let g (p : ℝ × (ι → ℝ)) := log (exp (F b (nxt e p.1 p.2 b)) + p.1 * exp (F (!b) (nxt e p.1 p.2 !b))) - p.1 * LE' e F b p.2 - F b p.2
  have c1 b : ContDiff ℝ 1 (F b) := (c b).of_succ
  have c2 : ContDiff ℝ 1 (fderiv ℝ (F b)) := (c b).fderiv_right le_rfl
  have s := (show ContDiffAt ℝ 1 g (0, x) by unfold g nxt LE'; fun_prop (disch := simp)).hasStrictFDerivAt one_ne_zero
  --> s : HasStrictFDerivAt g (fderiv ℝ g (0, x)) (0, x)
  have n0 x a : nxt e 0 x a = x := by ext; /-> s : HasStrictFDerivAt g (fderiv ℝ g (0, x✝¹)) (0, x✝¹);  x✝ : ι  ⊢ nxt e 0 x a x✝ = x x✝ -/ simp [nxt]
  have d a := ((c1 a).differentiable_one x).hasFDerivAt.comp_hasDerivAt_of_eq (f := (nxt e · x a)) (f' := fun k => sg a - exp (e k) * x k) 0
    (hasDerivAt_pi.2 fun k => ((hasDerivAt_aff ..).div ((hasDerivAt_const_mul _).const_add 1) (by simp)).congr_deriv (by simp [mul_comm])) (n0 ..).symm
  --> d : ∀ (a : Bool), HasDerivAt (F a ∘ fun x_1 => nxt e x_1 x a) ((fderiv ℝ (F a) x) fun k => sg a - rexp (e k) * x k) 0
  have z := (s.hasFDerivAt.comp_hasDerivAt _ ((hasDerivAt_id' (0 : ℝ)).prodMk (hasDerivAt_const 0 x)))
  --> z : HasDerivAt (g ∘ fun x_1 => (x_1, x)) ((fderiv ℝ g (0, x)) (1, 0)) 0
  replace z := z.unique
    (((((d b).exp.add ((hasDerivAt_id' (0 : ℝ)).mul (d !b).exp)).log (by simp)).sub (hasDerivAt_mul_const (LE' e F b x))).sub_const (F b x))
  filter_upwards [(Continuous.tendsto (f := fun p : ℝ × _ => (p, 0, p.2)) (by fun_prop) (0, x)).eventually (s.isLittleO.bound h)] with ⟨t, y⟩ u p
  --> t : ℝ;  y : ι → ℝ
  --> u : ‖g (t, y) - g (0, (t, y).2) - (fderiv ℝ g (0, x)) ((t, y) - (0, (t, y).2))‖ ≤ ε * ‖(t, y) - (0, (t, y).2)‖
  --> p : 0 < (t, y).1
  --> ⊢ |(lse fun a => jw (t, y).1 b a - (t, y).1 * LE' e F b (t, y).2 + F a (nxt e (t, y).1 (t, y).2 a)) - F b (t, y).2| ≤ ε * (t, y).1
  rw [show (t, y) - (0, y) = t • (1, 0) by simp, map_smul, z] at u
  refine le_of_eq_of_le ?_ (u.trans_eq (by simp [p.le]))
  simp only [add_right_comm _ (-(t * _)) (F ..), sub_eq_add_neg _ (t * _), lse_add, g]
  cases b <;> simp [lse, jw, n0, exp_add, exp_log p, LE', exp_sub, add_div, add_comm, mul_comm t]

theorem barta (e : ι → ℝ) {F : Bool → (ι → ℝ) → ℝ} (c : ∀ b, ContDiff ℝ 2 (F b)) :
    Lim (fun i => lse (fun σ : Pth i.N => lw i.dt σ - i.dt * ∑ t, LE' e F (σ t) fun k => xs (e k) σ t) / i.β) 0 := by
  refine Metric.tendsto_nhds.2 fun ε h => ?_
  --> ε : ℝ;  h : ε > 0  ⊢ ∀ᶠ (x : Ix) in UU, dist ((lse fun σ => lw x.dt σ - x.dt * …) / x.β) 0 < ε
  let K := Set.univ.pi fun k => Metric.closedBall (0 : ℝ) (exp (e k))⁻¹
  have cp : IsCompact K := isCompact_univ_pi fun _ => isCompact_closedBall ..
  have c1 b : ContDiff ℝ 1 (F b) := (c b).of_succ
  have c2 : ContDiff ℝ 1 fun x b => LE' e F b x := contDiff_pi.2 fun b => by have := (c b).fderiv_right (m := 1) le_rfl; unfold LE'; /-> b : Bool;  this : ContDiff ℝ 1 (fderiv ℝ (F b))  ⊢ ContDiff ℝ 1 fun x => ((fderiv ℝ (F b) x) fun k => sg b - rexp (e k) * x k) + rexp (F (!b) x - F b x) -/ fun_prop
  obtain ⟨A, hA⟩ := cp.exists_bound_of_continuousOn (continuous_pi fun b => (c b).continuous).continuousOn
  --> A : ℝ;  hA : ∀ x ∈ K, ‖fun b => F b x‖ ≤ A
  obtain ⟨C, hC⟩ := cp.exists_bound_of_continuousOn c2.continuous.continuousOn
  --> C : ℝ;  hC : ∀ x ∈ K, ‖fun b => LE' e F b x‖ ≤ C
  obtain ⟨L, hL⟩ := c2.locallyLipschitz.locallyLipschitzOn.exists_lipschitzOnWith_of_compact cp
  --> L : NNReal;  hL : LipschitzOnWith L (fun x b => LE' e F b x) K
  replace hA b x m := abs_le.1 ((norm_le_pi_norm _ b).trans (hA x m))
  --> hA : ∀ (b : Bool), ∀ x ∈ K, -A ≤ F b x ∧ F b x ≤ A
  let D (dt : ℝ) (t : ℕ) := (if t = 0 then |C| + |C| else 0) + L * ∑ k, (1 + exp (e k) * dt)⁻¹ ^ t / exp (e k)
  filter_upwards [lim_dt.eventually (eventually_all.2 fun b => cp.eventually_forall_of_forall_eventually (P := fun t x => 0 < t →
      |lse (fun a => jw t b a - t * LE' e F b x + F a (nxt e t x a)) - F b x| ≤ ε / 3 * t) fun x _ => barta_step e c pos! b x),
    ev_β (pos! : 0 < ε / 3) fun t => 3 * A + 2 * |log t| + t * ∑' u, D t u] with i s l
  --> i : Ix
  --> s : ∀ (i_1 : Bool), ∀ y ∈ K, 0 < i.dt → |(lse fun a => jw i.dt i_1 a - i.dt * LE' e F i_1 y + F a (nxt e i.dt y a)) - F i_1 y| ≤ ε / 3 * i.dt
  --> l : 3 * A + 2 * |log i.dt| + i.dt * ∑' (u : ℕ), D i.dt u ≤ ε / 3 * i.β
  --> ⊢ dist ((lse fun σ => lw i.dt σ - i.dt * ∑ t, LE' e F (σ t) fun k => xs (e k) σ t) / i.β) 0 < ε
  let nx (s : Bool × (ι → ℝ)) a := (a, nxt e i.dt s.2 a)
  let w (s : Bool × (ι → ℝ)) a := jw i.dt s.1 a - i.dt * LE' e F s.1 s.2
  have iv (s : Bool × _) a (m : s.2 ∈ K) : (nx s a).2 ∈ K := by
    simp [K, nx, nxt] at m ⊢; intro k; grw [abs_add_le, m, abs_mul, sg_abs, abs_of_pos pos!, abs_of_pos pos!]; field_simp; /-> m : ∀ (i : ι), |s.2 i| ≤ (rexp (e i))⁻¹;  k : ι  ⊢ 1 ≤ 1 -/ rfl
  have up := tot_le (w := w) (f := fun s => F s.1 s.2) (c := ε / 3 * i.dt) iv (fun _ m => (hA _ _ m).1)
    (fun x m => by linarith [abs_le.1 (s x.1 _ m pos!)]) (2 * i.N + 1) (true, 0) (by simp [K, exp_nonneg])
  --> up : tot nx w (2 * i.N + 1) (true, 0) ≤ F (true, 0).1 (true, 0).2 + ↑(2 * i.N + 1) * (ε / 3 * i.dt) - -A
  have lo := le_tot (w := w) (f := fun s => F s.1 s.2) (c := -ε / 3 * i.dt) iv (fun _ m => (hA _ _ m).2)
    (fun x m => by linarith [abs_le.1 (s x.1 _ m pos!)]) (2 * i.N + 1) (true, 0) (by simp [K, exp_nonneg])
  --> lo : F (true, 0).1 (true, 0).2 + ↑(2 * i.N + 1) * (-ε / 3 * i.dt) - A ≤ tot nx w (2 * i.N + 1) (true, 0)
  rw [dist_zero_right, norm_eq_abs, abs_div, abs_of_pos i.β_pos, div_lt_iff₀ pos!]
  --> ⊢ |lse fun σ => lw i.dt σ - i.dt * ∑ t, LE' e F (σ t) fun k => xs (e k) σ t| < ε * i.β
  suffices |tot nx w (2 * i.N + 1) (true, 0) - lse fun σ : Pth i.N => lw i.dt σ - i.dt * ∑ t, LE' e F (σ t) fun k => xs (e k) σ t| ≤
      2 * |log i.dt| + i.dt * ∑' u, D i.dt u by
    --> this : |tot nx w (2 * i.N + 1) (true, 0) - lse fun σ => lw i.dt σ - i.dt * ∑ t, LE' e F (σ t) fun k => xs (e k) σ t| ≤ 2 * |log i.dt| + i.dt * ∑' (u : ℕ), D i.dt u
    have p := mul_pos h i.β_pos
    --> p : 0 < ε * i.β
    have := hA true 0 (by simp [K, exp_nonneg])
    --> this : -A ≤ F true 0 ∧ F true 0 ≤ A
    rename |_| ≤ _ => q; push_cast [Ix.β, abs_le, abs_lt] at up lo l p q ⊢; constructor <;> linarith
  rw [tot_eq]; refine abs_lse_sub fun σ => ?_
  --> σ : Tm i.N → Bool
  --> ⊢ |∑ t ∈ range (2 * i.N + 1), w (run nx (true, 0) (fun x => σ ↑x) t) (σ ↑t) - (lw i.dt σ - …)| ≤ …
  set r := run nx (true, 0) (σ ·)
  --> ⊢ |∑ t ∈ range (2 * i.N + 1), w (r t) (σ ↑t) - …| ≤ …
  have rk t : (r t).2 ∈ K ∧ ∀ k, xs (e k) σ (t - 1) = (r t).2 k + (1 + exp (e k) * i.dt)⁻¹ ^ t * xs (e k) σ (-1) := by
    induction t with
    --> ⊢ (r 0).2 ∈ K ∧ ∀ (k : ι), xs (e k) σ (↑0 - 1) = (r 0).2 k + (1 + rexp (e k) * i.dt)⁻¹ ^ 0 * xs (e k) σ (-1)
    | zero => simp [r, run, K, exp_nonneg]
    --> ih : (r t).2 ∈ K ∧ ∀ (k : ι), xs (e k) σ (↑t - 1) = (r t).2 k + (1 + rexp (e k) * i.dt)⁻¹ ^ t * xs (e k) σ (-1)
    --> ⊢ (r (t + 1)).2 ∈ K ∧ ∀ (k : ι), xs (e k) σ (↑(t + 1) - 1) = (r (t + 1)).2 k + (1 + rexp (e k) * i.dt)⁻¹ ^ (t + 1) * xs (e k) σ (-1)
    | succ t ih => exact ⟨iv _ _ ih.1, fun k => by rw [Nat.cast_succ, add_sub_cancel_right, xs_rec, ih.2, pow_succ]; simp only [r, run, nx, nxt, sv]; /-> k : ι  ⊢ ((run (fun s a => (a, nxt e i.dt s.2 a)) (true, 0) (fun x => σ ↑x) t).2 k + (1 + rexp (e k) * i.dt)⁻¹ ^ t * xs (e k) σ (-1) + i.dt * sg (σ ↑t)) / (1 + rexp (e k) * i.dt) = ((run (fun s a => (a, nxt e i.dt s.2 a)) (true, 0) (fun x => σ ↑x) t).2 k + i.dt * sg (σ ↑t)) / (1 + rexp (e k) * i.dt) + (1 + rexp (e k) * i.dt)⁻¹ ^ t * (1 + rexp (e k) * i.dt)⁻¹ * xs (e k) σ (-1) -/ ring⟩
  have d t : |LE' e F (r t).1 (r t).2 - LE' e F (σ (t - 1)) fun k => xs (e k) σ (t - 1)| ≤ D i.dt t := by
    have m : (fun k => xs (e k) σ (t - 1)) ∈ K := by simp [K, abs_xs]
    cases t with
    | zero =>
      --> m : (fun k => xs (e k) σ (↑0 - 1)) ∈ K
      --> ⊢ |LE' e F (r 0).1 (r 0).2 - LE' e F (σ (↑0 - 1)) fun k => xs (e k) σ (↑0 - 1)| ≤ D i.dt 0
      have this b x m := (norm_le_pi_norm _ b).trans ((hC x m).trans (le_abs_self _))
      --> this : ∀ (b : Bool), ∀ x ∈ K, ‖LE' e F b x‖ ≤ |C|
      exact le_add_of_le_of_nonneg (norm_sub_le_of_le (this _ _ (rk 0).1) (this _ _ m)) pos!
    | succ t =>
      --> m : (fun k => xs (e k) σ (↑(t + 1) - 1)) ∈ K
      --> ⊢ |LE' e F (r (t + 1)).1 (r (t + 1)).2 - LE' e F (σ (↑(t + 1) - 1)) fun k => xs (e k) σ (↑(t + 1) - 1)| ≤ D i.dt (t + 1)
      refine le_add_of_nonneg_of_le le_rfl (le_trans (by simp; rfl) (((norm_le_pi_norm _ (σ t)).trans (hL.norm_sub_le (rk (t + 1)).1 m)).trans ?_))
      --> ⊢ ↑L * ‖(r (t + 1)).2 - fun k => xs (e k) σ (↑(t + 1) - 1)‖ ≤ ↑L * ∑ k, (1 + rexp (e k) * i.dt)⁻¹ ^ (t + 1) / rexp (e k)
      gcongr; refine (pi_norm_le_iff_of_nonneg pos!).2 fun k => le_trans ?_ (single_le_sum (fun _ _ => pos!) (mem_univ k))
      --> k : ι
      --> ⊢ ‖((r (t + 1)).2 - fun k => xs (e k) σ (↑(t + 1) - 1)) k‖ ≤ (1 + rexp (e k) * i.dt)⁻¹ ^ (t + 1) / rexp (e k)
      grw [Pi.sub_apply, (rk _).2, sub_add_cancel_left, norm_neg, norm_mul, norm_of_nonneg pos!, norm_eq_abs, abs_xs]; /-> ⊢ (1 + rexp (e k) * i.dt)⁻¹ ^ (t + 1) * (rexp (e k))⁻¹ ≤ (1 + rexp (e k) * i.dt)⁻¹ ^ (t + 1) / rexp (e k) -/ rfl
  have sm : Summable (D i.dt) := (hasSum_ite_eq ..).summable.add <| .mul_left _ <| summable_sum fun _ _ =>
    (summable_geometric_of_lt_one pos! (inv_lt_one_of_one_lt₀ (by simp; pos))).div_const _
  have j a b : |jw i.dt a b| ≤ |log i.dt| := by unfold jw; /-> ⊢ |if a = b then 0 else log i.dt| ≤ |log i.dt| -/ split_ifs <;> simp
  grw [← sm.sum_le_tsum (range (2 * i.N + 1)) fun _ _ => pos!, ← sum_le_sum fun t _ => d t, ← abs_sum_le_sum_abs]
  --> ⊢ … ≤ 2 * |log i.dt| + i.dt * |∑ i_1 ∈ range (2 * i.N + 1), (LE' e F (r i_1).1 (r i_1).2 - LE' e F (σ (↑i_1 - 1)) fun k => xs (e k) σ (↑i_1 - 1))|
  rw [← sum_shift (fun _ => LE' ..) (-1), ← sum_zmod, two_mul |_|]
  --> ⊢ |… - (lw i.dt σ - i.dt * ∑ t ∈ range (2 * i.N + 1), LE' e F (σ (↑t + -1)) fun k => xs (e k) σ (↑t + -1))| ≤ |log i.dt| + |log i.dt| + …
  grw [← add_le_add (j (r 0).1 (σ 0)) (j (σ (-1)) (σ 0)), ← abs_sub, ← abs_of_pos i.dt_pos, ← abs_mul, abs_of_pos i.dt_pos, ← abs_sub]
  --> ⊢ … ≤ |jw i.dt (r 0).1 (σ 0) - jw i.dt (σ (-1)) (σ 0) - i.dt * …|
  simp only [w, sum_sub_distrib, sum_open (jw i.dt) σ (r · |>.1) fun _ => rfl, lw, ← mul_sum, ← sub_eq_add_neg]
  --> ⊢ |∑ t, jw i.dt (σ (t - 1)) (σ t) + (jw i.dt (r 0).1 (σ 0) - jw i.dt (σ (-1)) (σ 0)) - i.dt * ∑ i ∈ range (2 * i.N + 1), LE' e F (r i).1 (r i).2 - (∑ t, jw i.dt (σ (t - 1)) (σ t) - i.dt * ∑ x ∈ range (2 * i.N + 1), LE' e F (σ (↑x - 1)) fun k => xs (e k) σ (↑x - 1))| ≤ |… - i.dt * (∑ i ∈ range (2 * i.N + 1), LE' e F (r i).1 (r i).2 - ∑ x ∈ range (2 * i.N + 1), LE' e F (σ (↑x - 1)) fun k => xs (e k) σ (↑x - 1))|
  exact (congrArg abs (by ring)).le

end QSK
end
end

section -- Q.Trotter

set_option autoImplicit false set_option maxHeartbeats 300000
noncomputable section
namespace QSK
open MeasureTheory ProbabilityTheory Real Finset Filter Matrix Topology
open Function Problem

/-! The largest eigenvalue is close to the free energy of the Gaussian path model. -/

variable {n N : ℕ}

def flp (i : Fin n) (σ : Spins n) : Spins n := update σ i (!σ i)
@[simp] lemma flp_flp (i : Fin n) (σ : Spins n) : flp i (flp i σ) = σ := by simp [flp]
lemma sum_flp (i : Fin n) (f : Spins n → Spins n → ℝ) : ∑ σ, f (flp i σ) σ = ∑ σ, f σ (flp i σ) := by
  simpa using (Involutive.bijective (flp_flp i)).sum_comp fun σ => f σ (flp i σ)

def ham (V ψ : Spins n → ℝ) (σ : Spins n) : ℝ := V σ * ψ σ + ∑ i, ψ (flp i σ)

lemma ham_dot (V φ ψ : Spins n → ℝ) : φ ⬝ᵥ ham V ψ = ∑ σ, V σ * φ σ * ψ σ + ∑ i, ∑ σ, φ σ * ψ (flp i σ) := by
  simp only [dotProduct, ham, mul_add, sum_add_distrib]; /-> ⊢ ∑ x, φ x * (V x * ψ x) + ∑ x, φ x * ∑ i, ψ (flp i x) = ∑ σ, V σ * φ σ * ψ σ + ∑ i, ∑ σ, φ σ * ψ (flp i σ) -/ congr 1 <;> sswap
lemma ham_symm (V φ ψ : Spins n → ℝ) : φ ⬝ᵥ ham V ψ = ψ ⬝ᵥ ham V φ := by
  simp only [ham_dot, ← sum_flp _ fun a b => φ a * ψ b]; /-> ⊢ ∑ σ, V σ * φ σ * ψ σ + ∑ x, ∑ σ, φ (flp x σ) * ψ σ = ∑ σ, V σ * ψ σ * φ σ + ∑ i, ∑ σ, ψ σ * φ (flp i σ) -/ congr 1 <;> sswap

lemma best_spec (J : Fin n → Fin n → Bool) : (∃ ψ, ψ ⬝ᵥ ψ = 1 ∧ ψ ⬝ᵥ ham (interaction J) ψ = best J) ∧
    ∀ ψ, ψ ⬝ᵥ ham (interaction J) ψ ≤ best J * ψ ⬝ᵥ ψ := by
  have c : IsCompact {ψ : Spins n → ℝ | ∑ σ, ψ σ ^ 2 = 1} :=
    (isCompact_closedBall 0 1).of_isClosed_subset (isClosed_eq (by fun_prop) (by fun_prop)) fun ψ h =>
      mem_closedBall_zero_iff.2 <| (pi_norm_le_iff_of_nonneg zero_le_one).2 fun σ => (sq_le_one_iff_abs_le_one _).1 <|
        (single_le_sum (fun σ _ => sq_nonneg (ψ σ)) (mem_univ σ)).trans_eq h
  obtain ⟨⟨φ, h1, h2⟩, h⟩ := (c.image (f := energy J) (by unfold energy; fun_prop)).isGreatest_sSup
    ⟨_, Pi.single default 1, by simp [Pi.single_apply], rfl⟩
  --> h : sSup (energy J '' {ψ | ∑ σ, ψ σ ^ 2 = 1}) ∈ upperBounds (energy J '' {ψ | ∑ σ, ψ σ ^ 2 = 1})
  --> φ : Spins n → ℝ;  h1 : φ ∈ {ψ | ∑ σ, ψ σ ^ 2 = 1}
  --> h2 : energy J φ = sSup (energy J '' {ψ | ∑ σ, ψ σ ^ 2 = 1})
  refine ⟨⟨φ, by simpa [sq, dotProduct] using h1, h2⟩, fun ψ => ?_⟩
  --> ψ : Spins n → ℝ
  rcases (dot_self_nn ψ).eq_or_lt' with e | p
  --> e : ψ ⬝ᵥ ψ = 0
  · simp [dotProduct_self_eq_zero.1 e]
  --> p : 0 < ψ ⬝ᵥ ψ
  have e := sq_sqrt p.le
  --> e : √(ψ ⬝ᵥ ψ) ^ 2 = ψ ⬝ᵥ ψ
  rw [← div_le_iff₀ p]
  --> ⊢ ψ ⬝ᵥ ham (interaction J) ψ / ψ ⬝ᵥ ψ ≤ best J
  refine h ⟨fun σ => ψ σ / √(ψ ⬝ᵥ ψ), ?_, ?_⟩
  --> ⊢ (fun σ => ψ σ / √(ψ ⬝ᵥ ψ)) ∈ {ψ | ∑ σ, ψ σ ^ 2 = 1}
  · simp only [Set.mem_setOf, div_pow, e, ← sum_div]; simp only [sq]; /-> ⊢ (∑ x, ψ x * ψ x) / ψ ⬝ᵥ ψ = 1 -/ exact div_self p.ne'
  --> ⊢ (energy J fun σ => ψ σ / √(ψ ⬝ᵥ ψ)) = ψ ⬝ᵥ ham (interaction J) ψ / ψ ⬝ᵥ ψ
  · nth_rw 2 [← e]; generalize √_ = c; unfold energy ham flp; /-> c : ℝ  ⊢ ∑ σ, (fun σ => ψ σ / c) σ * (interaction J σ * (fun σ => ψ σ / c) σ + ∑ i, (fun σ => ψ σ / c) (update σ i !σ i)) = (ψ ⬝ᵥ fun σ => interaction J σ * ψ σ + ∑ i, ψ (update σ i !σ i)) / c ^ 2 -/ sring

lemma supersol {V : Spins n → ℝ} {l : ℝ} (h : ∀ ψ, ψ ⬝ᵥ ham V ψ ≤ l * ψ ⬝ᵥ ψ) :
    ∃ ψ : Spins n → ℝ, ∀ σ, 0 < ψ σ ∧ ∑ i, ψ (flp i σ) ≤ (l + 1 - V σ) * ψ σ := by
  let F ψ := (l + 1) * ψ ⬝ᵥ ψ - ψ ⬝ᵥ ham V ψ - 1 ⬝ᵥ ψ
  obtain ⟨ψ, p, m⟩ := ContinuousOn.exists_isMinOn' (f := F) (by unfold F ham; fun_prop) isClosed_Ici (Set.self_mem_Ici (a := 0))
    (mem_cocompact'.2 ⟨_, isCompact_closedBall 0 √((1 : Spins n → ℝ) ⬝ᵥ 1), fun ψ H =>
      mem_closedBall_zero_iff.2 <| (pi_norm_le_iff_of_nonneg pos!).2 fun σ => abs_le_sqrt <| by
        --> ψ : Spins n → ℝ;  H : ψ ∈ {x | (fun x => F 0 ≤ F x) x}ᶜ;  σ : Spins n  ⊢ ψ σ ^ 2 ≤ 1 ⬝ᵥ 1
        have a : ψ σ * ψ σ ≤ ψ ⬝ᵥ ψ := single_le_sum (fun σ _ => mul_self_nonneg (ψ σ)) (mem_univ σ)
        have b := dot_self_nn (ψ - 1)
        --> b : 0 ≤ (ψ - 1) ⬝ᵥ (ψ - 1)
        simp only [sub_dotProduct, dotProduct_sub, dotProduct_comm ψ 1] at b
        --> b : 0 ≤ ψ ⬝ᵥ ψ - 1 ⬝ᵥ ψ - (1 ⬝ᵥ ψ - 1 ⬝ᵥ 1)
        simp [F] at H; linarith [h ψ]⟩ |> mem_inf_of_left)
  --> ψ : Spins n → ℝ;  p : ψ ∈ Set.Ici 0;  m : IsMinOn F (Set.Ici 0) ψ
  refine ⟨ψ, fun σ => ?_⟩
  --> σ : Spins n
  let e : Spins n → ℝ := Pi.single σ 1
  obtain ⟨t, t0, t1⟩ := (ev_pos.and (ev_mul one_half_pos (F e + 1))).exists
  --> t : ℝ;  t0 : 0 < t;  t1 : t * (F e + 1) ≤ 1 / 2
  have : F ψ ≤ F (ψ + t • e) := m (show 0 ≤ ψ + t • e from add_nonneg p (smul_nonneg t0.le (Pi.single_nonneg.2 zero_le_one)))
  have a : ham V (ψ + t • e) = ham V ψ + t • ham V e := by ext; unfold ham; /-> ⊢ V x✝ * (ψ + t • e) x✝ + ∑ i, (ψ + t • e) (flp i x✝) = ((fun σ => V σ * ψ σ + ∑ i, ψ (flp i σ)) + t • fun σ => V σ * e σ + ∑ i, e (flp i σ)) x✝ -/ sring
  simp [F, a, ham_symm V ψ e] at this t1
  --> this : (l + 1) * ψ ⬝ᵥ ψ ≤ (l + 1) * (ψ ⬝ᵥ ψ + t * e ⬝ᵥ ψ + t * (ψ ⬝ᵥ e + t * e ⬝ᵥ e)) - (ψ ⬝ᵥ ham V ψ + t * e ⬝ᵥ ham V ψ + t * (e ⬝ᵥ ham V ψ + t * e ⬝ᵥ ham V e)) - (1 ⬝ᵥ ψ + t * 1 ⬝ᵥ e) + 1 ⬝ᵥ ψ + ψ ⬝ᵥ ham V ψ
  --> t1 : t * ((l + 1) * e ⬝ᵥ e - e ⬝ᵥ ham V e - 1 ⬝ᵥ e + 1) ≤ 2⁻¹
  simp [e] at this t1
  --> this : (l + 1) * ψ ⬝ᵥ ψ ≤ (l + 1) * (ψ ⬝ᵥ ψ + t * ψ σ + t * (ψ σ + t)) - (ψ ⬝ᵥ ham V ψ + t * ham V ψ σ + t * (ham V ψ σ + t * ham V (Pi.single σ 1) σ)) - (1 ⬝ᵥ ψ + t) + 1 ⬝ᵥ ψ + ψ ⬝ᵥ ham V ψ
  --> t1 : t * (l + 1 - ham V (Pi.single σ 1) σ) ≤ 2⁻¹
  have : ham V ψ σ < (l + 1) * ψ σ := by nlinarith
  have q : 0 ≤ ∑ i, ψ (flp i σ) := sum_nonneg fun _ _ => p _
  rw [ham] at this
  --> this : V σ * ψ σ + ∑ i, ψ (flp i σ) < (l + 1) * ψ σ
  exact ⟨(p σ).lt_of_ne' fun e => by simp [e] at this; linarith, pos!⟩

def hop (u : Fin n → ℝ) (σ τ : Spins n) : ℝ := ∏ i, if σ i = τ i then 1 else u i
def hd (σ τ : Spins n) : ℝ := ∑ i, if σ i = τ i then 0 else 1

lemma hd_le (σ τ : Spins n) : hd σ τ ≤ n := (sum_le_card_nsmul _ _ 1 (by grind)).trans (by simp)
lemma hop_zero (σ τ : Spins n) : hop (fun _ => 0) σ τ = if σ = τ then 1 else 0 := by
  simp [hop, prod_boole, funext_iff]
lemma lse_hop {dt : ℝ} (h : 0 < dt) (σ : Spins n) (c : ℝ) (f : Spins n → ℝ) :
    lse (fun τ => ∑ i, jw dt (σ i) (τ i) + c + f τ) = log (∑ τ, hop (fun _ => dt) σ τ * exp (f τ)) + c := by
  simp only [add_right_comm _ c, lse_add]
  --> ⊢ (lse fun a => ∑ i, jw dt (σ i) (a i) + f a) + c = log (∑ τ, hop (fun x => dt) σ τ * rexp (f τ)) + c
  simp [lse, exp_add, exp_sum, hop, jw, apply_ite exp, exp_log h]

lemma hop_upper {ψ : Spins n → ℝ} {σ : Spins n} {a b dt : ℝ} (p : ∀ τ, 0 < ψ τ) (h0 : 0 < dt) (hb : 0 ≤ b) (h1 : dt * b < 1)
    (h : ∀ τ, ∑ i, ψ (flp i τ) ≤ (a + b * hd σ τ) * ψ τ) :
    ∑ τ, hop (fun _ => dt) σ τ * ψ τ ≤ ψ σ * exp (a / (1 - dt * b) * dt) := by
  let B (u : ℝ) := hop (fun _ => u) σ
  let D (u : ℝ) (τ : Spins n) i := (∏ j ∈ univ.erase i, if σ j = τ j then 1 else u) * if σ i = τ i then 0 else 1
  have d u : HasDerivAt (fun u => ∑ τ, B u τ * ψ τ) (∑ τ, (∑ i, D u τ i) * ψ τ) u :=
    .fun_sum fun τ _ => .mul_const (.fun_finsetProd fun i _ => by split_ifs; exacts [hasDerivAt_const .., hasDerivAt_id _]) _
  have := le_gronwallBound_of_liminf_deriv_right_le (a := 0) (b := dt) (δ := ψ σ) (K := a / (1 - dt * b)) (ε := 0)
    (HasDerivAt.continuousOn fun u _ => d u) (fun u _ r hr => (d u).hasDerivWithinAt.liminf_right_slope_le hr)
    (by simp [B, hop_zero]) (fun u ⟨u0, u1⟩ => ?_) dt ⟨h0.le, le_rfl⟩
  --> this : ∑ τ, B dt τ * ψ τ ≤ gronwallBound (ψ σ) (a / (1 - dt * b)) 0 (dt - 0)
  · simpa [gronwallBound_ε0] using this
  --> u : ℝ;  x✝ : u ∈ Set.Ico 0 dt;  u0 : 0 ≤ u;  u1 : u < dt
  --> ⊢ ∑ τ, (∑ i, D u τ i) * ψ τ ≤ a / (1 - dt * b) * ∑ τ, B u τ * ψ τ + 0
  have k τ i : D u τ i ≤ B u (flp i τ) ∧ u * D u τ i = B u τ * if σ i = τ i then 0 else 1 := by
    simp only [D, B, hop, ← prod_erase_mul _ _ (mem_univ i)]
    --> ⊢ (((∏ j ∈ univ.erase i, if σ j = τ j then 1 else u) * if σ i = τ i then 0 else 1) ≤ (∏ i_1 ∈ univ.erase i, if σ i_1 = flp i τ i_1 then 1 else u) * if σ i = flp i τ i then 1 else u) ∧ u * ((∏ j ∈ univ.erase i, if σ j = τ j then 1 else u) * if σ i = τ i then 0 else 1) = ((∏ i ∈ univ.erase i, if σ i = τ i then 1 else u) * if σ i = τ i then 1 else u) * if σ i = τ i then 0 else 1
    nth_rw 2 [prod_congr rfl]; rotate_left
    --> ⊢ ∀ x ∈ univ.erase i, (if σ x = flp i τ x then 1 else u) = ?m.343 x
    · exact fun j h => by rw [flp, update_of_ne (ne_of_mem_erase h)]
    --> ⊢ (… ≤ … * if σ i = flp i τ i then 1 else u) ∧ u * ((∏ j ∈ univ.erase i, if σ j = τ j then 1 else u) * if σ i = τ i then 0 else 1) = …
    simp only [flp, update_self]
    --> ⊢ (… ≤ … * if σ i = !τ i then 1 else u) ∧ … = ((∏ j ∈ univ.erase i, if σ j = τ j then 1 else u) * if σ i = τ i then 1 else u) * if σ i = τ i then 0 else 1
    cases σ i <;> cases τ i <;> simp [mul_comm] <;> positivity
  have : ∑ τ, (∑ i, D u τ i) * ψ τ ≤ a * ∑ τ, B u τ * ψ τ + u * b * ∑ τ, (∑ i, D u τ i) * ψ τ := calc
    _ ≤ ∑ τ, (∑ i, B u (flp i τ)) * ψ τ := by gcongr; /-> τ : Spins n;  a✝ : τ ∈ univ  ⊢ 0 ≤ ψ τ -/ exacts [(p _).le, (k _ _).1]
    _ = ∑ τ, B u τ * ∑ i, ψ (flp i τ) := by
      simp only [sum_mul]; rw [sum_comm]; simp only [sum_flp _ fun a b => B u a * ψ b]; /-> ⊢ ∑ x, ∑ σ, B u σ * ψ (flp x σ) = ∑ τ, B u τ * ∑ i, ψ (flp i τ) -/ sswap
    _ ≤ ∑ τ, B u τ * ((a + b * hd σ τ) * ψ τ) := by gcongr; (unfold B hop; positivity); /-> τ : Spins n;  a✝ : τ ∈ univ  ⊢ ∑ i, ψ (flp i τ) ≤ (a + b * hd σ τ) * ψ τ -/ apply h
    _ = _ := by
      rw [mul_sum, mul_sum, ← sum_add_distrib]; scongr τ
      --> τ : Spins n;  x✝ : τ ∈ univ
      --> ⊢ B u τ * ((a + b * hd σ τ) * ψ τ) = a * (B u τ * ψ τ) + u * b * ((∑ i, D u τ i) * ψ τ)
      have : u * ∑ i, D u τ i = B u τ * hd σ τ := by simp only [mul_sum, k, hd]
      linear_combination -b * ψ τ * this
  have q : 0 ≤ b * ∑ τ, (∑ i, D u τ i) * ψ τ := mul_nonneg hb (sum_nonneg fun τ _ => mul_nonneg pos! (p τ).le)
  rw [add_zero, div_mul_eq_mul_div, le_div_iff₀ pos!]; /-> ⊢ (∑ τ, (∑ i, D u τ i) * ψ τ) * (1 - dt * b) ≤ a * ∑ τ, B u τ * ψ τ -/ nlinarith

lemma two_point {dt e r : ℝ} (h0 : 0 < dt) (e0 : 0 < e) (e1 : e ≤ 1) (h1 : dt ≤ e ^ 2) (r0 : 0 < r) (a b : ℝ) :
    dt * (2 * a * b - 2 * e * (a ^ 2 + b ^ 2)) ≤ a ^ 2 * log (1 + dt * r) + b ^ 2 * log (1 + dt * r⁻¹) := by
  have k r (r0 : 0 < r) : dt * ((1 - e) * min r e⁻¹) ≤ log (1 + dt * r) := by
    have p : 0 < dt * min r e⁻¹ := pos!
    have : dt * min r e⁻¹ ≤ e := by grw [min_le_right, h1]; field_simp; /-> ⊢ 1 ≤ 1 -/ rfl
    trans log (1 + dt * min r e⁻¹)
    --> ⊢ dt * ((1 - e) * min r e⁻¹) ≤ log (1 + dt * min r e⁻¹)
    · grw [← le_log_one_add_of_nonneg p.le, le_div_iff₀ pos!]; /-> ⊢ dt * ((1 - e) * min r e⁻¹) * (dt * min r e⁻¹ + 2) ≤ 2 * (dt * min r e⁻¹) -/ nlinarith [mul_pos (mul_pos p p) e0]
    --> ⊢ log (1 + dt * min r e⁻¹) ≤ log (1 + dt * r)
    · gcongr; /-> ⊢ min r e⁻¹ ≤ r -/ simp
  have am (r : ℝ) (r0 : 0 < r) : 2 * a * b ≤ r * a ^ 2 + r⁻¹ * b ^ 2 := two_mul_le_add_mul_sq r0
  have : 2 * a * b - e * (a ^ 2 + b ^ 2) ≤ a ^ 2 * min r e⁻¹ + b ^ 2 * min r⁻¹ e⁻¹ := by
    have := am e⁻¹ pos!
    --> this : 2 * a * b ≤ e⁻¹ * a ^ 2 + e⁻¹⁻¹ * b ^ 2
    rw [inv_inv] at this
    --> this : 2 * a * b ≤ e⁻¹ * a ^ 2 + e * b ^ 2
    rcases min_choice r e⁻¹ with h | h <;> rcases min_choice r⁻¹ e⁻¹ with h' | h' <;> rw [h, h'] <;>
      nlinarith [am r r0, am e e0, inv_pos.2 r0, inv_pos.2 e0]
  grw [← k r r0, ← k r⁻¹ pos!]
  --> ⊢ … ≤ a ^ 2 * (dt * ((1 - e) * min r e⁻¹)) + b ^ 2 * (dt * ((1 - e) * min r⁻¹ e⁻¹))
  have e2 : 0 ≤ 1 - e := pos!
  linear_combination dt * (1 - e) * this + (pos! : 0 ≤ dt * e * ((a - b) ^ 2 + e * (a ^ 2 + b ^ 2)))

lemma hop_lower {ψ u : Spins n → ℝ} {dt e : ℝ} (h0 : 0 < dt) (e0 : 0 < e) (e1 : e ≤ 1) (h1 : dt ≤ e ^ 2)
    (hψ : ψ ⬝ᵥ ψ = 1) (p : ∀ σ, 0 < u σ) : ∑ σ, ψ σ * ψ σ * log (u σ) + ∑ i, dt * (∑ σ, ψ σ * ψ (flp i σ) - 2 * e) ≤
      ∑ σ, ψ σ * ψ σ * log (∑ τ, hop (fun _ => dt) σ τ * u τ) := by
  let v (S : Finset (Fin n)) σ := ∑ τ, hop (fun i => if i ∈ S then dt else 0) σ τ * u τ
  suffices ∀ S, (∀ σ, 0 < v S σ) ∧ ∑ σ, ψ σ * ψ σ * log (u σ) + ∑ i ∈ S, dt * (∑ σ, ψ σ * ψ (flp i σ) - 2 * e) ≤
      ∑ σ, ψ σ * ψ σ * log (v S σ) by simpa [v] using (this univ).2
  intro S
  --> S : Finset (Fin n)
  induction S using Finset.induction with
  --> ⊢ (∀ (σ : Spins n), 0 < v ∅ σ) ∧ ∑ σ, ψ σ * ψ σ * log (u σ) + ∑ i ∈ ∅, … ≤ ∑ σ, ψ σ * ψ σ * log (v ∅ σ)
  | empty => simp [v, hop_zero, p]
  | insert i S hi ih =>
    --> i : Fin n;  hi : i ∉ S
    --> ih : (∀ (σ : Spins n), 0 < v S σ) ∧ ∑ σ, ψ σ * ψ σ * log (u σ) + ∑ i ∈ S, dt * (∑ σ, ψ σ * ψ (flp i σ) - 2 * e) ≤ ∑ σ, ψ σ * ψ σ * log (v S σ)
    --> ⊢ (∀ (σ : Spins n), 0 < v (insert i S) σ) ∧ ∑ σ, ψ σ * ψ σ * log (u σ) + ∑ i ∈ insert i S, … ≤ ∑ σ, ψ σ * ψ σ * log (v (insert i S) σ)
    have k σ : v (insert i S) σ = v S σ * (1 + dt * (v S (flp i σ) / v S σ)) := by
      field_simp [(ih.1 σ).ne']
      --> ⊢ v (insert i S) σ = v S σ + dt * v S (flp i σ)
      simp only [v, mul_sum, ← sum_add_distrib]; scongr τ
      --> τ : Spins n;  x✝ : τ ∈ univ
      --> ⊢ hop (fun i_1 => if i_1 ∈ insert i S then dt else 0) σ τ * u τ = hop (fun i => if i ∈ S then dt else 0) σ τ * u τ + dt * (hop (fun i => if i ∈ S then dt else 0) (flp i σ) τ * u τ)
      rw [← mul_assoc, ← add_mul, mul_comm dt]; congr 1
      --> ⊢ hop (fun i_1 => if i_1 ∈ insert i S then dt else 0) σ τ = hop (fun i => if i ∈ S then dt else 0) σ τ + hop (fun i => if i ∈ S then dt else 0) (flp i σ) τ * dt
      simp +contextual only [hop, ← prod_erase_mul _ _ (mem_univ i), mem_insert, flp, update_apply,
        @ne_of_mem_erase _ _ univ i, false_or, if_false, true_or, if_true, hi, mul_assoc, ← mul_add]
      --> ⊢ ((∏ x ∈ univ.erase i, if σ x = τ x then 1 else if x ∈ S then dt else 0) * if σ i = τ i then 1 else dt) = (∏ x ∈ univ.erase i, if σ x = τ x then 1 else if x ∈ S then dt else 0) * ((if σ i = τ i then 1 else 0) + (if (!σ i) = τ i then 1 else 0) * dt)
      congr 1; /-> ⊢ (if σ i = τ i then 1 else dt) = (if σ i = τ i then 1 else 0) + (if (!σ i) = τ i then 1 else 0) * dt -/ cases σ i <;> cases τ i <;> simp
    have r σ := div_pos (ih.1 (flp i σ)) (ih.1 σ)
    --> r : ∀ (σ : Spins n), 0 < v S (flp i σ) / v S σ
    have q σ : 0 < 1 + dt * (v S (flp i σ) / v S σ) := by have := r σ; /-> this : 0 < v S (flp i σ) / v S σ -/ positivity
    simp only [k, log_mul (ih.1 _).ne' (q _).ne', sum_insert hi]
    --> ⊢ (∀ (σ : Spins n), 0 < v S σ * (1 + dt * (v S (flp i σ) / v S σ))) ∧ ∑ σ, ψ σ * ψ σ * log (u σ) + (… + ∑ i ∈ S, dt * (∑ σ, ψ σ * ψ (flp i σ) - 2 * e)) ≤ ∑ x, ψ x * ψ x * (log (v S x) + log (1 + dt * (v S (flp i x) / v S x)))
    refine ⟨fun σ => mul_pos (ih.1 σ) (q σ), ?_⟩
    --> ⊢ ∑ σ, ψ σ * ψ σ * log (u σ) + (dt * (∑ σ, ψ σ * ψ (flp i σ) - 2 * e) + ∑ i ∈ S, dt * (∑ σ, ψ σ * ψ (flp i σ) - 2 * e)) ≤ ∑ x, ψ x * ψ x * (log (v S x) + log (1 + dt * (v S (flp i x) / v S x)))
    have a := sum_le_sum (s := univ) fun σ _ => two_point h0 e0 e1 h1 (r σ) (ψ σ) (ψ (flp i σ))
    --> a : ∑ i_1, dt * (2 * ψ i_1 * ψ (flp i i_1) - 2 * e * (ψ i_1 ^ 2 + ψ (flp i i_1) ^ 2)) ≤ ∑ i_1, (ψ i_1 ^ 2 * log (1 + dt * (v S (flp i i_1) / v S i_1)) + ψ (flp i i_1) ^ 2 * log (1 + dt * (v S (flp i i_1) / v S i_1)⁻¹))
    have b := sum_flp i fun a b => ψ a ^ 2 * (log (1 + dt * (v S b / v S a)) + 2 * e * dt)
    --> b : ∑ σ, ψ (flp i σ) ^ 2 * (log (1 + dt * (v S σ / v S (flp i σ))) + 2 * e * dt) = ∑ σ, ψ σ ^ 2 * (log (1 + dt * (v S (flp i σ) / v S σ)) + 2 * e * dt)
    have c := ih.2
    --> c : ∑ σ, ψ σ * ψ σ * log (u σ) + ∑ i ∈ S, dt * (∑ σ, ψ σ * ψ (flp i σ) - 2 * e) ≤ ∑ σ, ψ σ * ψ σ * log (v S σ)
    rw [dotProduct] at hψ
    --> hψ : ∑ i, ψ i * ψ i = 1
    slin [inv_div, hψ] at a b c ⊢; linarith

theorem trotter (J : Fin n → Fin n → Bool) {dt e Ω : ℝ} (h0 : 0 < dt) (e0 : 0 < e) (e1 : e ≤ 1 / 2) (h1 : dt ≤ e ^ 2)
    (h : ∀ σ τ, interaction J σ - interaction J τ ≤ Ω + e⁻¹ * hd σ τ) :
    |lse (fun σ : Fin n → Pth N => ∑ i, lw dt (σ i) + dt * ∑ t, interaction J (σ · t)) - bet dt N * best J| ≤
      bet dt N * (2 + 4 * Ω + n * (2 * e + 2 * dt / e ^ 2)) + n * (log 2 + |log dt| + e) := by
  obtain ⟨⟨φ, φ1, φ2⟩, hl⟩ := best_spec J
  --> hl : ∀ (ψ : Spins n → ℝ), ψ ⬝ᵥ ham (interaction J) ψ ≤ best J * ψ ⬝ᵥ ψ;  φ : Spins n → ℝ
  --> φ1 : φ ⬝ᵥ φ = 1;  φ2 : φ ⬝ᵥ ham (interaction J) φ = best J
  generalize interaction J = V, best J = l at *
  --> V : Spins n → ℝ;  l : ℝ;  h : ∀ (σ τ : Spins n), V σ - V τ ≤ Ω + e⁻¹ * hd σ τ
  --> hl : ∀ (ψ : Spins n → ℝ), ψ ⬝ᵥ ham V ψ ≤ l * ψ ⬝ᵥ ψ;  φ2 : φ ⬝ᵥ ham V φ = l
  --> ⊢ |(lse fun σ => ∑ i, lw dt (σ i) + dt * ∑ t, V fun x => σ x t) - bet dt N * l| ≤ …
  let w (σ τ : Spins n) := ∑ i, jw dt (σ i) (τ i) + dt * V σ
  rw [← lse_equiv (Equiv.piComm _), show (fun b => _) = fun σ : Tm N → Spins n => ∑ t, w (σ (t - 1)) (σ t) from by
    --> ⊢ (fun b => ∑ i, lw dt ((Equiv.piComm fun a b => Bool) b i) + dt * ∑ t, V fun x => (Equiv.piComm fun a b => Bool) b x t) = fun σ => ∑ t, w (σ (t - 1)) (σ t)
    ext σ; simp only [w, lw, sum_add_distrib, mul_sum]; rw [sum_comm, ← sum_shift (fun t => dt * V (σ (t - 1))) 1]; simp only [add_sub_cancel_right]; /-> σ : Tm N → Spins n  ⊢ (∑ y, ∑ x, jw dt ((Equiv.piComm fun a b => Bool) σ x (y - 1)) ((Equiv.piComm fun a b => Bool) σ x y) + ∑ i, dt * V fun x => (Equiv.piComm fun a b => Bool) σ x i) = ∑ x, ∑ i, jw dt (σ (x - 1) i) (σ x i) + ∑ x, dt * V (σ x) -/ rfl]
  --> ⊢ |(lse fun σ => ∑ t, w (σ (t - 1)) (σ t)) - bet dt N * l| ≤ …
  have T x := tot_eq (N := N) (fun _ a => a) w x
  --> T : ∀ (x : Spins n), tot (fun x a => a) w (2 * N + 1) x = lse fun σ => ∑ t ∈ range (2 * N + 1), w (run (fun x a => a) x (fun x => σ ↑x) t) (σ ↑t)
  simp only [fun x σ => sum_open (N := N) w σ (run (fun _ a => a) x (σ ·)) fun _ => rfl, run] at T
  --> T : ∀ (x : Spins n), tot (fun x a => a) w (2 * N + 1) x = lse fun σ => ∑ t, w (σ (t - 1)) (σ t) + (w x (σ 0) - w (σ (-1)) (σ 0))
  have Ω0 : 0 ≤ Ω := by simpa [hd] using h default default
  have osc σ τ : V σ - V τ ≤ Ω + e⁻¹ * n := by grw [h, hd_le]
  have pr : IsPr fun σ => φ σ * φ σ := ⟨fun _ => mul_self_nonneg _, φ1⟩
  have de : dt * e⁻¹ ≤ e := by grw [h1]; field_simp; rfl
  rw [ham_dot] at φ2
  --> φ2 : ∑ σ, V σ * φ σ * φ σ + ∑ i, ∑ σ, φ σ * φ (flp i σ) = l
  rw [abs_le, bet]; constructor
  --> ⊢ -((2 * ↑N + 1) * dt * … + ↑n * (log 2 + |log dt| + e)) ≤ (lse fun σ => ∑ t, w (σ (t - 1)) (σ t)) - (2 * ↑N + 1) * dt * l
  · have this k : k * (dt * (l - 2 * e * n)) ≤ ∑ σ, φ σ * φ σ * tot (fun _ a => a) w (k : ℕ) σ := by
      induction k with
      --> ⊢ ↑0 * (dt * (l - 2 * e * ↑n)) ≤ ∑ σ, φ σ * φ σ * tot (fun x a => a) w 0 σ
      | zero => simp [tot]
      | succ k ih =>
        --> ih : ↑k * (dt * (l - 2 * e * ↑n)) ≤ ∑ σ, φ σ * φ σ * tot (fun x a => a) w k σ
        --> ⊢ ↑(k + 1) * (dt * (l - 2 * e * ↑n)) ≤ ∑ σ, φ σ * φ σ * tot (fun x a => a) w (k + 1) σ
        have := hop_lower h0 e0 pos! h1 φ1 fun σ => exp_pos (tot (fun _ a => a) w k σ)
        --> this : ∑ σ, φ σ * φ σ * log (rexp (tot (fun x a => a) w k σ)) + ∑ i, dt * (∑ σ, φ σ * φ (flp i σ) - 2 * e) ≤ ∑ σ, φ σ * φ σ * log (∑ τ, hop (fun x => dt) σ τ * rexp (tot (fun x a => a) w k τ))
        simp only [tot, w, lse_hop h0, log_exp, ← φ2] at this ih ⊢
        --> this : ∑ x, φ x * φ x * tot (fun x a => a) (fun σ τ => ∑ i, jw dt (σ i) (τ i) + dt * V σ) k x + … ≤ ∑ x, φ x * φ x * log (∑ x_1, hop (fun x => dt) x x_1 * rexp (tot (fun x a => a) (fun σ τ => ∑ i, jw dt (σ i) (τ i) + dt * V σ) k x_1))
        --> ih : ↑k * (dt * (∑ σ, V σ * φ σ * φ σ + ∑ i, ∑ σ, φ σ * φ (flp i σ) - 2 * e * ↑n)) ≤ ∑ x, φ x * φ x * tot (fun x a => a) (fun σ τ => ∑ i, jw dt (σ i) (τ i) + dt * V σ) k x
        --> ⊢ ↑(k + 1) * (dt * (∑ σ, V σ * φ σ * φ σ + ∑ i, ∑ σ, φ σ * φ (flp i σ) - 2 * e * ↑n)) ≤ ∑ x, φ x * φ x * (log (∑ τ, hop (fun x => dt) x τ * rexp (tot (fun x a => a) (fun σ τ => ∑ i, jw dt (σ i) (τ i) + dt * V σ) k τ)) + dt * V x)
        slin at this ih ⊢; push_cast; /-> this : … + (dt * -1 * (2 * e) * ↑n + dt * ∑ i, ∑ σ, φ σ * φ (flp i σ)) ≤ ∑ x, φ x * φ x * log (∑ x_1, … * hop (fun x => dt) x x_1);  ih : ↑k * (dt * (∑ σ, φ σ * φ σ * V σ + ∑ i, ∑ σ, φ σ * φ (flp i σ) - 2 * e * ↑n)) ≤ …  ⊢ (↑k + 1) * (dt * (∑ σ, φ σ * φ σ * V σ + ∑ i, ∑ σ, φ σ * φ (flp i σ) - 2 * e * ↑n)) ≤ dt * ∑ σ, φ σ * φ σ * V σ + ∑ x, φ x * φ x * log (∑ τ, … * hop (fun x => dt) x τ) -/ linarith
    --> this : ∀ (k : ℕ), ↑k * (dt * (l - 2 * e * ↑n)) ≤ ∑ σ, φ σ * φ σ * tot (fun x a => a) w k σ
    have a x y τ : w x τ - w y τ ≤ n * |log dt| + dt * Ω + e * n := by
      have := sum_le_card_nsmul univ (fun i => jw dt (x i) (τ i) - jw dt (y i) (τ i)) |log dt| fun i _ => by
        --> i : Fin n;  x✝ : i ∈ univ  ⊢ jw dt (x i) (τ i) - jw dt (y i) (τ i) ≤ |log dt|
        unfold jw; /-> ⊢ ((if x i = τ i then 0 else log dt) - if y i = τ i then 0 else log dt) ≤ |log dt| -/ split_ifs <;> simp [le_abs_self, neg_le_abs]
      --> this : ∑ i, (jw dt (x i) (τ i) - jw dt (y i) (τ i)) ≤ #univ • |log dt|
      simp at this; /-> this : ∑ x_1, jw dt (x x_1) (τ x_1) ≤ ↑n * |log dt| + ∑ x, jw dt (y x) (τ x) -/ linear_combination this + dt * osc x y + (n : ℝ) * de
    have := (this _).trans (pr.le fun x => (T x).trans_le (lse_le_add fun σ => add_le_add le_rfl (a ..)))
    --> this : ↑(2 * N + 1) * (dt * (l - 2 * e * ↑n)) ≤ (lse fun σ => ∑ t, w (σ (t - 1)) (σ t)) + (↑n * |log dt| + dt * Ω + e * ↑n)
    push_cast at this
    --> this : (2 * ↑N + 1) * (dt * (l - 2 * e * ↑n)) ≤ …
    linear_combination this + (pos! : 0 ≤ (2 * N + 1) * dt * (2 + 3 * Ω + n * (2 * dt / e ^ 2)) + n * log 2 + 2 * N * dt * Ω)
  --> ⊢ … - (2 * ↑N + 1) * dt * l ≤ (2 * ↑N + 1) * dt * … + ↑n * (log 2 + |log dt| + e)
  obtain ⟨ψ, hψ⟩ := supersol hl
  --> ψ : Spins n → ℝ;  hψ : ∀ (σ : Spins n), 0 < ψ σ ∧ ∑ i, ψ (flp i σ) ≤ (l + 1 - V σ) * ψ σ
  have p σ := (hψ σ).1
  --> p : ∀ (σ : Spins n), 0 < ψ σ
  have lV σ : l - V σ ≤ Ω + e⁻¹ * n + n := by
    have a := pr.le (osc · σ)
    --> a : ∑ a, φ a * φ a * (V a - V σ) ≤ Ω + e⁻¹ * ↑n
    have b := sum_le_card_nsmul univ (fun i => ∑ σ, φ σ * φ (flp i σ)) 1 fun i _ => by
      --> i : Fin n;  x✝ : i ∈ univ  ⊢ ∑ σ, φ σ * φ (flp i σ) ≤ 1
      have := sum_nonneg (s := univ) fun σ _ => sq_nonneg (φ σ - φ (flp i σ))
      --> this : 0 ≤ ∑ i_1, (φ i_1 - φ (flp i i_1)) ^ 2
      slin [sum_flp i fun a _ => φ a * φ a, pr.one] at this; /-> this : 0 ≤ -1 * -1 * 1 + (-1 * ∑ i_1, φ i_1 * φ (flp i i_1) + (-1 * ∑ i_1, φ i_1 * φ (flp i i_1) + 1)) -/ linarith
    --> b : ∑ i, ∑ σ, φ σ * φ (flp i σ) ≤ #univ • 1
    slin [pr.one, nsmul_eq_mul] at a b φ2; /-> a : -1 * V σ * 1 + ∑ a, φ a * φ a * V a ≤ Ω + e⁻¹ * ↑n;  b : ∑ i, ∑ σ, φ σ * φ (flp i σ) ≤ ↑n * 1;  φ2 : ∑ σ, φ σ * φ σ * V σ + ∑ i, ∑ σ, φ σ * φ (flp i σ) = l -/ linarith
  set c := dt * (l + (2 + 4 * Ω + n * (2 * e + 2 * dt / e ^ 2)))
  have st σ : lse (fun τ => w σ τ + log (ψ τ)) ≤ log (ψ σ) + c := by
    simp only [w, lse_hop h0, exp_log (p _)]
    --> ⊢ log (∑ x, hop (fun x => dt) σ x * ψ x) + dt * V σ ≤ log (ψ σ) + c
    have : 0 < ∑ τ, hop (fun _ => dt) σ τ * ψ τ := sum_pos (fun τ _ => mul_pos (by unfold hop; positivity) (p τ)) univ_nonempty
    --> this : 0 < ∑ τ, hop (fun x => dt) σ τ * ψ τ
    have q : (l + 1 - V σ + Ω) / (1 - dt * e⁻¹) ≤ l - V σ + (2 + 4 * Ω + n * (2 * e + 2 * dt / e ^ 2)) := by
      rw [div_le_iff₀ pos!]
      --> ⊢ l + 1 - V σ + Ω ≤ (l - V σ + (2 + 4 * Ω + ↑n * (2 * e + 2 * dt / e ^ 2))) * (1 - dt * e⁻¹)
      linear_combination dt * e⁻¹ * lV σ + (2 + 5 * Ω + n * (2 * e + 2 * dt / e ^ 2)) * de.trans e1 + (n : ℝ) * de + Ω0 / 2
    grw [hop_upper (a := l + 1 - V σ + Ω) (b := e⁻¹) p h0 pos! pos! fun τ => by nlinarith [hψ τ, h σ τ],
      log_mul (p _).ne' pos!, log_exp, q]
    --> ⊢ log (ψ σ) + (l - V σ + (2 + 4 * Ω + ↑n * (2 * e + 2 * dt / e ^ 2))) * dt + dt * V σ ≤ log (ψ σ) + c
    linarith
  let w' σ τ := w σ τ + log (ψ τ) + -log (ψ σ)
  have := lse_le fun x => tot_le (nx := fun _ a => a) (w := w') (P := fun _ => True) (f := 0) (c := c) (C := 0) (by simp) (by simp)
    (fun σ _ => by simp only [w', Pi.zero_apply, lse_add]; linarith [st σ]) (2 * N + 1) x trivial |>.trans_eq
      (c := (2 * N + 1) * c) (by simp)
  --> this : lse (tot (fun x a => a) w' (2 * N + 1)) ≤ log ↑(Fintype.card (Spins n)) + (2 * ↑N + 1) * c
  rw [funext (tot_eq (N := N) _ w')] at this
  --> this : (lse fun x => lse fun σ => ∑ t ∈ range (2 * N + 1), w' (run (fun x a => a) x (fun x => σ ↑x) t) (σ ↑t)) ≤ …
  rw [lse_comm] at this
  --> this : (lse fun b => lse fun x => ∑ t ∈ range (2 * N + 1), w' (run (fun x a => a) x (fun x => b ↑x) t) (b ↑t)) ≤ …
  replace := (lse_mono (x := fun σ : Tm N → _ => ∑ t, w (σ (t - 1)) (σ t)) fun σ => le_trans ?_ (le_lse _ (σ (-1)))).trans this
  --> this : (lse fun σ => ∑ t, w (σ (t - 1)) (σ t)) ≤ log ↑(Fintype.card (Spins n)) + (2 * ↑N + 1) * c
  · simp at this; /-> this : (lse fun σ => ∑ t, w (σ (t - 1)) (σ t)) ≤ ↑n * log 2 + (2 * ↑N + 1) * c -/ linear_combination this + (pos! : 0 ≤ n * (|log dt| + e))
  --> σ : Tm N → Spins n
  --> ⊢ ∑ t, w (σ (t - 1)) (σ t) ≤ ∑ t ∈ range (2 * N + 1), w' (run (fun x a => a) (σ (-1)) (fun x => σ ↑x) t) (σ ↑t)
  rw [sum_open w' σ _ fun _ => rfl]
  --> ⊢ ∑ t, w (σ (t - 1)) (σ t) ≤ ∑ t, w' (σ (t - 1)) (σ t) + (w' (run (fun x a => a) (σ (-1)) (fun x => σ ↑x) 0) (σ 0) - w' (σ (-1)) (σ 0))
  simp [run, w', sum_add_distrib, sub_eq_add_neg _ (1 : Tm N), sum_shift fun t => log (ψ (σ t))]

end QSK
end
end

section -- Q.Model

set_option autoImplicit false set_option maxHeartbeats 300000
noncomputable section
namespace QSK
open MeasureTheory ProbabilityTheory Real Finset Filter Matrix Topology
open Problem

variable {n N : ℕ}

def ft0 (σ : Spins n) (p : Fin n × Fin n) : ℝ := (if p.1 < p.2 then 1 else 0) / √n * (sg (σ p.1) * sg (σ p.2))
def toJ (g : Fin n × Fin n → ℝ) (i j : Fin n) : Bool := bit (g (i, j))

lemma interaction_eq (g : Fin n × Fin n → ℝ) (σ : Spins n) :
    interaction (toJ g) σ = ft0 σ ⬝ᵥ fun p => sg (bit (g p)) := by
  simp only [interaction, dotProduct, Fintype.sum_prod_type_right, sum_div, ← filter_gt_eq_Iio, sum_filter,
    show Problem.sign = sg from rfl, ft0, toJ]
  --> ⊢ ∑ x, ∑ i, (if i < x then sg (bit (g (i, x))) * sg (σ i) * sg (σ x) else 0) / √↑n = ∑ x, ∑ x_1, (if x_1 < x then 1 else 0) / √↑n * (sg (σ x_1) * sg (σ x)) * sg (bit (g (x_1, x)))
  scongr j i; /-> j : Fin n;  x✝¹ : j ∈ univ;  i : Fin n;  x✝ : i ∈ univ  ⊢ (if i < j then sg (bit (g (i, j))) * sg (σ i) * sg (σ j) else 0) / √↑n = (if i < j then 1 else 0) / √↑n * (sg (σ i) * sg (σ j)) * sg (bit (g (i, j))) -/ split_ifs <;> ring

lemma rad_exp {ι : Type*} [Fintype ι] (v : ι → ℝ) :
    ∫ g, exp (v ⬝ᵥ fun p => sg (bit (g p))) ∂gm ι ≤ exp (v ⬝ᵥ v / 2) := by
  simp only [dotProduct, sum_div, exp_sum]
  --> ⊢ ∫ (g : ι → ℝ), ∏ x, rexp (v x * sg (bit (g x))) ∂gm ι ≤ ∏ x, rexp (v x * v x / 2)
  rw [integral_fintype_prod_eq_prod fun i x => exp (v i * sg (bit x))]
  --> ⊢ ∏ i, ∫ (x : ℝ), rexp (v i * sg (bit x)) ∂g1 ≤ ∏ x, rexp (v x * v x / 2)
  gcongr with i
  --> i : ι;  a✝ : i ∈ univ  ⊢ ∫ (x : ℝ), rexp (v i * sg (bit x)) ∂g1 ≤ rexp (v i * v i / 2)
  rw [g1_bit fun b => exp (v i * sg b)]
  --> ⊢ (rexp (v i * sg true) + rexp (v i * sg false)) / 2 ≤ rexp (v i * v i / 2)
  simpa [cosh_eq, sq] using cosh_le_exp_half_sq (v i)

lemma modulus (n : ℕ) {e : ℝ} (e0 : 0 < e) : ∃ Ω : (Fin n × Fin n → ℝ) → ℝ, Lin Ω ∧ ∫ g, Ω g ∂gm _ ≤ 8 * e * n * log 2 ∧
    ∀ g σ τ, interaction (toJ g) σ - interaction (toJ g) τ ≤ Ω g + e⁻¹ * hd σ τ := by
  refine ⟨fun g => 4 * e * lse fun a : Spins n × Spins n =>
    ((4 * e)⁻¹ • (ft0 a.1 - ft0 a.2)) ⬝ᵥ (fun p => sg (bit (g p))) - hd a.1 a.2 / (4 * e ^ 2), by tame, ?_, fun g σ τ => ?_⟩
  --> ⊢ ∫ (g : Fin n × Fin n → ℝ), (fun g => 4 * e * lse fun a => ((4 * e)⁻¹ • (ft0 a.1 - ft0 a.2) ⬝ᵥ fun p => sg (bit (g p))) - hd a.1 a.2 / (4 * e ^ 2)) g ∂gm (Fin n × Fin n) ≤ 8 * e * ↑n * log 2
  · grw [integral_const_mul, anneal_lse (c := 0) fun a => ?_]
    --> ⊢ 4 * e * lse 0 ≤ 8 * e * ↑n * log 2
    · simp [lse, log_mul]; /-> ⊢ 4 * e * (↑n * log 2 + ↑n * log 2) ≤ 8 * e * ↑n * log 2 -/ linarith
    --> a : Spins n × Spins n
    --> ⊢ ∫ (x : Fin n × Fin n → ℝ), rexp (((4 * e)⁻¹ • (ft0 a.1 - ft0 a.2) ⬝ᵥ fun p => sg (bit (x p))) - hd a.1 a.2 / (4 * e ^ 2)) ∂gm (Fin n × Fin n) ≤ rexp (0 a)
    simp only [exp_sub, integral_div]
    --> ⊢ (∫ (a_1 : Fin n × Fin n → ℝ), rexp ((4 * e)⁻¹ • (ft0 a.1 - ft0 a.2) ⬝ᵥ fun p => sg (bit (a_1 p))) ∂gm (Fin n × Fin n)) / rexp (hd a.1 a.2 / (4 * e ^ 2)) ≤ rexp (0 a)
    grw [rad_exp, ← exp_sub]
    --> ⊢ rexp ((4 * e)⁻¹ • (ft0 a.1 - ft0 a.2) ⬝ᵥ (4 * e)⁻¹ • (ft0 a.1 - ft0 a.2) / 2 - hd a.1 a.2 / (4 * e ^ 2)) ≤ rexp (0 a)
    have : (ft0 a.1 - ft0 a.2) ⬝ᵥ (ft0 a.1 - ft0 a.2) ≤ ∑ i, ∑ j,
        4 / √n ^ 2 * ((if a.1 i = a.2 i then 0 else 1) + if a.1 j = a.2 j then 0 else 1) := by
      simp only [dotProduct, Fintype.sum_prod_type, Pi.sub_apply, ft0]
      --> ⊢ ∑ x, ∑ x_1, ((if x < x_1 then 1 else 0) / √↑n * (sg (a.1 x) * sg (a.1 x_1)) - (if x < x_1 then 1 else 0) / √↑n * (sg (a.2 x) * sg (a.2 x_1))) * ((if x < x_1 then 1 else 0) / √↑n * (sg (a.1 x) * sg (a.1 x_1)) - (if x < x_1 then 1 else 0) / √↑n * (sg (a.2 x) * sg (a.2 x_1))) ≤ …
      gcongr 2 with i _ j; generalize √n = c
      --> i : Fin n;  a✝¹ : i ∈ univ;  j : Fin n;  a✝ : j ∈ univ;  c : ℝ
      --> ⊢ ((if i < j then 1 else 0) / c * (sg (a.1 i) * sg (a.1 j)) - (if i < j then 1 else 0) / c * (sg (a.2 i) * sg (a.2 j))) * ((if i < j then 1 else 0) / c * (sg (a.1 i) * sg (a.1 j)) - (if i < j then 1 else 0) / c * (sg (a.2 i) * sg (a.2 j))) ≤ 4 / c ^ 2 * …
      by_cases h : i < j; swap
      --> h : ¬i < j
      · simp only [h, if_false, zero_div, zero_mul, sub_zero]; /-> ⊢ 0 ≤ 4 / c ^ 2 * ((if a.1 i = a.2 i then 0 else 1) + if a.1 j = a.2 j then 0 else 1) -/ positivity
      --> h : i < j
      cases a.1 i <;> cases a.1 j <;> cases a.2 i <;> cases a.2 j <;> simp [h] <;> ring_nf <;> first | rfl | positivity
    simp only [smul_dotProduct, dotProduct_smul, smul_eq_mul]
    --> ⊢ rexp ((4 * e)⁻¹ * ((4 * e)⁻¹ * (ft0 a.1 - ft0 a.2) ⬝ᵥ (ft0 a.1 - ft0 a.2)) / 2 - hd a.1 a.2 / (4 * e ^ 2)) ≤ rexp (0 a)
    grw [this]; slin [hd, sq_sqrt n.cast_nonneg, Pi.zero_apply]
    --> ⊢ rexp ((4 * e)⁻¹ * ((4 * e)⁻¹ * (0 * ↑n + ((4 / ↑n * ↑n * ∑ x, if a.1 x = a.2 x then 0 else 1) + (4 / ↑n * ∑ x, if a.1 x = a.2 x then 0 else 1) * ↑n))) / 2 - (∑ x, if a.1 x = a.2 x then 0 else 1) / (4 * e ^ 2)) ≤ rexp 0
    rcases eq_or_ne n 0 with rfl | h
    --> a : Spins 0 × Spins 0;  this : … ≤ ∑ i, ∑ j, 4 / √↑0 ^ 2 * …
    --> ⊢ rexp ((4 * e)⁻¹ * ((4 * e)⁻¹ * (0 * ↑0 + ((4 / ↑0 * ↑0 * ∑ x, if a.1 x = a.2 x then 0 else 1) + (4 / ↑0 * ∑ x, if a.1 x = a.2 x then 0 else 1) * ↑0))) / 2 - …) ≤ rexp 0
    · simp
    --> h : n ≠ 0
    field_simp; ring_nf; /-> ⊢ rexp 0 ≤ rexp 0 -/ rfl
  --> g : Fin n × Fin n → ℝ;  σ τ : Spins n
  --> ⊢ … ≤ (fun g => 4 * e * lse fun a => ((4 * e)⁻¹ • (ft0 a.1 - ft0 a.2) ⬝ᵥ fun p => sg (bit (g p))) - hd a.1 a.2 / (4 * e ^ 2)) g + e⁻¹ * hd σ τ
  · dsimp only; grw [← le_lse _ (σ, τ)]; simp [interaction_eq]; field_simp; /-> ⊢ (ft0 σ ⬝ᵥ fun p => sg (bit (g p))) * e ≤ e * ((ft0 σ ⬝ᵥ fun p => sg (bit (g p))) - ft0 τ ⬝ᵥ fun p => sg (bit (g p))) - hd σ τ + hd σ τ + e * ft0 τ ⬝ᵥ fun p => sg (bit (g p)) -/ linarith

@[simp] lemma sv_self (σ : Pth N) : sv σ ⬝ᵥ sv σ = 2 * N + 1 := by simp [dotProduct, sv]

lemma fe_eq (dt : ℝ) : fe dt N n = FE (fun σ : Fin n → Pth N => ∑ i, lw dt (σ i)) fun σ => dt • ∑ t, ft0 (σ · t) := by
  have (σ τ : Fin n → Pth N) : ft (fun i => sv (σ i)) ⬝ᵥ ft (fun i => sv (τ i)) =
      (∑ t, ft0 (σ · t)) ⬝ᵥ (∑ t, ft0 (τ · t)) + ∑ p : Fin n × Fin n, if p.1 = p.2 then (2 * N + 1 : ℝ) ^ 2 / (2 * n) else 0 := by
    rw [← add_halves ((∑ t, _) ⬝ᵥ _), dotProduct, dotProduct]
    --> ⊢ ∑ i, ft (fun i => sv (σ i)) i * ft (fun i => sv (τ i)) i = (∑ i, (∑ t, ft0 fun x => σ x t) i * (∑ t, ft0 fun x => τ x t) i) / 2 + (∑ i, (∑ t, ft0 fun x => σ x t) i * (∑ t, ft0 fun x => τ x t) i) / 2 + …
    nth_rw 2 [← (Equiv.prodComm _ _).sum_comp]
    --> ⊢ … = (∑ i, (∑ t, ft0 fun x => σ x t) ((Equiv.prodComm (Fin n) (Fin n)) i) * (∑ t, ft0 fun x => τ x t) ((Equiv.prodComm (Fin n) (Fin n)) i)) / 2 + … + …
    simp only [sum_div, ← sum_add_distrib]; scongr p
    --> p : Fin n × Fin n;  x✝ : p ∈ univ
    --> ⊢ ft (fun i => sv (σ i)) p * ft (fun i => sv (τ i)) p = (∑ t, ft0 fun x => σ x t) ((Equiv.prodComm (Fin n) (Fin n)) p) * (∑ t, ft0 fun x => τ x t) ((Equiv.prodComm (Fin n) (Fin n)) p) / 2 + (∑ t, ft0 fun x => σ x t) p * (∑ t, ft0 fun x => τ x t) p / 2 + …
    simp only [Finset.sum_apply, ft0, ← mul_sum, ft, div_mul_div_comm, @mul_self_sqrt (2 * n) pos!,
      Equiv.prodComm_apply, Prod.swap, show ∀ a b : Pth N, ∑ t, sg (a t) * sg (b t) = sv a ⬝ᵥ sv b from fun _ _ => rfl,
      dotProduct_comm (sv (σ p.2)), dotProduct_comm (sv (τ p.2))]
    --> ⊢ sv (σ p.1) ⬝ᵥ sv (σ p.2) * sv (τ p.1) ⬝ᵥ sv (τ p.2) / (2 * ↑n) = (if p.2 < p.1 then 1 else 0) / √↑n * sv (σ p.1) ⬝ᵥ sv (σ p.2) * ((if p.2 < p.1 then 1 else 0) / √↑n * sv (τ p.1) ⬝ᵥ sv (τ p.2)) / 2 + (if p.1 < p.2 then 1 else 0) / √↑n * sv (σ p.1) ⬝ᵥ sv (σ p.2) * ((if p.1 < p.2 then 1 else 0) / √↑n * sv (τ p.1) ⬝ᵥ sv (τ p.2)) / 2 + …
    nth_rw 1 [← sq_sqrt n.cast_nonneg]
    --> ⊢ … / (2 * √↑n ^ 2) = …
    rcases lt_trichotomy p.1 p.2 with h | h | h
    --> h : p.1 < p.2
    · simp only [h, h.ne, h.not_gt, if_true, if_false]; /-> ⊢ … = 0 / √↑n * sv (σ p.1) ⬝ᵥ sv (σ p.2) * (0 / √↑n * sv (τ p.1) ⬝ᵥ sv (τ p.2)) / 2 + 1 / √↑n * sv (σ p.1) ⬝ᵥ sv (σ p.2) * (1 / √↑n * sv (τ p.1) ⬝ᵥ sv (τ p.2)) / 2 + 0 -/ ring
    --> h : p.1 = p.2
    · simp [h, sq]
    --> h : p.2 < p.1
    · simp only [h, h.ne', h.not_gt, if_true, if_false]; /-> ⊢ … = 1 / √↑n * sv (σ p.1) ⬝ᵥ sv (σ p.2) * (1 / √↑n * sv (τ p.1) ⬝ᵥ sv (τ p.2)) / 2 + 0 / √↑n * sv (σ p.1) ⬝ᵥ sv (σ p.2) * (0 / √↑n * sv (τ p.1) ⬝ᵥ sv (τ p.2)) / 2 + 0 -/ ring
  apply le_antisymm <;> refine FE_le fun a b => ?_ <;>
    simp only [smul_dotProduct, dotProduct_smul, smul_eq_mul, this] <;> linarith

theorem fe_approx {ε : ℝ} (h : 0 < ε) : ∀ᶠ dt in 𝓝[>] 0, ∀ᶠ N in atTop, ∀ᶠ n in atTop,
    |fe dt N n - bet dt N * meanBest n| ≤ ε * bet dt N * n := by
  have h' : 0 < ε / 5 := pos!
  obtain ⟨e, e0, e1, e2⟩ := (ev_pos.and <| (ev_mul one_half_pos 1).and (ev_mul h' (2 + 32 * log 2))).exists
  --> e : ℝ;  e0 : 0 < e;  e1 : e * 1 ≤ 1 / 2;  e2 : e * (2 + 32 * log 2) ≤ ε / 5
  filter_upwards [ev_pos, ev_mul (pow_pos e0 2) 1, ev_mul h' (2 / e ^ 2)] with dt d0 d1 d2
  --> dt : ℝ;  d0 : 0 < dt;  d1 : dt * 1 ≤ e ^ 2;  d2 : dt * (2 / e ^ 2) ≤ ε / 5
  filter_upwards [ev_bet h' d0 (log 2 + |log dt| + e)] with N hN
  --> N : ℕ;  hN : log 2 + |log dt| + e ≤ ε / 5 * bet dt N
  --> ⊢ ∀ᶠ (n : ℕ) in atTop, |fe dt N n - bet dt N * meanBest n| ≤ ε * bet dt N * ↑n
  have b0 : 0 < bet dt N := by unfold bet; /-> ⊢ 0 < (2 * ↑N + 1) * dt -/ pos
  filter_upwards [ev_lin (mul_pos h' b0) (2 * bet dt N), ev_sqrt (mul_pos h' b0) (CL * bet dt N ^ 3),
    eventually_gt_atTop 0] with n n1 n2 n0
  --> n : ℕ;  n1 : 2 * bet dt N ≤ ε / 5 * bet dt N * ↑n
  --> n2 : CL * bet dt N ^ 3 * √↑n ≤ ε / 5 * bet dt N * ↑n;  n0 : 0 < n
  obtain ⟨Ω, l, i, hΩ⟩ := modulus n e0
  --> Ω : (Fin n × Fin n → ℝ) → ℝ;  l : Lin Ω
  --> i : ∫ (g : Fin n × Fin n → ℝ), Ω g ∂gm (Fin n × Fin n) ≤ 8 * e * ↑n * log 2
  --> hΩ : ∀ (g : Fin n × Fin n → ℝ) (σ τ : Spins n), interaction (toJ g) σ - interaction (toJ g) τ ≤ Ω g + e⁻¹ * hd σ τ
  have lb : Lin fun g => best (toJ (n := n) g) := lin_finite best (by unfold toJ; /-> ⊢ Measurable fun g i j => bit (g (i, j)) -/ fun_prop)
  have li σ : Lin fun g => interaction (toJ (n := n) g) σ := by simp only [interaction_eq]; /-> ⊢ Lin fun g => ft0 σ ⬝ᵥ fun p => sg (bit (g p)) -/ tame
  have mb : ∫ g, best (toJ (n := n) g) ∂gm _ = meanBest n :=
    (gm_bit fun J => best J.curry).trans (Fintype.expect_equiv (.curry ..) _ _ fun _ => rfl)
  have a := abs_integral_le_integral_abs.trans <|
    imono (μ := gm _) fun g => trotter (N := N) (toJ g) d0 e0 pos! pos! (hΩ g)
  --> a : |∫ (a : Fin n × Fin n → ℝ), (lse fun σ => ∑ i, lw dt (σ i) + dt * ∑ t, interaction (toJ a) fun x => σ x t) - bet dt N * best (toJ a) ∂gm (Fin n × Fin n)| ≤ ∫ (x : Fin n × Fin n → ℝ), bet dt N * (2 + 4 * Ω x + ↑n * (2 * e + 2 * dt / e ^ 2)) + ↑n * (log 2 + |log dt| + e) ∂gm (Fin n × Fin n)
  have b := lindeberg (fun σ : Fin n → Pth N => ∑ i, lw dt (σ i)) (x := fun σ => dt • ∑ t, ft0 (σ · t))
    (c := bet dt N / √n) fun σ p => by
      --> σ : Fin n → Pth N;  p : Fin n × Fin n  ⊢ |(dt • ∑ t, ft0 fun x => σ x t) p| ≤ bet dt N / √↑n
      simp only [Pi.smul_apply, Finset.sum_apply, smul_eq_mul, abs_mul, abs_of_pos d0]
      --> ⊢ dt * |∑ c, ft0 (fun x => σ x c) p| ≤ bet dt N / √↑n
      grw [abs_sum_le_sum_abs]; unfold ft0; split_ifs <;> simp [abs_of_nonneg, bet]
      --> h✝ : p.1 < p.2  ⊢ dt * ((2 * ↑N + 1) * (√↑n)⁻¹) ≤ (2 * ↑N + 1) * dt / √↑n
      · exact le_of_eq (by ring)
      --> h✝ : ¬p.1 < p.2  ⊢ 0 ≤ (2 * ↑N + 1) * dt / √↑n
      · pos
  --> b : |∫ (g : Fin n × Fin n → ℝ), lse fun a => ∑ i, lw dt (a i) + (dt • ∑ t, ft0 fun x => a x t) ⬝ᵥ fun k => sg (bit (g k)) ∂gm (Fin n × Fin n) - FE (fun σ => ∑ i, lw dt (σ i)) fun σ => dt • ∑ t, ft0 fun x => σ x t| ≤ ↑(Fintype.card (Fin n × Fin n)) * (CL * (bet dt N / √↑n) ^ 3)
  ilin at a
  --> a : |∫ (a : Fin n × Fin n → ℝ), lse … ∂gm (Fin n × Fin n) - bet dt N * ∫ (a : Fin n × Fin n → ℝ), best (toJ a) ∂gm (Fin n × Fin n)| ≤ bet dt N * (2 + 4 * ∫ (a : Fin n × Fin n → ℝ), Ω a ∂gm (Fin n × Fin n) + ↑n * (2 * e + 2 * dt / e ^ 2)) + ↑n * (log 2 + |log dt| + e)
  simp only [← fe_eq, smul_dotProduct, sum_dotProduct, ← interaction_eq, smul_eq_mul] at b
  --> b : |∫ (g : Fin n × Fin n → ℝ), lse fun a => ∑ i, lw dt (a i) + dt * ∑ x, interaction (toJ g) fun x_1 => a x_1 x ∂gm (Fin n × Fin n) - fe dt N n| ≤ …
  rw [show (Fintype.card _ : ℝ) * _ = CL * bet dt N ^ 3 * √n by
    have := sq_sqrt n.cast_nonneg
    --> this : √↑n ^ 2 = ↑n
    simp only [Fintype.card_prod, Fintype.card_fin, Nat.cast_mul]; field_simp; grind only, abs_sub_comm] at b
  --> b : |fe dt N n - …| ≤ CL * bet dt N ^ 3 * √↑n
  grw [abs_sub_le, b, ← mb, a, i]
  --> ⊢ CL * bet dt N ^ 3 * √↑n + (bet dt N * (2 + 4 * (8 * e * ↑n * log 2) + ↑n * (2 * e + 2 * dt / e ^ 2)) + ↑n * (log 2 + |log dt| + e)) ≤ ε * bet dt N * ↑n
  linear_combination n1 + n2 + (n : ℝ) * hN + bet dt N * n * (e2 + d2)


end QSK
end
end

section -- Q.Gibbs

set_option autoImplicit false set_option maxHeartbeats 300000
noncomputable section
namespace QSK
open MeasureTheory ProbabilityTheory Real Finset Filter Matrix Topology

/-! Disorder-averaged Gibbs expectations, and limit points of the empirical measure. -/

section
variable {ι A : Type} [Fintype ι] [Fintype A] [Nonempty A] (w : A → ℝ) (x : A → ι → ℝ) {F G : (ι → ℝ) → A → ℝ}

def GE (F : (ι → ℝ) → A → ℝ) : ℝ := ∫ g, ∑ a, gb w x g a * F g a ∂gm ι

lemma GE_const (c : ℝ) : GE w x (fun _ _ => c) = c := by simp [GE, (isPr_gib _).const]
lemma GE_add (f : ∀ a, Tame (F · a)) (g : ∀ a, Tame (G · a)) :
    GE w x (fun g a => F g a + G g a) = GE w x F + GE w x G := by simp only [GE, mul_add, sum_add_distrib]; /-> ⊢ ∫ (g : ι → ℝ), ∑ x_1, gb w x g x_1 * F g x_1 + ∑ x_1, gb w x g x_1 * G g x_1 ∂gm ι = ∫ (g : ι → ℝ), ∑ a, gb w x g a * F g a ∂gm ι + ∫ (g : ι → ℝ), ∑ a, gb w x g a * G g a ∂gm ι -/ ilin
lemma GE_mul (c : ℝ) : GE w x (fun g a => c * F g a) = c * GE w x F := by
  simp only [GE, mul_left_comm _ c, ← mul_sum, integral_const_mul]
lemma GE_mono (h : ∀ g a, F g a ≤ G g a) (f : ∀ a, Tame (F · a) := by tame) (g : ∀ a, Tame (G · a) := by tame) :
    GE w x F ≤ GE w x G := imono fun g => (isPr_gib _).mono (h g)
lemma GE_le {c : ℝ} (h : ∀ g, ∑ a, gb w x g a * F g a ≤ c) (f : ∀ a, Tame (F · a) := by tame) : GE w x F ≤ c :=
  (imono h).trans (by simp)

lemma GE_ibp (e e' : A → ι → ℝ) (c k : A → ℝ) : GE w x (fun g a =>
    k a * ((e a ⬝ᵥ g - x a ⬝ᵥ e a + ∑ b, gb w x g b * x b ⬝ᵥ e a) * (c a + e' a ⬝ᵥ g) - e' a ⬝ᵥ e a)) = 0 := by
  rw [GE, integral_finsetSum _ (by tame)]
  --> ⊢ ∑ i, ∫ (a : ι → ℝ), gb w x a i * (k i * ((e i ⬝ᵥ a - x i ⬝ᵥ e i + ∑ b, gb w x a b * x b ⬝ᵥ e i) * (c i + e' i ⬝ᵥ a) - e' i ⬝ᵥ e i)) ∂gm ι = 0
  refine sum_eq_zero fun a _ => ?_
  --> a : A;  x✝ : a ∈ univ
  --> ⊢ ∫ (a_1 : ι → ℝ), gb w x a_1 a * (k a * ((e a ⬝ᵥ a_1 - x a ⬝ᵥ e a + ∑ b, gb w x a_1 b * x b ⬝ᵥ e a) * (c a + e' a ⬝ᵥ a_1) - e' a ⬝ᵥ e a)) ∂gm ι = 0
  have := gm_ibp (F := fun g => gb w x g a * (c a + e' a ⬝ᵥ g)) (e a) (fun g => (hasDerivAt_gb w x g _ a).fun_mul
    (((hasDerivAt_const _ _).dot (hasDerivAt_line g _ 0)).const_add _)) (by tame) (by simp only [zero_smul, add_zero]; /-> ⊢ Tame fun g => gb w x g a * (x a ⬝ᵥ e a - ∑ b, gb w x g b * x b ⬝ᵥ e a) * (c a + e' a ⬝ᵥ g) + gb w x g a * (0 ⬝ᵥ g + e' a ⬝ᵥ e a) -/ tame)
  --> this : ∫ (g : ι → ℝ), e a ⬝ᵥ g * (gb w x g a * (c a + e' a ⬝ᵥ g)) ∂gm ι = ∫ (g : ι → ℝ), gb w x g a * (x a ⬝ᵥ e a - ∑ b, gb w x g b * x b ⬝ᵥ e a) * (c a + e' a ⬝ᵥ (g + 0 • e a)) + gb w x (g + 0 • e a) a * (0 ⬝ᵥ (g + 0 • e a) + e' a ⬝ᵥ e a) ∂gm ι
  simp only [zero_smul, add_zero, zero_dotProduct] at this
  --> this : … = ∫ (g : ι → ℝ), … * (c a + e' a ⬝ᵥ g) + gb w x g a * (0 + e' a ⬝ᵥ e a) ∂gm ι
  rw [← sub_eq_zero, ← integral_sub (by tame) (by tame)] at this
  --> this : ∫ (a_1 : ι → ℝ), e a ⬝ᵥ a_1 * (gb w x a_1 a * (c a + e' a ⬝ᵥ a_1)) - (gb w x a_1 a * (x a ⬝ᵥ e a - ∑ b, gb w x a_1 b * x b ⬝ᵥ e a) * (c a + e' a ⬝ᵥ a_1) + gb w x a_1 a * (0 + e' a ⬝ᵥ e a)) ∂gm ι = 0
  rw [← mul_eq_zero_of_right (k a) this, ← integral_const_mul]
  --> ⊢ … = ∫ (a_1 : ι → ℝ), k a * (e a ⬝ᵥ a_1 * (gb w x a_1 a * (c a + e' a ⬝ᵥ a_1)) - (gb w x a_1 a * (x a ⬝ᵥ e a - ∑ b, gb w x a_1 b * x b ⬝ᵥ e a) * (c a + e' a ⬝ᵥ a_1) + gb w x a_1 a * (0 + e' a ⬝ᵥ e a))) ∂gm ι
  exact icongr fun g => by ring

theorem two_fields {e e' : A → ι → ℝ} {c c' k : A → ℝ} {C τ : ℝ} (t0 : 0 < τ) (t1 : τ ≤ 1) (k0 : ∀ a, 0 ≤ k a) (k1 : ∀ a, k a ≤ 1)
    (hc : ∀ a, |c a| ≤ C) (hc' : ∀ a, |c' a| ≤ C) (he : ∀ a b, |x b ⬝ᵥ e a| ≤ C) (he' : ∀ a b, |x b ⬝ᵥ e' a| ≤ C)
    (hn : ∀ a, e' a ⬝ᵥ e' a ≤ C) (s : ∀ g b, ∑ a, gb w x g a * |x b ⬝ᵥ e a| ≤ τ ^ 2)
    (s' : ∀ g b, ∑ a, gb w x g a * |x b ⬝ᵥ e' a| ≤ τ ^ 2) :
    GE w x (fun g a => k a * ((c a + e a ⬝ᵥ g) * (c' a + e' a ⬝ᵥ g))) ≤
      GE w x (fun _ a => k a * ((c a + x a ⬝ᵥ e a) * (c' a + x a ⬝ᵥ e' a) + e' a ⬝ᵥ e a)) + τ * (6 * C + 7 * C ^ 2) := by
  let ρ (e : A → ι → ℝ) g a := ∑ b, gb w x g b * x b ⬝ᵥ e a
  have C0 : 0 ≤ C := (abs_nonneg _).trans (hc Classical.ofNonempty)
  have sm e (s : ∀ g b, ∑ a, gb w x g a * |x b ⬝ᵥ e a| ≤ τ ^ 2) : GE w x (fun g a => |ρ e g a|) ≤ τ ^ 2 :=
    GE_le w x fun g => by
      --> he : ∀ (a b : A), |x b ⬝ᵥ e✝ a| ≤ C
      --> s✝ : ∀ (g : ι → ℝ) (b : A), ∑ a, gb w x g a * |x b ⬝ᵥ e✝ a| ≤ τ ^ 2;  g : ι → ℝ
      --> ⊢ ∑ a, gb w x g a * |ρ e g a| ≤ τ ^ 2
      have p : IsPr (gb w x g) := isPr_gib _
      refine (p.mono fun a => abs_sum_le_sum_abs ..).trans (le_of_eq_of_le ?_ (p.le (s g)))
      --> ⊢ ∑ a, gb w x g a * ∑ i, |gb w x g i * x i ⬝ᵥ e a| = ∑ a, gb w x g a * ∑ a_1, gb w x g a_1 * |x a ⬝ᵥ e a_1|
      simp only [abs_mul, abs_of_nonneg (p.nn _)]; /-> ⊢ ∑ x_1, gb w x g x_1 * ∑ x_2, gb w x g x_2 * |x x_2 ⬝ᵥ e x_1| = … -/ sswap
  let Z (e e' : A → ι → ℝ) (c : A → ℝ) g a := k a * ((e a ⬝ᵥ g - x a ⬝ᵥ e a + ρ e g a) * (c a + e' a ⬝ᵥ g) - e' a ⬝ᵥ e a)
  have z e e' c : GE w x (Z e e' c) = 0 := GE_ibp ..
  refine (GE_mono w x (G := fun g a => k a * ((c a + x a ⬝ᵥ e a) * (c' a + x a ⬝ᵥ e' a) + e' a ⬝ᵥ e a) + Z e e' c' g a +
    Z e' 0 (fun a => c a + x a ⬝ᵥ e a) g a + 2 * τ * Z e' e' 0 g a +
    ((C + C / τ) * |ρ e g a| + 2 * C * |ρ e' g a| + τ * (2 * C + 4 * C ^ 2))) fun g a => ?_).trans ?_
  --> g : ι → ℝ;  a : A
  --> ⊢ … ≤ … + Z e e' c' g a + Z e' 0 (fun a => c a + x a ⬝ᵥ e a) g a + 2 * τ * Z e' e' 0 g a + ((C + C / τ) * |ρ e g a| + 2 * C * |ρ e' g a| + τ * (2 * C + 4 * C ^ 2))
  · have r : |ρ e g a| ≤ C := (isPr_gib _).abs (he a)
    have r' : |ρ e' g a| ≤ C := (isPr_gib _).abs (he' a)
    have a1 : -(ρ e g a * c' a) ≤ |ρ e g a| * C := by grw [neg_le_abs, abs_mul, hc']
    have a2 : -(ρ e' g a * (c a + x a ⬝ᵥ e a)) ≤ |ρ e' g a| * (C + C) := by grw [neg_le_abs, abs_mul, abs_add_le, hc, he]
    have a3 : ρ e g a * ρ e g a ≤ C * |ρ e g a| := by rw [← abs_mul_abs_self]; /-> ⊢ |ρ e g a| * |ρ e g a| ≤ C * |ρ e g a| -/ gcongr
    have a4 : (x a ⬝ᵥ e' a - ρ e' g a) ^ 2 ≤ (C + C) ^ 2 := by rw [← sq_abs]; /-> ⊢ |x a ⬝ᵥ e' a - ρ e' g a| ^ 2 ≤ (C + C) ^ 2 -/ grw [abs_sub, he', r']
    have a5 := two_mul_le_add_mul_sq (a := -(e' a ⬝ᵥ g) / 2) (b := ρ e g a) t0
    --> a5 : 2 * (-(e' a ⬝ᵥ g) / 2) * ρ e g a ≤ τ * (-(e' a ⬝ᵥ g) / 2) ^ 2 + τ⁻¹ * ρ e g a ^ 2
    have := k0 a
    --> this : 0 ≤ k a
    simp only [Z, Pi.zero_apply, zero_dotProduct]
    --> ⊢ … ≤ … + k a * ((e a ⬝ᵥ g - x a ⬝ᵥ e a + ρ e g a) * (c' a + e' a ⬝ᵥ g) - e' a ⬝ᵥ e a) + k a * ((e' a ⬝ᵥ g - x a ⬝ᵥ e' a + ρ e' g a) * (c a + x a ⬝ᵥ e a + 0) - 0) + 2 * τ * (k a * ((e' a ⬝ᵥ g - x a ⬝ᵥ e' a + ρ e' g a) * (0 + e' a ⬝ᵥ g) - e' a ⬝ᵥ e' a)) + …
    linear_combination k a * (a1 + a2 + a3 / τ + a5 + τ * (a4 + 2 * hn a + sq_nonneg (e' a ⬝ᵥ g - x a ⬝ᵥ e' a + ρ e' g a) +
      3 / 4 * sq_nonneg (e' a ⬝ᵥ g))) + ((C + C / τ) * |ρ e g a| + 2 * C * |ρ e' g a| + τ * (2 * C + 4 * C ^ 2)) * k1 a
  --> ⊢ (GE w x fun g a => … + Z e e' c' g a + Z e' 0 (fun a => c a + x a ⬝ᵥ e a) g a + 2 * τ * Z e' e' 0 g a + ((C + C / τ) * |ρ e g a| + 2 * C * |ρ e' g a| + τ * (2 * C + 4 * C ^ 2))) ≤ (GE w x fun x_1 a => k a * ((c a + x a ⬝ᵥ e a) * (c' a + x a ⬝ᵥ e' a) + e' a ⬝ᵥ e a)) + τ * (6 * C + 7 * C ^ 2)
  simp (disch := tame) only [GE_add, GE_mul, GE_const, z]
  --> ⊢ (GE w x fun g a => …) + 0 + 0 + 2 * τ * 0 + ((((C + C / τ) * GE w x fun g a => |ρ e g a|) + 2 * C * GE w x fun g a => |ρ e' g a|) + τ * (2 * C + 4 * C ^ 2)) ≤ (GE w x fun g a => …) + τ * (6 * C + 7 * C ^ 2)
  grw [sm e s, sm e' s']
  --> ⊢ … + ((C + C / τ) * τ ^ 2 + 2 * C * τ ^ 2 + τ * (2 * C + 4 * C ^ 2)) ≤ …
  linear_combination 3 * C * τ * t1 + C * τ * mul_inv_cancel₀ t0.ne' + 3 * τ * sq_nonneg C

lemma mul_abs_le_exp (t x : ℝ) : t * |x| ≤ exp (t * x) + exp (-t * x) := by
  grw [neg_mul, ← exp_abs_le, ← add_one_le_exp, abs_mul, ← le_abs_self t]; /-> ⊢ t * |x| ≤ t * |x| + 1 -/ linarith

lemma lse_dev {n : ℕ} {x : A → Fin n × Fin n → ℝ} {c : ℝ} (hn : 0 < n) (h : ∀ a k, |x a k| ≤ c / √n) :
    ∫ g, |lse (fun a => w a + x a ⬝ᵥ g) - FE w x| ∂gm _ ≤ 2 * exp (c ^ 2) * √n := by
  have := imono (μ := gm _) fun g => mul_abs_le_exp (√n)⁻¹ (lse (fun a => w a + x a ⬝ᵥ g) - FE w x)
  --> this : ∫ (x_1 : Fin n × Fin n → ℝ), (√↑n)⁻¹ * |(lse fun a => w a + x a ⬝ᵥ x_1) - FE w x| ∂gm (Fin n × Fin n) ≤ ∫ (x_1 : Fin n × Fin n → ℝ), rexp ((√↑n)⁻¹ * ((lse fun a => w a + x a ⬝ᵥ x_1) - FE w x)) + rexp (-(√↑n)⁻¹ * ((lse fun a => w a + x a ⬝ᵥ x_1) - FE w x)) ∂gm (Fin n × Fin n)
  simp only [mul_sub, exp_sub] at this; ilin at this
  --> this : (√↑n)⁻¹ * ∫ (a : Fin n × Fin n → ℝ), |(lse fun a_1 => w a_1 + x a_1 ⬝ᵥ a) - FE w x| ∂gm (Fin n × Fin n) ≤ (∫ (a : Fin n × Fin n → ℝ), rexp ((√↑n)⁻¹ * lse fun a_1 => w a_1 + x a_1 ⬝ᵥ a) ∂gm (Fin n × Fin n)) / rexp ((√↑n)⁻¹ * FE w x) + (∫ (a : Fin n × Fin n → ℝ), rexp (-(√↑n)⁻¹ * lse fun a_1 => w a_1 + x a_1 ⬝ᵥ a) ∂gm (Fin n × Fin n)) / rexp (-(√↑n)⁻¹ * FE w x)
  grw [lse_conc w h, lse_conc w h, ← exp_sub, ← exp_sub] at this
  --> this : … ≤ rexp ((√↑n)⁻¹ * FE w x + (√↑n)⁻¹ ^ 2 * (↑(Fintype.card (Fin n × Fin n)) * (c / √↑n) ^ 2) - (√↑n)⁻¹ * FE w x) + rexp (-(√↑n)⁻¹ * FE w x + (-(√↑n)⁻¹) ^ 2 * (↑(Fintype.card (Fin n × Fin n)) * (c / √↑n) ^ 2) - -(√↑n)⁻¹ * FE w x)
  simp [div_pow] at this; field_simp at this; /-> this : … ≤ √↑n * rexp (c ^ 2) * (1 + 1) -/ linarith
end

section
variable {S : Type} [Fintype S] [DecidableEq S] [Nonempty S] {n : ℕ}

/-- The empirical measure. -/
def em (x : Fin n → S) (s : S) : ℝ := (∑ i, if x i = s then 1 else 0) / n

lemma em_sum (x : Fin n → S) (f : S → ℝ) : ∑ s, em x s * f s = (∑ i, f (x i)) / n := by
  simp only [em, div_mul_eq_mul_div, ← sum_div, sum_mul]; rw [sum_comm]; /-> ⊢ (∑ y, ∑ x_1, (if x y = x_1 then 1 else 0) * f x_1) / ↑n = (∑ i, f (x i)) / ↑n -/ simp
lemma mul_em_sum (x : Fin n → S) (f : S → ℝ) : n * ∑ s, em x s * f s = ∑ i, f (x i) := by
  rw [em_sum, mul_div_cancel_of_imp']; simp only [Nat.cast_eq_zero]; rintro rfl; /-> x : Fin 0 → S  ⊢ ∑ i, f (x i) = 0 -/ simp
lemma em_mem (x : Fin n → S) : em x ∈ Set.Icc 0 1 :=
  ⟨fun s => by unfold em; dsimp; pos, fun s => div_le_one_of_le₀ ((sum_le_card_nsmul _ _ 1 (by grind)).trans (by simp)) pos!⟩

/-- A sequence of spin glasses, along a filter of sizes. -/
structure Fam (S : Type) where
  w : ∀ n, (Fin n → S) → ℝ
  x : ∀ n, (Fin n → S) → Fin n × Fin n → ℝ
  F : Filter ℕ
  le : F ≤ atTop
  bdd : ∃ c, ∀ n a k, |x n a k| ≤ c / √n

variable (P : Fam S) {X : Type} [TopologicalSpace X] {st : ∀ n, (Fin n → S) → X} {f : X → ℝ} {μ : X} {F : ∀ n, (Fin n → S) → ℝ}

def Fam.Neg (f : ∀ n, (Fin n → S) → ℝ) : Prop := ∀ ε > 0, ∀ᶠ n in P.F, GE (P.w n) (P.x n) (fun _ a => |f n a|) ≤ ε
def Fam.Supp (st : ∀ n, (Fin n → S) → X) (μ : X) : Prop := ∀ f, Continuous f → (P.Neg fun n a => f (st n a)) → f μ = 0
abbrev ems (n : ℕ) (a : Fin n → S) := em a
def Cpt (st : ∀ n, (Fin n → S) → X) : Prop := ∃ K, IsCompact K ∧ ∀ n a, st n a ∈ K
lemma cpt_em : Cpt (ems (S := S)) := ⟨_, isCompact_Icc, fun _ => em_mem⟩

lemma Fam.neg_of_sqrt (C : ℝ) (h : ∀ n > 0, GE (P.w n) (P.x n) (fun _ a => |n * F n a|) ≤ C * √n) : P.Neg F := by
  intro ε e
  --> ε : ℝ;  e : ε > 0  ⊢ ∀ᶠ (n : ℕ) in P.F, (GE (P.w n) (P.x n) fun x a => |F n a|) ≤ ε
  filter_upwards [P.le (ev_sqrt e C), P.le (eventually_gt_atTop 0)] with n a b
  --> n : ℕ;  a : C * √↑n ≤ ε * ↑n;  b : 0 < n
  have := (h n b).trans a
  --> this : (GE (P.w n) (P.x n) fun x a => |↑n * F n a|) ≤ ε * ↑n
  simpa [GE_mul, mul_comm ε, b] using this

theorem Fam.null (cp : Cpt st) (c : Continuous f) (h : ∀ μ, P.Supp st μ → f μ = 0) : P.Neg fun n a => f (st n a) := by
  intro ε e
  --> ε : ℝ;  e : ε > 0
  --> ⊢ ∀ᶠ (n : ℕ) in P.F, (GE (P.w n) (P.x n) fun x a => |(fun n a => f (st n a)) n a|) ≤ ε
  obtain ⟨K, cp, mem⟩ := cp
  --> K : Set X;  cp : IsCompact K;  mem : ∀ (n : ℕ) (a : Fin n → S), st n a ∈ K
  obtain ⟨h, a, b⟩ : ∃ h : X → ℝ, (P.Neg fun n a => h (st n a)) ∧ ∀ μ ∈ K ∩ {μ | ε / 2 ≤ |f μ|}, |f μ| ≤ |h μ| := by
    refine (cp.inter_right (isClosed_le continuous_const c.abs)).induction_on
      (p := fun K => ∃ h : X → ℝ, (P.Neg fun n a => h (st n a)) ∧ ∀ μ ∈ K, |f μ| ≤ |h μ|) ⟨0, P.neg_of_sqrt 0 (by simp [GE_const]), by simp⟩
      (fun s t i ⟨h, a, b⟩ => ⟨h, a, fun μ m => b μ (i m)⟩)
      (fun s t ⟨h, a, b⟩ ⟨k, a', b'⟩ => ⟨fun μ => |h μ| + |k μ|, fun ε e => ?_, fun μ m => ?_⟩) fun μ m => ?_
    --> e✝ : ε✝ > 0;  s t : Set X;  x✝¹ : ∃ h, (P.Neg fun n a => h (st n a)) ∧ ∀ μ ∈ s, |f μ| ≤ |h μ|
    --> x✝ : ∃ h, (P.Neg fun n a => h (st n a)) ∧ ∀ μ ∈ t, |f μ| ≤ |h μ|;  h : X → ℝ
    --> a : P.Neg fun n a => h (st n a);  b : ∀ μ ∈ s, |f μ| ≤ |h μ|;  k : X → ℝ
    --> a' : P.Neg fun n a => k (st n a);  b' : ∀ μ ∈ t, |f μ| ≤ |k μ|
    --> ⊢ ∀ᶠ (n : ℕ) in P.F, (GE (P.w n) (P.x n) fun x a => |(fun n a => (fun μ => |h μ| + |k μ|) (st n a)) n a|) ≤ ε
    · filter_upwards [a _ (half_pos e), a' _ (half_pos e)] with n p q
      --> n : ℕ;  p : (GE (P.w n) (P.x n) fun x a => |h (st n a)|) ≤ ε / 2
      --> q : (GE (P.w n) (P.x n) fun x a => |k (st n a)|) ≤ ε / 2
      --> ⊢ (GE (P.w n) (P.x n) fun x a => ||h (st n a)| + |k (st n a)||) ≤ ε
      simp only [abs_of_nonneg (add_nonneg (abs_nonneg (h _)) (abs_nonneg _))]
      --> ⊢ (GE (P.w n) (P.x n) fun x a => |h (st n a)| + |k (st n a)|) ≤ ε
      rw [GE_add _ _ (by tame) (by tame)]; /-> ⊢ ((GE (P.w n) (P.x n) fun x a => |h (st n a)|) + GE (P.w n) (P.x n) fun x a => |k (st n a)|) ≤ ε -/ linarith
    --> s t : Set X;  x✝¹ : ∃ h, (P.Neg fun n a => h (st n a)) ∧ ∀ μ ∈ s, |f μ| ≤ |h μ|
    --> x✝ : ∃ h, (P.Neg fun n a => h (st n a)) ∧ ∀ μ ∈ t, |f μ| ≤ |h μ|;  h : X → ℝ
    --> a : P.Neg fun n a => h (st n a);  b : ∀ μ ∈ s, |f μ| ≤ |h μ|;  k : X → ℝ
    --> a' : P.Neg fun n a => k (st n a);  b' : ∀ μ ∈ t, |f μ| ≤ |k μ|;  μ : X;  m : μ ∈ s ∪ t
    --> ⊢ |f μ| ≤ |(fun μ => |h μ| + |k μ|) μ|
    · refine le_trans ?_ (le_abs_self _)
      --> ⊢ |f μ| ≤ (fun μ => |h μ| + |k μ|) μ
      rcases m with m | m <;> [grw [b μ m]; grw [b' μ m]] <;> simp
    --> μ : X;  m : μ ∈ K ∩ {b | ε / 2 ≤ |f b|}
    --> ⊢ ∃ t ∈ 𝓝[K ∩ {b | ε / 2 ≤ |f b|}] μ, ∃ h, (P.Neg fun n a => h (st n a)) ∧ ∀ μ ∈ t, |f μ| ≤ |h μ|
    obtain ⟨k, kc, kn, k0⟩ : ∃ k, Continuous k ∧ (P.Neg fun n a => k (st n a)) ∧ k μ ≠ 0 := by
      by_contra! H; have := m.2; simp [h μ H] at this; /-> H : ∀ (k : X → ℝ), Continuous[inst✝, _] k → (P.Neg fun n a => k (st n a)) → k μ = 0;  this : ε / 2 ≤ 0  ⊢ False -/ linarith
    obtain ⟨t, t0, t1⟩ := exists_pos_lt_mul (abs_pos.2 k0) |f μ|
    --> t : ℝ;  t0 : 0 < t;  t1 : |f μ| < t * |k μ|
    refine ⟨{μ | |f μ| < t * |k μ|}, nhdsWithin_le_nhds ((isOpen_lt c.abs (by fun_prop)).mem_nhds t1), (t * k ·),
      fun ε e => (kn (ε / t) pos!).mono fun n p => ?_, fun μ m => by simpa [abs_of_pos t0] using m.out.le⟩
    --> e✝ : ε✝ > 0;  m : μ ∈ K ∩ {b | ε✝ / 2 ≤ |f b|};  n : ℕ
    --> p : (GE (P.w n) (P.x n) fun x a => |(fun n a => k (st n a)) n a|) ≤ ε / t
    --> ⊢ (GE (P.w n) (P.x n) fun x a => |(fun n a => (fun x => t * k x) (st n a)) n a|) ≤ ε
    simpa [GE_mul, abs_of_pos t0, le_div_iff₀' t0] using p
  filter_upwards [a _ (half_pos e)] with n p
  --> n : ℕ;  p : (GE (P.w n) (P.x n) fun x a => |h (st n a)|) ≤ ε / 2
  --> ⊢ (GE (P.w n) (P.x n) fun x a => |f (st n a)|) ≤ ε
  grw [GE_mono _ _ (G := fun _ a => |h (st n a)| + ε / 2) (fun _ a => ?_) (by tame), GE_add _ _ (by tame) (by tame), GE_const, p, add_halves]
  --> x✝ : Fin n × Fin n → ℝ;  a : Fin n → S  ⊢ |f (st n a)| ≤ |h (st n a)| + ε / 2
  rcases le_total (ε / 2) |f (st n a)| with q | q
  --> q : ε / 2 ≤ |f (st n a)|
  · linarith [b _ ⟨mem n a, q⟩]
  --> q : |f (st n a)| ≤ ε / 2
  · linarith [abs_nonneg (h (st n a))]

lemma Fam.exists_supp (cp : Cpt st) (ne : P.F.NeBot) : ∃ μ, P.Supp st μ := by
  by_contra! H
  --> H : ∀ (μ : X), ¬P.Supp st μ  ⊢ False
  obtain ⟨n, h⟩ := (P.null (f := 1) cp continuous_const (by simp [H]) _ one_half_pos).exists
  --> n : ℕ;  h : (GE (P.w n) (P.x n) fun x a => |(fun n a => 1 (st n a)) n a|) ≤ 1 / 2
  norm_num [GE_const] at h

variable {P}

lemma Fam.Supp.le (H : P.Supp st μ) (c : Continuous f) (h : ∀ n > 0, ∀ a, f (st n a) ≤ 0) : f μ ≤ 0 :=
  max_eq_right_iff.1 <| H (fun μ => max (f μ) 0) (by fun_prop) <| P.neg_of_sqrt 0 fun n p => by simp [h n p, GE_const]

lemma Fam.Supp.lin {μ : S → ℝ} (H : P.Supp ems μ) {f : S → ℝ} (C : ℝ)
    (h : ∀ n g, ∑ a, gb (P.w n) (P.x n) g a * |∑ i, f (a i)| ≤ C * √n) : ∑ s, μ s * f s = 0 :=
  H (fun μ => ∑ s, μ s * f s) (by fun_prop) <| P.neg_of_sqrt C fun n _ => GE_le _ _ (by simpa only [mul_em_sum] using h n)

lemma Fam.Supp.isPr {μ : S → ℝ} (H : P.Supp ems μ) : IsPr μ := by
  refine ⟨fun s => neg_nonpos.1 (H.le (f := fun μ => -μ s) (by fun_prop) fun _ _ a => neg_nonpos.2 ((em_mem a).1 s)), ?_⟩
  --> ⊢ ∑ a, μ a = 1
  simpa [sub_eq_zero] using H (fun μ => ∑ s, μ s * 1 - 1) (by fun_prop) <| P.neg_of_sqrt 0 fun n _ => by
    --> n : ℕ;  x✝ : n > 0  ⊢ (GE (P.w n) (P.x n) fun x a => |↑n * (∑ s, ems n a s * 1 - 1)|) ≤ 0 * √↑n
    simp only [mul_sub, mul_em_sum]; /-> ⊢ (GE (P.w n) (P.x n) fun x a => |∑ i, 1 - ↑n * 1|) ≤ 0 * √↑n -/ simp [GE_const]

lemma Fam.free (h : ∀ᶠ n in P.F, FE (fun a => P.w n a + n * F n a) (P.x n) ≤ FE (P.w n) (P.x n)) : P.Neg fun n a => max (F n a) 0 := by
  intro ε e
  --> ε : ℝ;  e : ε > 0
  --> ⊢ ∀ᶠ (n : ℕ) in P.F, (GE (P.w n) (P.x n) fun x a => |(fun n a => max (F n a) 0) n a|) ≤ ε
  obtain ⟨c, b⟩ := P.bdd
  --> c : ℝ;  b : ∀ (n : ℕ) (a : Fin n → S) (k : Fin n × Fin n), |P.x n a k| ≤ c / √↑n
  filter_upwards [h, P.le (ev_sqrt (half_pos e) (4 * exp (c ^ 2))), P.le (ev_lin (half_pos e) (log 2)),
    P.le (eventually_gt_atTop 0)] with n h n1 n2 n0
  --> n : ℕ;  h : FE (fun a => P.w n a + ↑n * F n a) (P.x n) ≤ FE (P.w n) (P.x n)
  --> n1 : 4 * rexp (c ^ 2) * √↑n ≤ ε / 2 * ↑n;  n2 : log 2 ≤ ε / 2 * ↑n;  n0 : 0 < n
  --> ⊢ (GE (P.w n) (P.x n) fun x a => |max (F n a) 0|) ≤ ε
  have d := lse_dev (P.w n) n0 (b n)
  --> d : ∫ (g : Fin n × Fin n → ℝ), |(lse fun a => P.w n a + P.x n a ⬝ᵥ g) - FE (P.w n) (P.x n)| ∂gm (Fin n × Fin n) ≤ 2 * rexp (c ^ 2) * √↑n
  have d' := lse_dev (fun a => P.w n a + n * F n a) n0 (b n)
  --> d' : ∫ (g : Fin n × Fin n → ℝ), |(lse fun a => P.w n a + ↑n * F n a + P.x n a ⬝ᵥ g) - FE (fun a => P.w n a + ↑n * F n a) (P.x n)| ∂gm (Fin n × Fin n) ≤ 2 * rexp (c ^ 2) * √↑n
  generalize P.w n = w, P.x n = x at *
  --> w : (Fin n → S) → ℝ;  x : (Fin n → S) → Fin n × Fin n → ℝ
  --> h : FE (fun a => w a + ↑n * F n a) x ≤ FE w x
  --> d : ∫ (g : Fin n × Fin n → ℝ), |(lse fun a => w a + x a ⬝ᵥ g) - FE w x| ∂gm (Fin n × Fin n) ≤ 2 * rexp (c ^ 2) * √↑n
  --> d' : ∫ (g : Fin n × Fin n → ℝ), |(lse fun a => w a + ↑n * F n a + x a ⬝ᵥ g) - FE (fun a => w a + ↑n * F n a) x| ∂gm (Fin n × Fin n) ≤ 2 * rexp (c ^ 2) * √↑n
  --> ⊢ (GE w x fun x a => |max (F n a) 0|) ≤ ε
  generalize FE w x = u, FE (fun a => w a + n * F n a) x = v at *
  --> u v : ℝ;  h : v ≤ u
  --> d : ∫ (g : Fin n × Fin n → ℝ), |(lse fun a => w a + x a ⬝ᵥ g) - u| ∂gm (Fin n × Fin n) ≤ 2 * rexp (c ^ 2) * √↑n
  --> d' : ∫ (g : Fin n × Fin n → ℝ), |… - v| ∂gm (Fin n × Fin n) ≤ 2 * rexp (c ^ 2) * √↑n
  have k g : n * ∑ a, gb w x g a * |max (F n a) 0| ≤
      log 2 + (|lse (fun a => w a + n * F n a + x a ⬝ᵥ g) - v| + |lse (fun a => w a + x a ⬝ᵥ g) - u|) := by
    have p : IsPr (gb w x g) := isPr_gib _
    have a (y : ℝ) : exp (n * |max y 0|) ≤ exp (n * y) + 1 := by
      rcases le_total y 0 with h | h <;> simp [h, abs_of_nonneg, exp_nonneg]
    simp only [mul_sum, mul_left_comm (n : ℝ), add_right_comm _ (n * F n _)]
    --> ⊢ ∑ x_1, gb w x g x_1 * (↑n * |max (F n x_1) 0|) ≤ log 2 + (|(lse fun a => w a + x a ⬝ᵥ g + ↑n * F n a) - v| + |(lse fun a => w a + x a ⬝ᵥ g) - u|)
    grw [← exp_le_exp, p.jensen, p.mono fun _ => a _, exp_add (log 2), exp_log two_pos, two_mul, lse_shift]
    --> ⊢ ∑ a, gb w x g a * (rexp (↑n * F n a) + 1) ≤ rexp (|(lse fun a => w a + x a ⬝ᵥ g) + log (∑ a, gib (fun a => w a + x a ⬝ᵥ g) a * rexp (↑n * F n a)) - v| + |(lse fun a => w a + x a ⬝ᵥ g) - u|) + rexp (|(lse fun a => w a + x a ⬝ᵥ g) + log (∑ a, gib (fun a => w a + x a ⬝ᵥ g) a * rexp (↑n * F n a)) - v| + |(lse fun a => w a + x a ⬝ᵥ g) - u|)
    simp only [mul_add, sum_add_distrib, p.const]
    --> ⊢ ∑ x_1, gb w x g x_1 * rexp (↑n * F n x_1) + 1 ≤ …
    exact add_le_add (le_exp_of_log_le (by grw [← le_abs_self, ← neg_le_abs]; linarith)) (one_le_exp pos!)
  have := imono (μ := gm _) k
  --> this : ∫ (x_1 : Fin n × Fin n → ℝ), ↑n * ∑ a, gb w x x_1 a * |max (F n a) 0| ∂gm (Fin n × Fin n) ≤ ∫ (x_1 : Fin n × Fin n → ℝ), log 2 + (|(lse fun a => w a + ↑n * F n a + x a ⬝ᵥ x_1) - v| + |(lse fun a => w a + x a ⬝ᵥ x_1) - u|) ∂gm (Fin n × Fin n)
  rw [integral_const_mul, integral_add (by tame) (by tame), integral_add (by tame) (by tame), iconst] at this
  --> this : ↑n * ∫ (a : Fin n × Fin n → ℝ), ∑ a_1, gb w x a a_1 * |max (F n a_1) 0| ∂gm (Fin n × Fin n) ≤ log 2 + (∫ (a : Fin n × Fin n → ℝ), |(lse fun a_1 => w a_1 + ↑n * F n a_1 + x a_1 ⬝ᵥ a) - v| ∂gm (Fin n × Fin n) + ∫ (a : Fin n × Fin n → ℝ), |(lse fun a_1 => w a_1 + x a_1 ⬝ᵥ a) - u| ∂gm (Fin n × Fin n))
  exact le_of_mul_le_mul_left (this.trans pos!) pos!

/-- Restricting to a limit point does not lower the free energy. -/
theorem Fam.Supp.free (H : P.Supp st μ) (c : Continuous f)
    (h : ∀ᶠ n in P.F, FE (fun a => P.w n a + n * f (st n a)) (P.x n) ≤ FE (P.w n) (P.x n)) : f μ ≤ 0 :=
  max_eq_right_iff.1 (H (fun μ => max (f μ) 0) (by fun_prop) (Fam.free h))
end

end QSK
end
end

section -- Q.Core

set_option autoImplicit false set_option maxHeartbeats 300000
noncomputable section
namespace QSK
open MeasureTheory ProbabilityTheory Real Finset Filter Matrix Topology

/-! Limit points of the path model with static labels are stationary, and spin and local field are
jointly reflection positive. -/

variable {L : Type} [Fintype L] [DecidableEq L] [Nonempty L] {N n : ℕ}

structure Sys (L : Type) [Fintype L] (N : ℕ) where
  w : ∀ n, (Fin n → L × Pth N) → ℝ
  o : ∀ n, Fin n → ℝ
  o1 : ∀ n i, |o n i| ≤ 1
  dt : ℝ
  ε : ℝ
  F : Filter ℕ
  le : F ≤ atTop
  dt0 : 0 ≤ dt
  ε0 : 0 < ε
  sh : ∀ n u (a : Fin n → L × Pth N), w n (fun i => ((a i).1, shf u (a i).2)) = w n a
  rp : ∀ n, RP1 (((RT N).lab L).pi n) fun a => w n a - ε * ∑ i, ∑ k, sv (a i).2 (tm k) * sv (a i).2 (-tm k)

@[simp] lemma sv_abs (σ : Pth N) (t : Tm N) : |sv σ t| = 1 := sg_abs _
lemma dot_sv (f : Tm N → ℝ) (σ : Pth N) : |f ⬝ᵥ sv σ| ≤ ∑ t, |f t| := (abs_sum_le_sum_abs ..).trans (by simp)

lemma abs_sum_le {A : Type} [Fintype A] {f : A → ℝ} {c : ℝ} (h : ∀ a, |f a| ≤ c) : |∑ a, f a| ≤ Fintype.card A * c := by
  grw [abs_sum_le_sum_abs, sum_le_sum fun a _ => h a]; simp

def xf (dt : ℝ) (o : Fin n → ℝ) (a : Fin n → L × Pth N) : Fin n × Fin n → ℝ := dt • ft fun i t => sv (a i).2 t - o i

/-- The features of the local field at `i` of the vector `u`. -/
def lf (i : Fin n) (u : Fin n → ℝ) (p : Fin n × Fin n) : ℝ :=
  ((if p.1 = i then u p.2 else 0) + if p.2 = i then u p.1 else 0) / √(2 * n)

lemma dot_lf (v : Fin n × Fin n → ℝ) (i : Fin n) (u : Fin n → ℝ) :
    (fun p => v p / √(2 * n)) ⬝ᵥ lf i u = (∑ j, (v (i, j) + v (j, i)) * u j) / (2 * n) := by
  simp only [dotProduct, lf, div_mul_div_comm, @mul_self_sqrt (2 * n) pos!, ← sum_div]
  --> ⊢ (∑ i_1, v i_1 * ((if i_1.1 = i then u i_1.2 else 0) + if i_1.2 = i then u i_1.1 else 0)) / (2 * ↑n) = …
  simp [Fintype.sum_prod_type, mul_add, add_mul, sum_add_distrib]
lemma lf_lf (i : Fin n) (u v : Fin n → ℝ) : lf i v ⬝ᵥ lf i u = (u ⬝ᵥ v + u i * v i) / n := by
  refine (dot_lf ..).trans ?_; simp [add_mul, sum_add_distrib]; /-> ⊢ (∑ x, v x * u x + v i * u i + (v i * u i + ∑ x, v x * u x)) / (2 * ↑n) = (u ⬝ᵥ v + u i * v i) / ↑n -/ sring
lemma xf_lf (dt : ℝ) (o : Fin n → ℝ) (b : Fin n → L × Pth N) (i : Fin n) (u : Fin n → ℝ) :
    xf dt o b ⬝ᵥ lf i u = dt / n * ∑ t, ∑ j, u j * ((sv (b j).2 t - o j) * (sv (b i).2 t - o i)) := by
  rw [xf, smul_dotProduct]; unfold ft; rw [dot_lf]
  --> ⊢ dt • ((∑ j, ((fun i t => sv (b i).2 t - o i) (i, j).1 ⬝ᵥ (fun i t => sv (b i).2 t - o i) (i, j).2 + (fun i t => sv (b i).2 t - o i) (j, i).1 ⬝ᵥ (fun i t => sv (b i).2 t - o i) (j, i).2) * u j) / (2 * ↑n)) = …
  simp only [dotProduct_comm fun t => sv (b i).2 t - o i, ← two_mul, smul_eq_mul]; /-> ⊢ dt * ((∑ x, (2 * (fun t => sv (b x).2 t - o x) ⬝ᵥ fun t => sv (b i).2 t - o i) * u x) / (2 * ↑n)) = … -/ sswap

def cor (μ : L × Pth N → ℝ) (l : L) : Matrix (Tm N) (Tm N) ℝ :=
  fun t u => ∑ s, μ s * ((if s.1 = l then 1 else 0) * (sv s.2 t * sv s.2 u))

lemma cor_symm (μ : L × Pth N → ℝ) (l : L) (t u : Tm N) : cor μ l t u = cor μ l u t := by unfold cor; /-> ⊢ ∑ s, μ s * ((if s.1 = l then 1 else 0) * (sv s.2 t * sv s.2 u)) = ∑ s, μ s * ((if s.1 = l then 1 else 0) * (sv s.2 u * sv s.2 t)) -/ sswap
lemma cor_form (μ : L × Pth N → ℝ) (l : L) (f h : Tm N → ℝ) :
    f ⬝ᵥ cor μ l *ᵥ h = ∑ s, μ s * ((if s.1 = l then 1 else 0) * (f ⬝ᵥ sv s.2 * h ⬝ᵥ sv s.2)) := by
  simp only [dotProduct, mulVec, cor]; /-> ⊢ ∑ i, f i * ∑ i_1, (∑ s, μ s * ((if s.1 = l then 1 else 0) * (sv s.2 i * sv s.2 i_1))) * h i_1 = ∑ s, μ s * ((if s.1 = l then 1 else 0) * ((∑ i, f i * sv s.2 i) * ∑ i, h i * sv s.2 i)) -/ sswap
lemma cor_form' (μ : L × Pth N → ℝ) (f h : Tm N → ℝ) :
    f ⬝ᵥ (∑ l, cor μ l) *ᵥ h = ∑ s, μ s * (f ⬝ᵥ sv s.2 * h ⬝ᵥ sv s.2) := by
  simp only [sum_mulVec, dotProduct_sum, cor_form]; rw [sum_comm]; /-> ⊢ ∑ y, ∑ x, μ y * ((if y.1 = x then 1 else 0) * (f ⬝ᵥ sv y.2 * h ⬝ᵥ sv y.2)) = … -/ simp

/-- The correlation between `f` and `h` of spin plus `a` times local field, on the sites with label `l`. -/
def mixed (dt a : ℝ) (l : L) (f h : Tm N → ℝ) (C : L → Matrix (Tm N) (Tm N) ℝ) : ℝ :=
  (f + (a * dt) • (∑ l, C l) *ᵥ f) ⬝ᵥ C l *ᵥ (h + (a * dt) • (∑ l, C l) *ᵥ h) + a ^ 2 * C l 0 0 * f ⬝ᵥ (∑ l, C l) *ᵥ h

namespace Sys
variable (S : Sys L N)

lemma ob (σ τ : Pth N) (i j : Fin n) (t u : Tm N) : |(sv σ t - S.o n i) * (sv τ u - S.o n j)| ≤ 4 := by
  grw [abs_mul, abs_sub, abs_sub, S.o1, S.o1]; /-> ⊢ (|sv σ t| + 1) * (|sv τ u| + 1) ≤ 4 -/ norm_num

def fam : Fam (L × Pth N) where
  w := S.w
  x n := xf S.dt (S.o n) 
  F := S.F
  le := S.le
  bdd := ⟨|S.dt| * ((2 * N + 1) * 4), fun n a k => by
    --> ⊢ |xf S.dt (S.o n) a k| ≤ |S.dt| * ((2 * ↑N + 1) * 4) / √↑n
    have := k.1.pos
    --> this : 0 < n
    simp only [xf, ft, Pi.smul_apply, smul_eq_mul, abs_mul, abs_div, mul_div, abs_of_nonneg (sqrt_nonneg _)]
    --> ⊢ |S.dt| * |(fun t => sv (a k.1).2 t - S.o n k.1) ⬝ᵥ fun t => sv (a k.2).2 t - S.o n k.2| / √(2 * ↑n) ≤ |S.dt| * ((2 * ↑N + 1) * 4) / √↑n
    gcongr; /-> ⊢ |(fun t => sv (a k.1).2 t - S.o n k.1) ⬝ᵥ fun t => sv (a k.2).2 t - S.o n k.2| ≤ (2 * ↑N + 1) * 4 -/ exacts [(abs_sum_le fun _ => S.ob ..).trans (by simp), by linarith [n.cast_nonneg (α := ℝ)]]⟩

abbrev G (g : Fin n × Fin n → ℝ) := gb (S.fam.w n) (S.fam.x n) g

lemma rp_all (g : Fin n × Fin n → ℝ) (v : L → Fin (N + 1) → ℝ) (h : ∀ l k, v l k ≤ 1) : RP1 (((RT N).lab L).pi n) fun a =>
    S.fam.w n a + S.fam.x n a ⬝ᵥ g - S.ε * ∑ i, ∑ k, v (a i).1 k * (sv (a i).2 (tm k) * sv (a i).2 (-tm k)) := by
  let V (a : Fin n → L × Pth N) t := ∑ p, S.dt * (sv (a p.1).2 t - S.o n p.1) * (sv (a p.2).2 t - S.o n p.2) / √(2 * n) * g p
  have t : Tri (((RT N).lab L).pi n) V V V := by
    constructor <;> simp +contextual [V, Refl.Lf, Refl.pi, Refl.lab, RT, sv]
  have l i k : (((RT N).lab L).pi n).Lf fun a => √(1 - v (a i).1 k) * sv (a i).2 (tm k) := by
    simp +contextual [Refl.Lf, Refl.pi, Refl.lab, RT, sv]
  refine (((S.rp n).add t.sum).add
    ((RP3.sum univ fun i => .sum univ fun k => .cross (l i k) (l i k)).smul S.ε0.le)).of fun a => ?_
  --> a : Fin n → L × Pth N
  --> ⊢ … = S.w n a - S.ε * ∑ i, ∑ k, sv (a i).2 (tm k) * sv (a i).2 (-tm k) + ∑ t, V a t + S.ε * ∑ k, ∑ k_1, √(1 - v (a k).1 k_1) * sv (a k).2 (tm k_1) * (√(1 - v ((((RT N).lab L).pi n).θ a k).1 k_1) * sv ((((RT N).lab L).pi n).θ a k).2 (tm k_1))
  simp only [Refl.pi, Refl.lab, RT, mul_mul_mul_comm √(1 - _) _ √(1 - _), mul_self_sqrt (sub_nonneg.2 (h _ _))]
  --> ⊢ … = … + S.ε * ∑ x, ∑ k, (1 - v (a x).1 k) * (sv (a x).2 (tm k) * sv (fun t => (a x).2 (-t)) (tm k))
  rw [show ∑ t, V a t = xf S.dt (S.o n) a ⬝ᵥ g by simp only [V, xf, dotProduct, Pi.smul_apply, ft, smul_eq_mul]; /-> ⊢ ∑ x, ∑ p, S.dt * (sv (a p.1).2 x - S.o n p.1) * (sv (a p.2).2 x - S.o n p.2) / √(2 * ↑n) * g p = ∑ x, S.dt * ((∑ x_1, (sv (a x.1).2 x_1 - S.o n x.1) * (sv (a x.2).2 x_1 - S.o n x.2)) / √(2 * ↑n)) * g x -/ sswap]
  --> ⊢ … = … + xf S.dt (S.o n) a ⬝ᵥ g + …
  simp only [fam, sv]; slin; /-> ⊢ S.w n a + xf S.dt (S.o n) a ⬝ᵥ g - S.ε * (0 * ↑n + ∑ x, ∑ k, sg ((a x).2 (tm k)) * sg ((a x).2 (-tm k)) * v (a x).1 k) = S.w n a - S.ε * ∑ i, ∑ k, sg ((a i).2 (tm k)) * sg ((a i).2 (-tm k)) + xf S.dt (S.o n) a ⬝ᵥ g + S.ε * (0 * ↑n + (∑ i, ∑ k, sg ((a i).2 (tm k)) * sg ((a i).2 (-tm k)) + -1 * ∑ x, ∑ k, sg ((a x).2 (tm k)) * sg ((a x).2 (-tm k)) * v (a x).1 k)) -/ ring

lemma G_shf (g : Fin n × Fin n → ℝ) (u : Tm N) (f : (Fin n → L × Pth N) → ℝ) :
    ∑ a, S.G g a * f (fun i => ((a i).1, shf u (a i).2)) = ∑ a, S.G g a * f a := by
  refine Fintype.sum_equiv (.piCongrRight fun _ => .prodCongrRight fun _ => .piCongrLeft' _ (Equiv.addRight u).symm) _ _ fun a => ?_
  --> a : Fin n → L × (Tm N → Bool)
  --> ⊢ (S.G g a * f fun i => ((a i).1, shf u (a i).2)) = S.G g ((Equiv.piCongrRight fun x => Equiv.prodCongrRight fun x => Equiv.piCongrLeft' (fun a => Bool) (Equiv.symm (Equiv.addRight u))) a) * f ((Equiv.piCongrRight fun x => Equiv.prodCongrRight fun x => Equiv.piCongrLeft' (fun a => Bool) (Equiv.symm (Equiv.addRight u))) a)
  change _ = S.G g (fun i => ((a i).1, shf u (a i).2)) * _
  --> ⊢ … = (S.G g fun i => ((a i).1, shf u (a i).2)) * …
  have : xf S.dt (S.o n) (fun i => ((a i).1, shf u (a i).2)) = xf S.dt (S.o n) a := by
    ext p; /-> p : Fin n × Fin n  ⊢ xf S.dt (S.o n) (fun i => ((a i).1, shf u (a i).2)) p = xf S.dt (S.o n) a p -/ exact congrArg (fun z => S.dt * (z / _)) (sum_shift (fun t => (sv (a p.1).2 t - S.o n p.1) * (sv (a p.2).2 t - S.o n p.2)) u)
  simp only [gib, fam, this, S.sh]; /-> ⊢ (rexp (S.w n a + xf S.dt (S.o n) a ⬝ᵥ g - lse fun a => S.w n a + xf S.dt (S.o n) a ⬝ᵥ g) * f fun i => ((a i).1, shf u (a i).2)) = rexp (S.w n a + xf S.dt (S.o n) a ⬝ᵥ g - lse fun a => S.w n a + xf S.dt (S.o n) a ⬝ᵥ g) * … -/ rfl

def CR : ℝ := 2 * exp (2 * S.ε) / S.ε

lemma static1 (g : Fin n × Fin n → ℝ) (b : Fin n → ℝ) (h : ∀ i, |b i| ≤ 1) (t : Tm N) :
    ∑ a, S.G g a * |∑ j, (sv (a j).2 t - sv (a j).2 0) * b j| ≤ t.val * (S.CR * √n) := by
  have r := rotation (R := ((RT N).lab L).pi n) (H := fun a => S.fam.w n a + S.fam.x n a ⬝ᵥ g)
    (a := fun a i => sv (a i).2 (tm (.last N))) (b := fun _ => b) S.ε0
    (by simp +contextual [Refl.Lf, Refl.pi, Refl.lab, RT, sv]) (fun _ _ _ => rfl) (by simp) (fun _ => h)
    (((S.rp_all g (fun _ k => if k = .last N then 1 else 0) (by grind)).add (RP3.const (-S.ε * b ⬝ᵥ b))).of fun a => by
      --> a : Fin n → L × Pth N
      --> ⊢ S.fam.w n a + S.fam.x n a ⬝ᵥ g - S.ε * (((fun i => sv (a i).2 (tm (Fin.last N))) ⬝ᵥ fun i => sv ((((RT N).lab L).pi n).θ a i).2 (tm (Fin.last N))) + b ⬝ᵥ b) = S.fam.w n a + S.fam.x n a ⬝ᵥ g - S.ε * ∑ i, ∑ k, (if k = Fin.last N then 1 else 0) * (sv (a i).2 (tm k) * sv (a i).2 (-tm k)) + -S.ε * b ⬝ᵥ b
      simp [dotProduct, Refl.pi, Refl.lab, RT, sv]; /-> ⊢ S.fam.w n a + ∑ i, S.fam.x n a i * g i - S.ε * (∑ i, sg ((a i).2 (tm (Fin.last N))) * sg ((a i).2 (-tm (Fin.last N))) + ∑ i, b i * b i) = S.fam.w n a + ∑ i, S.fam.x n a i * g i - S.ε * ∑ i, sg ((a i).2 (tm (Fin.last N))) * sg ((a i).2 (-tm (Fin.last N))) + -(S.ε * ∑ i, b i * b i) -/ ring)
  --> r : ∑ x, gib (fun a => S.fam.w n a + S.fam.x n a ⬝ᵥ g) x * |(fun i => sv (x i).2 (tm (Fin.last N))) ⬝ᵥ b - b ⬝ᵥ fun i => sv ((((RT N).lab L).pi n).θ x i).2 (tm (Fin.last N))| ≤ 2 * rexp (2 * S.ε) / S.ε * √↑n
  nth_rw 1 [← t.natCast_zmod_val]
  --> ⊢ ∑ a, S.G g a * |∑ j, (sv (a j).2 ↑(ZMod.val t) - sv (a j).2 0) * b j| ≤ ↑(ZMod.val t) * (S.CR * √↑n)
  induction t.val with
  --> ⊢ ∑ a, S.G g a * |∑ j, (sv (a j).2 ↑0 - sv (a j).2 0) * b j| ≤ ↑0 * (S.CR * √↑n)
  | zero => simp
  | succ k ih =>
    --> k : ℕ;  ih : ∑ a, S.G g a * |∑ j, (sv (a j).2 ↑k - sv (a j).2 0) * b j| ≤ ↑k * (S.CR * √↑n)
    --> ⊢ ∑ a, S.G g a * |∑ j, (sv (a j).2 ↑(k + 1) - sv (a j).2 0) * b j| ≤ ↑(k + 1) * (S.CR * √↑n)
    rw [← S.G_shf g (k - N)] at r
    --> r : ∑ a, S.G g a * |(fun i => sv ((fun i => ((a i).1, shf (↑k - ↑N) (a i).2)) i).2 (tm (Fin.last N))) ⬝ᵥ b - b ⬝ᵥ fun i => sv ((((RT N).lab L).pi n).θ (fun i => ((a i).1, shf (↑k - ↑N) (a i).2)) i).2 (tm (Fin.last N))| ≤ 2 * rexp (2 * S.ε) / S.ε * √↑n
    push_cast; grw [add_one_mul, ← add_le_add (d := S.CR * √n) ih r, ← sum_add_distrib]
    --> ⊢ ∑ x, S.G g x * |∑ x_1, (sv (x x_1).2 (↑k + 1) - sv (x x_1).2 0) * b x_1| ≤ ∑ x, (S.G g x * |∑ j, (sv (x j).2 ↑k - sv (x j).2 0) * b j| + S.G g x * |(fun i => sv ((fun i => ((x i).1, shf (↑k - ↑N) (x i).2)) i).2 (tm (Fin.last N))) ⬝ᵥ b - b ⬝ᵥ fun i => sv ((((RT N).lab L).pi n).θ (fun i => ((x i).1, shf (↑k - ↑N) (x i).2)) i).2 (tm (Fin.last N))|)
    simp only [← mul_add]; refine (isPr_gib _).mono fun a => le_trans (le_of_eq (congrArg _ ?_)) (abs_sub _ _)
    --> a : Fin n → L × Pth N
    --> ⊢ ∑ x, (sv (a x).2 (↑k + 1) - sv (a x).2 0) * b x = ∑ j, (sv (a j).2 ↑k - sv (a j).2 0) * b j - ((fun i => sv (shf (↑k - ↑N) (a i).2) (tm (Fin.last N))) ⬝ᵥ b - b ⬝ᵥ fun i => sv ((((RT N).lab L).pi n).θ (fun i => ((a i).1, shf (↑k - ↑N) (a i).2)) i).2 (tm (Fin.last N)))
    have e : (-N + (k - N) : Tm N) = k + 1 := by
      have := ZMod.natCast_self (2 * N + 1); push_cast -implicitDefEqProofs [-CharP.cast_eq_zero] at this; /-> this : 2 * ↑N + 1 = 0 -/ linear_combination -this
    simp only [Refl.pi, Refl.lab, RT, sv, shf, tm, Fin.val_last, e, add_sub_cancel]; /-> ⊢ ∑ x, (sg ((a x).2 (↑k + 1)) - sg ((a x).2 0)) * b x = ∑ j, (sg ((a j).2 ↑k) - sg ((a j).2 0)) * b j - ((fun i => sg ((a i).2 ↑k)) ⬝ᵥ b - b ⬝ᵥ fun i => sg ((a i).2 (↑k + 1))) -/ sring

lemma static (f : Tm N → ℝ) (h : ∑ t, f t = 0) {ε : ℝ} (e : 0 < ε) : ∀ᶠ n in atTop, ∀ (i : Fin n) g (b : Fin n → L × Pth N),
    ∑ a, S.G g a * |xf S.dt (S.o n) b ⬝ᵥ lf i fun j => f ⬝ᵥ sv (a j).2| ≤ ε := by
  filter_upwards [ev_sqrt e (4 * S.dt * (2 * N + 1) * S.CR * ∑ t, |f t| * t.val)] with n hn i g b
  --> n : ℕ;  hn : (4 * S.dt * (2 * ↑N + 1) * S.CR * ∑ t, |f t| * ↑(ZMod.val t)) * √↑n ≤ ε * ↑n;  i : Fin n
  --> g : Fin n × Fin n → ℝ;  b : Fin n → L × Pth N
  have := S.dt0; have := i.pos
  --> this✝ : 0 ≤ S.dt;  this : 0 < n
  calc _ ≤ ∑ a, S.G g a * ∑ u, ∑ t, |4 * S.dt / n * f t * ∑ j, (sv (a j).2 t - sv (a j).2 0) * ((sv (b j).2 u - S.o n j) * (sv (b i).2 u - S.o n i) / 4)| := by
        refine (isPr_gib _).mono fun a => le_trans (le_of_eq (congrArg _ ?_))
          ((abs_sum_le_sum_abs ..).trans (sum_le_sum fun _ _ => abs_sum_le_sum_abs ..))
        --> a : Fin n → L × Pth N
        --> ⊢ (xf S.dt (S.o n) b ⬝ᵥ lf i fun j => f ⬝ᵥ sv (a j).2) = ∑ i_1, ∑ i_2, 4 * S.dt / ↑n * f i_2 * ∑ j, (sv (a j).2 i_2 - sv (a j).2 0) * ((sv (b j).2 i_1 - S.o n j) * (sv (b i).2 i_1 - S.o n i) / 4)
        have k σ : f ⬝ᵥ sv σ = ∑ t, f t * (sv σ t - sv σ 0) := by slin [dotProduct, h]; /-> ⊢ ∑ i, f i * sv σ i = -1 * sv σ 0 * 0 + ∑ i, f i * sv σ i -/ ring
        simp only [xf_lf, k (a _).2]; /-> ⊢ S.dt / ↑n * ∑ t, ∑ j, (∑ t, f t * (sv (a j).2 t - sv (a j).2 0)) * ((sv (b j).2 t - S.o n j) * (sv (b i).2 t - S.o n i)) = … -/ sswap
    _ = ∑ u, ∑ t, 4 * S.dt / n * |f t| * ∑ a, S.G g a * |∑ j, (sv (a j).2 t - sv (a j).2 0) * ((sv (b j).2 u - S.o n j) * (sv (b i).2 u - S.o n i) / 4)| := by
        simp only [abs_mul, abs_of_nonneg (pos! : 0 ≤ 4 * S.dt / n)]; /-> ⊢ ∑ x, S.G g x * ∑ x_1, ∑ x_2, 4 * S.dt / ↑n * |f x_2| * |∑ j, (sv (x j).2 x_2 - sv (x j).2 0) * ((sv (b j).2 x_1 - S.o n j) * (sv (b i).2 x_1 - S.o n i) / 4)| = … -/ sswap
    _ ≤ ∑ u : Tm N, ∑ t, 4 * S.dt / n * |f t| * (t.val * (S.CR * √n)) := by gcongr; /-> u : Tm N;  a✝¹ : u ∈ univ;  t : Tm N;  a✝ : t ∈ univ  ⊢ … ≤ ↑(ZMod.val t) * (S.CR * √↑n) -/ exact S.static1 g _ (fun _ => by grw [abs_div, S.ob]; simp) _
    _ ≤ _ := by slin [ZMod.card] at hn ⊢; push_cast; field_simp; /-> hn : (4 * S.dt * (2 * ↑N + 1) * S.CR * ∑ t, ↑(ZMod.val t) * |f t|) * √↑n ≤ ε * ↑n  ⊢ (4 * S.dt * S.CR * √↑n * ∑ x, ↑(ZMod.val x) * |f x|) * (2 * ↑N + 1) ≤ ↑n * ε -/ linarith

variable {S} {μ : L × Pth N → ℝ}

theorem stationary (H : S.fam.Supp ems μ) (l : L) (t u : Tm N) : cor μ l t u = cor μ l (t - u) 0 := by
  have a j k (ne : j ≠ k) v : cor μ l (tm j + v) (-tm k + v) = cor μ l (tm k + v) (-tm j + v) := by
    rw [← sub_eq_zero, cor, cor, ← sum_sub_distrib]; simp only [← mul_sub]
    --> ⊢ ∑ x, μ x * ((if x.1 = l then 1 else 0) * (sv x.2 (tm j + v) * sv x.2 (-tm k + v) - sv x.2 (tm k + v) * sv x.2 (-tm j + v))) = 0
    refine H.lin S.CR fun n g => ?_
    --> n : ℕ;  g : Fin n × Fin n → ℝ
    --> ⊢ ∑ a, gb (S.fam.w n) (S.fam.x n) g a * |∑ i, (if (a i).1 = l then 1 else 0) * (sv (a i).2 (tm j + v) * sv (a i).2 (-tm k + v) - sv (a i).2 (tm k + v) * sv (a i).2 (-tm j + v))| ≤ S.CR * √↑n
    let A k (a : Fin n → L × Pth N) i := (if (a i).1 = l then 1 else 0) * sv (a i).2 (tm k)
    have lA k : (((RT N).lab L).pi n).Lf (A k) := by simp +contextual [A, Refl.Lf, Refl.pi, Refl.lab, RT, sv]
    have bA k a i : |A k a i| ≤ 1 := by simp only [A]; /-> ⊢ |(if (a i).1 = l then 1 else 0) * sv (a i).2 (tm k)| ≤ 1 -/ split_ifs <;> simp
    have r := rotation (H := fun a => S.fam.w n a + S.fam.x n a ⬝ᵥ g) S.ε0 (lA j) (lA k) (bA j) (bA k)
      ((S.rp_all g (fun m i => if m = l then (if i = j then 1 else 0) + if i = k then 1 else 0 else 0) (by grind only)).of fun a => by
        --> a : Fin n → L × Pth N
        --> ⊢ S.fam.w n a + S.fam.x n a ⬝ᵥ g - S.ε * (A j a ⬝ᵥ A j ((((RT N).lab L).pi n).θ a) + A k a ⬝ᵥ A k ((((RT N).lab L).pi n).θ a)) = S.fam.w n a + S.fam.x n a ⬝ᵥ g - S.ε * ∑ i, ∑ k_1, (if (a i).1 = l then (if k_1 = j then 1 else 0) + if k_1 = k then 1 else 0 else 0) * (sv (a i).2 (tm k_1) * sv (a i).2 (-tm k_1))
        congr 2; rw [dotProduct, dotProduct, ← sum_add_distrib]; scongr i
        --> i : Fin n;  x✝ : i ∈ univ
        --> ⊢ A j a i * A j ((((RT N).lab L).pi n).θ a) i + A k a i * A k ((((RT N).lab L).pi n).θ a) i = …
        by_cases h : (a i).1 = l <;> simp [A, Refl.pi, Refl.lab, RT, sv, h, add_mul, sum_add_distrib])
    --> r : ∑ x, gib (fun a => S.fam.w n a + S.fam.x n a ⬝ᵥ g) x * |A j x ⬝ᵥ A k ((((RT N).lab L).pi n).θ x) - A k x ⬝ᵥ A j ((((RT N).lab L).pi n).θ x)| ≤ 2 * rexp (2 * S.ε) / S.ε * √↑n
    rw [← S.G_shf g v] at r
    --> r : ∑ a, S.G g a * |(A j fun i => ((a i).1, shf v (a i).2)) ⬝ᵥ A k ((((RT N).lab L).pi n).θ fun i => ((a i).1, shf v (a i).2)) - (A k fun i => ((a i).1, shf v (a i).2)) ⬝ᵥ A j ((((RT N).lab L).pi n).θ fun i => ((a i).1, shf v (a i).2))| ≤ 2 * rexp (2 * S.ε) / S.ε * √↑n
    refine le_of_eq_of_le ?_ r
    --> ⊢ … = ∑ a, S.G g a * |(A j fun i => ((a i).1, shf v (a i).2)) ⬝ᵥ A k ((((RT N).lab L).pi n).θ fun i => ((a i).1, shf v (a i).2)) - (A k fun i => ((a i).1, shf v (a i).2)) ⬝ᵥ A j ((((RT N).lab L).pi n).θ fun i => ((a i).1, shf v (a i).2))|
    congr! 3 with a; rw [dotProduct, dotProduct, ← sum_sub_distrib]; scongr i
    --> a : Fin n → L × Pth N;  a✝ : a ∈ univ;  i : Fin n;  x✝ : i ∈ univ
    --> ⊢ … = A j (fun i => ((a i).1, shf v (a i).2)) i * A k … i - A k (fun i => ((a i).1, shf v (a i).2)) i * A j … i
    by_cases h : (a i).1 = l <;> simp [A, Refl.pi, Refl.lab, RT, sv, h, shf]
  have b t u (h : Odd (t - u).val) : cor μ l t u = cor μ l (t + 1) (u + 1) := by
    obtain ⟨k, h⟩ := h
    --> k : ℕ;  h : ZMod.val (t - u) = 2 * k + 1
    have := (t - u).val_lt
    --> this : ZMod.val (t - u) < 2 * N + 1
    have e := (t - u).natCast_zmod_val
    --> e : ↑(ZMod.val (t - u)) = t - u
    rw [h] at e; push_cast at e
    --> e : 2 * ↑k + 1 = t - u
    convert a ⟨k, by omega⟩ ⟨k + 1, by omega⟩ (by simp) (t - k) using 2 <;> simp only [tm, Nat.cast_succ] <;> grind only
  have c t u : cor μ l t u = cor μ l (t + 1) (u + 1) := by
    by_cases h : t = u
    --> h : t = u
    · simp [cor, h, sv]
    --> h : ¬t = u
    have := ZMod.neg_val (t - u)
    --> this : (-(t - u)).val = if t - u = 0 then 0 else 2 * N + 1 - ZMod.val (t - u)
    rw [if_neg (sub_ne_zero.2 h), neg_sub] at this
    --> this : (u - t).val = 2 * N + 1 - ZMod.val (t - u)
    have := (t - u).val_lt
    --> this : ZMod.val (t - u) < 2 * N + 1
    rcases (t - u).val.even_or_odd with h | h
    --> h : Even (ZMod.val (t - u))
    · rw [cor_symm, b u t (by grind), cor_symm]
    --> h : Odd (ZMod.val (t - u))
    · exact b t u h
  have d (k : ℕ) : cor μ l (t - u + k) k = cor μ l (t - u) 0 := by
    induction k with
    --> ⊢ cor μ l (t - u + ↑0) ↑0 = cor μ l (t - u) 0
    | zero => simp
    --> ih : cor μ l (t - u + ↑k) ↑k = cor μ l (t - u) 0
    --> ⊢ cor μ l (t - u + ↑(k + 1)) ↑(k + 1) = cor μ l (t - u) 0
    | succ k ih => simp [← add_assoc, ← c, ih]
  simpa using d u.val

theorem mixed_rp (H : S.fam.Supp ems μ) (l : L) (a : ℝ) (ao : a = 0 ∨ S.o = 0) {f : Tm N → ℝ} (h0 : ∑ t, f t = 0) (hl : (RT N).Lf (f ⬝ᵥ sv ·)) :
    0 ≤ mixed S.dt a l f (f <| -·) (cor μ) := by
  choose ix hx using tm_cases (N := N)
  --> ix : Tm N → Fin (N + 1);  hx : ∀ (t : Tm N), t = tm (ix t) ∨ t = -tm (ix t)
  set f' := (f <| -·)
  --> ⊢ 0 ≤ mixed S.dt a l f f' (cor μ)
  have hθ σ : f ⬝ᵥ sv ((RT N).θ σ) = f' ⬝ᵥ sv σ := by rw [dotProduct, ← sum_refl _ 0]; /-> ⊢ ∑ t, f (0 - t) * sv ((RT N).θ σ) (0 - t) = f' ⬝ᵥ sv σ -/ simp [dotProduct, RT, sv, f']
  let Γ (s : Tm N) μ := max 0 (min 1 (-mixed S.dt a l f f' fun l t u => cor μ l (s * tm (ix (t - u))) (tm 0)))
  have cc : Continuous (cor (L := L) (N := N)) := continuous_pi fun l => continuous_matrix fun t u => by unfold cor; /-> t u : Tm N  ⊢ Continuous fun a => ∑ s, a s * ((if s.1 = l then 1 else 0) * (sv s.2 t * sv s.2 u)) -/ fun_prop
  have cm : Continuous (mixed S.dt a l f f') := by unfold mixed; /-> ⊢ Continuous fun C => (f + (a * S.dt) • (∑ l, C l) *ᵥ f) ⬝ᵥ C l *ᵥ (f' + (a * S.dt) • (∑ l, C l) *ᵥ f') + a ^ 2 * C l 0 0 * f ⬝ᵥ (∑ l, C l) *ᵥ f' -/ fun_prop
  have cΓ s : Continuous (Γ s) := continuous_const.max <| continuous_const.min <| .neg <| cm.comp <|
    continuous_pi fun l => continuous_matrix fun t u => by unfold cor; /-> cm : Continuous (mixed S.dt a l✝ f f');  s t u : Tm N  ⊢ Continuous fun a => ∑ s_1, a s_1 * ((if s_1.1 = l then 1 else 0) * (sv s_1.2 (s * tm (ix (t - u))) * sv s_1.2 (tm 0))) -/ fun_prop
  have hΓ μ (H : S.fam.Supp ems μ) s (hs : s = 1 ∨ s = -1) : Γ s μ = max 0 (min 1 (-mixed S.dt a l f f' (cor μ))) := by
    simp only [Γ]; congr; ext l t u
    --> cm : Continuous (mixed S.dt a l✝ f f');  t u : Tm N
    --> ⊢ cor μ l (s * tm (ix (t - u))) (tm 0) = cor μ l t u
    have e t : cor μ l (-t) 0 = cor μ l t 0 := by rw [cor_symm, stationary H]; /-> ⊢ cor μ l (0 - -t) 0 = cor μ l t 0 -/ simp
    rw [stationary H l t, show tm 0 = (0 : Tm N) by simp [tm]]
    --> ⊢ cor μ l (s * tm (ix (t - u))) 0 = cor μ l (t - u) 0
    rcases hx (t - u) with h | h <;> nth_rw 2 [h] <;> rcases hs with rfl | rfl <;> simp [e]
  let Q μ := Γ 1 μ * Γ (-1) μ * mixed S.dt a l f f' (cor μ)
  have cQ : Continuous Q := by fun_prop
  suffices Q μ = 0 by simp [Q, hΓ μ H] at this; /-> this : (1 ≤ 0 ∨ 0 ≤ mixed S.dt a l f f' (cor μ)) ∨ mixed S.dt a l f f' (cor μ) = 0 -/ grind only
  have ng := S.fam.null (f := fun μ => max (Q μ) 0) cpt_em (by fun_prop) fun μ H => max_eq_right <| by
    --> H✝ : S.fam.Supp ems μ✝  ⊢ Q μ ≤ 0
    rcases le_total 0 (mixed S.dt a l f f' (cor μ)) with h | h
    --> h : 0 ≤ mixed S.dt a l f f' (cor μ)
    · simp [Q, hΓ μ H, h]
    --> h : mixed S.dt a l f f' (cor μ) ≤ 0
    · exact mul_nonpos_of_nonneg_of_nonpos pos! h
  --> ng : S.fam.Neg fun n a => max (Q (ems n a)) 0
  refine H Q cQ fun ε e => ?_
  --> ε : ℝ;  e : ε > 0
  --> ⊢ ∀ᶠ (n : ℕ) in S.fam.F, (GE (S.fam.w n) (S.fam.x n) fun x a => |(fun n a => Q (ems n a)) n a|) ≤ ε
  have d0 := S.dt0
  --> d0 : 0 ≤ S.dt
  obtain ⟨B, hB⟩ := Finite.exists_le fun σ => max (max |f ⬝ᵥ sv σ| |f' ⬝ᵥ sv σ|) (max |(a • f) ⬝ᵥ sv σ| |(a • f') ⬝ᵥ sv σ|)
  --> B : ℝ
  --> hB : ∀ (i : Pth N), max (max |f ⬝ᵥ sv i| |f' ⬝ᵥ sv i|) (max |a • f ⬝ᵥ sv i| |a • f' ⬝ᵥ sv i|) ≤ B
  simp only [max_le_iff, forall_and] at hB
  --> hB : ((∀ (x : Pth N), |f ⬝ᵥ sv x| ≤ B) ∧ ∀ (x : Pth N), |f' ⬝ᵥ sv x| ≤ B) ∧ (∀ (x : Pth N), |a • f ⬝ᵥ sv x| ≤ B) ∧ ∀ (x : Pth N), |a • f' ⬝ᵥ sv x| ≤ B
  obtain ⟨⟨b1, b2⟩, b3, b4⟩ := hB
  --> b1 : ∀ (x : Pth N), |f ⬝ᵥ sv x| ≤ B;  b2 : ∀ (x : Pth N), |f' ⬝ᵥ sv x| ≤ B
  --> b3 : ∀ (x : Pth N), |a • f ⬝ᵥ sv x| ≤ B;  b4 : ∀ (x : Pth N), |a • f' ⬝ᵥ sv x| ≤ B
  have B0 : 0 ≤ B := (abs_nonneg _).trans (b1 default)
  obtain ⟨C, c1, c2, c3⟩ : ∃ C, B ≤ C ∧ S.dt * (2 * N + 1) * B * 4 ≤ C ∧ 2 * B * B ≤ C := directed_of₃ ..
  have e' : 0 < ε / 4 := pos!
  obtain ⟨τ, t0, t1, t2⟩ := (ev_pos.and <| (ev_mul one_pos 1).and (ev_mul e' (6 * C + 7 * C ^ 2))).exists
  --> τ : ℝ;  t0 : 0 < τ;  t1 : τ * 1 ≤ 1;  t2 : τ * (6 * C + 7 * C ^ 2) ≤ ε / 4
  filter_upwards [ng _ e', S.le (ev_lin e' (B * B)), S.le (eventually_gt_atTop 0),
    S.le (S.static (a • f) (by simp [← mul_sum, h0]) (pow_pos t0 2)),
    S.le (S.static (a • f') (by rw [← sum_refl _ 0]; simp [f', ← mul_sum, h0]) (pow_pos t0 2))] with n n1 n2 n0 s s'
  --> n : ℕ;  n1 : (GE (S.fam.w n) (S.fam.x n) fun x a => |max (Q (ems n a)) 0|) ≤ ε / 4
  --> n2 : B * B ≤ ε / 4 * ↑n;  n0 : 0 < n
  --> s : ∀ (i : Fin n) (g : Fin n × Fin n → ℝ) (b : Fin n → L × Pth N), ∑ a_1, S.G g a_1 * |xf S.dt (S.o n) b ⬝ᵥ lf i fun j => a • f ⬝ᵥ sv (a_1 j).2| ≤ τ ^ 2
  --> s' : ∀ (i : Fin n) (g : Fin n × Fin n → ℝ) (b : Fin n → L × Pth N), ∑ a_1, S.G g a_1 * |xf S.dt (S.o n) b ⬝ᵥ lf i fun j => a • f' ⬝ᵥ sv (a_1 j).2| ≤ τ ^ 2
  --> ⊢ (GE (S.fam.w n) (S.fam.x n) fun x a => |Q (ems n a)|) ≤ ε
  let U (f : Tm N → ℝ) (x : Fin n → L × Pth N) j := (a • f) ⬝ᵥ sv (x j).2
  let k (i : Fin n) x := Γ 1 (em x) * Γ (-1) (em x) * if (x i).1 = l then 1 else 0
  have k0 i x : 0 ≤ k i x := pos!
  have k1 i x : k i x ≤ 1 := mul_le_one₀ (mul_le_one₀ (by simp [Γ]) pos! (by simp [Γ])) pos! (by split_ifs <;> simp)
  have bx f (h : ∀ σ, |(a • f) ⬝ᵥ sv σ| ≤ B) i x (b : Fin n → L × Pth N) : |xf S.dt (S.o n) b ⬝ᵥ lf i (U f x)| ≤ C := by
    grw [xf_lf, abs_mul, abs_of_nonneg pos!, abs_sum_le fun t => abs_sum_le (c := B * 4) fun j => by grw [abs_mul, S.ob, h], ← c2]
    --> ⊢ S.dt / ↑n * (↑(Fintype.card (Tm N)) * (↑(Fintype.card (Fin n)) * (B * 4))) ≤ S.dt * (2 * ↑N + 1) * B * 4
    simp; field_simp; /-> ⊢ S.dt * B ≤ S.dt * B -/ rfl
  have bb {u v : ℝ} (p : |u| ≤ B) (q : |v| ≤ B) : u * v ≤ B * B := (le_abs_self _).trans (by grw [abs_mul, p, q])
  let p i x := k i x * ((f ⬝ᵥ sv (x i).2 + xf S.dt (S.o n) x ⬝ᵥ lf i (U f x)) * (f' ⬝ᵥ sv (x i).2 + xf S.dt (S.o n) x ⬝ᵥ lf i (U f' x)) +
    U f x ⬝ᵥ U f' x / n)
  have key i : -(ε / 2) ≤ GE (S.fam.w n) (S.fam.x n) fun _ => p i := by
    have h := two_fields (S.fam.w n) (S.fam.x n) t0 pos! (k0 i) (k1 i) (fun x => (b1 (x i).2).trans c1) (fun x => (b2 (x i).2).trans c1)
      (bx f b3 i) (bx f' b4 i) (fun x => by
        --> x : Fin n → L × Pth N  ⊢ lf i (U f' x) ⬝ᵥ lf i (U f' x) ≤ C
        have : (1 : ℝ) ≤ n := mod_cast n0
        grw [lf_lf, dotProduct, sum_le_card_nsmul _ _ _ fun _ _ => bb (b4 _) (b4 _), show U f' x i * _ ≤ _ from bb (b4 _) (b4 _), ← c3,
          div_le_iff₀ pos!]
        --> ⊢ #univ • (B * B) + B * B ≤ 2 * B * B * ↑n
        simp; nlinarith) (s i) (s' i)
    --> h : (GE (S.fam.w n) (S.fam.x n) fun g a => k i a * ((f ⬝ᵥ sv (a i).2 + lf i (U f a) ⬝ᵥ g) * (f' ⬝ᵥ sv (a i).2 + lf i (U f' a) ⬝ᵥ g))) ≤ (GE (S.fam.w n) (S.fam.x n) fun x a => k i a * ((f ⬝ᵥ sv (a i).2 + S.fam.x n a ⬝ᵥ lf i (U f a)) * (f' ⬝ᵥ sv (a i).2 + S.fam.x n a ⬝ᵥ lf i (U f' a)) + lf i (U f' a) ⬝ᵥ lf i (U f a))) + τ * (6 * C + 7 * C ^ 2)
    nth_grw 2 [GE_mono _ _ (G := fun _ x => p i x + ε / 4) (fun _ x => ?_) (by tame)] at h
    --> h : … ≤ (GE (S.fam.w n) (S.fam.x n) fun x x_1 => p i x_1 + ε / 4) + τ * (6 * C + 7 * C ^ 2)
    · rw [GE_add _ _ (by tame) (by tame), GE_const] at h
      --> h : … ≤ (GE (S.fam.w n) (S.fam.x n) fun x => p i) + ε / 4 + τ * (6 * C + 7 * C ^ 2)
      replace h := le_trans (integral_nonneg fun g => ?_) h
      --> h : 0 ≤ (GE (S.fam.w n) (S.fam.x n) fun x => p i) + ε / 4 + τ * (6 * C + 7 * C ^ 2)
      · linarith
      --> g : Fin n × Fin n → ℝ
      --> ⊢ 0 g ≤ ∑ a, gb (S.fam.w n) (S.fam.x n) g a * (fun g a => k i a * ((f ⬝ᵥ sv (a i).2 + lf i (U f a) ⬝ᵥ g) * (f' ⬝ᵥ sv (a i).2 + lf i (U f' a) ⬝ᵥ g))) g a
      refine (((S.rp_all g 0 (by simp)).of (a' := fun a => S.fam.w n a + S.fam.x n a ⬝ᵥ g) (by simp)).nn
        (F := fun x => Γ 1 (em x) * (if (x i).1 = l then 1 else 0) * (f ⬝ᵥ sv (x i).2 + lf i (U f x) ⬝ᵥ g)) fun x y e => ?_).trans_eq ?_
      --> x y : Fin n → L × Pth N;  e : (((RT N).lab L).pi n).same x y
      --> ⊢ (fun x => (Γ 1 (em x) * if (x i).1 = l then 1 else 0) * (f ⬝ᵥ sv (x i).2 + lf i (U f x) ⬝ᵥ g)) x = (fun x => (Γ 1 (em x) * if (x i).1 = l then 1 else 0) * (f ⬝ᵥ sv (x i).2 + lf i (U f x) ⬝ᵥ g)) y
      · have e2 i k : sv (x i).2 (tm k) = sv (y i).2 (tm k) := congrArg sg ((e i).2 k)
        have e3 i : f ⬝ᵥ sv (x i).2 = f ⬝ᵥ sv (y i).2 := hl _ _ (e i).2
        simp only [Γ, cor, em_sum, U, smul_dotProduct, (e _).1, e2, e3, one_mul]
      --> ⊢ ∑ x, gib (fun a => S.fam.w n a + S.fam.x n a ⬝ᵥ g) x * ((Γ 1 (em x) * if (x i).1 = l then 1 else 0) * (f ⬝ᵥ sv (x i).2 + lf i (U f x) ⬝ᵥ g) * ((Γ 1 (em ((((RT N).lab L).pi n).θ x)) * if ((((RT N).lab L).pi n).θ x i).1 = l then 1 else 0) * (f ⬝ᵥ sv ((((RT N).lab L).pi n).θ x i).2 + lf i (U f ((((RT N).lab L).pi n).θ x)) ⬝ᵥ g))) = …
      scongr x
      --> x : Fin n → L × Pth N;  x✝ : x ∈ univ  ⊢ … = gb (S.fam.w n) (S.fam.x n) g x * … g x
      have : Γ 1 (em ((((RT N).lab L).pi n).θ x)) = Γ (-1) (em x) := by
        simp only [Γ, cor, em_sum]; simp [Refl.pi, Refl.lab, RT, sv, tm, -ite_mul]; /-> ⊢ max 0 (min 1 (-mixed S.dt a l f f' fun l t u => (∑ i, (if (x i).1 = l then 1 else 0) * (sg ((x i).2 (-↑↑(ix (t - u)))) * sg ((x i).2 0))) / ↑n)) = max 0 (min 1 (-mixed S.dt a l f f' fun l t u => (∑ x_1, (if (x x_1).1 = l then 1 else 0) * (sg ((x x_1).2 (-↑↑(ix (t - u)))) * sg ((x x_1).2 0))) / ↑n)) -/ rfl
      rw [this]; simp only [Refl.pi, Refl.lab, U, k, smul_dotProduct, hθ]; by_cases h : (x i).1 = l <;> simp only [h, ↓reduceIte] <;> ring
    --> x✝ : Fin n × Fin n → ℝ;  x : Fin n → L × Pth N
    --> ⊢ k i x * ((f ⬝ᵥ sv (x i).2 + S.fam.x n x ⬝ᵥ lf i (U f x)) * (f' ⬝ᵥ sv (x i).2 + S.fam.x n x ⬝ᵥ lf i (U f' x)) + lf i (U f' x) ⬝ᵥ lf i (U f x)) ≤ p i x + ε / 4
    have : k i x * (U f x i * U f' x i / n) ≤ ε / 4 := by
      have := k0 i x
      --> this : 0 ≤ k i x
      grw [show U f x i * _ ≤ _ from bb (b3 _) (b4 _), k1, one_mul, div_le_iff₀ pos!, n2]
    simp only [p, lf_lf, fam]; /-> ⊢ k i x * ((f ⬝ᵥ sv (x i).2 + xf S.dt (S.o n) x ⬝ᵥ lf i (U f x)) * (f' ⬝ᵥ sv (x i).2 + xf S.dt (S.o n) x ⬝ᵥ lf i (U f' x)) + (U f x ⬝ᵥ U f' x + U f x i * U f' x i) / ↑n) ≤ k i x * ((f ⬝ᵥ sv (x i).2 + xf S.dt (S.o n) x ⬝ᵥ lf i (U f x)) * (f' ⬝ᵥ sv (x i).2 + xf S.dt (S.o n) x ⬝ᵥ lf i (U f' x)) + U f x ⬝ᵥ U f' x / ↑n) + ε / 4 -/ linear_combination this
  --> key : ∀ (i : Fin n), -(ε / 2) ≤ GE (S.fam.w n) (S.fam.x n) fun x => p i
  have sp x : ∑ i, p i x = n * Q (em x) := by
    have e f i : xf S.dt (S.o n) x ⬝ᵥ lf i (U f x) = ((a * S.dt) • (∑ l, cor (em x) l) *ᵥ f) ⬝ᵥ sv (x i).2 := by
      rw [smul_dotProduct, dotProduct_comm (_ *ᵥ _), cor_form', em_sum, xf_lf]
      --> ⊢ S.dt / ↑n * ∑ t, ∑ j, U f x j * ((sv (x j).2 t - S.o n j) * (sv (x i).2 t - S.o n i)) = (a * S.dt) • ((∑ i_1, sv (x i).2 ⬝ᵥ sv (x i_1).2 * f ⬝ᵥ sv (x i_1).2) / ↑n)
      simp only [U, smul_dotProduct, smul_eq_mul]; rcases ao with h | h <;> simp [h]; /-> h : S.o = 0  ⊢ S.dt / ↑n * ∑ x_1, ∑ x_2, a * f ⬝ᵥ sv (x x_2).2 * (sv (x x_2).2 x_1 * sv (x i).2 x_1) = a * S.dt * … -/ sswap
    simp only [Q, mixed, p, e, ← add_dotProduct, cor_form, cor_form', k]
    rw [dotProduct.eq_1 (U f x)]
    simp only [cor, em_sum, U, smul_dotProduct, smul_eq_mul, show ∀ σ : Pth N, sv σ 0 * sv σ 0 = 1 by simp [sv]]
    slin; field_simp; ring
  have := sum_le_sum fun i (_ : i ∈ univ) => key i
  --> this : ∑ i, -(ε / 2) ≤ ∑ i, GE (S.fam.w n) (S.fam.x n) fun x => p i
  rw [show ∑ i, GE _ _ (fun _ => p i) = GE (S.fam.w n) (S.fam.x n) fun _ x => ∑ i, p i x by
    unfold GE; rw [← integral_finsetSum _ (by tame)]; exact icongr fun _ => by sswap] at this
  --> this : ∑ i, -(ε / 2) ≤ GE (S.fam.w n) (S.fam.x n) fun x x_1 => ∑ i, p i x_1
  simp only [sp, GE_mul, sum_const, card_univ, Fintype.card_fin, nsmul_eq_mul, mul_le_mul_iff_right₀ (pos! : (0 : ℝ) < n)] at this
  --> this : -(ε / 2) ≤ GE (S.fam.w n) (S.fam.x n) fun g a => Q (em a)
  have e (y : ℝ) : |y| = 2 * |max y 0| + -1 * y := by grind
  simp (disch := tame) only [e (Q _), GE_add, GE_mul]; /-> ⊢ ((2 * GE (S.fam.w n) (S.fam.x n) fun g a => |max (Q (ems n a)) 0|) + -1 * GE (S.fam.w n) (S.fam.x n) fun g a => Q (ems n a)) ≤ ε -/ linarith
end Sys

end QSK
end
end

section -- Q.Imp



set_option autoImplicit false set_option maxHeartbeats 300000
noncomputable section
namespace QSK
open MeasureTheory ProbabilityTheory Real Finset Filter Matrix Topology
/-! The free energy of one spin coupled to a bath. -/

variable {i : Ix} {N : ℕ} {B Z : Bath} {y v ε m : ℝ}

def mn (σ : Pth N) : ℝ := (∑ t, sv σ t) / (2 * N + 1)
lemma abs_mn (σ : Pth N) : |mn σ| ≤ 1 := by
  grw [mn, abs_div, abs_sum_le_sum_abs, div_le_one pos!, ← le_abs_self (_ + _)]; /-> ⊢ ∑ i, |sv σ i| ≤ 2 * ↑N + 1 -/ simp
def ac (u : Tm N → ℝ) (t : Tm N) : ℝ := (∑ s, u (s + t) * u s) / (2 * N + 1)
def pg (σ : Pth i.N) : i.Fr → ℝ := spc (ac (sv σ))
lemma ac_even (u : Tm N → ℝ) : (ac u).Even := fun t => by rw [ac, ← sum_shift _ t]; /-> ⊢ (∑ t_1, u (t_1 + t + -t) * u (t_1 + t)) / (2 * ↑N + 1) = ac u t -/ simp [ac, mul_comm (u (_ + t))]
lemma sum_ac (u : Tm N → ℝ) : ∑ t, ac u t = (∑ t, u t) ^ 2 / (2 * N + 1) := by
  simp only [ac, ← sum_div]; rw [sum_comm, sq, mul_sum]; congr! 2 with s; /-> s : Tm N;  a✝ : s ∈ univ  ⊢ ∑ x, u (s + x) * u s = (∑ t, u t) * u s -/ simp only [← sum_mul, add_comm s, sum_shift]
lemma ac_sub (σ : Pth N) (l : ℝ) : ac (sv σ · - l) = fun t => ac (sv σ) t + (l ^ 2 - 2 * l * mn σ) := by
  ext t; slin [ac, mn, sum_shift (sv σ), ZMod.card]; push_cast; field_simp; /-> t : Tm N  ⊢ l ^ 2 * (2 * ↑N + 1) + (-(l * ∑ x, sv σ x) + (-(l * ∑ x, sv σ x) + ∑ x, sv σ x * sv σ (x + t))) = ∑ x, sv σ x * sv σ (x + t) + l * (l * (2 * ↑N + 1) - 2 * ∑ x, sv σ x) -/ ring
lemma spc_add (κ : Tm i.N → ℝ) (c : ℝ) : spc (κ · + c) = spc κ := by ext j; slin [spc, dft, sum_cs, j.2]; /-> j : i.Fr  ⊢ i.dt * ((c * if False then 2 * ↑i.N + 1 else 0) + ∑ x, κ x * cs (x * ↑j)) = i.dt * ∑ x, κ x * cs (x * ↑j) -/ simp
lemma parseval (κ : Tm i.N → ℝ) {η : Tm i.N → ℝ} (h : η.Even) :
    i.dt * i.β * κ ⬝ᵥ η = i.dt ^ 2 * (∑ t, κ t) * (∑ t, η t) + spc κ ⬝ᵥ spc η := by
  have := dft_dot κ (dft η)
  --> this : ∑ j, dft η j * dft κ j = ∑ t, dft (dft η) t * κ t
  simp only [dft_dft h] at this; rw [sum_fr, dft, dft] at this; simp only [mul_zero, cs_zero] at this
  --> this : (∑ x, 1 * η x) * ∑ x, 1 * κ x + ∑ j, dft η ↑j * dft κ ↑j = ∑ x, (2 * ↑i.N + 1) * η x * κ x
  slin [dotProduct, spc, Ix.β] at this ⊢; /-> this : (∑ x, η x) * ∑ x, κ x + ∑ j, dft κ ↑j * dft η ↑j = (2 * ↑i.N + 1) * ∑ x, κ x * η x  ⊢ i.dt * ((2 * ↑i.N + 1) * i.dt) * ∑ i, κ i * η i = (i.dt ^ 2 * ∑ t, κ t) * ∑ t, η t + i.dt * i.dt * ∑ i_1, dft κ ↑i_1 * dft η ↑i_1 -/ linear_combination -i.dt ^ 2 * this
lemma qf_spec (κ : Tm i.N → ℝ) (σ : Pth i.N) (l : ℝ) :
    i.dt ^ 2 * qf κ (sv σ · - l) = spc κ ⬝ᵥ pg σ + i.β * (i.dt * ∑ t, κ t) * (mn σ - l) ^ 2 := by
  have e u : qf κ u = (2 * i.N + 1) * κ ⬝ᵥ ac u := by
    simp only [qf, ac, dotProduct, mulVec, mul_sum, sum_div]; rw [sum_comm]; symm; rw [sum_comm]; scongr s
    --> s : Tm i.N;  x✝ : s ∈ univ
    --> ⊢ ∑ x, (2 * ↑i.N + 1) * (κ x * (u (s + x) * u s / (2 * ↑i.N + 1))) = ∑ x, u x * (circulant κ x s * u s)
    symm; rw [← sum_shift _ s]; scongr t; simp [add_comm s]; /-> t : Tm i.N;  x✝ : t ∈ univ  ⊢ u (t + s) * (κ t * u s) = (2 * ↑i.N + 1) * (κ t * (u (t + s) * u s / (2 * ↑i.N + 1))) -/ field_simp
  have := parseval κ (ac_even (sv σ · - l))
  --> this : (i.dt * i.β * κ ⬝ᵥ ac fun x => sv σ x - l) = (i.dt ^ 2 * ∑ t, κ t) * ∑ t, ac (fun x => sv σ x - l) t + spc κ ⬝ᵥ spc (ac fun x => sv σ x - l)
  rw [sum_ac] at this; nth_rw 2 [ac_sub] at this; simp [spc_add] at this
  --> this : … = (i.dt ^ 2 * ∑ t, κ t) * ((∑ x, sv σ x - (2 * ↑i.N + 1) * l) ^ 2 / (2 * ↑i.N + 1)) + spc κ ⬝ᵥ spc (ac (sv σ))
  rw [e, pg, mn]; unfold Ix.β at *; /-> this : (i.dt * ((2 * ↑i.N + 1) * i.dt) * κ ⬝ᵥ ac fun x => sv σ x - l) = …  ⊢ i.dt ^ 2 * ((2 * ↑i.N + 1) * κ ⬝ᵥ ac fun x => sv σ x - l) = spc κ ⬝ᵥ spc (ac (sv σ)) + (2 * ↑i.N + 1) * i.dt * (i.dt * ∑ t, κ t) * ((∑ t, sv σ t) / (2 * ↑i.N + 1) - l) ^ 2 -/ linear_combination (norm := (field_simp; ring)) this
lemma sum_pg (σ : Pth i.N) : ∑ j, pg σ j ≤ i.β := by
  have := qf_spec (Pi.single 0 1) σ 0
  --> this : (i.dt ^ 2 * qf (Pi.single 0 1) fun x => sv σ x - 0) = spc (Pi.single 0 1) ⬝ᵥ pg σ + i.β * (i.dt * ∑ t, Pi.single 0 1 t) * (mn σ - 0) ^ 2
  simp [qf, sv_self σ] at this; simp [dotProduct, spc, dft, Pi.single_apply, ← mul_sum] at this
  --> this : i.dt ^ 2 * (2 * ↑i.N + 1) = i.dt * ∑ i_1, pg σ i_1 + i.β * i.dt * mn σ ^ 2
  linear_combination (norm := (simp only [Ix.β]; field_simp; linarith)) -this / i.dt + i.β * sq_nonneg (mn σ)

def kt (B : Bath) (i : Ix) (t : Tm i.N) : ℝ := bi B fun e => ek (1 + exp e * i.dt)⁻¹ t / (1 - rM e i)
def kzi (B : Bath) (i : Ix) : ℝ := kz B + i.dt * mass B
lemma lim_kzi (B : Bath) : Lim (kzi B) (kz B) := .of ((lim_dt.mul_const (mass B)).const_add (kz B)) (fun _ => rfl) (by simp)
lemma qf_kt (B : Bath) (σ : Pth i.N) (l : ℝ) : i.dt ^ 2 * qf (kt B i) (sv σ · - l) = kB B ⬝ᵥ pg σ + i.β * kzi B i * (mn σ - l) ^ 2 := by
  have e j : i.dt * dft (kt B i) j = bi B (lo · i.dt ((2 - 2 * cs j) / i.dt ^ 2)) := by
    trans bi B fun e => i.dt / (1 - rM e i) * dft (ek (1 + exp e * i.dt)⁻¹) j
    --> ⊢ i.dt * dft (kt B i) j = bi B fun e => i.dt / (1 - rM e i) * dft (ek (1 + rexp e * i.dt)⁻¹) j
    · simp only [dft, kt, bi_eq]; /-> ⊢ i.dt * ∑ t, cs (t * j) * ∑ e ∈ B.support, B e * (ek (1 + rexp e * i.dt)⁻¹ t / (1 - rM e i)) = ∑ e ∈ B.support, B e * (i.dt / (1 - rM e i) * ∑ t, cs (t * j) * ek (1 + rexp e * i.dt)⁻¹ t) -/ sswap
    --> ⊢ (bi B fun e => i.dt / (1 - rM e i) * dft (ek (1 + rexp e * i.dt)⁻¹) j) = …
    congr; ext e; have := rM_lt e i; rw [dft_lo]; /-> e : ℝ;  this : 0 < 1 - rM e i  ⊢ i.dt / (1 - rM e i) * ((1 - rM e i) / i.dt * lo e i.dt ((2 - 2 * cs j) / i.dt ^ 2)) = lo e i.dt ((2 - 2 * cs j) / i.dt ^ 2) -/ field_simp
  rw [qf_spec]; congr 2; /-> ⊢ spc (kt B i) = kB B -/ exact funext (e ·)
  --> ⊢ i.β * (i.dt * ∑ t, kt B i t) = i.β * kzi B i
  specialize e 0; simp [dft] at e
  --> e : i.dt * ∑ x, kt B i x = bi B fun x => lo x i.dt 0
  simp only [e, kzi, kz, mass, bi_eq, mul_sum, ← sum_add_distrib, lo]; scongr _; field_simp; /-> x✝ : x✝¹ ∈ B.support  ⊢ B x✝¹ * rexp x✝¹ ^ 2 = B x✝¹ * (rexp x✝¹ ^ 2 + (1 + rexp x✝¹ * i.dt) * 0) -/ ring

def Hm (B : Bath) (y : ℝ) (σ : Pth i.N) : ℝ := lw i.dt σ + kB B ⬝ᵥ pg σ / 2 + i.β * (kzi B i / 2 * mn σ ^ 2 + y * mn σ)
def Fi (B : Bath) (y : ℝ) (i : Ix) : ℝ := lse (Hm (i := i) B y) / i.β
def Phi (B : Bath) (y : ℝ) : ℝ := limUnder UU (Fi B y)
def nb (B : Bath) : ℝ := ∑ e ∈ B.support, |B e| * (2 + 2 / exp e)
lemma nb_nn (B : Bath) : 0 ≤ nb B := by unfold nb; /-> ⊢ 0 ≤ ∑ e ∈ B.support, |B e| * (2 + 2 / rexp e) -/ pos
lemma abs_bi {F : ℝ → ℝ} (h : ∀ e, |F e| ≤ 2 + 2 / exp e) : |bi B F| ≤ nb B :=
  (abs_sum_le_sum_abs ..).trans (sum_le_sum fun e _ => by simp; /-> ⊢ |B e| * |F e| ≤ |B e| * (2 + 2 / rexp e) -/ grw [h])
lemma abs_av {f : Tm i.N → ℝ} (h : ∀ t, |f t| ≤ v) : |i.dt * ∑ t, f t| ≤ i.β * v := by
  grw [abs_mul, abs_sum_le h, abs_of_pos pos!]; simp [Ix.β]; /-> ⊢ i.dt * ((2 * ↑i.N + 1) * v) ≤ (2 * ↑i.N + 1) * i.dt * v -/ linarith
lemma abs_bx (B : Bath) (σ : Pth i.N) (t : Tm i.N) : |sv σ t * bi B (xs · σ t)| ≤ nb B := by
  simpa using abs_bi fun e => (abs_xs e σ t).trans (by linarith [inv_pos.2 (exp_pos e), div_eq_mul_inv 2 (exp e)])

lemma Hm_xs (B : Bath) (y : ℝ) (σ : Pth i.N) : |Hm B y σ - (lw i.dt σ + i.dt * ∑ t, sv σ t * (bi B (xs · σ t) + y))| ≤ i.β * (i.dt * nb B) := by
  have a e : i.dt ^ 2 * qf (ek (1 + exp e * i.dt)⁻¹) (sv σ) / (1 - rM e i) = i.dt * ∑ t, sv σ t * ((1 + exp e * i.dt) * xs e σ t + xs e σ (t - 1)) := by
    have c : ∑ k ∈ range (2 * i.N + 1), (1 + exp e * i.dt)⁻¹ ^ (k + 1) * ∑ t, sv σ t * sv σ (t - 1 - k) =
        ∑ k ∈ range (2 * i.N + 1), (1 + exp e * i.dt)⁻¹ ^ (2 * i.N + 1 - k) * ∑ t, sv σ t * sv σ (t - k) := by
      rw [← sum_range_reflect]; refine sum_congr rfl fun k h => ?_
      --> k : ℕ;  h : k ∈ range (2 * i.N + 1)
      --> ⊢ (1 + rexp e * i.dt)⁻¹ ^ (2 * i.N + 1 - 1 - k + 1) * ∑ t, sv σ t * sv σ (t - 1 - ↑(2 * i.N + 1 - 1 - k)) = …
      rw [mem_range] at h
      --> h : k < 2 * i.N + 1
      rw [← sum_shift _ (-k : Tm i.N), tm_neg (j := _ - _) (k := k + 1) (by omega)]; congr 2; /-> ⊢ 2 * i.N + 1 - 1 - k + 1 = 2 * i.N + 1 - k -/ omega
      --> ⊢ (fun t => sv σ (t + -↑k) * sv σ (t + -↑k - 1 - -↑(k + 1))) = fun t => sv σ t * sv σ (t - ↑k)
      ext t; rw [mul_comm]; /-> t : Tm i.N  ⊢ sv σ (t + -↑k - 1 - -↑(k + 1)) * sv σ (t + -↑k) = sv σ t * sv σ (t - ↑k) -/ congr 2 <;> push_cast <;> ring
    trans i.dt ^ 2 / (1 - rM e i) * ∑ k ∈ range (2 * i.N + 1), ek (N := i.N) (1 + exp e * i.dt)⁻¹ k * ∑ t, sv σ t * sv σ (t - k)
    --> ⊢ … = i.dt ^ 2 / (1 - rM e i) * ∑ k ∈ range (2 * i.N + 1), ek (1 + rexp e * i.dt)⁻¹ ↑k * ∑ t, sv σ t * sv σ (t - ↑k)
    · rw [sum_zmod fun k => ek _ k * ∑ t, sv σ t * sv σ (t - k)]; simp only [qf, dotProduct, mulVec, mul_sum, sum_div]
      --> ⊢ ∑ x, ∑ i_1, i.dt ^ 2 * (sv σ x * (circulant (ek (1 + rexp e * i.dt)⁻¹) x i_1 * sv σ i_1)) / (1 - rM e i) = ∑ x, ∑ i_1, i.dt ^ 2 / (1 - rM e i) * (ek (1 + rexp e * i.dt)⁻¹ x * (sv σ i_1 * sv σ (i_1 - x)))
      symm; rw [sum_comm]; scongr t; rw [← sum_refl _ t]; scongr _; simp; /-> t : Tm i.N;  x✝² : t ∈ univ;  x✝¹ : Tm i.N;  x✝ : x✝¹ ∈ univ  ⊢ i.dt ^ 2 / (1 - rM e i) * (ek (1 + rexp e * i.dt)⁻¹ (t - x✝¹) * (sv σ t * sv σ x✝¹)) = i.dt ^ 2 * (sv σ t * (ek (1 + rexp e * i.dt)⁻¹ (t - x✝¹) * sv σ x✝¹)) / (1 - rM e i) -/ ring
    --> ⊢ i.dt ^ 2 / (1 - rM e i) * ∑ k ∈ range (2 * i.N + 1), ek (1 + rexp e * i.dt)⁻¹ ↑k * ∑ t, sv σ t * sv σ (t - ↑k) = …
    rw [sum_congr rfl fun k h => by rw [ek_nat _ (Nat.add_sub_cancel' (mem_range_le h)), add_mul], sum_add_distrib, ← c]
    --> ⊢ i.dt ^ 2 / (1 - rM e i) * (∑ x ∈ range (2 * i.N + 1), (1 + rexp e * i.dt)⁻¹ ^ x * ∑ t, sv σ t * sv σ (t - ↑x) + ∑ k ∈ range (2 * i.N + 1), (1 + rexp e * i.dt)⁻¹ ^ (k + 1) * ∑ t, sv σ t * sv σ (t - 1 - ↑k)) = …
    simp only [mul_add, sum_add_distrib, xs]; congr 1; swap; /-> ⊢ i.dt ^ 2 / (1 - rM e i) * … = i.dt * ∑ x, sv σ x * (i.dt / (1 - rM e i) * ∑ k ∈ range (2 * i.N + 1), (1 + rexp e * i.dt)⁻¹ ^ (k + 1) * sv σ (x - 1 - ↑k)) -/ sswap
    --> ⊢ i.dt ^ 2 / (1 - rM e i) * … = i.dt * ∑ x, sv σ x * ((1 + rexp e * i.dt) * (i.dt / (1 - rM e i) * ∑ k ∈ range (2 * i.N + 1), (1 + rexp e * i.dt)⁻¹ ^ (k + 1) * sv σ (x - ↑k)))
    simp only [mul_sum]; rw [sum_comm]; scongr _ k; rw [pow_succ _ k]; /-> x✝² : Tm i.N;  x✝¹ : x✝² ∈ univ;  k : ℕ;  x✝ : k ∈ range (2 * i.N + 1)  ⊢ i.dt ^ 2 / (1 - rM e i) * ((1 + rexp e * i.dt)⁻¹ ^ k * (sv σ x✝² * sv σ (x✝² - ↑k))) = i.dt * (sv σ x✝² * ((1 + rexp e * i.dt) * (i.dt / (1 - rM e i) * ((1 + rexp e * i.dt)⁻¹ ^ k * (1 + rexp e * i.dt)⁻¹ * sv σ (x✝² - ↑k))))) -/ field_simp
  have b e t : xs e σ (t - 1) = (1 + exp e * i.dt) * xs e σ t - i.dt * sv σ t := by rw [xs_rec e σ t]; field_simp; /-> ⊢ xs e σ (t - 1) = xs e σ (t - 1) + i.dt * sv σ t - i.dt * sv σ t -/ ring
  grw [← abs_bi (F := fun e => exp e * (i.dt * ∑ t, sv σ t * xs e σ t) / i.β - 1 / 2) fun e => ?_]
  --> ⊢ … ≤ i.β * (i.dt * |bi B fun e => rexp e * (i.dt * ∑ t, sv σ t * xs e σ t) / i.β - 1 / 2|)
  · refine le_of_eq (.trans ?_ (by rw [← abs_of_pos i.β_pos, ← abs_of_pos i.dt_pos, ← abs_mul, ← abs_mul, abs_of_pos i.β_pos, abs_of_pos i.dt_pos]))
    --> ⊢ … = |i.β * (i.dt * …)|
    congr 1
    --> ⊢ Hm B y σ - (lw i.dt σ + i.dt * ∑ t, sv σ t * ((bi B fun x => xs x σ t) + y)) = i.β * (i.dt * bi B fun e => rexp e * (i.dt * ∑ t, sv σ t * xs e σ t) / i.β - 1 / 2)
    trans bi B (fun e => i.dt ^ 2 * qf (ek (1 + exp e * i.dt)⁻¹) (sv σ) / (1 - rM e i)) / 2 - bi B fun e => i.dt * ∑ t, sv σ t * xs e σ t
    --> ⊢ … = (bi B fun e => i.dt ^ 2 * qf (ek (1 + rexp e * i.dt)⁻¹) (sv σ) / (1 - rM e i)) / 2 - bi B fun e => i.dt * ∑ t, sv σ t * xs e σ t
    · trans i.dt ^ 2 * qf (kt B i) (sv σ · - 0) / 2 - i.dt * ∑ t, sv σ t * bi B (xs · σ t)
      --> ⊢ … = (i.dt ^ 2 * qf (kt B i) fun x => sv σ x - 0) / 2 - i.dt * ∑ t, sv σ t * bi B fun x => xs x σ t
      · rw [qf_kt]; slin [Hm, mn, Ix.β]; field_simp; /-> ⊢ (lw i.dt σ * 2 + kB B ⬝ᵥ pg σ) * (2 * ↑i.N + 1) + (i.dt * ∑ t, sv σ t) * (kzi B i * ∑ t, sv σ t + 2 * (2 * ↑i.N + 1) * y) - 2 * (2 * ↑i.N + 1) * (lw i.dt σ + i.dt * ((∑ t, sv σ t) * y + ∑ x, (bi B fun x_1 => xs x_1 σ x) * sv σ x)) = kB B ⬝ᵥ pg σ * (2 * ↑i.N + 1) + i.dt * kzi B i * (∑ t, sv σ t - (2 * ↑i.N + 1) * 0) ^ 2 - 2 * (2 * ↑i.N + 1) * i.dt * ∑ x, (bi B fun x_1 => xs x_1 σ x) * sv σ x -/ ring
      --> ⊢ ((i.dt ^ 2 * qf (kt B i) fun x => sv σ x - 0) / 2 - i.dt * ∑ t, sv σ t * bi B fun x => xs x σ t) = …
      simp only [qf, kt, bi_eq, dotProduct, mulVec, circulant_apply, sub_zero]; /-> ⊢ (i.dt ^ 2 * ∑ x, sv σ x * ∑ i_1, (∑ e ∈ B.support, B e * (ek (1 + rexp e * i.dt)⁻¹ (x - i_1) / (1 - rM e i))) * sv σ i_1) / 2 - i.dt * ∑ t, sv σ t * ∑ e ∈ B.support, B e * xs e σ t = (∑ e ∈ B.support, B e * ((i.dt ^ 2 * ∑ i_1, sv σ i_1 * ∑ i_2, ek (1 + rexp e * i.dt)⁻¹ (i_1 - i_2) * sv σ i_2) / (1 - rM e i))) / 2 - ∑ e ∈ B.support, B e * (i.dt * ∑ t, sv σ t * xs e σ t) -/ congr 1 <;> sswap
    --> ⊢ ((bi B fun e => i.dt ^ 2 * qf (ek (1 + rexp e * i.dt)⁻¹) (sv σ) / (1 - rM e i)) / 2 - bi B fun e => i.dt * ∑ t, sv σ t * xs e σ t) = …
    simp only [a, b, bi_eq, sum_div B.support, mul_sum B.support, ← sum_sub_distrib]; scongr e
    --> e : ℝ;  x✝ : e ∈ B.support
    --> ⊢ B e * (i.dt * ∑ x, sv σ x * ((1 + rexp e * i.dt) * xs e σ x + ((1 + rexp e * i.dt) * xs e σ x - i.dt * sv σ x))) / 2 - B e * (i.dt * ∑ t, sv σ t * xs e σ t) = i.β * (i.dt * (B e * (… - 1 / 2)))
    slin [show ∑ t, sv σ t * sv σ t = _ from sv_self σ, Ix.β]; field_simp; /-> ⊢ B e * (-(i.dt * (2 * ↑i.N + 1)) + ((1 + i.dt * rexp e) * ∑ x, sv σ x * xs e σ x) * (1 + 1) - 2 * ∑ x, sv σ x * xs e σ x) = B e * i.dt * (2 * rexp e * ∑ x, sv σ x * xs e σ x - (2 * ↑i.N + 1)) -/ ring
  --> e : ℝ  ⊢ |rexp e * (i.dt * ∑ t, sv σ t * xs e σ t) / i.β - 1 / 2| ≤ 2 + 2 / rexp e
  grw [abs_sub, abs_div, abs_mul, abs_av fun t => by simpa using abs_xs e σ t]; simp [abs_of_pos i.β_pos]; field_simp; norm_num; /-> ⊢ rexp e * 3 ≤ 4 * (rexp e + 1) -/ linarith [exp_pos e]

lemma Fi_near {ι : Type} [Fintype ι] (e : ι → ℝ) {F : Bool → (ι → ℝ) → ℝ} (c : ∀ b, ContDiff ℝ 2 (F b))
    (h : ∀ (i : Ix) (σ : Pth i.N) t, |LE' e F (σ t) (fun k => xs (e k) σ t) + sv σ t * (bi B (xs · σ t) + y) - v| ≤ ε) :
    Lim (Fi B y) (Phi B y) ∧ |Phi B y - v| ≤ ε := by
  have k (i : Ix) : |Fi B y i - lse (fun σ : Pth i.N => lw i.dt σ - i.dt * ∑ t, LE' e F (σ t) fun k => xs (e k) σ t) / i.β - v| ≤ i.dt * nb B + ε := by
    rw [Fi, ← sub_div, div_sub' pos!, abs_div, abs_of_pos i.β_pos, div_le_iff₀' pos!, sub_sub, ← lse_add, mul_add]
    --> ⊢ |lse (Hm B y) - lse fun a => (lw i.dt a - i.dt * ∑ t, LE' e F (a t) fun k => xs (e k) a t) + i.β * v| ≤ i.β * (i.dt * nb B) + i.β * ε
    refine abs_lse_sub fun σ => ?_
    --> σ : Pth i.N
    --> ⊢ |Hm B y σ - ((lw i.dt σ - i.dt * ∑ t, LE' e F (σ t) fun k => xs (e k) σ t) + i.β * v)| ≤ i.β * (i.dt * nb B) + i.β * ε
    grw [← Hm_xs B y σ, ← abs_av (h i σ), ← abs_add_le]; refine (congrArg abs ?_).le
    --> ⊢ … = Hm B y σ - (lw i.dt σ + i.dt * ∑ t, sv σ t * ((bi B fun x => xs x σ t) + y)) + i.dt * ∑ t, ((LE' e F (σ t) fun k => xs (e k) σ t) + sv σ t * ((bi B fun x => xs x σ t) + y) - v)
    slin [ZMod.card, Ix.β]; push_cast; /-> ⊢ Hm B y σ - (… + (2 * ↑i.N + 1) * i.dt * v) = Hm B y σ - (lw i.dt σ + i.dt * (y * ∑ t, sv σ t + ∑ t, (bi B fun x => xs x σ t) * sv σ t)) + i.dt * (-1 * v * (2 * ↑i.N + 1) + (y * ∑ t, sv σ t + (∑ t, (bi B fun x => xs x σ t) * sv σ t + ∑ t, LE' e F (σ t) fun k => xs (e k) σ t))) -/ ring
  obtain ⟨x, -, l⟩ := exists_lim (.of_forall fun i => abs_le.1 ((k i).trans (by grw [i.dt1])))
  --> x : ℝ
  --> l : Lim (fun i => Fi B y i - (lse fun σ => lw i.dt σ - i.dt * ∑ t, LE' e F (σ t) fun k => xs (e k) σ t) / i.β - v) x
  have l' := tendsto_nhds_limUnder ⟨_, Lim.of (g := Fi B y) ((l.add_const v).add (barta e c)) (by simp) rfl⟩
  --> l' : Tendsto (Fi B y) UU (𝓝 (UU.limUnder (Fi B y)))
  exact ⟨l', by simpa [Phi] using le_of_tendsto_of_tendsto' ((l'.sub (barta e c)).sub_const v).abs ((lim_dt.mul_const _).add_const _) k⟩

lemma lim_Fi (B : Bath) (y : ℝ) : Lim (Fi B y) (Phi B y) := (Fi_near (v := 1) (ε := nb B + |y|) (ι := Empty) 0 (F := fun _ _ => 0)
  (by fun_prop) fun i σ t => by grw [← abs_bx B σ t]; simp [LE', abs_add_le]).1

lemma Fi_ge (B : Bath) (y : ℝ) (i : Ix) : kzi B i / 2 + |y| ≤ Fi B y i := by
  have := spc_add (i := i) 0 1
  --> this : (spc fun x => 0 x + 1) = spc 0
  have n : (2 * i.N + 1 : ℝ) ≠ 0 := pos!
  grw [Fi, ← le_lse (Hm B y) fun _ => 0 ≤ y, Hm, pg]; unfold ac
  --> ⊢ kzi B i / 2 + |y| ≤ ((lw i.dt fun x => decide (0 ≤ y)) + (kB B ⬝ᵥ spc fun t => (∑ s, sv (fun x => decide (0 ≤ y)) (s + t) * sv (fun x => decide (0 ≤ y)) s) / (2 * ↑i.N + 1)) / 2 + i.β * (kzi B i / 2 * (mn fun x => decide (0 ≤ y)) ^ 2 + y * mn fun x => decide (0 ≤ y))) / i.β
  simp at this; simp [sv, n, this, lw, jw, mn]; simp [dotProduct, spc, dft, i.β_pos.ne', sg]; /-> this : (spc fun x => 1) = spc 0  ⊢ |y| ≤ if 0 ≤ y then y else -y -/ grind

def Gle (B : Bath) (m v : ℝ) : Prop := ∃ y, Phi B y ≤ v + kz B / 2 * m ^ 2 + y * m
def Gge (B : Bath) (m v : ℝ) : Prop := ∀ y, v + kz B / 2 * m ^ 2 + y * m ≤ Phi B y

lemma abs_kpg (B : Bath) : ∃ C ≥ 0, ∀ (i : Ix) (σ : Pth i.N), |kB B ⬝ᵥ pg σ| ≤ i.β * C := ⟨3 * nb B + |kz B| + |mass B| / 2, pos!, fun i σ => by
  --> ⊢ |kB B ⬝ᵥ pg σ| ≤ i.β * (3 * nb B + |kz B| + |mass B| / 2)
  have a := Hm_xs B 0 σ
  --> a : |Hm B 0 σ - (lw i.dt σ + i.dt * ∑ t, sv σ t * ((bi B fun x => xs x σ t) + 0))| ≤ i.β * (i.dt * nb B)
  have b := abs_av (abs_bx B σ)
  --> b : |i.dt * ∑ t, sv σ t * bi B fun x => xs x σ t| ≤ i.β * nb B
  have c : |i.β * kzi B i * mn σ ^ 2| ≤ i.β * (|kz B| + 1 / 2 * |mass B|) * 1 ^ 2 := by
    grw [abs_mul, abs_mul, abs_pow, abs_mn, kzi, abs_add_le, abs_mul, abs_of_pos i.β_pos, abs_of_pos i.dt_pos, i.dt1]
  nth_grw 3 [i.dt1] at a
  --> a : |Hm B 0 σ - (lw i.dt σ + i.dt * ∑ t, sv σ t * ((bi B fun x => xs x σ t) + 0))| ≤ i.β * (1 / 2 * nb B)
  simp only [abs_le, Hm, add_zero] at *; constructor <;> linarith⟩

theorem site_upper {a G : ℝ → ℝ} (ca : Continuous a) (cG : Continuous G) (h : ∀ m, |m| < 1 → Gle (B - a m • Z) m (G m)) (e : 0 < ε) :
    ∀ᶠ i in UU, lse (fun σ => lw i.dt σ + (kB B ⬝ᵥ pg (i := i) σ - a (mn σ) * kB Z ⬝ᵥ pg σ) / 2 - i.β * G (mn σ)) ≤ 3 * ε * i.β := by
  obtain ⟨C, _, hC⟩ := abs_kpg Z
  --> C : ℝ;  left✝ : C ≥ 0;  hC : ∀ (i : Ix) (σ : Pth i.N), |kB Z ⬝ᵥ pg σ| ≤ i.β * C
  have ek c : kz (B - c • Z) = kz B - c * kz Z := by simp [kz, bi]
  obtain ⟨S, hS⟩ := (isCompact_Icc (a := -1) (b := 1)).elim_finite_subcover
    (fun p : ℝ × ℝ => {m | Phi (B - a p.1 • Z) p.2 + |a p.1 - a m| * C / 2 < G m + kz (B - a p.1 • Z) / 2 * m ^ 2 + p.2 * m + ε})
    (fun _ => by apply isOpen_lt <;> fun_prop) fun m k => by
      --> m : ℝ;  k : m ∈ Set.Icc (-1) 1
      --> ⊢ m ∈ ⋃ i, {m | Phi (B - a i.1 • Z) i.2 + |a i.1 - a m| * C / 2 < G m + kz (B - a i.1 • Z) / 2 * m ^ 2 + i.2 * m + ε}
      obtain ⟨t, p, q⟩ := ev_lt (fun t => (1 + t) * G (m / (1 + t)) - t * (1 + m ^ 2 / (1 + t)) * kz (B - a (m / (1 + t)) • Z) / 2 +
        |a (m / (1 + t)) - a m| * C / 2) (G m + ε) (by simpa) (by simp only [ek]; /-> ⊢ ContinuousAt (fun t => (1 + t) * G (m / (1 + t)) - t * (1 + m ^ 2 / (1 + t)) * (kz B - a (m / (1 + t)) * kz Z) / 2 + |a (m / (1 + t)) - a m| * C / 2) 0 -/ fun_prop (disch := simp))
      --> t : ℝ;  p : t > 0
      --> q : (1 + t) * G (m / (1 + t)) - t * (1 + m ^ 2 / (1 + t)) * kz (B - a (m / (1 + t)) • Z) / 2 + |a (m / (1 + t)) - a m| * C / 2 < G m + ε
      obtain ⟨y, u⟩ := h (m / (1 + t)) (by grw [abs_div, abs_le.2 k, abs_of_pos pos!, div_lt_one pos!]; /-> ⊢ 1 < 1 + t -/ pos)
      --> y : ℝ
      --> u : Phi (B - a (m / (1 + t)) • Z) y ≤ G (m / (1 + t)) + kz (B - a (m / (1 + t)) • Z) / 2 * (m / (1 + t)) ^ 2 + y * (m / (1 + t))
      have := le_of_tendsto_of_tendsto' (((lim_kzi _).div_const _).add_const _) (lim_Fi ..) (Fi_ge (B - a (m / (1 + t)) • Z) y)
      --> this : kz (B - a (m / (1 + t)) • Z) / 2 + |y| ≤ Phi (B - a (m / (1 + t)) • Z) y
      refine Set.mem_iUnion.2 ⟨(m / (1 + t), y), Set.mem_setOf.2 ?_⟩
      --> ⊢ Phi (B - a (m / (1 + t), y).1 • Z) (m / (1 + t), y).2 + |a (m / (1 + t), y).1 - a m| * C / 2 < G m + kz (B - a (m / (1 + t), y).1 • Z) / 2 * m ^ 2 + (m / (1 + t), y).2 * m + ε
      linear_combination (norm := (field_simp; linarith)) q + (1 + t) * u + t * (this + abs_nonneg y)
  --> S : Finset (ℝ × ℝ)
  --> hS : Set.Icc (-1) 1 ⊆ ⋃ i ∈ S, {m | Phi (B - a i.1 • Z) i.2 + |a i.1 - a m| * C / 2 < G m + kz (B - a i.1 • Z) / 2 * m ^ 2 + i.2 * m + ε}
  filter_upwards [ev_β e fun _ => #S, S.eventually_all.2 fun p _ => ((lim_Fi (B - a p.1 • Z) p.2).add
    ((lim_kzi (B - a p.1 • Z)).const_sub (kz (B - a p.1 • Z))).abs).eventually_le_const (lt_add_of_pos_right _ e)] with i l k
  --> i : Ix;  l : ↑(#S) ≤ ε * i.β
  --> k : ∀ i_1 ∈ S, Fi (B - a i_1.1 • Z) i_1.2 i + |kz (B - a i_1.1 • Z) - kzi (B - a i_1.1 • Z) i| ≤ Phi (B - a i_1.1 • Z) i_1.2 + |kz (B - a i_1.1 • Z) - kz (B - a i_1.1 • Z)| + ε
  rw [← exp_le_exp, exp_lse]
  --> ⊢ ∑ a_1, rexp (lw i.dt a_1 + (kB B ⬝ᵥ pg a_1 - a (mn a_1) * kB Z ⬝ᵥ pg a_1) / 2 - i.β * G (mn a_1)) ≤ rexp (3 * ε * i.β)
  trans ∑ σ : Pth i.N, ∑ p ∈ S, gib (Hm (B - a p.1 • Z) p.2) σ * exp (2 * ε * i.β); swap
  --> ⊢ ∑ σ, ∑ p ∈ S, gib (Hm (B - a p.1 • Z) p.2) σ * rexp (2 * ε * i.β) ≤ rexp (3 * ε * i.β)
  · rw [sum_comm]; simp [← sum_mul]; grw [l, (lt_add_one (ε * _)).le, add_one_le_exp, ← exp_add]; gcongr; /-> ⊢ ε * i.β + 2 * ε * i.β ≤ 3 * ε * i.β -/ linarith
  --> ⊢ … ≤ ∑ σ, ∑ p ∈ S, gib (Hm (B - a p.1 • Z) p.2) σ * rexp (2 * ε * i.β)
  gcongr with σ
  --> σ : Pth i.N;  a✝ : σ ∈ univ
  --> ⊢ rexp (lw i.dt σ + (kB B ⬝ᵥ pg σ - a (mn σ) * kB Z ⬝ᵥ pg σ) / 2 - i.β * G (mn σ)) ≤ …
  obtain ⟨p, s, u⟩ := Set.mem_iUnion₂.1 (hS (abs_le.1 (abs_mn σ)))
  --> p : ℝ × ℝ;  s : p ∈ S
  --> u : mn σ ∈ {m | Phi (B - a p.1 • Z) p.2 + |a p.1 - a m| * C / 2 < G m + kz (B - a p.1 • Z) / 2 * m ^ 2 + p.2 * m + ε}
  grw [← single_le_sum (fun _ _ => mul_nonneg (gib_pos ..).le pos!) s, gib, ← exp_add, exp_le_exp]
  --> ⊢ … - i.β * G (mn σ) ≤ Hm (B - a p.1 • Z) p.2 σ - lse (Hm (B - a p.1 • Z) p.2) + 2 * ε * i.β
  have b : kB (B - a p.1 • Z) = kB (i := i) B - a p.1 • kB Z := by ext; /-> x✝ : i.Fr  ⊢ kB (B - a p.1 • Z) x✝ = (kB B - a p.1 • kB Z) x✝ -/ simp [kB, bi]
  have c : (a p.1 - a (mn σ)) * kB Z ⬝ᵥ pg σ ≤ |a p.1 - a (mn σ)| * (i.β * C) := by grw [← hC i σ, ← abs_mul, ← le_abs_self]
  have d x : x * mn σ ^ 2 / 2 ≤ |x| := by grw [le_abs_self (_ * _), abs_mul, abs_pow, abs_mn]; /-> ⊢ |x| * 1 ^ 2 / 2 ≤ |x| -/ simp
  specialize k p s; grw [← d] at k; simp [Fi] at k; simp only [Hm, b, sub_dotProduct, smul_dotProduct, smul_eq_mul]
  --> k : lse (Hm (B - a p.1 • Z) p.2) / i.β + (kz (B - a p.1 • Z) - kzi (B - a p.1 • Z) i) * mn σ ^ 2 / 2 ≤ Phi (B - a p.1 • Z) p.2 + ε
  --> ⊢ … ≤ lw i.dt σ + (kB B ⬝ᵥ pg σ - a p.1 * kB Z ⬝ᵥ pg σ) / 2 + i.β * (kzi (B - a p.1 • Z) i / 2 * mn σ ^ 2 + p.2 * mn σ) - lse (Hm (B - a p.1 • Z) p.2) + 2 * ε * i.β
  linear_combination (norm := (field_simp; linarith)) i.β * (k + u.out.le) + c / 2

theorem site_lower (hm : |m| < 1) (h : Gge B m v) (e : 0 < ε) : ∀ᶠ i in UU, ∃ y, ∑ σ : Pth i.N, gib (Hm B y) σ * mn σ = m ∧
    v - ε ≤ Fi B y i - kzi B i / 2 * m ^ 2 - y * m := by
  have d i y : HasDerivAt (fun y => Fi B y i - y * m) (∑ σ : Pth i.N, gib (Hm B y) σ * mn σ - m) y :=
    (((hasDerivAt_lse fun σ => (((hasDerivAt_mul_const _).const_add _).const_mul _).const_add _).div_const _).sub
      (hasDerivAt_mul_const m)).congr_deriv (by unfold Hm; slin; /-> i : Ix;  y : ℝ  ⊢ (i.β * ∑ a, mn a * gib (fun σ => lw i.dt σ + kB B ⬝ᵥ pg σ / 2 + i.β * (kzi B i / 2 * mn σ ^ 2 + y * mn σ)) a) / i.β - m = ∑ σ, mn σ * gib (fun σ => lw i.dt σ + kB B ⬝ᵥ pg σ / 2 + i.β * (kzi B i / 2 * mn σ ^ 2 + y * mn σ)) σ - m -/ rw [mul_div_cancel_left₀ _ pos!])
  have g i y : kzi B i / 2 + (1 - |m|) * |y| ≤ Fi B y i - y * m := by linarith [Fi_ge B y i, le_abs_self (y * m), abs_mul y m]
  choose y hy using fun i => (continuous_iff_continuousAt.2 (d i · |>.continuousAt)).exists_forall_le
    (tendsto_atTop_mono (g i) (tendsto_atTop_add_const_left _ _ (tendsto_norm_cocompact_atTop.const_mul_atTop pos!)))
  --> y : Ix → ℝ;  hy : ∀ (i : Ix) (y_1 : ℝ), Fi B (y i) i - y i * m ≤ Fi B y_1 i - y_1 * m
  obtain ⟨z, -, l⟩ := exists_lim (f := y) <| ((((lim_Fi B 0).sub ((lim_kzi B).div_const 2)).div_const (1 - |m|)).eventually_le_const (lt_add_one _)).mono
    fun i h => abs_le.1 (h.trans' (by rw [le_div_iff₀ pos!]; /-> i : Ix;  h : (Fi B 0 i - kzi B i / 2) / (1 - |m|) ≤ (Phi B 0 - kz B / 2) / (1 - |m|) + 1  ⊢ |y i| * (1 - |m|) ≤ Fi B 0 i - kzi B i / 2 -/ linarith [hy i 0, g i (y i)]))
  --> z : ℝ;  l : Lim y z
  filter_upwards [((((lim_Fi B z).sub (l.const_sub z).abs).sub (((lim_kzi B).div_const 2).mul_const (m ^ 2))).sub (l.mul_const m)).eventually_const_le
    (u := v - ε) (by simp; linarith [h z])] with i k
  --> i : Ix;  k : v - ε ≤ Fi B z i - |z - y i| - kzi B i / 2 * m ^ 2 - y i * m
  refine ⟨y i, sub_eq_zero.1 (IsLocalMin.hasDerivAt_eq_zero (.of_forall (hy i)) (d ..)), k.trans ?_⟩
  --> ⊢ Fi B z i - |z - y i| - kzi B i / 2 * m ^ 2 - y i * m ≤ Fi B (y i) i - kzi B i / 2 * m ^ 2 - y i * m
  gcongr; rw [sub_le_iff_le_add, Fi, Fi, div_add' _ _ _ pos!]; gcongr
  --> ⊢ lse (Hm B z) ≤ lse (Hm B (y i)) + |z - y i| * i.β
  refine lse_le_add fun σ => ?_
  --> σ : Pth i.N  ⊢ Hm B z σ ≤ Hm B (y i) σ + |z - y i| * i.β
  unfold Hm; /-> ⊢ lw i.dt σ + kB B ⬝ᵥ pg σ / 2 + i.β * (kzi B i / 2 * mn σ ^ 2 + z * mn σ) ≤ lw i.dt σ + kB B ⬝ᵥ pg σ / 2 + i.β * (kzi B i / 2 * mn σ ^ 2 + y i * mn σ) + |z - y i| * i.β -/ linear_combination i.β * (le_abs_self ((z - y i) * mn σ) + abs_mul (z - y i) (mn σ) + |z - y i| * abs_mn σ)

end QSK
end
end

section -- Q.Guerra

set_option autoImplicit false set_option maxHeartbeats 300000
noncomputable section
namespace QSK
open MeasureTheory ProbabilityTheory Real Finset Filter Matrix Topology
/-! Guerra's bound at zero temperature, for a supersolution of the Legendre transform of Parisi's equation. -/

lemma modul {X : Type} [MetricSpace X] {K : Set X} (cp : IsCompact K) {f : X → ℝ} (c : Continuous f) {ε : ℝ} (e : 0 < ε) :
    ∃ C > 0, ∀ x ∈ K, |f x| ≤ C ∧ ∀ y ∈ K, |f y - f x| ≤ ε + C * dist y x := by
  obtain ⟨A, _, a⟩ := (cp.image c).isBounded.exists_pos_norm_le
  --> A : ℝ;  left✝ : A > 0;  a : ∀ x ∈ f '' K, ‖x‖ ≤ A
  obtain ⟨d, _, b⟩ := Metric.uniformContinuousOn_iff_le.1 (cp.uniformContinuousOn_of_continuous c.continuousOn) ε e
  --> d : ℝ;  left✝ : d > 0;  b : ∀ x ∈ K, ∀ y ∈ K, dist x y ≤ d → dist (f x) (f y) ≤ ε
  simp at a
  --> a : ∀ a ∈ K, |f a| ≤ A
  refine ⟨A + 2 * A / d, pos!, fun x m => ⟨le_add_of_le_of_nonneg (a x m) pos!, fun y n => ?_⟩⟩
  --> x : X;  m : x ∈ K;  y : X;  n : y ∈ K  ⊢ |f y - f x| ≤ ε + (A + 2 * A / d) * dist y x
  refine (le_total ..).elim (fun h => le_add_of_le_of_nonneg (b y n x m h) pos!) fun h => ?_
  --> h : d ≤ dist y x
  grw [abs_sub, a y n, a x m, ← h]; field_simp; /-> ⊢ A * (1 + 1) ≤ ε + A * (d + 2) -/ nlinarith

lemma unif {X : Type} [NormedAddCommGroup X] [ProperSpace X] (F : ℝ → X → ℝ) {ε : ℝ} (e : 0 < ε) (z : ∀ x, F 0 x = 0 := by simp)
    (c : ∀ x, ContinuousAt (fun p : ℝ × X => F p.1 p.2) (0, x) := by intro; fun_prop (disch := simp)) : ∀ᶠ h in 𝓝 0, ∀ x, ‖x‖ ≤ 1 → F h x ≤ ε := by
  simpa using (isCompact_closedBall 0 1).eventually_forall_of_forall_eventually (P := (F · · ≤ ε)) fun x _ => (c x).eventually_le_const (by simpa [z])

def D2 (G H : ℝ → ℝ) : Prop := Continuous G ∧ ∃ F : ℝ → ℝ, ∀ m, |m| < 1 → HasDerivAt G (F m) m ∧ HasDerivAt F (H m) m

variable {G H u Φ Ψ : ℝ → ℝ} {q r t h γ γ' ε x a b k : ℝ}
lemma D2.conc (d : D2 G H) (ha : -1 ≤ a) (hb : b ≤ 1) (h : ∀ m ∈ Set.Icc a b, |m| < 1 → H m ≤ k) :
    ConcaveOn ℝ (.Icc a b) fun m => G m - k / 2 * m ^ 2 := by
  obtain ⟨c, F, d⟩ := d
  --> c : Continuous G;  F : ℝ → ℝ;  d : ∀ (m : ℝ), |m| < 1 → HasDerivAt G (F m) m ∧ HasDerivAt F (H m) m
  refine concaveOn_of_hasDerivWithinAt2_nonpos (f' := fun m => F m - k * m) (f'' := (H · - k)) (convex_Icc ..) (by fun_prop) ?_ ?_ ?_
  --> ⊢ ∀ x ∈ interior (Set.Icc a b), HasDerivWithinAt (fun m => G m - k / 2 * m ^ 2) (F x - k * x) (interior (Set.Icc a b)) x
  all_goals intro m i; simp at i; have l : |m| < 1 := abs_lt.2 ⟨pos!, pos!⟩
  --> m : ℝ;  i : a < m ∧ m < b;  l : |m| < 1
  --> ⊢ HasDerivWithinAt (fun m => G m - k / 2 * m ^ 2) (F m - k * m) (interior (Set.Icc a b)) m
  · exact (((d m l).1.sub ((hasDerivAt_pow ..).const_mul _)).congr_deriv (by ring)).hasDerivWithinAt
  --> m : ℝ;  i : a < m ∧ m < b;  l : |m| < 1
  --> ⊢ HasDerivWithinAt (fun m => F m - k * m) (H m - k) (interior (Set.Icc a b)) m
  · exact ((d m l).2.sub (hasDerivAt_const_mul k)).hasDerivWithinAt
  --> m : ℝ;  i : a < m ∧ m < b;  l : |m| < 1  ⊢ H m - k ≤ 0
  · linarith [h m ⟨pos!, pos!⟩ l]

def Lg (G : ℝ → ℝ) (x : ℝ) : ℝ := sSup ((fun m => G m + x * m) '' .Icc (-1) 1)
lemma Lg_spec (c : Continuous G) (x : ℝ) : ∃ m, |m| ≤ 1 ∧ Lg G x = G m + x * m ∧ ∀ a, |a| ≤ 1 → G a + x * a ≤ G m + x * m := by
  simp only [abs_le]; /-> ⊢ ∃ m, (-1 ≤ m ∧ m ≤ 1) ∧ Lg G x = G m + x * m ∧ ∀ (a : ℝ), -1 ≤ a ∧ a ≤ 1 → G a + x * a ≤ G m + x * m -/ exact isCompact_Icc.exists_sSup_image_eq_and_ge (by simp) (by fun_prop)
lemma lin_Lg (c : Continuous G) : Lin (Lg G) := ⟨(isCompact_Icc.continuous_sSup (by fun_prop)).measurable, |Lg G 0| + 1, pos!, fun x => by
  --> ⊢ ‖Lg G x‖ ≤ (|Lg G 0| + 1) * (1 + ‖x‖)
  obtain ⟨a, p, e, l⟩ := Lg_spec c x; obtain ⟨b, q, f, k⟩ := Lg_spec c 0
  --> a : ℝ;  p : |a| ≤ 1;  e : Lg G x = G a + x * a
  --> l : ∀ (a_1 : ℝ), |a_1| ≤ 1 → G a_1 + x * a_1 ≤ G a + x * a;  b : ℝ;  q : |b| ≤ 1
  --> f : Lg G 0 = G b + 0 * b;  k : ∀ (a : ℝ), |a| ≤ 1 → G a + 0 * a ≤ G b + 0 * b
  have this {a} (p : |a| ≤ 1) := abs_le.1 (show |x * a| ≤ |x| by grw [abs_mul, p, mul_one])
  --> this : ∀ {a : ℝ}, |a| ≤ 1 → -|x| ≤ x * a ∧ x * a ≤ |x|
  have _ : 0 ≤ |Lg G 0| * |x| := pos!
  simp only [norm_eq_abs, abs_le]; /-> ⊢ -((|Lg G 0| + 1) * (1 + |x|)) ≤ Lg G x ∧ Lg G x ≤ (|Lg G 0| + 1) * (1 + |x|) -/ constructor <;> linarith [l b q, k a p, this p, this q, abs_le.1 (le_refl |Lg G 0|)]⟩

lemma Lin.Lg {E : Type} [NormedAddCommGroup E] [MeasurableSpace E] {f : E → ℝ} (c : Lin (Lg G)) (h : Lin f) : Lin fun x => Lg G (f x) := c.comp h

lemma D2.growth (d : D2 G H) (hu : ∀ m, |m| < 1 → 0 ≤ u m ∧ u m * H m ≤ -1) (ha : |a| ≤ 1) (hb : |b| ≤ 1)
    (M : ∀ m, |m| ≤ 1 → G m + x * m ≤ G a + x * a) (k0 : 0 < k) (hk : ∀ m, |m| ≤ 1 → |m - a| ≤ |b - a| → u m ≤ k) :
    G b + x * b + (b - a) ^ 2 / (2 * k) ≤ G a + x * a := by
  rw [abs_le] at ha hb
  --> ha : -1 ≤ a ∧ a ≤ 1;  hb : -1 ≤ b ∧ b ≤ 1
  have c := d.conc (k := -1 / k) (le_min ha.1 hb.1) (max_le ha.2 hb.2) fun m i l => by
    --> m : ℝ;  i : m ∈ Set.Icc (min a b) (max a b);  l : |m| < 1  ⊢ H m ≤ -1 / k
    have := hk m l.le (Set.abs_sub_left_of_mem_uIcc i)
    --> this : u m ≤ k
    obtain ⟨p, q⟩ := hu m l
    --> p : 0 ≤ u m;  q : u m * H m ≤ -1
    rw [le_div_iff₀ k0]; /-> ⊢ H m * k ≤ -1 -/ nlinarith [show H m ≤ 0 by nlinarith]
  --> c : ConcaveOn ℝ (Set.Icc (min a b) (max a b)) fun m => G m - -1 / k / 2 * m ^ 2
  refine le_of_large (c := G a + x * a - G b - x * b) fun t _ => ?_
  --> t : ℝ;  x✝ : t > 0
  --> ⊢ t * (G b + x * b + (b - a) ^ 2 / (2 * k)) ≤ G a + x * a - G b - x * b + t * (G a + x * a)
  have s : t / (1 + t) + 1 / (1 + t) = 1 := by field_simp; /-> ⊢ t + 1 = 1 + t -/ ring
  have := c.2 Set.left_mem_uIcc Set.right_mem_uIcc pos! pos! s
  --> this : (t / (1 + t)) • (fun m => G m - -1 / k / 2 * m ^ 2) a + (1 / (1 + t)) • (fun m => G m - -1 / k / 2 * m ^ 2) b ≤ (fun m => G m - -1 / k / 2 * m ^ 2) ((t / (1 + t)) • a + (1 / (1 + t)) • b)
  linear_combination (norm := (simp only [smul_eq_mul]; field_simp; linarith)) (1 + t) ^ 2 * (this + M _ (abs_le.2 (convex_Icc _ _ ha hb pos! pos! s)))

lemma Lg_step {C A : ℝ} (C0 : 0 < C) (e : 0 < ε) : ∀ᶠ d in 𝓝 0, ∀ G H u : ℝ → ℝ, D2 G H → (∀ m, |m| < 1 → u m * H m ≤ -1) →
    (∀ m, |m| ≤ 1 → 0 ≤ u m ∧ u m ≤ C ∧ ∀ b, |b| ≤ 1 → u b ≤ u m + ε + C * |b - m|) → ∀ x, ∃ m, |m| ≤ 1 ∧ Lg G x = G m + x * m ∧
    ∀ γ > 0, γ ≤ A → ∀ o, |o| ≤ 1 → ∫ z, exp (γ * (Lg G (x + d * z) - o * (d * z) - Lg G x)) ∂g1 ≤ exp (γ * d ^ 2 / 2 * (u m + γ * (m - o) ^ 2 + 2 * ε)) := by
  let R z := ((C + ε) * 4 * A + 2 * C ^ 2) * |z| * z ^ 2 * exp (4 * A * |z|)
  have tR : Tame R := by unfold R; /-> ⊢ Tame fun z => ((C + ε) * 4 * A + 2 * C ^ 2) * |z| * z ^ 2 * rexp (4 * A * |z|) -/ tame
  filter_upwards [(continuous_abs.tendsto (0 : ℝ)).eventually_le_const (u := 1) (by simp),
    ((continuous_abs.tendsto 0).mul_const (∫ z, R z ∂g1)).eventually_le_const (u := ε) (by simpa)] with d d1 d2 G H u D hu k x
  --> d : ℝ;  d1 : |d| ≤ 1;  d2 : |d| * ∫ (z : ℝ), R z ∂g1 ≤ ε;  G H u : ℝ → ℝ;  D : D2 G H
  --> hu : ∀ (m : ℝ), |m| < 1 → u m * H m ≤ -1
  --> k : ∀ (m : ℝ), |m| ≤ 1 → 0 ≤ u m ∧ u m ≤ C ∧ ∀ (b : ℝ), |b| ≤ 1 → u b ≤ u m + ε + C * |b - m|;  x : ℝ
  obtain ⟨m, m1, em, M⟩ := Lg_spec D.1 x
  --> m : ℝ;  m1 : |m| ≤ 1;  em : Lg G x = G m + x * m;  M : ∀ (a : ℝ), |a| ≤ 1 → G a + x * a ≤ G m + x * m
  obtain ⟨u0, u1, u2⟩ := k m m1
  --> u0 : 0 ≤ u m;  u1 : u m ≤ C;  u2 : ∀ (b : ℝ), |b| ≤ 1 → u b ≤ u m + ε + C * |b - m|
  refine ⟨m, m1, em, fun γ g0 gA o o1 => ?_⟩
  --> γ : ℝ;  g0 : γ > 0;  gA : γ ≤ A;  o : ℝ;  o1 : |o| ≤ 1
  have A0 : 0 < A := pos!
  suffices ∀ z, exp (γ * (Lg G (x + d * z) - o * (d * z) - Lg G x)) ≤ exp (γ * (m - o) * d * z) + γ * d ^ 2 / 2 * ((u m + ε) * z ^ 2 + |d| * R z) by
    --> this : ∀ (z : ℝ), rexp (γ * (Lg G (x + d * z) - o * (d * z) - Lg G x)) ≤ rexp (γ * (m - o) * d * z) + γ * d ^ 2 / 2 * ((u m + ε) * z ^ 2 + |d| * R z)
    have _ := lin_Lg D.1
    --> x✝ : Lin (Lg G)
    clear_value R; grw [imono this]; ilin; grw [g1_exp, g1_sq, d2]
    --> ⊢ rexp ((γ * (m - o) * d) ^ 2 / 2) + γ * d ^ 2 / 2 * ((u m + ε) * 1 + ε) ≤ …
    grw [show γ * d ^ 2 / 2 * (_ + 2 * ε) = (γ * (m - o) * d) ^ 2 / 2 + γ * d ^ 2 / 2 * (u m + 2 * ε) by ring, exp_add, ← add_one_le_exp (_ * _)]
    --> ⊢ … ≤ rexp ((γ * (m - o) * d) ^ 2 / 2) * (γ * d ^ 2 / 2 * (u m + 2 * ε) + 1)
    linear_combination γ * d ^ 2 / 2 * (u m + 2 * ε) * one_le_exp (pos! : 0 ≤ (γ * (m - o) * d) ^ 2 / 2)
  intro z
  --> z : ℝ
  obtain ⟨b, b1, eb, B⟩ := Lg_spec D.1 (x + d * z)
  --> b : ℝ;  b1 : |b| ≤ 1;  eb : Lg G (x + d * z) = G b + (x + d * z) * b
  --> B : ∀ (a : ℝ), |a| ≤ 1 → G a + (x + d * z) * a ≤ G b + (x + d * z) * b
  have gr U := D.growth (k := U) (fun m l => ⟨(k m l.le).1, hu m l⟩) m1 b1 M
  --> gr : ∀ (U : ℝ), 0 < U → (∀ (m_1 : ℝ), |m_1| ≤ 1 → |m_1 - m| ≤ |b - m| → u m_1 ≤ U) → G b + x * b + (b - m) ^ 2 / (2 * U) ≤ G m + x * m
  obtain ⟨ρ, ρ0, hρ⟩ := exists_nonneg_add_of_le (B m m1)
  --> ρ : ℝ;  ρ0 : 0 ≤ ρ;  hρ : G m + (x + d * z) * m + ρ = G b + (x + d * z) * b
  have ab := (le_abs_self _).trans_eq (abs_mul (d * z) (b - m))
  --> ab : d * z * (b - m) ≤ |d * z| * |b - m|
  have n : |b - m| ≤ 2 * C * |d * z| := by
    have : |b - m| ^ 2 / (2 * C) ≤ |d * z| * |b - m| := by rw [sq_abs]; /-> ⊢ (b - m) ^ 2 / (2 * C) ≤ |d * z| * |b - m| -/ linarith [gr C C0 fun m l _ => (k m l).2.1]
    rw [div_le_iff₀ pos!] at this; /-> this : |b - m| ^ 2 ≤ |d * z| * |b - m| * (2 * C) -/ nlinarith only [this, (pos! : 0 ≤ C * |d * z|)]
  have r1 : ρ ≤ (u m + ε + C * (2 * C * |d * z|)) * (d * z) ^ 2 / 2 := by
    set U := u m + ε + _
    --> ⊢ ρ ≤ U * (d * z) ^ 2 / 2
    have _ : 0 < U := pos!
    linear_combination (norm := (field_simp; linarith)) gr U pos! (fun y l i => by grw [u2 y l, i, n]) + hρ + sq_nonneg (b - m - U * d * z) / (2 * U)
  rw [show γ * (_ - _) = γ * (m - o) * d * z + γ * ρ by rw [eb, em, ← hρ]; /-> ⊢ γ * (G m + (x + d * z) * m + ρ - o * (d * z) - (G m + x * m)) = γ * (m - o) * d * z + γ * ρ -/ ring]
  --> ⊢ rexp (γ * (m - o) * d * z + γ * ρ) ≤ …
  have r2 : γ * (m - o) * d * z + γ * ρ ≤ A * (4 * |d * z|) := by
    have := (le_abs_self _).trans_eq (abs_mul (d * z) (m - o))
    --> this : d * z * (m - o) ≤ |d * z| * |m - o|
    grw [abs_sub, m1] at this ab; grw [← gA]; /-> ab : d * z * (b - m) ≤ |d * z| * (|b| + 1);  this : d * z * (m - o) ≤ |d * z| * (1 + |o|)  ⊢ γ * (m - o) * d * z + γ * ρ ≤ γ * (4 * |d * z|) -/ linear_combination γ * (this + ab + |d * z| * (o1 + b1) + hρ + M b b1)
  have r3 : exp (A * (4 * |d * z|)) ≤ exp (4 * A * |z|) := by grw [abs_mul, d1]; ring_nf; /-> ⊢ rexp (A * |z| * 4) ≤ rexp (A * |z| * 4) -/ rfl
  have r4 := exp_tangent 0 (A * (4 * |d * z|))
  --> r4 : rexp (A * (4 * |d * z|)) * 0 + rexp (A * (4 * |d * z|)) * (1 - A * (4 * |d * z|)) ≤ rexp 0
  linear_combination (norm := (simp only [R, abs_mul, exp_zero]; linarith only)) exp_tangent (γ * (m - o) * d * z) (γ * (m - o) * d * z + γ * ρ) +
    γ * ρ * exp_le_exp.2 r2 + γ * exp (A * (4 * |d * z|)) * r1 + γ * (d * z) ^ 2 / 2 *
    ((u m + ε) * r4 + |d * z| * (((u m + ε) * 4 * A + 2 * C ^ 2) * r3 + 4 * A * exp (4 * A * |z|) * u1))

lemma max_gauss (x0 : 0 ≤ x) : ∃ N : ℕ, N + 1 ≤ exp ((x + 3) ^ 2 / 2) ∧ x - 1 ≤ ∫ g, mx g ∂gm (Fin (N + 1)) := by
  let φ := (Set.Icc x (x + 1))ᶜ.indicator (1 : ℝ → ℝ)
  have φ0 z : 0 ≤ φ z := Set.indicator_nonneg (by simp) _
  have tφ : Tame φ := .of_bdd (C := 1) (measurable_one.indicator (by simp)) fun z => by simp [φ, Set.indicator]; /-> z : ℝ  ⊢ |if x ≤ z → x + 1 < z then 1 else 0| ≤ 1 -/ grind
  set P := exp ((x + 1) ^ 2 / 2) * 3
  have P1 : 3 ≤ P := le_mul_of_one_le_left pos! (one_le_exp pos!)
  have i : ∫ z, φ z ∂g1 ≤ exp (-P⁻¹) := by
    grw [← add_one_le_exp, integral_indicator_one (by simp), probReal_compl_eq_one_sub (by simp), Measure.real, g1,
      gaussianReal_apply_eq_integral _ one_ne_zero, ENNReal.toReal_ofReal', ← le_max_left,
      ← setIntegral_ge_of_const_le_real (c := P⁻¹) (by simp) (by simp) (fun z m => ?_) (integrable_gaussianPDFReal ..).integrableOn]
    --> ⊢ 1 - P⁻¹ * ℙ.real (Set.Icc x (x + 1)) ≤ -P⁻¹ + 1
    · simp
    --> z : ℝ;  m : z ∈ Set.Icc x (x + 1)  ⊢ P⁻¹ ≤ gaussianPDFReal 0 1 z
    have := x0.trans m.1
    --> this : 0 ≤ z
    simp only [gaussianPDFReal, P, _root_.mul_inv_rev, NNReal.coe_one, mul_one, sub_zero, neg_div, Real.exp_neg]
    --> ⊢ 3⁻¹ * (rexp ((x + 1) ^ 2 / 2))⁻¹ ≤ (√(2 * π))⁻¹ * (rexp (z ^ 2 / 2))⁻¹
    gcongr; /-> ⊢ √(2 * π) ≤ 3 -/ exacts [sqrt_le_iff.2 ⟨pos!, by linarith [pi_le_four]⟩, m.2]
  refine ⟨⌈(x + 1) * P⌉₊, ?_, ?_⟩
  --> ⊢ ↑⌈(x + 1) * P⌉₊ + 1 ≤ rexp ((x + 3) ^ 2 / 2)
  · grw [Nat.ceil_lt_add_one pos!, show (x + 3) ^ 2 / 2 = (x + 1) ^ 2 / 2 + (x + 2 + (x + 2)) by ring, exp_add, exp_add, ← add_one_le_exp (x + 2), ← add_one_le_exp (x + 2)]
    --> ⊢ (x + 1) * P + 1 + 1 ≤ rexp ((x + 1) ^ 2 / 2) * ((x + 2 + 1) * (x + 2 + 1))
    unfold P at *; /-> P1 : 3 ≤ rexp ((x + 1) ^ 2 / 2) * 3;  i : ∫ (z : ℝ), φ z ∂g1 ≤ rexp (-(rexp ((x + 1) ^ 2 / 2) * 3)⁻¹)  ⊢ (x + 1) * (rexp ((x + 1) ^ 2 / 2) * 3) + 1 + 1 ≤ rexp ((x + 1) ^ 2 / 2) * ((x + 2 + 1) * (x + 2 + 1)) -/ nlinarith only [P1, x0, sq_nonneg x]
  --> ⊢ x - 1 ≤ ∫ (g : Fin (⌈(x + 1) * P⌉₊ + 1) → ℝ), mx g ∂gm (Fin (⌈(x + 1) * P⌉₊ + 1))
  suffices ∫ g, -mx g ∂gm (Fin (⌈(x + 1) * P⌉₊ + 1)) ≤ 1 + -x by rw [integral_neg] at this; /-> this : -∫ (a : Fin (⌈(x + 1) * P⌉₊ + 1) → ℝ), mx a ∂gm (Fin (⌈(x + 1) * P⌉₊ + 1)) ≤ 1 + -x -/ linarith
  refine anneal (by tame) ?_
  --> ⊢ ∫ (x_1 : Fin (⌈(x + 1) * P⌉₊ + 1) → ℝ), rexp (-mx x_1) ∂gm (Fin (⌈(x + 1) * P⌉₊ + 1)) ≤ rexp (1 + -x)
  let F : Fin (⌈(x + 1) * P⌉₊ + 1) → ℝ → ℝ := Fin.cons (fun z => exp (-1 * z)) fun _ => φ
  have tF j : Tame (F j) := j.cases (Lin.exp (by tame)) fun _ => tφ
  refine (imono (g := fun g => exp (-x) + ∏ j, F j (g j)) (fun g => ?_) (by tame) (.add (.const _) (.prod _ fun j => (tF j).comp (.ev j)))).trans ?_
  --> g : Fin (⌈(x + 1) * P⌉₊ + 1) → ℝ  ⊢ rexp (-mx g) ≤ rexp (-x) + ∏ j, F j (g j)
  · simp [Fin.prod_univ_succ, F]
    --> ⊢ rexp (-mx g) ≤ rexp (-x) + rexp (-g 0) * ∏ x_1, φ (g x_1.succ)
    rcases le_or_gt x (mx g) with l | l
    --> l : x ≤ mx g
    · exact le_add_of_le_of_nonneg (by simpa) (mul_nonneg pos! (prod_nonneg fun _ _ => φ0 _))
    --> l : mx g < x
    · exact le_add_of_nonneg_of_le pos! (by simp [φ, fun j => ((le_mx g j).trans_lt l).not_ge, le_mx])
  --> ⊢ ∫ (x_1 : Fin (⌈(x + 1) * P⌉₊ + 1) → ℝ), rexp (-x) + ∏ j, F j (x_1 j) ∂gm (Fin (⌈(x + 1) * P⌉₊ + 1)) ≤ rexp (1 + -x)
  rw [integral_add (by tame) (.fintype_prod fun j => (tF j).int), integral_fintype_prod_eq_prod]
  --> ⊢ (∫ (a : Fin (⌈(x + 1) * P⌉₊ + 1) → ℝ), rexp (-x) ∂Measure.pi fun x => g1) + ∏ i, ∫ (x : ℝ), F i x ∂g1 ≤ rexp (1 + -x)
  have : 0 ≤ ∫ z, φ z ∂g1 := integral_nonneg φ0
  simp [Fin.prod_univ_succ, F, g1_exp, -neg_mul]
  --> ⊢ rexp (-x) + rexp 2⁻¹ * (∫ (x : ℝ), φ x ∂g1) ^ ⌈(x + 1) * P⌉₊ ≤ rexp (1 + -x)
  grw [i, ← exp_nat_mul, mul_neg, ← Nat.le_ceil, mul_inv_cancel_right₀ pos!, ← exp_add, (pos! : 2⁻¹ + -(x + 1) ≤ -x), exp_add, ← add_one_le_exp 1]
  --> ⊢ rexp (-x) + rexp (-x) ≤ (1 + 1) * rexp (-x)
  linarith

structure Tree where (T κ : Type) [fT : Fintype T] [nT : Nonempty T] [fκ : Fintype κ] (v y : T → κ → ℝ)
attribute [instance] Tree.fT Tree.nT Tree.fκ

def Tr (q r : ℝ) (Ψ : ℝ → ℝ) (t γ C : ℝ) (Φ : ℝ → ℝ) : Prop := ∀ᶠ n : ℕ in atTop, ∃ R : Tree, (∀ a, t + R.v a ⬝ᵥ R.v a = q) ∧
  (∀ a b, R.y a ⬝ᵥ R.y b = n * ((t + R.v a ⬝ᵥ R.v b) ^ 2 - t ^ 2) / 2) ∧ Fintype.card R.T ≤ exp (n * C) ∧ ∀ x o : Fin n → ℝ, (∀ i, |o i| ≤ r) →
  ∫ g, exp (γ * ((mx fun a => ∑ i, (Ψ (x i + R.v a ⬝ᵥ fun k => g (i, k)) - o i * R.v a ⬝ᵥ fun k => g (i, k))) -
    ∑ i, Φ (x i) - ∫ g, mx (R.y · ⬝ᵥ g) ∂gm _)) ∂gm _ ≤ 1

lemma Tr.base : Tr q r Ψ q γ 0 Ψ := .of_forall fun n => ⟨⟨Unit, Empty, 0, 0⟩, by simp [mx]⟩

lemma Tr.step {Φ' : ℝ → ℝ} {C C' : ℝ} (T : Tr q r Ψ (t + h ^ 2) γ' C Φ') (hC : γ ^ 2 * h ^ 2 * (t / 2 + h ^ 2 / 4) + ε + C ≤ C') (l : Lin Ψ) (l' : Lin Φ') (t0 : 0 ≤ t) (g0 : 0 < γ) (gg : γ ≤ γ') (e : 0 < ε)
    (S : ∀ x o, |o| ≤ r → ∫ z, exp (γ * (Φ' (x + h * z) - o * (h * z) - Φ x)) ∂g1 ≤ exp (γ ^ 2 * t * h ^ 2 / 2 - ε)) : Tr q r Ψ t γ C' Φ := by
  obtain ⟨d, d0, hd⟩ : ∃ d ≥ 0, d ^ 2 = t * h ^ 2 + h ^ 4 / 2 := ⟨_, sqrt_nonneg _, sq_sqrt pos!⟩
  filter_upwards [T, ev_sqrt (half_pos e) (4 * γ * d), ev_lin (half_pos e) 5] with n ⟨R, r1, r2, r3, r4⟩ n1 n2
  --> n : ℕ;  R : Tree;  r1 : ∀ (a : R.T), t + h ^ 2 + R.v a ⬝ᵥ R.v a = q
  --> r2 : ∀ (a b : R.T), R.y a ⬝ᵥ R.y b = ↑n * ((t + h ^ 2 + R.v a ⬝ᵥ R.v b) ^ 2 - (t + h ^ 2) ^ 2) / 2
  --> r3 : ↑(Fintype.card R.T) ≤ rexp (↑n * C)
  --> r4 : ∀ (x o : Fin n → ℝ), (∀ (i : Fin n), |o i| ≤ r) → ∫ (g : Fin n × R.κ → ℝ), rexp (γ' * ((mx fun a => ∑ i, (Ψ (x i + R.v a ⬝ᵥ fun k => g (i, k)) - o i * R.v a ⬝ᵥ fun k => g (i, k))) - ∑ i, Φ' (x i) - ∫ (g : R.κ → ℝ), mx fun x => R.y x ⬝ᵥ g ∂gm R.κ)) ∂gm (Fin n × R.κ) ≤ 1
  --> n1 : 4 * γ * d * √↑n ≤ ε / 2 * ↑n;  n2 : 5 ≤ ε / 2 * ↑n  ⊢ (long)
  obtain ⟨N, N1, N2⟩ := max_gauss (pos! : 0 ≤ γ * d * √n)
  --> N : ℕ;  N1 : ↑N + 1 ≤ rexp ((γ * d * √↑n + 3) ^ 2 / 2)
  --> N2 : γ * d * √↑n - 1 ≤ ∫ (g : Fin (N + 1) → ℝ), mx g ∂gm (Fin (N + 1))  ⊢ (long)
  have sn := sq_sqrt n.cast_nonneg
  --> sn : √↑n ^ 2 = ↑n  ⊢ (long)
  have p0 : 0 ≤ γ * d * √n := pos!
  let V (c : ℝ) (v : R.T → R.κ → ℝ) (a : Fin (N + 1) × R.T) := Sum.elim (Pi.single a.1 c) fun p : _ × R.κ => if p.1 = a.1 then v a.2 p.2 else 0
  have eV c v a g : V c v a ⬝ᵥ g = c * g (.inl a.1) + v a.2 ⬝ᵥ fun k => g (.inr (a.1, k)) := by
    simp [V, dotProduct, Fintype.sum_prod_type, Pi.single_apply]
  refine ⟨⟨_, _, V h R.v, V (d * √n) R.y⟩, ?_⟩
  simp only [eV]
  refine ⟨fun a => by simp [V]; linear_combination r1 a.2, fun a b => ?_, ?_, fun x o o1 => ?_⟩
  --> a b : Fin (N + 1) × R.T
  --> ⊢ (d * √↑n * V (d * √↑n) R.y b (Sum.inl a.1) + R.y a.2 ⬝ᵥ fun k => V (d * √↑n) R.y b (Sum.inr (a.1, k))) = ↑n * ((t + (h * V h R.v b (Sum.inl a.1) + R.v a.2 ⬝ᵥ fun k => V h R.v b (Sum.inr (a.1, k)))) ^ 2 - t ^ 2) / 2
  · by_cases e : a.1 = b.1 <;> simp [V, e]; /-> e : a.1 = b.1  ⊢ (d * √↑n * (d * √↑n) + R.y a.2 ⬝ᵥ fun k => R.y b.2 k) = ↑n * ((t + (h * h + R.v a.2 ⬝ᵥ fun k => R.v b.2 k)) ^ 2 - t ^ 2) / 2 -/ linear_combination r2 a.2 b.2 + d ^ 2 * sn + n * hd
  --> ⊢ ↑(Fintype.card (Fin (N + 1) × R.T)) ≤ rexp (↑n * C')
  · simp; grw [N1, r3, ← exp_add, exp_le_exp]; /-> ⊢ (γ * d * √↑n + 3) ^ 2 / 2 + ↑n * C ≤ ↑n * C' -/ linear_combination γ ^ 2 * d ^ 2 / 2 * sn + n1 + n2 + p0 + (n : ℝ) * (hC + γ ^ 2 / 2 * hd)
  --> x o : Fin n → ℝ;  o1 : ∀ (i : Fin n), |o i| ≤ r  ⊢ (long)
  set Y := ∫ g, mx (R.y · ⬝ᵥ g) ∂gm _
  have lo : ∫ z, d * √n * mx z + Y ∂gm (Fin (N + 1)) ≤
      ∫ g, mx (fun a : Fin (N + 1) × R.T => d * √n * g (.inl a.1) + R.y a.2 ⬝ᵥ fun k => g (.inr (a.1, k))) ∂gm (_ ⊕ _) := by
    rw [gm_sum _]; simp only [Sum.elim_inl, Sum.elim_inr]; refine imono (fun z => ?_)
    --> z : Fin (N + 1) → ℝ
    --> ⊢ d * √↑n * mx z + Y ≤ ∫ (b : Fin (N + 1) × R.κ → ℝ), mx fun a => d * √↑n * z a.1 + R.y a.2 ⬝ᵥ fun k => b (a.1, k) ∂gm (Fin (N + 1) × R.κ)
    obtain ⟨j, e⟩ := exists_mx z
    --> j : Fin (N + 1);  e : z j = mx z
    refine le_of_eq_of_le ?_ (imono (f := fun g => d * √n * z j + mx (R.y · ⬝ᵥ fun k => g (j, k))) fun g => ?_)
    --> ⊢ d * √↑n * mx z + Y = ∫ (x : Fin (N + 1) × R.κ → ℝ), d * √↑n * z j + mx fun x_1 => R.y x_1 ⬝ᵥ fun k => x (j, k) ∂gm (Fin (N + 1) × R.κ)
    · ilin; /-> ⊢ d * √↑n * mx z + Y = d * √↑n * z j + ∫ (a : Fin (N + 1) × R.κ → ℝ), mx fun x => R.y x ⬝ᵥ fun k => a (j, k) ∂gm (Fin (N + 1) × R.κ) -/ rw [e, gm_inj (Prod.mk_right_injective j) fun g => mx (R.y · ⬝ᵥ g)]
    --> g : Fin (N + 1) × R.κ → ℝ
    --> ⊢ (d * √↑n * z j + mx fun x => R.y x ⬝ᵥ fun k => g (j, k)) ≤ mx fun a => d * √↑n * z a.1 + R.y a.2 ⬝ᵥ fun k => g (a.1, k)
    obtain ⟨a, e⟩ := exists_mx (R.y · ⬝ᵥ fun k => g (j, k))
    --> a : R.T;  e : (R.y a ⬝ᵥ fun k => g (j, k)) = mx fun x => R.y x ⬝ᵥ fun k => g (j, k)
    exact le_trans (by rw [← e]) (le_mx _ (j, a))
  --> lo : ∫ (z : Fin (N + 1) → ℝ), d * √↑n * mx z + Y ∂gm (Fin (N + 1)) ≤ ∫ (g : Fin (N + 1) ⊕ Fin (N + 1) × R.κ → ℝ), mx fun a => d * √↑n * g (Sum.inl a.1) + R.y a.2 ⬝ᵥ fun k => g (Sum.inr (a.1, k)) ∂gm (Fin (N + 1) ⊕ Fin (N + 1) × R.κ)
  --> ⊢ (long)
  ilin at lo; grw [← N2] at lo
  --> lo : d * √↑n * (γ * d * √↑n - 1) + Y ≤ …  ⊢ (long)
  generalize integral (G := ℝ) (gm (Fin (N + 1) ⊕ Fin (N + 1) × R.κ)) _ = Y' at lo ⊢
  --> Y' : ℝ;  lo : d * √↑n * (γ * d * √↑n - 1) + Y ≤ Y'
  --> ⊢ ∫ (g : Fin n × (Fin (N + 1) ⊕ Fin (N + 1) × R.κ) → ℝ), rexp (γ * ((mx fun a => ∑ x_1, (Ψ (x x_1 + (h * g (x_1, Sum.inl a.1) + R.v a.2 ⬝ᵥ fun k => g (x_1, Sum.inr (a.1, k)))) - o x_1 * (h * g (x_1, Sum.inl a.1) + R.v a.2 ⬝ᵥ fun k => g (x_1, Sum.inr (a.1, k))))) - ∑ i, Φ (x i) - Y')) ∂gm (Fin n × (Fin (N + 1) ⊕ Fin (N + 1) × R.κ)) ≤ 1
  let M (x : Fin n → ℝ) (g : Fin n × R.κ → ℝ) := (mx fun a => ∑ i, (Ψ (x i + R.v a ⬝ᵥ fun k => g (i, k)) - o i * R.v a ⬝ᵥ fun k => g (i, k))) - ∑ i, Φ' (x i) - Y
  have iM x : ∫ g, exp (γ * M x g) ∂gm _ ≤ 1 := by
    have _ : 0 < γ' := pos!
    have this y := convexOn_exp.2 (x := γ' * y) (y := 0) trivial trivial pos! (sub_nonneg.2 (div_le_one_of_le₀ gg pos!)) (add_sub_cancel (γ / γ') 1)
    --> this : ∀ (y : ℝ), rexp ((γ / γ') • (γ' * y) + (1 - γ / γ') • 0) ≤ (γ / γ') • rexp (γ' * y) + (1 - γ / γ') • rexp 0
    simp [← mul_assoc, (pos! : γ' ≠ 0)] at this
    --> this : ∀ (y : ℝ), rexp (γ * y) ≤ γ / γ' * rexp (γ' * y) + (1 - γ / γ')
    unfold M; grw [imono fun _ => this _]; ilin; grw [r4 x o o1]; /-> ⊢ γ / γ' * 1 + (1 - γ / γ') ≤ 1 -/ simp
  --> iM : ∀ (x : Fin n → ℝ), ∫ (g : Fin n × R.κ → ℝ), rexp (γ * M x g) ∂gm (Fin n × R.κ) ≤ 1
  let F (g : Fin n ⊕ Fin n × R.κ → ℝ) := (∏ i, exp (γ * (Φ' (x i + h * g (.inl i)) - o i * (h * g (.inl i)) - Φ (x i)))) *
    exp (γ * M (fun i => x i + h * g (.inl i)) (g <| .inr ·))
  have tF : Tame F := by simp only [F, M]; /-> ⊢ Tame fun g => (∏ i, rexp (γ * (Φ' (x i + h * g (Sum.inl i)) - o i * (h * g (Sum.inl i)) - Φ (x i)))) * rexp (γ * ((mx fun a => ∑ x_1, (Ψ (x x_1 + h * g (Sum.inl x_1) + R.v a ⬝ᵥ fun k => g (Sum.inr (x_1, k))) - o x_1 * R.v a ⬝ᵥ fun k => g (Sum.inr (x_1, k)))) - ∑ x_1, Φ' (x x_1 + h * g (Sum.inl x_1)) - Y)) -/ tame
  have iF : ∫ g, F g ∂gm _ ≤ ∏ i : Fin n, exp (γ ^ 2 * t * h ^ 2 / 2 - ε) := by
    refine le_trans ?_ (prod_le_prod (fun _ _ => pos!) fun i _ => S (x i) _ (o1 i))
    --> ⊢ … ≤ ∏ i, ∫ (z : ℝ), rexp (γ * (Φ' (x i + h * z) - o i * (h * z) - Φ (x i))) ∂g1
    rw [gm_sum _, ← integral_fintype_prod_eq_prod]
    --> ⊢ ∫ (a : Fin n → ℝ), ∫ (b : Fin n × R.κ → ℝ), F (a ⊕ᵥ b) ∂gm (Fin n × R.κ) ∂gm (Fin n) ≤ ∫ (x_1 : Fin n → ℝ), ∏ i, rexp (γ * (Φ' (x i + h * x_1 i) - o i * (h * x_1 i) - Φ (x i))) ∂Measure.pi fun i => g1
    refine integral_mono_of_nonneg (.of_forall fun _ => by simp only [F, Pi.zero_apply]; pos) (by tame) (.of_forall fun z => ?_)
    --> z : Fin n → ℝ  ⊢ (fun a => …) z ≤ (fun x_1 => …) z
    simp only [F, Sum.elim_inl, Sum.elim_inr, integral_const_mul]; /-> ⊢ (∏ i, rexp (γ * (Φ' (x i + h * z i) - o i * (h * z i) - Φ (x i)))) * ∫ (a : Fin n × R.κ → ℝ), rexp (γ * M (fun i => x i + h * z i) fun x => a x) ∂gm (Fin n × R.κ) ≤ ∏ i, rexp (γ * (Φ' (x i + h * z i) - o i * (h * z i) - Φ (x i))) -/ grw [iM, mul_one]
  --> iF : ∫ (g : Fin n ⊕ Fin n × R.κ → ℝ), F g ∂gm (Fin n ⊕ Fin n × R.κ) ≤ ∏ i, rexp (γ ^ 2 * t * h ^ 2 / 2 - ε)
  let J j : Fin n ⊕ Fin n × R.κ → _ × (Fin (N + 1) ⊕ _) := Sum.elim (·, .inl j) fun p => (p.1, .inr (j, p.2))
  have tJ j := tF.comp (Lin.pi fun k => Lin.ev (J j k))
  --> tJ : ∀ (j : Fin (N + 1)), Tame fun x => F fun k => x (J j k)
  refine (imono (g := fun g => (∑ j, F fun k => g (J j k)) * exp (γ * (Y - Y'))) (fun g => ?_) (by tame) (by clear_value F J; tame)).trans ?_
  --> g : Fin n × (Fin (N + 1) ⊕ Fin (N + 1) × R.κ) → ℝ
  --> ⊢ … ≤ (∑ j, F fun k => g (J j k)) * rexp (γ * (Y - Y'))
  · obtain ⟨⟨j, a⟩, e⟩ := exists_mx fun a : _ × _ => ∑ i, (Ψ (x i + V h R.v a ⬝ᵥ fun k => g (i, k)) - o i * V h R.v a ⬝ᵥ fun k => g (i, k))
    --> j : Fin (N + 1);  a : R.T
    --> e : ∑ i, (Ψ (x i + V h R.v (j, a) ⬝ᵥ fun k => g (i, k)) - o i * V h R.v (j, a) ⬝ᵥ fun k => g (i, k)) = mx fun a => ∑ i, (Ψ (x i + V h R.v a ⬝ᵥ fun k => g (i, k)) - o i * V h R.v a ⬝ᵥ fun k => g (i, k))
    simp only [eV] at e; simp only [← e, F, M, J, Sum.elim_inl, Sum.elim_inr]
    --> e : ∑ x_1, (Ψ (x x_1 + (h * g (x_1, Sum.inl j) + R.v a ⬝ᵥ fun k => g (x_1, Sum.inr (j, k)))) - o x_1 * (h * g (x_1, Sum.inl j) + R.v a ⬝ᵥ fun k => g (x_1, Sum.inr (j, k)))) = mx fun a => ∑ x_1, (Ψ (x x_1 + (h * g (x_1, Sum.inl a.1) + R.v a.2 ⬝ᵥ fun k => g (x_1, Sum.inr (a.1, k)))) - o x_1 * (h * g (x_1, Sum.inl a.1) + R.v a.2 ⬝ᵥ fun k => g (x_1, Sum.inr (a.1, k))))
    --> ⊢ (long)
    grw [← single_le_sum (fun _ _ => pos!) (mem_univ j), ← le_mx _ a, ← exp_sum, ← exp_add, ← exp_add, exp_le_exp]
    simp only [add_assoc]; apply le_of_eq; sring
  --> ⊢ ∫ (x : …), (∑ j, F fun k => x (J j k)) * rexp (γ * (Y - Y')) ∂… ≤ 1
  rw [integral_mul_const, integral_finsetSum _ fun j _ => (tJ j).int]
  --> ⊢ (∑ i, ∫ (a : …), F fun k => a (J i k) ∂…) * rexp (γ * (Y - Y')) ≤ 1
  simp only [fun j => gm_inj (e := J j) (by simp [Function.Injective, J]) F]
  --> ⊢ (∑ x, ∫ (g : Fin n ⊕ Fin n × R.κ → ℝ), F g ∂gm (Fin n ⊕ Fin n × R.κ)) * rexp (γ * (Y - Y')) ≤ 1
  grw [iF, ← lo]; simp; grw [N1, ← exp_nat_mul, ← exp_add, ← exp_add, exp_le_one_iff]
  --> ⊢ (γ * d * √↑n + 3) ^ 2 / 2 + ↑n * (γ ^ 2 * t * h ^ 2 / 2 - ε) + -(γ * (d * √↑n * (γ * d * √↑n - 1))) ≤ 0
  linear_combination n1 + n2 - γ ^ 2 / 2 * (d ^ 2 * sn + n * hd) + n / 4 * sq_nonneg (γ * h ^ 2)

def Sup (q r : ℝ) (Γ : ℝ → ℝ → ℝ) : Prop := ∃ (γ : ℝ → ℝ) (u : ℝ × ℝ → ℝ), Continuous γ ∧ Continuous u ∧ 0 ≤ γ 0 ∧ MonotoneOn γ (.Icc 0 1) ∧
  ∀ s ∈ Set.Icc 0 1, (∃ H, D2 (Γ s) H ∧ ∀ m, |m| < 1 → u (s, m) * H m ≤ -1) ∧ ∀ m, |m| ≤ 1 → 0 ≤ u (s, m) ∧
    ∃ d, HasDerivAt (Γ · m) d s ∧ ∀ o, |o| ≤ r → d + q / 2 * (u (s, m) + γ s * ((m - o) ^ 2 - q * s)) ≤ 0

lemma ev_steps {P : ℝ → Prop} (h : ∀ᶠ h in 𝓝 0, P h) : ∃ h > (0 : ℝ), ∃ K : ℕ, K * h = 1 ∧ P h :=
  (tendsto_one_div_add_atTop_nhds_zero_nat.eventually h).exists.elim fun K p => ⟨1 / (K + 1), pos!, K + 1, by push_cast; field_simp, p⟩

lemma Sup.tr {Γ : ℝ → ℝ → ℝ} {Q : ℝ} (S : Sup Q r Γ) (r1 : r ≤ 1) (e : 0 < ε) :
    ∃ C, ∃ γ > 0, ∀ᶠ q in 𝓝 Q, 0 ≤ q → q ≤ 4 → Tr q r (Lg (Γ 1)) 0 γ C (Lg (Γ 0) · + 14 * ε) := by
  obtain ⟨γ, u, cγ, cu, g0, mo, S⟩ := S
  --> γ : ℝ → ℝ;  u : ℝ × ℝ → ℝ;  cγ : Continuous γ;  cu : Continuous u;  g0 : 0 ≤ γ 0
  --> mo : MonotoneOn γ (Set.Icc 0 1)
  --> S : ∀ s ∈ Set.Icc 0 1, (∃ H, D2 (Γ s) H ∧ ∀ (m : ℝ), |m| < 1 → u (s, m) * H m ≤ -1) ∧ ∀ (m : ℝ), |m| ≤ 1 → 0 ≤ u (s, m) ∧ ∃ d, HasDerivAt (fun x => Γ x m) d s ∧ ∀ (o : ℝ), |o| ≤ r → d + Q / 2 * (u (s, m) + γ s * ((m - o) ^ 2 - Q * s)) ≤ 0
  obtain ⟨C, C0, hC⟩ := modul (isCompact_closedBall 0 1) cu e
  --> C : ℝ;  C0 : C > 0
  --> hC : ∀ x ∈ Metric.closedBall 0 1, |u x| ≤ C ∧ ∀ y ∈ Metric.closedBall 0 1, |u y - u x| ≤ ε + C * dist y x
  simp [dist_eq_norm] at hC
  --> hC : ∀ (a b : ℝ), |a| ≤ 1 → |b| ≤ 1 → |u (a, b)| ≤ C ∧ ∀ (a_3 b_1 : ℝ), |a_3| ≤ 1 → |b_1| ≤ 1 → |u (a_3, b_1) - u (a, b)| ≤ ε + C * max |a_3 - a| |b_1 - b|
  obtain ⟨h, h0, K, hK, a, b⟩ := ev_steps <| ((Continuous.tendsto' (f := fun h => √(4 * h)) (by fun_prop) 0 0 (by simp)).eventually
    (eventually_closedBall_subset (Lg_step (A := γ 1 + ε) C0 e))).and <| unif (fun h ((s, m, o, t, q) : ℝ × ℝ × ℝ × ℝ × ℝ) =>
      (Q + h * q) / 2 * (u (s + h, m) + γ s * ((m - o) ^ 2 - (Q + h * q) * s)) -
      Q / 2 * (u (s + h * t, m) + γ (s + h * t) * ((m - o) ^ 2 - Q * (s + h * t)))) e
  --> h : ℝ;  h0 : h > 0;  K : ℕ;  hK : ↑K * h = 1
  --> b : ∀ (x : ℝ × ℝ × ℝ × ℝ × ℝ), ‖x‖ ≤ 1 → (match x with | (s, m, o, t, q) => (Q + h * q) / 2 * (u (s + h, m) + γ s * ((m - o) ^ 2 - (Q + h * q) * s)) - Q / 2 * (u (s + h * t, m) + γ (s + h * t) * ((m - o) ^ 2 - Q * (s + h * t)))) ≤ ε
  let E := (γ 1 + ε) ^ 2 * (4 * h) * (4 * 1 / 2 + 4 * h / 4) + (γ 1 + ε) * h * ε
  refine ⟨K * E, γ 0 + ε, pos!, (eventually_abs_sub_lt Q h0).mono fun q qQ q0 q1 => ?_⟩
  --> q : ℝ;  qQ : |q - Q| < h;  q0 : 0 ≤ q;  q1 : q ≤ 4
  --> ⊢ Tr q r (Lg (Γ 1)) 0 (γ 0 + ε) (↑K * E) fun x => Lg (Γ 0) x + 14 * ε
  replace a := @a √(q * h) (by simp [abs_of_nonneg (sqrt_nonneg _), -sqrt_mul]; /-> ⊢ √(q * h) ≤ √(4 * h) -/ gcongr)
  --> a : √(q * h) ∈ {x | (fun d => ∀ (G H u : ℝ → ℝ), D2 G H → (∀ (m : ℝ), |m| < 1 → u m * H m ≤ -1) → (∀ (m : ℝ), |m| ≤ 1 → 0 ≤ u m ∧ u m ≤ C ∧ ∀ (b : ℝ), |b| ≤ 1 → u b ≤ u m + ε + C * |b - m|) → ∀ (x : ℝ), ∃ m, |m| ≤ 1 ∧ Lg G x = G m + x * m ∧ ∀ γ_1 > 0, γ_1 ≤ γ 1 + ε → ∀ (o : ℝ), |o| ≤ 1 → ∫ (z : ℝ), rexp (γ_1 * (Lg G (x + d * z) - o * (d * z) - Lg G x)) ∂g1 ≤ rexp (γ_1 * d ^ 2 / 2 * (u m + γ_1 * (m - o) ^ 2 + 2 * ε))) x}
  suffices ∀ k : ℕ, ∀ s ≥ 0, s + k * h = 1 → Tr q r (Lg (Γ 1)) (q * s) (γ s + ε) (k * E) (Lg (Γ s) · + 14 * ε * (1 - s)) by
    --> this : ∀ (k : ℕ), ∀ s ≥ 0, s + ↑k * h = 1 → Tr q r (Lg (Γ 1)) (q * s) (γ s + ε) (↑k * E) fun x => Lg (Γ s) x + 14 * ε * (1 - s)
    simpa using this K 0 pos! pos!
  intro k
  --> k : ℕ
  induction k with
  --> ⊢ ∀ s ≥ 0, s + ↑0 * h = 1 → Tr q r (Lg (Γ 1)) (q * s) (γ s + ε) (↑0 * E) fun x => Lg (Γ s) x + 14 * ε * (1 - s)
  | zero => simp +contextual [Tr.base]
  | succ k ih =>
  --> ih : ∀ s ≥ 0, s + ↑k * h = 1 → Tr q r (Lg (Γ 1)) (q * s) (γ s + ε) (↑k * E) fun x => Lg (Γ s) x + 14 * ε * (1 - s)
  --> ⊢ ∀ s ≥ 0, s + ↑(k + 1) * h = 1 → Tr q r (Lg (Γ 1)) (q * s) (γ s + ε) (↑(k + 1) * E) …
  intro s s0 es
  --> s : ℝ;  s0 : s ≥ 0;  es : s + ↑(k + 1) * h = 1
  push_cast at es
  --> es : s + (↑k + 1) * h = 1
  have _ : 0 ≤ k * h := pos!
  have i1 : s ∈ Set.Icc 0 1 := ⟨s0, pos!⟩
  have i2 : s + h ∈ Set.Icc 0 1 := ⟨pos!, pos!⟩
  have i3 : |s + h| ≤ 1 := abs_le.2 ⟨pos!, pos!⟩
  have g1 := g0.trans (mo (by simp) i1 s0)
  --> g1 : 0 ≤ γ s
  have sq := sq_sqrt (pos! : 0 ≤ q * h)
  --> sq : √(q * h) ^ 2 = q * h
  obtain ⟨⟨H, D, hu⟩, u0⟩ := S _ i2
  --> u0 : ∀ (m : ℝ), |m| ≤ 1 → 0 ≤ u (s + h, m) ∧ ∃ d, HasDerivAt (fun x => Γ x m) d (s + h) ∧ ∀ (o : ℝ), |o| ≤ r → d + Q / 2 * (u (s + h, m) + γ (s + h) * ((m - o) ^ 2 - Q * (s + h))) ≤ 0
  --> H : ℝ → ℝ;  D : D2 (Γ (s + h)) H;  hu : ∀ (m : ℝ), |m| < 1 → u (s + h, m) * H m ≤ -1
  refine Tr.step (h := √(q * h)) (ε := (γ s + ε) * h * ε) (by rw [sq, ← mul_add]; /-> ⊢ Tr q r (Lg (Γ 1)) (q * (s + h)) ?m.1348 ?m.1362 fun x => Lg (Γ (s + h)) x + ?m.1392 -/ exact ih _ pos! pos!)
    (by rw [Nat.cast_succ, add_one_mul, add_comm _ E, sq]; have := i1.2; have := mo i1 (by simp) i1.2; unfold E; /-> this✝ : s ≤ 1;  this : γ s ≤ γ 1  ⊢ (γ s + ε) ^ 2 * (q * h) * (q * s / 2 + q * h / 4) + (γ s + ε) * h * ε + ↑k * ((γ 1 + ε) ^ 2 * (4 * h) * (4 * 1 / 2 + 4 * h / 4) + (γ 1 + ε) * h * ε) ≤ (γ 1 + ε) ^ 2 * (4 * h) * (4 * 1 / 2 + 4 * h / 4) + (γ 1 + ε) * h * ε + ↑k * ((γ 1 + ε) ^ 2 * (4 * h) * (4 * 1 / 2 + 4 * h / 4) + (γ 1 + ε) * h * ε) -/ gcongr)
    (lin_Lg (S 1 (by simp)).1.choose_spec.1.1) ((lin_Lg D.1).add (.const _)) pos! pos! (by simpa using mo i1 i2 pos!) pos! fun x o o1 => ?_
  --> x o : ℝ;  o1 : |o| ≤ r
  --> ⊢ ∫ (z : ℝ), rexp ((γ s + ε) * (Lg (Γ (s + h)) (x + √(q * h) * z) + 14 * ε * (1 - (s + h)) - o * (√(q * h) * z) - (Lg (Γ s) x + 14 * ε * (1 - s)))) ∂QSK.g1 ≤ rexp ((γ s + ε) ^ 2 * (q * s) * √(q * h) ^ 2 / 2 - (γ s + ε) * h * ε)
  obtain ⟨m, m1, em, a⟩ := a _ H (u ⟨s + h, ·⟩) D hu (fun m l => ⟨(u0 m l).1, le_of_abs_le (hC _ m i3 l).1, fun b k => by
    --> ih : ∀ s ≥ 0, s + ↑k✝ * h = 1 → Tr q r (Lg (Γ 1)) (q * s) (γ s + ε) (↑k✝ * E) …
    --> es : s + (↑k✝ + 1) * h = 1;  x✝ : 0 ≤ ↑k✝ * h;  m : ℝ;  l : |m| ≤ 1;  b : ℝ;  k : |b| ≤ 1
    --> ⊢ u (s + h, b) ≤ u (s + h, m) + ε + C * |b - m|
    have := le_of_abs_le ((hC _ m i3 l).2 _ b i3 k); simp at this; linarith⟩) x
  --> m : ℝ;  m1 : |m| ≤ 1;  em : Lg (Γ (s + h)) x = Γ (s + h) m + x * m
  --> a : ∀ γ_1 > 0, γ_1 ≤ γ 1 + ε → ∀ (o : ℝ), |o| ≤ 1 → ∫ (z : ℝ), rexp (γ_1 * (Lg (Γ (s + h)) (x + √(q * h) * z) - o * (√(q * h) * z) - Lg (Γ (s + h)) x)) ∂QSK.g1 ≤ rexp (γ_1 * √(q * h) ^ 2 / 2 * (u (s + h, m) + γ_1 * (m - o) ^ 2 + 2 * ε))
  choose! d d1 d2 using fun t (i : t ∈ Set.Icc s (s + h)) => ((S t (Set.Icc_subset_Icc s0 i2.2 i)).2 m m1).2
  --> d : ℝ → ℝ;  d1 : ∀ t ∈ Set.Icc s (s + h), HasDerivAt (fun x => Γ x m) (d t) t
  --> d2 : ∀ t ∈ Set.Icc s (s + h), ∀ (o : ℝ), |o| ≤ r → d t + Q / 2 * (u (t, m) + γ t * ((m - o) ^ 2 - Q * t)) ≤ 0
  obtain ⟨t, i, et⟩ := exists_hasDerivAt_eq_slope _ d pos! (HasDerivAt.continuousOn d1) fun t i => d1 t (Set.Ioo_subset_Icc_self i)
  --> t : ℝ;  i : t ∈ Set.Ioo s (s + h);  et : d t = (Γ (s + h) m - Γ s m) / (s + h - s)
  specialize d2 t (Set.Ioo_subset_Icc_self i) o o1
  --> d2 : d t + Q / 2 * (u (t, m) + γ t * ((m - o) ^ 2 - Q * t)) ≤ 0
  replace o1 := o1.trans r1
  --> o1 : |o| ≤ 1
  specialize b (s, m, o, (t - s) / h, (q - Q) / h) (by simp [qQ.le, m1, o1, abs_of_pos h0, div_le_one h0]; clear * - i i1; /-> ⊢ |s| ≤ 1 ∧ |t - s| ≤ h -/ grind)
  --> b : (match (s, m, o, (t - s) / h, (q - Q) / h) with | (s, m, o, t, q) => …) ≤ ε
  simp only [mul_div_cancel₀ _ h0.ne', add_sub_cancel] at b
  --> b : q / 2 * (u (s + h, m) + γ s * ((m - o) ^ 2 - q * s)) - Q / 2 * (u (t, m) + γ t * ((m - o) ^ 2 - Q * t)) ≤ ε
  obtain ⟨_, -, e1, e2⟩ := Lg_spec (S s i1).1.choose_spec.1.1 x
  --> e1 : Lg (Γ s) x = Γ s w✝ + x * w✝;  e2 : ∀ (a : ℝ), |a| ≤ 1 → Γ s a + x * a ≤ Γ s w✝ + x * w✝
  have c (a b c d : ℝ) : a + b - c - d = a - c - Lg (Γ (s + h)) x + (Lg (Γ (s + h)) x + b - d) := by ring
  conv_lhs => enter [2, z]; rw [c, mul_add, exp_add]
  --> ⊢ ∫ (z : ℝ), rexp ((γ s + ε) * (Lg (Γ (s + h)) (x + √(q * h) * z) - o * (√(q * h) * z) - Lg (Γ (s + h)) x)) * rexp ((γ s + ε) * (Lg (Γ (s + h)) x + 14 * ε * (1 - (s + h)) - (Lg (Γ s) x + 14 * ε * (1 - s)))) ∂QSK.g1 ≤ …
  grw [integral_mul_const, a _ pos! (by simpa using mo i1 (by simp) i1.2) o o1, ← exp_add, exp_le_exp, sq, em, e1]
  --> ⊢ (γ s + ε) * (q * h) / 2 * (u (s + h, m) + (γ s + ε) * (m - o) ^ 2 + 2 * ε) + (γ s + ε) * (Γ (s + h) m + x * m + 14 * ε * (1 - (s + h)) - (Γ s w✝ + x * w✝ + 14 * ε * (1 - s))) ≤ (γ s + ε) ^ 2 * (q * s) * (q * h) / 2 - (γ s + ε) * h * ε
  rw [eq_div_iff pos!] at et
  --> et : d t * (s + h - s) = Γ (s + h) m - Γ s m
  have f : (m - o) ^ 2 ≤ 4 := by grw [← sq_abs, abs_sub, m1, o1]; /-> ⊢ (1 + 1) ^ 2 ≤ 4 -/ norm_num
  linear_combination (γ s + ε) * (e2 m m1 - et + h * (d2 + b) + q * h / 2 * ε * f + 3 * h * ε * q1 + ε * q ^ 2 * h / 2 * s0)

def fs {n : ℕ} (m : Fin n → ℝ) (p : Fin n × Fin n) : ℝ := m p.1 * m p.2 / √(2 * n)
lemma fs_dot {n : ℕ} (a b : Fin n → ℝ) : fs a ⬝ᵥ fs b = (a ⬝ᵥ b) ^ 2 / (2 * n) := by
  simpa [ft, fs, dotProduct] using ft_dot (fun i (_ : Unit) => a i) fun i (_ : Unit) => b i

theorem guerra {Γ : ℝ → ℝ → ℝ} (S : Sup t r Γ) (r1 : r ≤ 1) (e : 0 < ε) : ∃ C, ∀ᶠ q in 𝓝 t, 0 ≤ q → q ≤ 4 → ∀ᶠ n : ℕ in atTop,
    ∀ (A : Type) [Fintype A] [Nonempty A] (w : A → ℝ) (m : A → Fin n → ℝ) (x o : Fin n → ℝ) (β c : ℝ), 0 < β → 0 < c → c ≤ 1 → (∀ a i, |m a i| ≤ 1) → (∀ i, |o i| ≤ r) →
    FE (fun a => w a + β * ∑ i, (Γ 1 (m a i) + x i * m a i) - n * β ^ 2 / 4 * (c * ((m a - o) ⬝ᵥ (m a - o) / n) - q / c) ^ 2)
      (fun a => (β * c) • fs (m a - o)) ≤ lse w + β * ∑ i, Lg (Γ 0) (x i) + n * (14 * ε * β + C) := by
  obtain ⟨C, γ, g0, T⟩ := S.tr r1 e
  --> C γ : ℝ;  g0 : γ > 0
  --> T : ∀ᶠ (q : ℝ) in 𝓝 t, 0 ≤ q → q ≤ 4 → Tr q r (Lg (Γ 1)) 0 γ C fun x => Lg (Γ 0) x + 14 * ε
  obtain ⟨_, _, -, -, -, -, S⟩ := S
  --> w✝¹ : ℝ → ℝ;  w✝ : ℝ × ℝ → ℝ
  --> S : ∀ s ∈ Set.Icc 0 1, (∃ H, D2 (Γ s) H ∧ ∀ (m : ℝ), |m| < 1 → w✝ (s, m) * H m ≤ -1) ∧ ∀ (m : ℝ), |m| ≤ 1 → 0 ≤ w✝ (s, m) ∧ ∃ d, HasDerivAt (fun x => Γ x m) d s ∧ ∀ (o : ℝ), |o| ≤ r → d + t / 2 * (w✝ (s, m) + w✝¹ s * ((m - o) ^ 2 - t * s)) ≤ 0
  have c1 := (S 1 (by simp)).1.choose_spec.1.1
  --> c1 : Continuous (Γ 1)
  have l1 := lin_Lg c1
  --> l1 : Lin (Lg (Γ 1))
  refine ⟨C, T.mono fun q T q0 q1 => ?_⟩
  --> q : ℝ;  T : 0 ≤ q → q ≤ 4 → Tr q r (Lg (Γ 1)) 0 γ C fun x => Lg (Γ 0) x + 14 * ε;  q0 : 0 ≤ q
  --> q1 : q ≤ 4
  filter_upwards [T q0 q1, eventually_gt_atTop 0] with n ⟨R, r1, r2, r3, r4⟩ n0 A _ _ w m x o β c b0 c0 cl m1 o1
  --> n : ℕ;  R : Tree;  r1 : ∀ (a : R.T), 0 + R.v a ⬝ᵥ R.v a = q
  --> r2 : ∀ (a b : R.T), R.y a ⬝ᵥ R.y b = ↑n * ((0 + R.v a ⬝ᵥ R.v b) ^ 2 - 0 ^ 2) / 2
  --> r3 : ↑(Fintype.card R.T) ≤ rexp (↑n * C)
  --> r4 : ∀ (x o : Fin n → ℝ), (∀ (i : Fin n), |o i| ≤ r) → ∫ (g : Fin n × R.κ → ℝ), rexp (γ * ((mx fun a => ∑ i, (Lg (Γ 1) (x i + R.v a ⬝ᵥ fun k => g (i, k)) - o i * R.v a ⬝ᵥ fun k => g (i, k))) - ∑ i, (Lg (Γ 0) (x i) + 14 * ε) - ∫ (g : R.κ → ℝ), mx fun x => R.y x ⬝ᵥ g ∂gm R.κ)) ∂gm (Fin n × R.κ) ≤ 1
  --> n0 : 0 < n;  A : Type;  w : A → ℝ;  m : A → Fin n → ℝ;  x o : Fin n → ℝ;  β c : ℝ;  b0 : 0 < β
  --> c0 : 0 < c;  cl : c ≤ 1;  m1 : ∀ (a : A) (i : Fin n), |m a i| ≤ 1;  o1 : ∀ (i : Fin n), |o i| ≤ r
  set W := fun a => w a + _ - _
  --> ⊢ (FE W fun a => (β * c) • fs (m a - o)) ≤ lse w + β * ∑ i, Lg (Γ 0) (x i) + ↑n * (14 * ε * β + C)
  have ev (u : Fin n → ℝ) (v : R.κ → ℝ) g : (fun p => u p.1 * v p.2) ⬝ᵥ g = ∑ i, u i * v ⬝ᵥ fun k => g (i, k) := by
    simp only [dotProduct, Fintype.sum_prod_type]; /-> ⊢ ∑ x, ∑ x_1, u x * v x_1 * g (x, x_1) = ∑ x, u x * ∑ x_1, v x_1 * g (x, x_1) -/ sswap
  have ev2 (u u' : Fin n → ℝ) (v v' : R.κ → ℝ) : (fun p => u p.1 * v p.2) ⬝ᵥ (fun p : _ × _ => u' p.1 * v' p.2) = u ⬝ᵥ u' * v ⬝ᵥ v' := by rw [ev]; /-> ⊢ (∑ i, u i * v ⬝ᵥ fun k => u' (i, k).1 * v' (i, k).2) = u ⬝ᵥ u' * v ⬝ᵥ v' -/ sswap
  --> ev2 : ∀ (u u' : Fin n → ℝ) (v v' : R.κ → ℝ), ((fun p => u p.1 * v p.2) ⬝ᵥ fun p => u' p.1 * v' p.2) = u ⬝ᵥ u' * v ⬝ᵥ v'
  have k := FE_le (w := fun a : A × R.T => W a.1) (w' := fun a => w a.1 + β * ∑ i, (Γ 1 (m a.1 i) + x i * m a.1 i))
    (y := fun a => Sum.elim ((β * c) • fs (m a.1 - o)) ((β / c) • R.y a.2)) (x := fun a => β • fun p : _ × _ => (m a.1 - o) p.1 * R.v a.2 p.2) fun a b => by
      --> a b : A × R.T  ⊢ (long)
      simp only [zero_add] at r1
      --> r1 : ∀ (a : R.T), R.v a ⬝ᵥ R.v a = q  ⊢ (long)
      simp only [sumElim_dotProduct_sumElim, smul_dotProduct, dotProduct_smul, fs_dot, r2, ev2, r1, W, smul_eq_mul]
      linear_combination (norm := (field_simp; linarith only)) (n : ℝ) * sq_nonneg (β * (c * (m a.1 - o) ⬝ᵥ (m b.1 - o) / n - R.v a.2 ⬝ᵥ R.v b.2 / c))
  --> k : (FE (fun a => W a.1) fun a => (β * c) • fs (m a.1 - o) ⊕ᵥ (β / c) • R.y a.2) ≤ FE (fun a => w a.1 + β * ∑ i, (Γ 1 (m a.1 i) + x i * m a.1 i)) fun a => β • fun p => (m a.1 - o) p.1 * R.v a.2 p.2
  have an := anneal (c := 0) (by tame) ((r4 x o o1).trans (by simp))
  --> an : ∫ (x_1 : Fin n × R.κ → ℝ), γ * ((mx fun a => ∑ i, (Lg (Γ 1) (x i + R.v a ⬝ᵥ fun k => x_1 (i, k)) - o i * R.v a ⬝ᵥ fun k => x_1 (i, k))) - ∑ i, (Lg (Γ 0) (x i) + 14 * ε) - ∫ (g : R.κ → ℝ), mx fun x => R.y x ⬝ᵥ g ∂gm R.κ) ∂gm (Fin n × R.κ) ≤ 0
  rw [integral_const_mul, mul_nonpos_iff_pos_imp_nonpos] at an
  replace an := an.1 g0
  --> an : ∫ (a : Fin n × R.κ → ℝ), (mx fun a_1 => ∑ i, (Lg (Γ 1) (x i + R.v a_1 ⬝ᵥ fun k => a (i, k)) - o i * R.v a_1 ⬝ᵥ fun k => a (i, k))) - ∑ i, (Lg (Γ 0) (x i) + 14 * ε) - … ∂gm (Fin n × R.κ) ≤ 0
  ilin at an
  --> an : ∫ (a : Fin n × R.κ → ℝ), mx … ∂gm (Fin n × R.κ) - ∑ x_1, (Lg (Γ 0) (x x_1) + 14 * ε) - … ≤ 0
  rw [FE_sum] at k
  --> k : ∫ (g : Fin n × Fin n → ℝ), FE (fun a => W a.1 + (β * c) • fs (m a.1 - o) ⬝ᵥ g) fun a => (β / c) • R.y a.2 ∂gm (Fin n × Fin n) ≤ …
  replace k := (imono (μ := gm _) (f := fun g => ∫ h, lse (fun a => W a + ((β * c) • fs (m a - o)) ⬝ᵥ g) + β / c * mx (R.y · ⬝ᵥ h) ∂gm _) fun g => imono fun h => by
    --> g : Fin n × Fin n → ℝ;  h : R.κ → ℝ
    --> ⊢ ((lse fun a => W a + (β * c) • fs (m a - o) ⬝ᵥ g) + β / c * mx fun x => R.y x ⬝ᵥ h) ≤ lse fun a => (fun a => W a.1 + (β * c) • fs (m a.1 - o) ⬝ᵥ g) a + (fun a => (β / c) • R.y a.2) a ⬝ᵥ h
    obtain ⟨a, e⟩ := exists_mx (R.y · ⬝ᵥ h)
    --> a : R.T;  e : R.y a ⬝ᵥ h = mx fun x => R.y x ⬝ᵥ h
    rw [lse_prod, ← lse_add, ← e]; exact lse_mono fun _ => le_trans (by simp) (le_lse _ a)).trans k
  --> k : ∫ (x : Fin n × Fin n → ℝ), ∫ (h : R.κ → ℝ), (lse fun a => W a + (β * c) • fs (m a - o) ⬝ᵥ x) + β / c * mx fun x => R.y x ⬝ᵥ h ∂gm R.κ ∂gm (Fin n × Fin n) ≤ …
  replace k := k.trans <| imono (g := fun g => lse w + (n * C + β * mx fun a => ∑ i, (Lg (Γ 1) (x i + R.v a ⬝ᵥ fun k => g (i, k)) - o i * R.v a ⬝ᵥ fun k => g (i, k)))) fun g => by
    --> g : Fin n × R.κ → ℝ
    --> ⊢ (lse fun a => (fun a => w a.1 + β * ∑ i, (Γ 1 (m a.1 i) + x i * m a.1 i)) a + (fun a => β • fun p => (m a.1 - o) p.1 * R.v a.2 p.2) a ⬝ᵥ g) ≤ lse w + (↑n * C + β * mx fun a => ∑ i, (Lg (Γ 1) (x i + R.v a ⬝ᵥ fun k => g (i, k)) - o i * R.v a ⬝ᵥ fun k => g (i, k)))
    rw [lse_prod, ← lse_add]; refine lse_mono fun a => ?_
    --> a : A  ⊢ (lse fun b => … (a, b) + … (a, b) ⬝ᵥ g) ≤ w a + …
    grw [← (log_le_iff_le_exp pos!).2 r3, add_left_comm]; refine lse_le fun b => ?_
    --> b : R.T
    --> ⊢ (fun a => w a.1 + β * ∑ i, (Γ 1 (m a.1 i) + x i * m a.1 i)) (a, b) + (fun a => β • fun p => (m a.1 - o) p.1 * R.v a.2 p.2) (a, b) ⬝ᵥ g ≤ w a + β * mx fun a => ∑ i, (Lg (Γ 1) (x i + R.v a ⬝ᵥ fun k => g (i, k)) - o i * R.v a ⬝ᵥ fun k => g (i, k))
    grw [← le_mx _ b, smul_dotProduct, ev, smul_eq_mul, add_assoc, ← mul_add, ← sum_add_distrib]; gcongr with i
    --> i : Fin n;  a✝ : i ∈ univ
    --> ⊢ (Γ 1 (m (a, b).1 i) + x i * m (a, b).1 i + (m (a, b).1 - o) i * R.v (a, b).2 ⬝ᵥ fun k => g (i, k)) ≤ Lg (Γ 1) (x i + R.v b ⬝ᵥ fun k => g (i, k)) - o i * R.v b ⬝ᵥ fun k => g (i, k)
    obtain ⟨_, -, e1, e2⟩ := Lg_spec c1 (x i + R.v b ⬝ᵥ fun k => g (i, k))
    --> S : ∀ s ∈ Set.Icc 0 1, (∃ H, D2 (Γ s) H ∧ ∀ (m : ℝ), |m| < 1 → w✝¹ (s, m) * H m ≤ -1) ∧ ∀ (m : ℝ), |m| ≤ 1 → 0 ≤ w✝¹ (s, m) ∧ ∃ d, HasDerivAt (fun x => Γ x m) d s ∧ ∀ (o : ℝ), |o| ≤ r → d + t / 2 * (w✝¹ (s, m) + w✝² s * ((m - o) ^ 2 - t * s)) ≤ 0
    --> e1 : Lg (Γ 1) (x i + R.v b ⬝ᵥ fun k => g (i, k)) = Γ 1 w✝ + (x i + R.v b ⬝ᵥ fun k => g (i, k)) * w✝
    --> e2 : ∀ (a : ℝ), |a| ≤ 1 → Γ 1 a + (x i + R.v b ⬝ᵥ fun k => g (i, k)) * a ≤ Γ 1 w✝ + (x i + R.v b ⬝ᵥ fun k => g (i, k)) * w✝
    simp only [Pi.sub_apply]; /-> ⊢ (Γ 1 (m a i) + x i * m a i + (m a i - o i) * R.v b ⬝ᵥ fun k => g (i, k)) ≤ … -/ linarith [e2 _ (m1 a i)]
  --> k : … ≤ ∫ (x_1 : Fin n × R.κ → ℝ), lse w + (↑n * C + β * mx fun a => ∑ i, (Lg (Γ 1) (x i + R.v a ⬝ᵥ fun k => x_1 (i, k)) - o i * R.v a ⬝ᵥ fun k => x_1 (i, k))) ∂gm (Fin n × R.κ)
  ilin at k; rw [sum_add_distrib] at an; simp only [sum_const, card_univ, Fintype.card_fin, nsmul_eq_mul] at an
  --> k : ∫ (a : Fin n × Fin n → ℝ), lse fun a_1 => W a_1 + (β * c) • fs (m a_1 - o) ⬝ᵥ a ∂gm (Fin n × Fin n) + β / c * ∫ (a : R.κ → ℝ), mx fun x => R.y x ⬝ᵥ a ∂gm R.κ ≤ lse w + (↑n * C + β * ∫ (a : Fin n × R.κ → ℝ), mx fun a_1 => ∑ i, (Lg (Γ 1) (x i + R.v a_1 ⬝ᵥ fun k => a (i, k)) - o i * R.v a_1 ⬝ᵥ fun k => a (i, k)) ∂gm (Fin n × R.κ))
  --> an : … - (∑ x_1, Lg (Γ 0) (x x_1) + ↑n * (14 * ε)) - … ≤ 0
  have p := imono (μ := gm _) fun g => le_mx (R.y · ⬝ᵥ g) R.nT.some
  --> p : ∫ (x : R.κ → ℝ), R.y ⋯.some ⬝ᵥ x ∂gm R.κ ≤ ∫ (x : R.κ → ℝ), mx fun x_1 => R.y x_1 ⬝ᵥ x ∂gm R.κ
  rw [show ∫ g, _ ∂gm _ = (0 : ℝ) by unfold dotProduct; ilin; simp [integral_eval]] at p
  --> p : 0 ≤ ∫ (x : R.κ → ℝ), mx fun x_1 => R.y x_1 ⬝ᵥ x ∂gm R.κ
  grw [← div_le_div_of_nonneg_left b0.le c0 cl] at k
  --> k : … + β / 1 * … ≤ …
  rw [FE]; /-> ⊢ ∫ (g : Fin n × Fin n → ℝ), lse fun a => W a + (β * c) • fs (m a - o) ⬝ᵥ g ∂gm (Fin n × Fin n) ≤ … -/ linear_combination k + β * an

end QSK
end
end

section -- Q.Anneal


set_option autoImplicit false set_option maxHeartbeats 300000
noncomputable section
namespace QSK
open MeasureTheory ProbabilityTheory Real Finset Filter Matrix Topology
/-! The free energy is bounded in terms of any limit point, by annealing the fluctuations. -/

variable {L : Type} [Fintype L] [DecidableEq L] [Nonempty L] {i : Ix} {n : ℕ} {S : Sys L i.N} {μ : L × Pth i.N → ℝ} {Q : Tm i.N → Tm i.N → ℝ}

def Qm (o : Fin n → ℝ) (a b : Fin n → L × Pth i.N) (t u : Tm i.N) : ℝ := (∑ j, (sv (a j).2 t - o j) * (sv (b j).2 u - o j)) / n
def qq (Q : Tm i.N → Tm i.N → ℝ) : ℝ := (∑ t, ∑ u, Q t u) / (2 * i.N + 1) ^ 2
def qv (Q : Tm i.N → Tm i.N → ℝ) : ℝ := i.dt ^ 2 * ∑ t, ∑ u, (Q t u - qq Q) ^ 2
lemma qv_eq (Q : Tm i.N → Tm i.N → ℝ) : qv Q = i.dt ^ 2 * ∑ t, ∑ u, Q t u ^ 2 - i.β ^ 2 * qq Q ^ 2 := by
  slin [qv, qq, ZMod.card, Ix.β]; push_cast; field_simp; /-> ⊢ (∑ x, ∑ x_1, Q x x_1 ^ 2) * (2 * ↑i.N + 1) ^ 2 + (∑ t, ∑ u, Q t u) ^ 2 * (-1 + (-1 + 1)) = (2 * ↑i.N + 1) ^ 2 * ((2 * ↑i.N + 1) * 0 + ∑ x, ∑ x_1, Q x x_1 ^ 2) - (∑ t, ∑ u, Q t u) ^ 2 -/ ring
def kk (μ : L × Pth i.N → ℝ) (j : i.Fr) : ℝ := ∑ s, μ s * pg s.2 j
def Sys.st (S : Sys L i.N) (n : ℕ) (a : Fin n → L × Pth i.N) := (em a, Qm (S.o n) a a)

lemma qq_Qm (o : Fin n → ℝ) (a b : Fin n → L × Pth i.N) : qq (Qm o a b) = ((fun j => mn (a j).2) - o) ⬝ᵥ ((fun j => mn (b j).2) - o) / n := by
  have e (σ : Pth i.N) c : mn σ - c = (∑ t, (sv σ t - c)) / (2 * i.N + 1) := by simp [mn]; /-> ⊢ (∑ t, sv σ t) / (2 * ↑i.N + 1) - c = (∑ t, sv σ t - (2 * ↑i.N + 1) * c) / (2 * ↑i.N + 1) -/ field_simp
  simp only [qq, Qm, dotProduct, Pi.sub_apply, e]; generalize (2 * i.N + 1 : ℝ) = M; /-> M : ℝ  ⊢ (∑ t, ∑ u, (∑ j, (sv (a j).2 t - o j) * (sv (b j).2 u - o j)) / ↑n) / M ^ 2 = (∑ x, (∑ t, (sv (a x).2 t - o x)) / M * ((∑ t, (sv (b x).2 t - o x)) / M)) / ↑n -/ sswap
lemma xf_dot (c : ℝ) (o : Fin n → ℝ) (a b : Fin n → L × Pth i.N) : xf c o a ⬝ᵥ xf c o b = n * c ^ 2 / 2 * ∑ t, ∑ u, Qm o a b t u ^ 2 := by
  simp only [xf, smul_dotProduct, dotProduct_smul, ft_dot, Qm, div_pow, ← sum_div, smul_eq_mul]; /-> ⊢ c * (c * ((∑ t, ∑ u, (∑ i_1, (sv (a i_1).2 t - o i_1) * (sv (b i_1).2 u - o i_1)) ^ 2) / (2 * ↑n))) = ↑n * c ^ 2 / 2 * ((∑ i_1, ∑ i_2, (∑ j, (sv (a j).2 i_1 - o j) * (sv (b j).2 i_2 - o j)) ^ 2) / ↑n ^ 2) -/ field_simp
lemma abs_Qm (S : Sys L i.N) (a b : Fin n → L × Pth i.N) (t u : Tm i.N) : |Qm (S.o n) a b t u| ≤ 4 := by
  grw [Qm, abs_div, abs_sum_le fun _ => S.ob ..]; /-> ⊢ ↑(Fintype.card (Fin n)) * 4 / |↑n| ≤ 4 -/ exact div_le_of_le_mul₀ pos! pos! (by simp [mul_comm])
lemma Sys.cpt (S : Sys L i.N) : Cpt S.st := ⟨_, isCompact_Icc.prod (isCompact_closedBall 0 4), fun _ a =>
  ⟨em_mem a, by simp [pi_norm_le_iff_of_nonneg, st, abs_Qm]⟩⟩

lemma spc_cor (H : S.fam.Supp ems μ) (l : L) (j : i.Fr) : spc (cor μ l · 0) j = ∑ σ, μ (l, σ) * pg σ j := by
  have this t : cor μ l t 0 = ∑ σ, μ (l, σ) * ac (sv σ) t := by
    trans (∑ s, cor μ l (s + t) s) / (2 * i.N + 1)
    --> ⊢ cor μ l t 0 = (∑ s, cor μ l (s + t) s) / (2 * ↑i.N + 1)
    · simp [Sys.stationary H l (_ + t)]; /-> ⊢ cor μ l t 0 = (2 * ↑i.N + 1) * cor μ l t 0 / (2 * ↑i.N + 1) -/ field_simp
    --> ⊢ (∑ s, cor μ l (s + t) s) / (2 * ↑i.N + 1) = ∑ σ, μ (l, σ) * ac (sv σ) t
    simp [cor, Fintype.sum_prod_type, ac]; /-> ⊢ (∑ s, ∑ x, μ (l, x) * (sv x (s + t) * sv x s)) / (2 * ↑i.N + 1) = ∑ σ, μ (l, σ) * ((∑ s, sv σ (s + t) * sv σ s) / (2 * ↑i.N + 1)) -/ sswap
  simp only [spc, pg, dft, this]; /-> ⊢ i.dt * ∑ x, cs (x * ↑j) * ∑ σ, μ (l, σ) * ac (sv σ) x = ∑ σ, μ (l, σ) * (i.dt * ∑ t, cs (t * ↑j) * ac (sv σ) t) -/ sswap

lemma cn_mixed (H : S.fam.Supp ems μ) (l : L) (a : ℝ) (ao : a = 0 ∨ S.o = 0) {c : ℝ} (c0 : 0 ≤ c) : ∃ κ, CRP κ ∧
    spc κ = fun j => c * ((1 + a * S.dt / i.dt * kk μ j) ^ 2 * ∑ σ, μ (l, σ) * pg σ j + a ^ 2 * (∑ σ, μ (l, σ)) * kk μ j) := by
  let x l t := cor μ l t 0
  have e1 l : cor μ l = circulant (x l) := Matrix.ext (Sys.stationary H l)
  have ex l : (x l).Even := circulant_isSymm_iff.1 (e1 l ▸ .ext fun _ _ => cor_symm ..)
  let k t := ∑ l, x l t
  have e2 : ∑ l, cor μ l = circulant k := by ext; /-> i✝ j✝ : Tm i.N  ⊢ (∑ l, cor μ l) i✝ j✝ = circulant k i✝ j✝ -/ simp [Matrix.sum_apply, e1, k]
  let v := Pi.single 0 1 + (a * S.dt) • k
  have ev : v.Even := fun t => by simp [v, k, ex _ t, Pi.single_apply]
  have ec {w} (h : Function.Even w) : (circulant v *ᵥ w).Even := fun t => by
    --> w : Tm i.N → ℝ;  h : Function.Even w;  t : Tm i.N  ⊢ (circulant v *ᵥ w) (-t) = (circulant v *ᵥ w) t
    rw [mulVec, dotProduct, ← sum_refl _ 0]; /-> ⊢ ∑ t_1, circulant v (-t) (0 - t_1) * w (0 - t_1) = (circulant v *ᵥ w) t -/ simp [h _, mulVec, dotProduct, ← ev (t - _), neg_add_eq_sub]
  have dk j : kk μ j = spc k j := by simp only [kk, Fintype.sum_prod_type, ← spc_cor H, spc, dft, k, x]; /-> ⊢ ∑ x, i.dt * ∑ x_1, cs (x_1 * ↑j) * cor μ x x_1 0 = i.dt * ∑ x, cs (x * ↑j) * ∑ x_1, cor μ x_1 x 0 -/ sswap
  have da (u w : Tm i.N → ℝ) j : dft (u + w) j = dft u j + dft w j := dotProduct_add ..
  have ds c (w : Tm i.N → ℝ) j : dft (c • w) j = c * dft w j := dotProduct_smul c ..
  refine ⟨c • (circulant v *ᵥ circulant v *ᵥ x l + (a ^ 2 * x l 0) • k), ⟨fun t => ?_, fun f z lf => ?_⟩, funext fun j => ?_⟩
  --> t : Tm i.N
  --> ⊢ (c • (circulant v *ᵥ circulant v *ᵥ x l + (a ^ 2 * x l 0) • k)) (-t) = (c • (circulant v *ᵥ circulant v *ᵥ x l + (a ^ 2 * x l 0) • k)) t
  · simp only [Pi.smul_apply, Pi.add_apply, ec (ec (ex l)) t, k, ex _ t]
  --> f : Tm i.N → ℝ;  z : ∑ t, f t = 0;  lf : (RT i.N).Lf fun x => f ⬝ᵥ sv x
  --> ⊢ 0 ≤ f ⬝ᵥ circulant (c • (circulant v *ᵥ circulant v *ᵥ x l + (a ^ 2 * x l 0) • k)) *ᵥ fun x => f (-x)
  · refine (mul_nonneg c0 (Sys.mixed_rp H l a ao z lf)).trans_eq ?_
    --> ⊢ c * mixed S.dt a l f (fun x => f (-x)) (cor μ) = …
    have e f : f + (a * S.dt) • circulant k *ᵥ f = circulant v *ᵥ f := by simp [v, circulant_add, circulant_smul, add_mulVec, smul_mulVec]
    simp only [mixed, e2, e, circulant_add, circulant_smul, ← circulant_mul, add_mulVec, smul_mulVec, dotProduct_smul, dotProduct_add]
    --> ⊢ c * ((circulant v *ᵥ f ⬝ᵥ cor μ l *ᵥ circulant v *ᵥ fun x => f (-x)) + a ^ 2 * cor μ l 0 0 * f ⬝ᵥ circulant k *ᵥ fun x => f (-x)) = c • ((f ⬝ᵥ (circulant v * (circulant v * circulant (x l))) *ᵥ fun x => f (-x)) + (a ^ 2 * x l 0) • (f ⬝ᵥ circulant k *ᵥ fun x => f (-x)))
    rw [← vecMul_transpose _ f, circulant_isSymm_iff.2 ev, ← dotProduct_mulVec, circulant_mul_comm v (x l), e1]; /-> ⊢ c * ((f ⬝ᵥ circulant v *ᵥ circulant (x l) *ᵥ circulant v *ᵥ fun x => f (-x)) + a ^ 2 * circulant (x l) 0 0 * f ⬝ᵥ circulant k *ᵥ fun x => f (-x)) = c • ((f ⬝ᵥ (circulant v * (circulant (x l) * circulant v)) *ᵥ fun x => f (-x)) + …) -/ simp
  --> j : i.Fr  ⊢ spc (c • (circulant v *ᵥ circulant v *ᵥ x l + (a ^ 2 * x l 0) • k)) j = …
  rw [← spc_cor H, dk, show ∑ σ, μ (l, σ) = x l 0 by simp [x, cor, Fintype.sum_prod_type, sv]]
  --> ⊢ … = c * ((1 + a * S.dt / i.dt * spc k j) ^ 2 * spc (fun x => cor μ l x 0) j + a ^ 2 * x l 0 * spc k j)
  simp only [spc, da, ds, dft_conv ev]; simp only [v, da, ds, show dft (Pi.single 0 1) j.1 = 1 by simp [dft, Pi.single_apply], x]; /-> ⊢ i.dt * (c * ((1 + a * S.dt * dft k ↑j) * ((1 + a * S.dt * dft k ↑j) * dft (fun t => cor μ l t 0) ↑j) + a ^ 2 * cor μ l 0 0 * dft k ↑j)) = c * ((1 + a * S.dt / i.dt * (i.dt * dft k ↑j)) ^ 2 * (i.dt * dft (fun t => cor μ l t 0) ↑j) + a ^ 2 * cor μ l 0 0 * (i.dt * dft k ↑j)) -/ field_simp

lemma cn_kk (H : S.fam.Supp ems μ) : Cn (kk μ) ∧ ∑ j, kk μ j ≤ i.β := by
  choose κ c e using fun l => cn_mixed H l 0 (.inl rfl) zero_le_one
  --> κ : L → Tm i.N → ℝ;  c : ∀ (l : L), CRP (κ l)
  --> e : ∀ (l : L), spc (κ l) = fun j => 1 * ((1 + 0 * S.dt / i.dt * kk μ j) ^ 2 * ∑ σ, μ (l, σ) * pg σ j + (0 ^ 2 * ∑ σ, μ (l, σ)) * kk μ j)
  constructor
  --> ⊢ Cn (kk μ)
  · convert CRP.cn (κ := (∑ l, κ l ·)) ⟨fun t => by simp [(c _).1 t], fun f z lf =>
      (sum_nonneg (s := univ) fun l _ => (c l).2 f z lf).trans_eq (by simp only [dotProduct, mulVec, circulant_apply]; /-> f : Tm i.N → ℝ;  z : ∑ t, f t = 0;  lf : (RT i.N).Lf fun x => f ⬝ᵥ sv x  ⊢ ∑ i_1, ∑ i_2, f i_2 * ∑ i_3, κ i_1 (i_2 - i_3) * f (-i_3) = ∑ i_1, f i_1 * ∑ i_2, (∑ l, κ l (i_1 - i_2)) * f (-i_2) -/ sswap)⟩
    --> ⊢ kk μ = spc fun x => ∑ l, κ l x
    ext j; trans ∑ l, spc (κ l) j; simp [e, kk, Fintype.sum_prod_type]; simp only [spc, dft]; /-> j : i.Fr  ⊢ ∑ l, i.dt * ∑ t, cs (t * ↑j) * κ l t = i.dt * ∑ x, cs (x * ↑j) * ∑ l, κ l x -/ sswap
  --> ⊢ ∑ j, kk μ j ≤ i.β
  exact le_of_eq_of_le (by unfold kk; sswap) (H.isPr.le (sum_pg ·.2))

lemma Fam.Supp.em (H : S.fam.Supp S.st (μ, Q)) : S.fam.Supp ems μ := fun f c => H (f ·.1) (by fun_prop)

lemma Fam.Supp.circ (H : S.fam.Supp S.st (μ, Q)) : ∃ κ, κ.Even ∧ ∑ t, κ t = 0 ∧ spc κ = kk μ ∧ ∀ t u, Q t u = κ (t - u) + qq Q := by
  have a t u := H (fun p => p.2 t u - p.2 0 0 - ∑ s, p.1 s * (sv s.2 t * sv s.2 u - sv s.2 0 * sv s.2 0)) (by fun_prop) <|
    S.fam.neg_of_sqrt ((t.val + u.val) * S.CR) fun n p => GE_le _ _ fun g => by
      --> t u : Tm i.N;  n : ℕ;  p : n > 0;  g : Fin n × Fin n → ℝ
      --> ⊢ ∑ a, gb (S.fam.w n) (S.fam.x n) g a * |↑n * ((S.st n a).2 t u - (S.st n a).2 0 0 - ∑ s, (S.st n a).1 s * (sv s.2 t * sv s.2 u - sv s.2 0 * sv s.2 0))| ≤ (↑(ZMod.val t) + ↑(ZMod.val u)) * S.CR * √↑n
      grw [mul_assoc, add_mul, ← S.static1 g _ (S.o1 n), ← S.static1 g _ (S.o1 n), ← sum_add_distrib]
      --> ⊢ … ≤ ∑ x, (S.G g x * |∑ j, (sv (x j).2 t - sv (x j).2 0) * S.o n j| + S.G g x * |∑ j, (sv (x j).2 u - sv (x j).2 0) * S.o n j|)
      simp only [← mul_add]; refine (isPr_gib _).mono fun a => le_of_eq_of_le (abs_eq_abs.2 (.inr ?_)) (abs_add_le ..)
      --> a : Fin n → L × Pth i.N
      --> ⊢ … = -(∑ j, (sv (a j).2 t - sv (a j).2 0) * S.o n j + ∑ j, (sv (a j).2 u - sv (a j).2 0) * S.o n j)
      simp only [Sys.st, em_sum, Qm]; slin; field_simp; /-> ⊢ ∑ x, S.o n x ^ 2 + (-∑ x, sv (a x).2 u * S.o n x + (-∑ x, sv (a x).2 t * S.o n x + ∑ x, sv (a x).2 t * sv (a x).2 u)) - (∑ x, S.o n x ^ 2 + (-∑ x, sv (a x).2 0 * S.o n x + (-∑ x, sv (a x).2 0 * S.o n x + ∑ x, sv (a x).2 0 ^ 2))) - (-∑ x, sv (a x).2 0 ^ 2 + ∑ x, sv (a x).2 t * sv (a x).2 u) = -(-∑ x, sv (a x).2 0 * S.o n x + ∑ x, sv (a x).2 t * S.o n x + (-∑ x, sv (a x).2 0 * S.o n x + ∑ x, sv (a x).2 u * S.o n x)) -/ ring
  --> a : ∀ (t u : Tm i.N), (μ, Q).2 t u - (μ, Q).2 0 0 - ∑ s, (μ, Q).1 s * (sv s.2 t * sv s.2 u - sv s.2 0 * sv s.2 0) = 0
  obtain ⟨d, e⟩ : ∃ d, ∀ t u, Q t u = ∑ l, cor μ l t u + d + qq Q := ⟨Q 0 0 - ∑ l, cor μ l 0 0 - qq Q, fun t u => by
    --> t u : Tm i.N  ⊢ Q t u = ∑ l, cor μ l t u + (Q 0 0 - ∑ l, cor μ l 0 0 - qq Q) + qq Q
    specialize a t u; simp [cor, sum_comm (γ := L), mul_sub] at a ⊢; /-> a : Q t u - Q 0 0 - (∑ x, μ x * (sv x.2 t * sv x.2 u) - ∑ x, μ x * (sv x.2 0 * sv x.2 0)) = 0  ⊢ Q t u = ∑ x, μ x * (sv x.2 t * sv x.2 u) + (Q 0 0 - ∑ x, μ x * (sv x.2 0 * sv x.2 0) - qq Q) + qq Q -/ linarith⟩
  have e' t u : Q t u = ∑ l, cor μ l (t - u) 0 + d + qq Q := by simp only [e t, Sys.stationary H.em _ t]
  refine ⟨(∑ l, cor μ l · 0 + d), fun t => by simp [cor_symm _ _ (-t), Sys.stationary H.em _ 0], ?_, ?_, e'⟩
  --> ⊢ ∑ t, (fun x => ∑ l, cor μ l x 0 + d) t = 0
  · have := qq.eq_1 Q
    --> this : qq Q = (∑ t, ∑ u, Q t u) / (2 * ↑i.N + 1) ^ 2
    rw [sum_comm, eq_div_iff pos!] at this
    --> this : qq Q * (2 * ↑i.N + 1) ^ 2 = ∑ y, ∑ x, Q x y
    simp only [e', sub_eq_add_neg, sum_shift fun t => ∑ l, cor μ l t 0 + d + qq Q] at this
    --> this : qq Q * (2 * ↑i.N + 1) ^ 2 = ∑ x, ∑ t, (∑ l, cor μ l t 0 + d + qq Q)
    rw [sum_add_distrib] at this; simp at this
    --> this : qq Q * (2 * ↑i.N + 1) ^ 2 = (2 * ↑i.N + 1) * ∑ x, (∑ l, cor μ l x 0 + d) + (2 * ↑i.N + 1) * ((2 * ↑i.N + 1) * qq Q)
    exact mul_left_cancel₀ (pos! : (2 * i.N + 1 : ℝ) ≠ 0) (by linarith)
  --> ⊢ (spc fun x => ∑ l, cor μ l x 0 + d) = kk μ
  ext j; rw [spc_add]; simp only [kk, Fintype.sum_prod_type, ← spc_cor H.em, spc, dft]; /-> j : i.Fr  ⊢ i.dt * ∑ x, cs (x * ↑j) * ∑ l, cor μ l x 0 = ∑ x, i.dt * ∑ x_1, cs (x_1 * ↑j) * cor μ x x_1 0 -/ sswap

lemma Fam.Supp.qv (H : S.fam.Supp S.st (μ, Q)) : qv Q = kk μ ⬝ᵥ kk μ := by
  obtain ⟨κ, a, b, c, d⟩ := H.circ
  --> κ : Tm i.N → ℝ;  a : Function.Even κ;  b : ∑ t, κ t = 0;  c : spc κ = kk μ
  --> d : ∀ (t u : Tm i.N), Q t u = κ (t - u) + qq Q
  have := parseval κ a
  --> this : i.dt * i.β * κ ⬝ᵥ κ = (i.dt ^ 2 * ∑ t, κ t) * ∑ t, κ t + spc κ ⬝ᵥ spc κ
  simp [b, c] at this; simp [← this, QSK.qv, d, sum_refl (κ · ^ 2), Ix.β]; /-> this : i.dt * i.β * κ ⬝ᵥ κ = kk μ ⬝ᵥ kk μ  ⊢ i.dt ^ 2 * ((2 * ↑i.N + 1) * ∑ t, κ t ^ 2) = i.dt * ((2 * ↑i.N + 1) * i.dt) * κ ⬝ᵥ κ -/ sring

lemma Fam.Supp.qq (H : S.fam.Supp S.st (μ, Q)) : qq Q ∈ Set.Icc 0 4 := by
  simpa using H.le (f := fun p => max (-QSK.qq p.2) (QSK.qq p.2 - 4)) (by unfold QSK.qq; fun_prop) fun n _ a => by
    --> n : ℕ;  x✝ : n > 0;  a : Fin n → L × Pth i.N
    --> ⊢ max (-QSK.qq (S.st n a).2) (QSK.qq (S.st n a).2 - 4) ≤ 0
    simp [Sys.st]; constructor
    --> ⊢ 0 ≤ QSK.qq (Qm (S.o n) a a)
    · rw [qq_Qm]; /-> ⊢ 0 ≤ ((fun j => mn (a j).2) - S.o n) ⬝ᵥ ((fun j => mn (a j).2) - S.o n) / ↑n -/ exact div_nonneg (dot_self_nn _) pos!
    --> ⊢ QSK.qq (Qm (S.o n) a a) ≤ 4
    grw [QSK.qq, le_abs_self (∑ _, _), abs_sum_le fun _ => abs_sum_le (abs_Qm S a a _)]; simp; field_simp; rfl

theorem core_upper {Γ : ℝ → ℝ → ℝ} {t r ε : ℝ} (U : Sup t r Γ) (r1 : r ≤ 1) (e : 0 < ε) {q : Ix → ℝ} (l : Lim q t) : ∀ᶠ i in UU,
    ∀ {L : Type} [Fintype L] [DecidableEq L] [Nonempty L] {S : Sys L i.N} {μ Q}, S.fam.Supp S.st (μ, Q) → ∀ c, S.dt = c * i.dt → 0 < c → c ≤ 1 →
    q i = c ^ 2 * qq Q → (∀ n j, |S.o n j| ≤ r) → ∀ (η : ℝ) (F : Pth i.N → ℝ), ∃ᶠ n in S.F, ∀ x : Fin n → ℝ, FE (S.w n) (S.fam.x n) ≤
      lse (fun a => S.w n a + ∑ j, (F (a j).2 + η * (mn (a j).2 - S.o n j) ^ 2 - i.β * (Γ 1 (mn (a j).2) + x j * mn (a j).2))) + i.β * ∑ j, Lg (Γ 0) (x j) +
      n * (c ^ 2 / 4 * kk μ ⬝ᵥ kk μ - ∑ s, μ s * F s.2 - η * qq Q + 15 * ε * i.β) := by
  obtain ⟨C, G⟩ := guerra U r1 e
  --> C : ℝ
  filter_upwards [l.eventually G, ev_β e fun _ => C + 1] with i G b L _ _ _ S μ Q H c ec c0 c1 eq o1 η F
  --> i : Ix;  b : C + 1 ≤ ε * i.β;  L : Type;  S : Sys L i.N;  μ : L × Pth i.N → ℝ
  --> Q : Tm i.N → Tm i.N → ℝ;  H : S.fam.Supp S.st (μ, Q);  c : ℝ;  ec : S.dt = c * i.dt;  c0 : 0 < c
  --> c1 : c ≤ 1;  eq : q i = c ^ 2 * qq Q;  o1 : ∀ (n : ℕ) (j : Fin n), |S.o n j| ≤ r;  η : ℝ
  --> F : Pth i.N → ℝ
  let f (p : (_ → ℝ) × _) := c ^ 2 / 4 * (qv Q - qv (i := i) p.2) - i.β ^ 2 / 4 * (c * qq p.2 - q i / c) ^ 2 + ∑ s, p.1 s * F (s : L × _).2 + η * qq p.2 - ∑ s, μ s * F s.2 - η * qq Q + 1
  obtain ⟨q0, q4⟩ := H.qq
  --> q0 : 0 ≤ qq Q;  q4 : qq Q ≤ 4
  refine (not_eventually.1 (mt (H.free (f := f) (by unfold f qv qq; fun_prop)) (by simp [f, show q i / c = c * qq Q by rw [eq]; field_simp]))).mp (S.le ?_)
  --> ⊢ {x | (fun x => ¬FE (fun a => S.fam.w x a + ↑x * f (S.st x a)) (S.fam.x x) ≤ FE (S.fam.w x) (S.fam.x x) → ∀ (x_1 : Fin x → ℝ), FE (S.w x) (S.fam.x x) ≤ (lse fun a => S.w x a + ∑ j, (F (a j).2 + η * (mn (a j).2 - S.o x j) ^ 2 - i.β * (Γ 1 (mn (a j).2) + x_1 j * mn (a j).2))) + i.β * ∑ j, Lg (Γ 0) (x_1 j) + ↑x * …) x} ∈ atTop
  filter_upwards [G (eq ▸ pos!) (by grw [eq, c1]; pos), eventually_gt_atTop 0] with n G n0 h x
  --> n : ℕ
  --> G : ∀ (A : Type) [inst : Fintype A] [Nonempty A] (w : A → ℝ) (m : A → Fin n → ℝ) (x o : Fin n → ℝ) (β c : ℝ), 0 < β → 0 < c → c ≤ 1 → (∀ (a : A) (i : Fin n), |m a i| ≤ 1) → (∀ (i : Fin n), |o i| ≤ r) → (FE (fun a => w a + β * ∑ i, (Γ 1 (m a i) + x i * m a i) - ↑n * β ^ 2 / 4 * (c * ((m a - o) ⬝ᵥ (m a - o) / ↑n) - q i / c) ^ 2) fun a => (β * c) • fs (m a - o)) ≤ lse w + β * ∑ i, Lg (Γ 0) (x i) + ↑n * (14 * ε * β + C)
  --> n0 : 0 < n
  --> h : ¬FE (fun a => S.fam.w n a + ↑n * f (S.st n a)) (S.fam.x n) ≤ FE (S.fam.w n) (S.fam.x n)
  --> x : Fin n → ℝ
  --> ⊢ FE (S.w n) (S.fam.x n) ≤ (lse fun a => S.w n a + ∑ j, (F (a j).2 + η * (mn (a j).2 - S.o n j) ^ 2 - i.β * (Γ 1 (mn (a j).2) + x j * mn (a j).2))) + i.β * ∑ j, Lg (Γ 0) (x j) + ↑n * …
  specialize G _ (fun a => S.w n a + ∑ j, (F (a j).2 + η * (mn (a j).2 - S.o n j) ^ 2 - i.β * (Γ 1 (mn (a j).2) + x j * mn (a j).2)) + n * (c ^ 2 / 4 * qv Q - ∑ s, μ s * F s.2 - η * qq Q + 1))
    (fun a j => mn (a j).2) x _ i.β c pos! c0 c1 (fun _ _ => abs_mn _) (o1 n)
  rw [lse_add] at G
  refine (le_of_not_ge h).trans ((FE_le fun a b => ?_).trans (G.trans (by rw [H.qv]; /-> ⊢ … + ↑n * (… + 1) + i.β * ∑ i, Lg (Γ 0) (x i) + ↑n * (14 * ε * i.β + C) ≤ (lse fun a => S.w n a + ∑ j, (F (a j).2 + η * (mn (a j).2 - S.o n j) ^ 2 - i.β * (Γ 1 (mn (a j).2) + x j * mn (a j).2))) + i.β * ∑ j, Lg (Γ 0) (x j) + ↑n * (c ^ 2 / 4 * kk μ ⬝ᵥ kk μ - ∑ s, μ s * F s.2 - η * qq Q + 15 * ε * i.β) -/ linear_combination (n : ℝ) * b)))
  --> a b : Fin n → L × Pth i.N  ⊢ (long)
  have e a b : S.fam.x n a ⬝ᵥ S.fam.x n b = ((i.β * c) • fs ((fun j => mn (a j).2) - S.o n)) ⬝ᵥ ((i.β * c) • fs ((fun j => mn (b j).2) - S.o n)) +
      n * c ^ 2 / 2 * qv (Qm (S.o n) a b) := by
    simp only [Sys.fam, xf_dot, ec, qv_eq, qq_Qm, smul_dotProduct, dotProduct_smul, fs_dot, smul_eq_mul]; field_simp; /-> ⊢ ↑n ^ 2 * i.dt ^ 2 * ∑ x, ∑ x_1, Qm (S.o n) a b x x_1 ^ 2 = i.β ^ 2 * (((fun j => mn (a j).2) - S.o n) ⬝ᵥ ((fun j => mn (b j).2) - S.o n)) ^ 2 + (↑n ^ 2 * i.dt ^ 2 * ∑ x, ∑ x_1, Qm (S.o n) a b x x_1 ^ 2 - i.β ^ 2 * (((fun j => mn (a j).2) - S.o n) ⬝ᵥ ((fun j => mn (b j).2) - S.o n)) ^ 2) -/ ring
  have p : 0 ≤ n * c ^ 2 * qv (Qm (S.o n) a b) := by unfold qv; /-> ⊢ 0 ≤ ↑n * c ^ 2 * (i.dt ^ 2 * ∑ t, ∑ u, (Qm (S.o n) a b t u - qq (Qm (S.o n) a b)) ^ 2) -/ pos
  have e2 (a : Fin n → L × Pth i.N) : ∑ j, (mn (a j).2 - S.o n j) ^ 2 = n * qq (Qm (S.o n) a a) := by rw [qq_Qm, mul_div_cancel₀ _ pos!]; /-> ⊢ ∑ j, (mn (a j).2 - S.o n j) ^ 2 = ((fun j => mn (a j).2) - S.o n) ⬝ᵥ ((fun j => mn (a j).2) - S.o n) -/ simp [sq, dotProduct]
  simp only [e, e2, sum_add_distrib, ← qq_Qm, f, Sys.st, sum_sub_distrib, ← mul_sum, show S.fam.w = S.w from rfl]
  linear_combination p + 2 * (mul_em_sum a (F ·.2) + mul_em_sum b (F ·.2))

/-- The profile `G` dominates the annealed energy of the bath `B`. The multiplier `Z` is for Plefka's condition. -/
def Dom (B Z : Bath) (G : ℝ → ℝ) : Prop := ∃ C, ∃ a : ℝ → ℝ, ip C C ≤ 100 ∧ Continuous a ∧ ∀ m, |m| < 1 →
  Gle (C - a m • Z) m (G m - mass Z * ((1 + (a m + 0.5) ^ 2) / 4 - 0.25 * kz B) - ip B B / 4 + ip C B / 2)

lemma Sup.cont {Γ : ℝ → ℝ → ℝ} {t r : ℝ} (U : Sup t r Γ) (s : ℝ) (h : s ∈ Set.Icc 0 1 := by simp) : Continuous (Γ s) := by
  obtain ⟨_, _, -, -, -, -, S⟩ := U; /-> w✝¹ : ℝ → ℝ;  w✝ : ℝ × ℝ → ℝ;  S : ∀ s ∈ Set.Icc 0 1, (∃ H, D2 (Γ s) H ∧ ∀ (m : ℝ), |m| < 1 → w✝ (s, m) * H m ≤ -1) ∧ ∀ (m : ℝ), |m| ≤ 1 → 0 ≤ w✝ (s, m) ∧ ∃ d, HasDerivAt (fun x => Γ x m) d s ∧ ∀ (o : ℝ), |o| ≤ r → d + t / 2 * (w✝ (s, m) + w✝¹ s * ((m - o) ^ 2 - t * s)) ≤ 0 -/ exact (S s h).1.choose_spec.1.1

lemma exists_sys (w : ∀ n, (Fin n → L × Pth i.N) → ℝ) (o : ∀ n, Fin n → ℝ) (o1 : ∀ n j, |o n j| ≤ 1) {d : ℝ} (d0 : 0 ≤ d) {F : Filter ℕ} (le : F ≤ atTop)
    (sh : ∀ n u (a : Fin n → L × Pth i.N), w n (fun j => ((a j).1, shf u (a j).2)) = w n a) (rp : ∀ n, RP1 (((RT i.N).lab L).pi n) (w n)) :
    ∃ (S : Sys L i.N) (v : Pth i.N → ℝ), (∀ σ, |v σ - lw i.dt σ| ≤ 1) ∧ S.o = o ∧ S.dt = d ∧ S.F = F ∧ S.w = fun n a => ∑ j, v (a j).2 + w n a := by
  obtain ⟨s, a, b⟩ := source i.N
  --> s : Pth i.N → ℝ;  a : ∀ (u : Tm i.N) (σ : Pth i.N), s (shf u σ) = s σ
  --> b : RP1 (RT i.N) fun σ => s σ - ∑ k, sv σ (tm k) * sv σ (-tm k)
  obtain ⟨ε, e, h⟩ := (ev_pos.and (eventually_all.2 fun σ => ev_mul one_pos |s σ|)).exists
  --> ε : ℝ;  e : 0 < ε;  h : ∀ (i : Pth i.N), ε * |s i| ≤ 1
  refine ⟨⟨fun n a => ∑ j, (lw i.dt (a j).2 + ε * s (a j).2) + w n a, o, o1, d, ε, F, le, d0, e, by simp [sh, a, lw_shf], fun n => ?_⟩,
    fun σ => lw i.dt σ + ε * s σ, by simpa [abs_of_pos e], rfl, rfl, rfl, rfl⟩
  --> n : ℕ
  --> ⊢ RP1 (((RT i.N).lab L).pi n) fun a => ∑ j, (lw i.dt (a j).2 + ε * s (a j).2) + w n a - ε * ∑ i_1, ∑ k, sv (a i_1).2 (tm k) * sv (a i_1).2 (-tm k)
  exact ((RP3.sum univ fun j => ((rp_lw (log_nonpos i.dt_pos.le (by linarith [i.dt1]))).add (b.smul e.le)).comp (S := ((RT i.N).lab L).pi n)
    (fun a => (a j).2) (fun _ => rfl) fun _ _ h => (h j).2).add (rp n)).of fun _ => by sring

lemma tri_loc (V : (Fin n → L) → (Fin n → ℝ) → ℝ) : let v (a : Fin n → L × Pth i.N) t := V (fun j => (a j).1) fun j => sv (a j).2 t
    Tri (((RT i.N).lab L).pi n) v v v := by constructor <;> simp +contextual [Refl.Lf, Refl.pi, Refl.lab, RT, sv]

end QSK
end
end

section -- Q.Upper

set_option autoImplicit false set_option maxHeartbeats 300000
noncomputable section
namespace QSK
open MeasureTheory ProbabilityTheory Real Finset Filter Matrix Topology
/-! The upper bound, given certificates. -/

variable {L : Type} [Fintype L] [DecidableEq L] [Nonempty L] {i : Ix} {n : ℕ} {S : Sys L i.N} {μ : L × Pth i.N → ℝ} {Z : Bath}

lemma bi_mono (z : 0 ≤ Z) {f g : ℝ → ℝ} (h : ∀ e, f e ≤ g e) : bi Z f ≤ bi Z g := sum_le_sum fun e _ => mul_le_mul_of_nonneg_left (h e) (z e)
lemma bi_nonneg (z : 0 ≤ Z) {f : ℝ → ℝ} (h : ∀ e, 0 ≤ f e) : 0 ≤ bi Z f := sum_nonneg fun e _ => mul_nonneg (z e) (h e)
lemma kB_le (z : 0 ≤ Z) (j : i.Fr) : kB Z j ≤ kzi Z i := (bi_mono z (g := fun e => 2 / exp e + i.dt) fun e => by
  --> ⊢ lor e j ≤ 2 / rexp e + i.dt
  simp only [lor, lo]; grw [← (xx_pos j).le]; field_simp; linarith).trans_eq (by simp only [kzi, kz, mass, bi_eq]; /-> ⊢ ∑ e ∈ Z.support, Z e * (2 / rexp e + i.dt) = ∑ e ∈ Z.support, Z e * (2 / rexp e) + i.dt * ∑ e ∈ Z.support, Z e * 1 -/ sring)

lemma plefka_sum (H : S.fam.Supp ems μ) (o : S.o = 0) (d : S.dt = i.dt) : kk μ i.j2 ≤ 1 ∧ ∀ Z ≥ 0, ∀ a : L → ℝ,
    ∑ s, μ s * (a s.1 * kB Z ⬝ᵥ pg s.2 - (∑ j : i.Fr, kB Z j) * ((1 + (a s.1 + 0.5) ^ 2) / 2 - 0.5 * kk μ i.j2)) ≤ 15 * kzi Z i := by
  have P := H.isPr
  --> P : IsPr μ
  obtain ⟨p, ep⟩ : ∃ p : L → ℝ, ∀ l, ∑ σ, μ (l, σ) = p l := ⟨_, fun _ => rfl⟩
  have hp : IsPr p := ⟨fun l => ep l ▸ sum_nonneg fun _ _ => P.nn _, by simp [← P.one, ep, Fintype.sum_prod_type]⟩
  let x l j := (∑ σ, μ (l, σ) * pg σ j) / p l
  have e l j : ∑ σ, μ (l, σ) * pg σ j = p l * x l j := .symm <| mul_div_cancel_of_imp' fun z => by
    --> l : L;  j : i.Fr;  z : p l = 0  ⊢ ∑ σ, μ (l, σ) * pg σ j = 0
    rw [← ep, sum_eq_zero_iff_of_nonneg fun _ _ => P.nn _] at z; /-> z : ∀ i_1 ∈ univ, μ (l, i_1) = 0 -/ simp [z]
  have ek j : kk μ j = ∑ l, p l * x l j := by simp [kk, Fintype.sum_prod_type, e]
  refine (plefka hp ek (fun l => ?_) fun l q a => ?_).imp id fun h Z z a => ?_
  --> l : L  ⊢ ∑ j, x l j ≤ i.β
  · rw [← sum_div, sum_comm]; refine div_le_of_le_mul₀ (hp.nn l) pos! ?_
    --> ⊢ ∑ y, ∑ x, μ (l, y) * pg y x ≤ i.β * p l
    rw [← ep, mul_sum]; gcongr with σ; have := P.nn (l, σ); /-> σ : Pth i.N;  a✝ : σ ∈ univ;  this : 0 ≤ μ (l, σ)  ⊢ ∑ x, μ (l, σ) * pg σ x ≤ i.β * μ (l, σ) -/ grw [← mul_sum, sum_pg, mul_comm i.β]
  --> l : L;  q : 0 < p l;  a : ℝ  ⊢ Cn fun j => (1 + a * kk μ j) ^ 2 * x l j + a ^ 2 * kk μ j
  · obtain ⟨κ, c, e⟩ := cn_mixed H l a (.inr o) (inv_pos.2 q).le
    --> κ : Tm i.N → ℝ;  c : CRP κ
    --> e : spc κ = fun j => (p l)⁻¹ * ((1 + a * S.dt / i.dt * kk μ j) ^ 2 * ∑ σ, μ (l, σ) * pg σ j + (a ^ 2 * ∑ σ, μ (l, σ)) * kk μ j)
    convert c.cn; simp only [e, d, ep, x]; /-> x✝ : i.Fr  ⊢ (1 + a * kk μ x✝) ^ 2 * ((∑ σ, μ (l, σ) * pg σ x✝) / p l) + a ^ 2 * kk μ x✝ = (p l)⁻¹ * ((1 + a * i.dt / i.dt * kk μ x✝) ^ 2 * ∑ σ, μ (l, σ) * pg σ x✝ + a ^ 2 * p l * kk μ x✝) -/ field_simp
  --> h : ∀ (j : i.Fr), ∑ l, p l * x l j ^ 2 ≤ 1 - (kk μ i.j2 - kk μ j) + if ↑j ∈ {1, -1} then 15 else 0
  --> Z : Bath;  z : Z ≥ 0;  a : L → ℝ
  clear_value x
  have z0 (j : i.Fr) : 0 ≤ kB Z j := bi_nonneg z fun _ => pos!
  have z1 := kB_le (i := i) z

  --> z1 : ∀ (j : i.Fr), kB Z j ≤ kzi Z i
  trans ∑ j : i.Fr, kB Z j * if j.1 ∈ ({1, -1} : Finset _) then 7.5 else 0
  --> ⊢ … ≤ ∑ j, kB Z j * if ↑j ∈ {1, -1} then 7.5 else 0
  · refine le_of_eq_of_le (b := ∑ j, kB Z j * ∑ s, μ s * (a s.1 * pg s.2 j - ((1 + (a s.1 + 0.5) ^ 2) / 2 - 0.5 * kk μ i.j2)))
      (by simp only [dotProduct, mul_sum, sum_mul, ← sum_sub_distrib]; sswap) (sum_le_sum fun j _ => mul_le_mul_of_nonneg_left ?_ (z0 j))
    --> j : i.Fr;  x✝ : j ∈ univ  ⊢ ∑ s, μ s * (a s.1 * pg s.2 j - …) ≤ if ↑j ∈ {1, -1} then 7.5 else 0
    have := hp.ge fun l => sq_nonneg (a l + 0.5 - x l j)
    --> this : 0 ≤ ∑ a_1, p a_1 * (a a_1 + 0.5 - x a_1 j) ^ 2
    specialize h j
    --> h : ∑ l, p l * x l j ^ 2 ≤ 1 - (kk μ i.j2 - kk μ j) + if ↑j ∈ {1, -1} then 15 else 0
    simp only [Fintype.sum_prod_type, mul_sub (μ _) (_ * _), mul_left_comm (μ _), sum_sub_distrib, ← mul_sum, ← sum_mul, e, ep]
    --> ⊢ ∑ x_1, a x_1 * (p x_1 * x x_1 j) - ∑ x, p x * ((1 + (a x + 0.5) ^ 2) / 2 - 0.5 * kk μ i.j2) ≤ if ↑j ∈ {1, -1} then 7.5 else 0
    slin [ek j, hp.one] at this h ⊢; split_ifs at h ⊢ <;> linarith
  --> ⊢ (∑ j, kB Z j * if ↑j ∈ {1, -1} then 7.5 else 0) ≤ 15 * kzi Z i
  have := (z0 i.j1).trans (z1 _)
  --> this : 0 ≤ kzi Z i
  grw [sum_le_sum fun j _ => mul_le_mul_of_nonneg_right (z1 j) pos!, ← mul_sum,
    (le_add_of_nonneg_left pos!).trans (sum_fr fun j => if j ∈ ({1, -1} : Finset _) then 7.5 else 0).ge,
    sum_ite_mem_eq, sum_const, nsmul_eq_mul, card_le_two]; push_cast; /-> ⊢ kzi Z i * (2 * 7.5) ≤ 15 * kzi Z i -/ linarith

lemma exists_labels (i : Ix) (T : Finset ℝ) [Nonempty T] (hT : ∀ m, |m| ≤ 1 → ∃ l ∈ T, (l - m) ^ 2 ≤ i.dt) {F : Filter ℕ} (le : F ≤ atTop) :
    ∃ S : Sys T i.N, S.o = 0 ∧ S.dt = i.dt ∧ S.F = F ∧ (∀ n, fe i.dt i.N n ≤ FE (S.w n) (S.fam.x n) + n * (#T + 1) ∧
      ∀ (u : Pth i.N → ℝ) c, lse u ≤ c → lse (fun a => S.w n a + ∑ j, (u (a j).2 - lw i.dt (a j).2)) ≤ n * (log #T + (c + (1 + #T / i.dt)))) ∧
      ∀ μ, S.fam.Supp ems μ → ∑ s, μ s * ((s.1 - mn s.2) ^ 2 - 2 * i.dt) ≤ 0 := by
  let w (s : T × Pth i.N) := #T / i.dt * (2 * s.1 * mn s.2 - s.1 ^ 2)
  obtain ⟨S, v, hv, o, d, f, e⟩ := exists_sys (fun _ a => ∑ j, w (a j)) 0 (by simp) i.dt_pos.le le
    (fun n u a => by simp [w, mn, sv, shf, fun σ : Pth i.N => sum_shift (sg <| σ ·)]) fun n => .sum _ fun j =>
      (tri_loc fun (l : _ → T) x => #T / i.dt * (2 * l j * x j - l j ^ 2) / (2 * i.N + 1)).sum.of fun a => by
        --> n : ℕ;  j : Fin n;  a : Fin n → ↥T × Pth i.N
        --> ⊢ w (a j) = ∑ t, ↑(#T) / i.dt * (2 * ↑((fun j => (a j).1) j) * (fun j => sv (a j).2 t) j - ↑((fun j => (a j).1) j) ^ 2) / (2 * ↑i.N + 1)
        slin [w, mn, ZMod.card]; push_cast; field_simp; /-> ⊢ ↑(#T) * ↑(a j).1 * (2 * ∑ t, sv (a j).2 t - ↑(a j).1 * (2 * ↑i.N + 1)) = ↑(#T) * ↑(a j).1 * (-(↑(a j).1 * (2 * ↑i.N + 1)) + 2 * ∑ t, sv (a j).2 t) -/ ring
  --> S : Sys (↥T) i.N;  v : Pth i.N → ℝ;  hv : ∀ (σ : Pth i.N), |v σ - lw i.dt σ| ≤ 1;  o : S.o = 0
  --> d : S.dt = i.dt;  f : S.F = F;  e : S.w = fun n a => ∑ j, v (a j).2 + ∑ j, w (a j)
  have lab n (u : T × _ → ℝ) : FE (fun a => ∑ j, u (a j)) (S.fam.x n) =
      FE (fun σ : Fin n → _ => ∑ j, lse (u ⟨·, σ j⟩)) fun σ => i.dt • ft fun j => sv (σ j) := icongr fun g => by
    --> n : ℕ;  u : ↥T × Pth i.N → ℝ;  g : Fin n × Fin n → ℝ
    --> ⊢ (lse fun a => (fun a => ∑ j, u (a j)) a + S.fam.x n a ⬝ᵥ g) = lse fun a => (fun σ => ∑ j, lse fun x => u (x, σ j)) a + (fun σ => i.dt • ft fun j => sv (σ j)) a ⬝ᵥ g
    rw [← lse_equiv (Equiv.arrowProdEquivProdArrow ..).symm, lse_prod, lse_comm]
    --> ⊢ (lse fun b => lse fun x => (fun a => ∑ j, u (a j)) ((Equiv.arrowProdEquivProdArrow (Fin n) (fun i => ↥T) fun i_1 => Pth i.N).symm (x, b)) + S.fam.x n ((Equiv.arrowProdEquivProdArrow (Fin n) (fun i => ↥T) fun i_1 => Pth i.N).symm (x, b)) ⬝ᵥ g) = …
    simp [Sys.fam, xf, o, d, lse_add, ← lse_pi]
  --> lab : ∀ (n : ℕ) (u : ↥T × Pth i.N → ℝ), FE (fun a => ∑ j, u (a j)) (S.fam.x n) = FE (fun σ => ∑ j, lse fun x => u (x, σ j)) fun σ => i.dt • ft fun j => sv (σ j)
  have lo σ : v σ + #T / i.dt * (mn σ ^ 2 - i.dt) ≤ lse fun l => v σ + w (l, σ) := by
    obtain ⟨l, m, h⟩ := hT _ (abs_mn σ)
    --> l : ℝ;  m : l ∈ T;  h : (l - mn σ) ^ 2 ≤ i.dt
    refine le_trans ?_ (le_lse _ ⟨l, m⟩); simp only [w]; gcongr _ + _ * ?_; /-> ⊢ mn σ ^ 2 - i.dt ≤ 2 * l * mn σ - l ^ 2 -/ linarith
  have T0 : 0 < #T := by simpa using Fintype.card_pos (α := T)
  refine ⟨S, o, d, f, fun n => ⟨?_, fun u c h => ?_⟩, fun μ H => ?_⟩
  --> n : ℕ  ⊢ fe i.dt i.N n ≤ FE (S.w n) (S.fam.x n) + ↑n * (↑(#T) + 1)
  · simp only [e, ← sum_add_distrib, lab n fun s => v s.2 + w s]; refine FE_le_add fun σ => ?_
    --> σ : Fin n → Pth i.N
    --> ⊢ ∑ i_1, lw i.dt (σ i_1) ≤ (∑ x, lse fun x_1 => v (σ x) + w (x_1, σ x)) + ↑n * (↑(#T) + 1)
    refine (sum_le_sum (g := fun j => (lse fun l => v (σ j) + w (l, σ j)) + (#T + 1)) fun j _ => ?_).trans_eq (by sring)
    --> j : Fin n;  x✝ : j ∈ univ  ⊢ lw i.dt (σ j) ≤ (lse fun l => v (σ j) + w (l, σ j)) + (↑(#T) + 1)
    grw [← lo, ← sq_nonneg (mn _)]; simp [i.dt_pos.ne']; /-> ⊢ lw i.dt (σ j) ≤ v (σ j) + 1 -/ linarith [abs_le.1 (hv (σ j))]
  --> n : ℕ;  u : Pth i.N → ℝ;  c : ℝ;  h : lse u ≤ c
  --> ⊢ (lse fun a => S.w n a + ∑ j, (u (a j).2 - lw i.dt (a j).2)) ≤ ↑n * (log ↑(#T) + (c + (1 + ↑(#T) / i.dt)))
  · simp only [e, ← sum_add_distrib]; rw [lse_pi fun _ (s : T × _) => v s.2 + w s + (u s.2 - lw i.dt s.2), lse_prod]; simp; gcongr
    --> ⊢ (lse fun a => lse fun b => v b + w (a, b) + (u b - lw i.dt b)) ≤ log ↑(#T) + (c + (1 + ↑(#T) / i.dt))
    grw [← h, ← T.card_attach]; refine lse_le fun l => lse_le_add fun σ => ?_
    --> l : ↥T;  σ : Pth i.N  ⊢ v σ + w (l, σ) + (u σ - lw i.dt σ) ≤ u σ + (1 + ↑(#T.attach) / i.dt)
    simp only [w, card_attach]; /-> ⊢ v σ + ↑(#T) / i.dt * (2 * ↑l * mn σ - ↑l ^ 2) + (u σ - lw i.dt σ) ≤ u σ + (1 + ↑(#T) / i.dt) -/ linear_combination (abs_le.1 (hv σ)).2 + #T / i.dt * (sq_nonneg (l - mn σ) + (sq_le_one_iff_abs_le_one _).2 (abs_mn σ))
  --> μ : ↥T × Pth i.N → ℝ;  H : S.fam.Supp ems μ
  refine nonpos_of_mul_nonpos_right (a := #T / i.dt) ?_ pos!
  --> ⊢ ↑(#T) / i.dt * ∑ s, μ s * ((↑s.1 - mn s.2) ^ 2 - 2 * i.dt) ≤ 0
  simp only [mul_sum, mul_left_comm _ (μ _)]
  --> ⊢ ∑ x, μ x * (↑(#T) / i.dt * ((↑x.1 - mn x.2) ^ 2 - 2 * i.dt)) ≤ 0
  refine H.free (f := fun μ => ∑ s : T × _, μ s * (#T / i.dt * ((s.1 - mn s.2) ^ 2 - 2 * i.dt))) (by fun_prop) (.of_forall fun n => ?_)
  --> n : ℕ
  --> ⊢ FE (fun a => S.fam.w n a + ↑n * ∑ s, ems n a s * (↑(#T) / i.dt * ((↑s.1 - mn s.2) ^ 2 - 2 * i.dt))) (S.fam.x n) ≤ FE (S.fam.w n) (S.fam.x n)
  simp only [mul_em_sum, show S.fam.w = _ from e, ← sum_add_distrib, lab n fun s => v s.2 + w s,
    lab n fun s => v s.2 + w s + #T / i.dt * ((s.1 - mn s.2) ^ 2 - 2 * i.dt)]
  --> ⊢ (FE (fun σ => ∑ x, lse fun x_1 => v (σ x) + w (x_1, σ x) + ↑(#T) / i.dt * ((↑x_1 - mn (σ x)) ^ 2 - 2 * i.dt)) fun σ => i.dt • ft fun j => sv (σ j)) ≤ FE (fun σ => ∑ x, lse fun x_1 => v (σ x) + w (x_1, σ x)) fun σ => i.dt • ft fun j => sv (σ j)
  refine FE_mono fun σ => sum_le_sum fun j _ => (lse_le (c := v (σ j) + #T / i.dt * (mn (σ j) ^ 2 - i.dt) - #T) fun l => ?_).trans (le_trans ?_ (lo _))
  --> σ : Fin n → Pth i.N;  j : Fin n;  x✝ : j ∈ univ;  l : ↥T
  --> ⊢ v (σ j) + w (l, σ j) + ↑(#T) / i.dt * ((↑l - mn (σ j)) ^ 2 - 2 * i.dt) ≤ v (σ j) + ↑(#T) / i.dt * (mn (σ j) ^ 2 - i.dt) - ↑(#T)
  · simp only [w]; field_simp; /-> ⊢ v (σ j) * i.dt + ↑(#T) * ↑l * (2 * mn (σ j) - ↑l) + ↑(#T) * ((↑l - mn (σ j)) ^ 2 - i.dt * 2) ≤ v (σ j) * i.dt + ↑(#T) * (mn (σ j) ^ 2 - i.dt) - ↑(#T) * i.dt -/ linarith
  --> σ : Fin n → Pth i.N;  j : Fin n;  x✝ : j ∈ univ
  --> ⊢ log ↑(Fintype.card ↥T) + (v (σ j) + ↑(#T) / i.dt * (mn (σ j) ^ 2 - i.dt) - ↑(#T)) ≤ v (σ j) + ↑(#T) / i.dt * (mn (σ j) ^ 2 - i.dt)
  · grw [log_le_self pos!]; /-> ⊢ ↑(Fintype.card ↥T) + … ≤ … -/ simp

theorem upper_main {U : ℝ} (U0 : 0 ≤ U) (cert : ∀ B ≥ 0, mass B ≤ 1 → kz B ≤ 1 → ∀ q ∈ Set.Icc 0 1, ∃ Z ≥ 0, ∃ Γ ν, mass Z ≤ 1 ∧ Sup q 0 Γ ∧
    Lg (Γ 0) 0 ≤ U ∧ Dom B Z fun m => Γ 1 m - ν * (m ^ 2 - q)) : Upper U := by
  suffices ∀ ε > 0, ∀ᶠ n : ℕ in atTop, Problem.meanBest n / n ≤ U + 70 * ε from le_of_forall_pos_le_add fun ε e =>
    (Classical.em _).elim (csInf_le · ((this (ε / 70) pos!).mono fun _ h => h.trans pos!)) fun h => (sInf_of_not_bddBelow h).trans_le pos!
  --> ⊢ ∀ ε > 0, ∀ᶠ (n : ℕ) in atTop, Problem.meanBest n / ↑n ≤ U + 70 * ε
  intro ε e; by_contra fr
  --> ε : ℝ;  e : ε > 0;  fr : ¬∀ᶠ (n : ℕ) in atTop, Problem.meanBest n / ↑n ≤ U + 70 * ε  ⊢ False
  rw [not_eventually, frequently_iff_neBot] at fr
  --> fr : (atTop ⊓ 𝓟 {x | ¬Problem.meanBest x / ↑x ≤ U + 70 * ε}).NeBot
  have this (t : ℝ) (p : 0 < t) := (isCompact_Icc (a := -1) (b := 1)).elim_nhds_subcover (fun l => {m | (l - m) ^ 2 ≤ t}) fun l _ =>
    (Continuous.tendsto (by fun_prop) l).eventually_le_const (by simpa)
  --> this : ∀ (t : ℝ), 0 < t → ∃ t_1, (∀ x ∈ t_1, x ∈ Set.Icc (-1) 1) ∧ Set.Icc (-1) 1 ⊆ ⋃ x ∈ t_1, {m | (x - m) ^ 2 ≤ t}
  choose! T T1 T2 using this
  --> T : ℝ → Finset ℝ;  T1 : ∀ (t : ℝ), 0 < t → ∀ x ∈ T t, x ∈ Set.Icc (-1) 1
  --> T2 : ∀ (t : ℝ), 0 < t → Set.Icc (-1) 1 ⊆ ⋃ x ∈ T t, {m | (x - m) ^ 2 ≤ t}
  replace T2 (i : Ix) m (h : |m| ≤ 1) : ∃ l ∈ T i.dt, (l - m) ^ 2 ≤ i.dt := by simpa using T2 _ i.dt_pos (abs_le.1 h)
  have _ (i : Ix) : Nonempty (T i.dt) := (T2 i 0 (by simp)).elim fun l h => ⟨l, h.1⟩
  choose S o d f lo lb using fun i => exists_labels i _ (T2 i) (inf_le_left (b := 𝓟 {n | ¬Problem.meanBest n / n ≤ U + 70 * ε}))
  --> S : (i : Ix) → Sys (↥(T i.dt)) i.N;  o : ∀ (i : Ix), (S i).o = 0;  d : ∀ (i : Ix), (S i).dt = i.dt
  --> f : ∀ (i : Ix), (S i).F = atTop ⊓ 𝓟 {n | ¬Problem.meanBest n / ↑n ≤ U + 70 * ε}
  --> lo : ∀ (i : Ix) (n : ℕ), fe i.dt i.N n ≤ FE ((S i).w n) ((S i).fam.x n) + ↑n * (↑(#(T i.dt)) + 1) ∧ ∀ (u : Pth i.N → ℝ) (c : ℝ), lse u ≤ c → (lse fun a => (S i).w n a + ∑ j, (u (a j).2 - lw i.dt (a j).2)) ≤ ↑n * (log ↑(#(T i.dt)) + (c + (1 + ↑(#(T i.dt)) / i.dt)))
  --> lb : ∀ (i : Ix) (μ : ↥(T i.dt) × Pth i.N → ℝ), (S i).fam.Supp ems μ → ∑ s, μ s * ((↑s.1 - mn s.2) ^ 2 - 2 * i.dt) ≤ 0
  choose μ Q H using fun i => Prod.exists.1 ((S i).fam.exists_supp (S i).cpt (by rwa [← f i] at fr))
  --> μ : (i : Ix) → ↥(T i.dt) × Pth i.N → ℝ;  Q : (i : Ix) → Tm i.N → Tm i.N → ℝ
  --> H : ∀ (i : Ix), (S i).fam.Supp (S i).st (μ i, Q i)
  have P i := (H i).em.isPr
  --> P : ∀ (i : Ix), IsPr (μ i)
  have eq i : qq (Q i) = ∑ s, μ i s * mn s.2 ^ 2 := by
    have := (H i).le (f := fun p => |qq p.2 - ∑ s, p.1 s * mn s.2 ^ 2|) (by unfold qq; fun_prop) fun n _ a => by
      --> n : ℕ;  x✝ : n > 0;  a : Fin n → ↥(T i.dt) × Pth i.N
      --> ⊢ |qq ((S i).st n a).2 - ∑ s, ((S i).st n a).1 s * mn s.2 ^ 2| ≤ 0
      simp only [Sys.st, em_sum, qq_Qm, o]; /-> ⊢ |((fun j => mn (a j).2) - 0 n) ⬝ᵥ ((fun j => mn (a j).2) - 0 n) / ↑n - (∑ i_1, mn (a i_1).2 ^ 2) / ↑n| ≤ 0 -/ simp [sq, dotProduct]
    --> this : |qq (μ i, Q i).2 - ∑ s, (μ i, Q i).1 s * mn s.2 ^ 2| ≤ 0
    exact sub_eq_zero.1 (abs_nonpos_iff.1 this)
  choose k1 pl using fun i => plefka_sum (H i).em (o i) (d i)
  --> k1 : ∀ (i : Ix), kk (μ i) i.j2 ≤ 1
  --> pl : ∀ (i : Ix), ∀ Z ≥ 0, ∀ (a : ↥(T i.dt) → ℝ), ∑ s, μ i s * (a s.1 * kB Z ⬝ᵥ pg s.2 - (∑ j, kB Z j) * ((1 + (a s.1 + 0.5) ^ 2) / 2 - 0.5 * kk (μ i) i.j2)) ≤ 15 * kzi Z i
  choose cn ms using fun i => cn_kk (H i).em
  --> cn : ∀ (i : Ix), Cn (kk (μ i));  ms : ∀ (i : Ix), ∑ j, kk (μ i) j ≤ i.β
  obtain ⟨q, q1, lq⟩ := exists_lim (f := fun i => qq (Q i)) (.of_forall fun i => ⟨(H i).qq.1, (eq i).trans_le ((P i).le (c := 1) (by simp [abs_mn]))⟩)
  --> q : ℝ;  q1 : q ∈ Set.Icc 0 1;  lq : Lim (fun i => qq (Q i)) q
  obtain ⟨c, -, lc⟩ := exists_lim (.of_forall fun i => ⟨(cn i).nn _, k1 i⟩)
  --> c : ℝ;  lc : Lim (fun i => kk (μ i) i.j2) c
  obtain ⟨B, B0, B1, B2, tr⟩ := transfer (min_le_left 1 (c + ε)) e
    ((lc.eventually_le_const (lt_add_of_pos_right _ e)).mono fun i h => ⟨cn i, le_min (k1 i) h, ms i⟩)
  --> B : Bath;  B0 : B ≥ 0;  B1 : mass B ≤ 1;  B2 : kz B ≤ min 1 (c + ε)
  --> tr : ∀ (C : Bath), ip C C ≤ 100 → ∀ᶠ (i : Ix) in UU, kk (μ i) ⬝ᵥ kk (μ i) - 2 * kB C ⬝ᵥ kk (μ i) ≤ i.β * (ip B B - 2 * ip C B + 173 * ε)
  rw [le_min_iff] at B2
  --> B2 : kz B ≤ 1 ∧ kz B ≤ c + ε
  obtain ⟨Z, Z0, Γ, ν, Z1, su, u, C, a, hC, ca, gl⟩ := cert B B0 B1 B2.1 q q1
  --> Z : Bath;  Z0 : Z ≥ 0;  Γ : ℝ → ℝ → ℝ;  ν : ℝ;  Z1 : mass Z ≤ 1;  su : Sup q 0 Γ;  u : Lg (Γ 0) 0 ≤ U
  --> C : Bath;  a : ℝ → ℝ;  hC : ip C C ≤ 100;  ca : Continuous a
  --> gl : ∀ (m : ℝ), |m| < 1 → Gle (C - a m • Z) m ((fun m => Γ 1 m - ν * (m ^ 2 - q)) m - mass Z * ((1 + (a m + 0.5) ^ 2) / 4 - 0.25 * kz B) - ip B B / 4 + ip C B / 2)
  have cG := su.cont 1
  --> cG : Continuous (Γ 1)
  have near {g : ℝ → ℝ} (c : Continuous g) : Lim (fun i => ∑ s, μ i s * |g s.1 - g (mn s.2)|) 0 := by
    refine tendsto_order.2 ⟨fun _ h => .of_forall fun i => h.trans_le ((P i).ge fun _ => pos!), fun t p => ?_⟩
    --> t : ℝ;  p : t > 0  ⊢ ∀ᶠ (b : Ix) in UU, ∑ s, μ b s * |g ↑s.1 - g (mn s.2)| < t
    obtain ⟨A, _, m⟩ := modul (isCompact_Icc (a := -1) (b := 1)) c (pos! : 0 < t / 4)
    --> A : ℝ;  left✝ : A > 0
    --> m : ∀ x ∈ Set.Icc (-1) 1, |g x| ≤ A ∧ ∀ y ∈ Set.Icc (-1) 1, |g y - g x| ≤ t / 4 + A * dist y x
    refine (((lim_dt.const_mul 2).const_mul (A ^ 2 / t)).const_add (t / 2) |>.eventually_lt_const (u := t) (by simpa)).mono fun i h => h.trans_le' ?_
    --> i : Ix;  h : t / 2 + A ^ 2 / t * (2 * i.dt) < t
    --> ⊢ ∑ s, μ i s * |g ↑s.1 - g (mn s.2)| ≤ t / 2 + A ^ 2 / t * (2 * i.dt)
    grw [(P i).mono (g := fun s => t / 2 + A ^ 2 / t * (s.1 - mn s.2) ^ 2) fun s => ((m _ (abs_le.1 (abs_mn _))).2 _ (T1 _ i.dt_pos _ s.1.2)).trans ?_]
    --> ⊢ ∑ a, μ i a * (t / 2 + A ^ 2 / t * (↑a.1 - mn a.2) ^ 2) ≤ t / 2 + A ^ 2 / t * (2 * i.dt)
    · have := lb i _ (H i).em; slin [(P i).one] at this ⊢; /-> this : -1 * (2 * i.dt) * 1 + (-1 * -1 * ∑ s, μ i s * mn s.2 * mn s.2 + (-1 * ∑ s, μ i s * mn s.2 * ↑s.1 + (-1 * ∑ s, μ i s * mn s.2 * ↑s.1 + ∑ s, μ i s * ↑s.1 * ↑s.1))) ≤ 0  ⊢ A ^ 2 / t * -1 * -1 * ∑ a, μ i a * mn a.2 * mn a.2 + (A ^ 2 / t * -1 * ∑ a, μ i a * mn a.2 * ↑a.1 + (A ^ 2 / t * -1 * ∑ a, μ i a * mn a.2 * ↑a.1 + (A ^ 2 / t * ∑ a, μ i a * ↑a.1 * ↑a.1 + t / 2 * 1))) ≤ t / 2 + A ^ 2 / t * (2 * i.dt) -/ linear_combination A ^ 2 / t * this
    --> s : ↥(T i.dt) × Pth i.N  ⊢ t / 4 + A * dist (↑s.1) (mn s.2) ≤ t / 2 + A ^ 2 / t * (↑s.1 - mn s.2) ^ 2
    rw [← sq_abs (_ - _), ← Real.dist_eq]; field_simp; /-> ⊢ t * (t + 4 * A * dist (↑s.1) (mn s.2)) * 2 ≤ 4 * (t ^ 2 + A ^ 2 * dist (↑s.1) (mn s.2) ^ 2 * 2) -/ linarith [sq_nonneg (t - 2 * A * dist s.1.1 (mn s.2))]
  obtain ⟨A, _, hA⟩ := abs_kpg Z
  --> A : ℝ;  left✝ : A ≥ 0;  hA : ∀ (i : Ix) (σ : Pth i.N), |kB Z ⬝ᵥ pg σ| ≤ i.β * A
  let b m := (1 + (a m + 0.5) ^ 2) / 2
  have cb : Continuous b := by fun_prop
  obtain ⟨D, hD⟩ := (isCompact_Icc (a := -1) (b := 1)).exists_bound_of_continuousOn cb.continuousOn
  --> D : ℝ;  hD : ∀ x ∈ Set.Icc (-1) 1, ‖b x‖ ≤ D
  obtain ⟨x, -, lx⟩ := exists_lim (.of_forall fun i => abs_le.1 ((P i).abs fun s => hD _ (T1 _ i.dt_pos _ s.1.2)))
  --> x : ℝ;  lx : Lim (fun i => ∑ a, μ i a * b ↑a.1) x
  obtain ⟨i, t1, t2, t3, t4, t5, t6⟩ := (tr C hC).and (site_upper ca (by fun_prop) gl e |>.and <| (core_upper su pos! e lq).and <|
    (evU (fe_approx e)).and <| (ev_β e fun t => #(T t) + 1 + (log #(T t) + 1 + #(T t) / t)).and <|
    ((near ca).const_mul A |>.add ((near cb).const_mul (mass Z)) |>.add ((lq.const_sub q).const_mul (2 * ν)) |>.add ((lim_β fun _ => 15).mul (lim_kzi Z))
      |>.add (((lim_mass Z).sub_const (mass Z)).mul (lx.sub (lc.const_mul 0.5))) |>.add ((lc.const_sub c).const_mul (0.5 * mass Z))).eventually_le_const
      (u := ε) (by simpa)) |>.exists
  --> i : Ix;  t1 : kk (μ i) ⬝ᵥ kk (μ i) - 2 * kB C ⬝ᵥ kk (μ i) ≤ i.β * (ip B B - 2 * ip C B + 173 * ε)
  --> t2 : (lse fun σ => lw i.dt σ + (kB C ⬝ᵥ pg σ - a (mn σ) * kB Z ⬝ᵥ pg σ) / 2 - i.β * ((fun m => Γ 1 m - ν * (m ^ 2 - q)) (mn σ) - mass Z * ((1 + (a (mn σ) + 0.5) ^ 2) / 4 - 0.25 * kz B) - ip B B / 4 + ip C B / 2)) ≤ 3 * ε * i.β
  --> t4 : ∀ᶠ (n : ℕ) in atTop, |fe i.dt i.N n - bet i.dt i.N * Problem.meanBest n| ≤ ε * bet i.dt i.N * ↑n
  --> t5 : ↑(#(T i.dt)) + 1 + (log ↑(#(T i.dt)) + 1 + ↑(#(T i.dt)) / i.dt) ≤ ε * i.β
  --> t6 : A * ∑ s, μ i s * |a ↑s.1 - a (mn s.2)| + mass Z * ∑ s, μ i s * |b ↑s.1 - b (mn s.2)| + 2 * ν * (q - qq (Q i)) + 15 / i.β * kzi Z i + ((∑ j, kB Z j) / i.β - mass Z) * (∑ a, μ i a * b ↑a.1 - 0.5 * kk (μ i) i.j2) + 0.5 * mass Z * (c - kk (μ i) i.j2) ≤ ε
  obtain ⟨n, t3, ⟨t4, n0⟩, t7⟩ := ((f i ▸ t3 (H i) 1 (by simp [d]) pos! pos! (by simp) (by simp [o]) 0 fun σ =>
    (kB C ⬝ᵥ pg σ - a (mn σ) * kB Z ⬝ᵥ pg σ) / 2 + i.β * (ν * (mn σ ^ 2 - q) + mass Z * (b (mn σ) / 2 - 0.25 * kz B) + ip B B / 4 - ip C B / 2)).and_eventually
      (inter_mem_inf (t4.and (eventually_gt_atTop 0)) (mem_principal_self _))).exists
  --> n : ℕ;  t7 : n ∈ {n | ¬Problem.meanBest n / ↑n ≤ U + 70 * ε}
  --> t4 : |fe i.dt i.N n - bet i.dt i.N * Problem.meanBest n| ≤ ε * bet i.dt i.N * ↑n;  n0 : 0 < n
  specialize t3 0
  simp only [Pi.zero_apply, zero_mul, add_zero, sum_const, card_univ, Fintype.card_fin, nsmul_eq_mul] at t3
  grw [((lo i n).2 _ _ t2).trans' (lse_mono fun _ => ?_)] at t3; swap
  --> x✝ : Fin n → ↥(T i.dt) × Pth i.N  ⊢ (long)
  · gcongr _ + ∑ _, ?_; simp only [b]; /-> x✝ : Fin n;  a✝ : x✝ ∈ univ  ⊢ (long) -/ linarith only
  --> t3 : FE ((S i).w n) ((S i).fam.x n) ≤ ↑n * (log ↑(#(T i.dt)) + (3 * ε * i.β + (1 + ↑(#(T i.dt)) / i.dt))) + i.β * (↑n * Lg (Γ 0) 0) + ↑n * (1 ^ 2 / 4 * kk (μ i) ⬝ᵥ kk (μ i) - ∑ s, μ i s * ((kB C ⬝ᵥ pg s.2 - a (mn s.2) * kB Z ⬝ᵥ pg s.2) / 2 + i.β * (ν * (mn s.2 ^ 2 - q) + mass Z * (b (mn s.2) / 2 - 0.25 * kz B) + ip B B / 4 - ip C B / 2)) - 0 + 15 * ε * i.β)
  have m0 : 0 ≤ mass Z := bi_nonneg Z0 fun _ => pos!
  have t8 := (P i).mono fun s => add_le_add (show -((a s.1 - a (mn s.2)) * kB Z ⬝ᵥ pg s.2) ≤ |a s.1 - a (mn s.2)| * (i.β * A) by grw [neg_le_abs, abs_mul, hA])
    (mul_le_mul_of_nonneg_left (le_abs_self (b s.1 - b (mn s.2))) (pos! : 0 ≤ i.β * mass Z))
  --> t8 : ∑ a_1, μ i a_1 * (-((a ↑a_1.1 - a (mn a_1.2)) * kB Z ⬝ᵥ pg a_1.2) + i.β * mass Z * (b ↑a_1.1 - b (mn a_1.2))) ≤ ∑ a_1, μ i a_1 * (|a ↑a_1.1 - a (mn a_1.2)| * (i.β * A) + i.β * mass Z * |b ↑a_1.1 - b (mn a_1.2)|)
  have t9 := pl i Z Z0 (a ·)
  --> t9 : ∑ s, μ i s * (a ↑s.1 * kB Z ⬝ᵥ pg s.2 - (∑ j, kB Z j) * ((1 + (a ↑s.1 + 0.5) ^ 2) / 2 - 0.5 * kk (μ i) i.j2)) ≤ 15 * kzi Z i
  rw [show kB C ⬝ᵥ kk (μ i) = ∑ s, μ i s * kB C ⬝ᵥ pg s.2 by unfold kk; sswap] at t1
  --> t1 : kk (μ i) ⬝ᵥ kk (μ i) - 2 * ∑ s, μ i s * kB C ⬝ᵥ pg s.2 ≤ i.β * (ip B B - 2 * ip C B + 173 * ε)
  simp only [show ∀ m, (1 + (a m + 0.5) ^ 2) / 2 = b m from fun _ => rfl] at t9
  --> t9 : ∑ x, μ i x * (a ↑x.1 * kB Z ⬝ᵥ pg x.2 - (∑ j, kB Z j) * (b ↑x.1 - 0.5 * kk (μ i) i.j2)) ≤ 15 * kzi Z i
  clear_value b
  slin [(P i).one, eq] at t3 t6 t8 t9 t1
  --> t3 : FE ((S i).w n) ((S i).fam.x n) ≤ … + ↑n * (1 ^ 2 / 4 * kk (μ i) ⬝ᵥ kk (μ i) - (i.β * -1 * (ip C B / 2) * 1 + (i.β * (ip B B / 4) * 1 + (i.β * mass Z * -1 * (0.25 * kz B) * 1 + (i.β * mass Z * 2⁻¹ * ∑ s, b (mn s.2) * μ i s + (i.β * ν * -1 * q * 1 + (i.β * ν * ∑ s, μ i s * mn s.2 * mn s.2 + (-1 * 2⁻¹ * ∑ s, a (mn s.2) * μ i s * kB Z ⬝ᵥ pg s.2 + 2⁻¹ * ∑ s, μ i s * kB C ⬝ᵥ pg s.2))))))) - 0 + 15 * ε * i.β)
  --> t6 : … + 2 * ν * (q - ∑ s, μ i s * mn s.2 * mn s.2) + 15 / i.β * kzi Z i + ((∑ j, kB Z j) / i.β - mass Z) * (∑ a, b ↑a.1 * μ i a - 0.5 * kk (μ i) i.j2) + 0.5 * mass Z * (c - kk (μ i) i.j2) ≤ ε
  --> t8 : i.β * mass Z * -1 * ∑ a, b (mn a.2) * μ i a + (i.β * mass Z * ∑ a, b ↑a.1 * μ i a + (-1 * -1 * ∑ a_1, a (mn a_1.2) * μ i a_1 * kB Z ⬝ᵥ pg a_1.2 + -1 * ∑ a_1, a ↑a_1.1 * μ i a_1 * kB Z ⬝ᵥ pg a_1.2)) ≤ i.β * mass Z * ∑ a, μ i a * |b ↑a.1 - b (mn a.2)| + i.β * A * ∑ a_1, μ i a_1 * |a ↑a_1.1 - a (mn a_1.2)|
  --> t9 : (-1 * ∑ j, kB Z j) * -1 * (0.5 * kk (μ i) i.j2) * 1 + ((-1 * ∑ j, kB Z j) * ∑ x, b ↑x.1 * μ i x + ∑ x, a ↑x.1 * μ i x * kB Z ⬝ᵥ pg x.2) ≤ 15 * kzi Z i
  have _ : 0 < n * ε * i.β := pos!
  refine t7 ((div_le_iff₀ pos!).2 (le_of_mul_le_mul_left ?_ i.β_pos))
  --> ⊢ i.β * Problem.meanBest n ≤ i.β * ((U + 70 * ε) * ↑n)
  change |_ - i.β * _| ≤ _ * i.β * _ at t4
  --> t4 : |fe i.dt i.N n - i.β * Problem.meanBest n| ≤ ε * i.β * ↑n
  linear_combination (abs_le.1 t4).1 + (lo i n).1 + t3 + (n : ℝ) * (t5 + t1 / 4 + (t8 + t9) / 2 - (7.5 * kzi Z i + (∑ j : i.Fr, kB Z j) * ((∑ s, b s.1 * μ i s) / 2 - 0.25 * kk (μ i) i.j2)) * mul_inv_cancel₀ i.β_pos.ne' +
    i.β * (u + t6 / 2 + 0.25 * (mass Z * B2.2 + ε * Z1) + 6 * e.le))

end QSK
end
end

section -- Q.Interp

set_option autoImplicit false set_option maxHeartbeats 300000
noncomputable section
namespace QSK
open MeasureTheory ProbabilityTheory Real Finset Filter Matrix Topology
/-! Interpolation between the band around a magnetisation profile and independent spins in a bath. -/

variable {L X : Type} [Fintype L] [DecidableEq L] [Nonempty L] [Fintype X] {i : Ix} {n : ℕ} {S : Sys L i.N} {μ : L × Pth i.N → ℝ}
  {Q : Tm i.N → Tm i.N → ℝ} {B : Bath} {o : Fin n → ℝ} {P : Matrix (Fin n) (Fin n) ℝ} {c d r : ℝ}

def qd (P : Matrix (Fin n) (Fin n) ℝ) (v : Fin n → ℝ) : ℝ := v ⬝ᵥ P *ᵥ v
lemma qd0 (h : P.PosSemidef) (v : Fin n → ℝ) : 0 ≤ qd P v := h.dotProduct_mulVec_nonneg v
lemma qd_vec (u v : Fin n → ℝ) : qd (vecMulVec u u) v = (u ⬝ᵥ v) ^ 2 := by simp only [qd, dotProduct, mulVec, vecMulVec_apply]; /-> ⊢ ∑ i, v i * ∑ i_1, u i * u i_1 * v i_1 = (∑ i, u i * v i) ^ 2 -/ sswap
lemma qd_add (P R) (v : Fin n → ℝ) : qd (P + R) v = qd P v + qd R v := by simp [qd, add_mulVec]
lemma qd_smul (v : Fin n → ℝ) : qd (c • P) v = c * qd P v := by simp [qd, smul_mulVec]
def pen (P : Matrix (Fin n) (Fin n) ℝ) (o : Fin n → ℝ) (a : Fin n → L × Pth i.N) : ℝ := ∑ t, qd P fun j => sv (a j).2 t - o j
def bth (B : Bath) (o : ℝ) (σ : Pth i.N) : ℝ := (kB B ⬝ᵥ pg σ + i.β * kzi B i * (mn σ - o) ^ 2) / 2
def WW (B : Bath) (c : ℝ) (o : Fin n → ℝ) (P : Matrix (Fin n) (Fin n) ℝ) (a : Fin n → Unit × Pth i.N) : ℝ :=
  (1 - c ^ 2) * ∑ j, bth B (o j) (a j).2 - pen P o a
def FF (i : Ix) (B : Bath) (c : ℝ) (o : Fin n → ℝ) (P : Matrix (Fin n) (Fin n) ℝ) : ℝ :=
  FE (fun a => ∑ j, lw i.dt (a j).2 + WW (i := i) B c o P a) (xf (c * i.dt) o)

lemma prod_marg {p : Fin n → X → ℝ} (h : ∀ j, IsPr (p j)) (s : Finset (Fin n)) (f : Fin n → X → ℝ) :
    ∑ a : Fin n → X, (∏ j, p j (a j)) * ∏ j ∈ s, f j (a j) = ∏ j ∈ s, ∑ x, p j x * f j x := by
  simp only [← prod_ite_mem_eq s, ← prod_mul_distrib, ← Fintype.prod_sum fun j x => p j x * if j ∈ s then f j x else 1]
  --> ⊢ (∏ i, ∑ j, p i j * if i ∈ s then f i j else 1) = ∏ i, if i ∈ s then ∑ x, p i x * f i x else 1
  simp [(h _).one]
lemma indep {p f : Fin n → X → ℝ} (h : ∀ j, IsPr (p j)) (z : ∀ j, ∑ x, p j x * f j x = o j) (b : ∀ j x, |f j x| ≤ c) (hP : P.PosSemidef) :
    ∑ a : Fin n → X, (∏ j, p j (a j)) * qd P (fun j => f j (a j) - o j) ≤ 4 * c ^ 2 * P.trace := by
  trans ∑ j, ∑ k, P j k * ∑ a : Fin n → X, (∏ j, p j (a j)) * ((f j (a j) - o j) * (f k (a k) - o k))
  --> ⊢ … ≤ ∑ j, ∑ k, P j k * ∑ a, (∏ j, p j (a j)) * ((f j (a j) - o j) * (f k (a k) - o k))
  · apply le_of_eq; unfold qd; /-> ⊢ (∑ a, (∏ j, p j (a j)) * (fun j => f j (a j) - o j) ⬝ᵥ P *ᵥ fun j => f j (a j) - o j) = … -/ sswap
  --> ⊢ ∑ j, ∑ k, P j k * ∑ a, (∏ j, p j (a j)) * ((f j (a j) - o j) * (f k (a k) - o k)) ≤ 4 * c ^ 2 * P.trace
  rw [trace, mul_sum]; gcongr with j
  --> j : Fin n;  a✝ : j ∈ univ
  --> ⊢ ∑ k, P j k * ∑ a, (∏ j, p j (a j)) * ((f j (a j) - o j) * (f k (a k) - o k)) ≤ 4 * c ^ 2 * P.diag j
  rw [Fintype.sum_eq_single j fun k e => ?_]
  --> ⊢ P j j * ∑ a, (∏ j, p j (a j)) * ((f j (a j) - o j) * (f j (a j) - o j)) ≤ 4 * c ^ 2 * P.diag j
  · have := prod_marg h {j} fun j x => (f j x - o j) ^ 2
    --> this : ∑ a, (∏ j, p j (a j)) * ∏ j ∈ {j}, (f j (a j) - o j) ^ 2 = ∏ j ∈ {j}, ∑ x, p j x * (f j x - o j) ^ 2
    have _ := hP.diag_nonneg (i := j)
    --> x✝ : 0 ≤ P j j
    simp at this; simp only [← sq, this]
    --> this : ∑ x, (∏ j, p j (x j)) * (f j (x j) - o j) ^ 2 = ∑ x, p j x * (f j x - o j) ^ 2
    --> ⊢ P j j * ∑ x, p j x * (f j x - o j) ^ 2 ≤ 4 * c ^ 2 * P.diag j
    grw [(h j).le (c := (c + c) ^ 2) fun x => by grw [← sq_abs, abs_sub, ← z, add_le_add (b ..) ((h j).abs (b j))]]; simp; /-> ⊢ P j j * (c + c) ^ 2 ≤ 4 * c ^ 2 * P j j -/ linarith
  --> k : Fin n;  e : k ≠ j  ⊢ P j k * ∑ a, (∏ j, p j (a j)) * ((f j (a j) - o j) * (f k (a k) - o k)) = 0
  have := prod_marg h {j, k} fun j x => f j x - o j
  --> this : ∑ a, (∏ j, p j (a j)) * ∏ j ∈ {j, k}, (f j (a j) - o j) = ∏ j ∈ {j, k}, ∑ x, p j x * (f j x - o j)
  simp only [prod_pair e.symm] at this; rw [this]; /-> this : ∑ x, (∏ j, p j (x j)) * ((f j (x j) - o j) * (f k (x k) - o k)) = (∑ x, p j x * (f j x - o j)) * ∑ x, p k x * (f k x - o k)  ⊢ P j k * ((∑ x, p j x * (f j x - o j)) * ∑ x, p k x * (f k x - o k)) = 0 -/ simp [mul_sub, z, (h _).const]

lemma mn_shf {N : ℕ} (u : Tm N) (σ : Pth N) : mn (shf u σ) = mn σ := congrArg (· / _) (sum_shift (sv σ) u)
lemma bth_shf (u : Tm i.N) (σ : Pth i.N) : bth B c (shf u σ) = bth B c σ := by
  simp only [bth, ← qf_kt]; rw [← qf_shift _ (sv σ · - c) u]; /-> ⊢ (i.dt ^ 2 * qf (kt B i) fun x => sv (shf u σ) x - c) / 2 = (i.dt ^ 2 * qf (kt B i) fun t => sv σ (t + u) - c) / 2 -/ rfl
lemma abs_bth (B : Bath) : ∃ C ≥ 0, ∀ (i : Ix) (σ : Pth i.N) o, |o| ≤ 1 → |bth B o σ| ≤ i.β * C :=
  let ⟨C, _, h⟩ := abs_kpg B; ⟨C / 2 + 2 * |kz B| + |mass B|, pos!, fun i σ o l => by
    --> ⊢ |bth B o σ| ≤ i.β * (C / 2 + 2 * |kz B| + |mass B|)
    grw [bth, abs_div, abs_add_le, h, abs_mul, abs_mul, abs_pow, abs_sub, abs_mn, l, kzi, abs_add_le, abs_mul, abs_of_pos i.β_pos, abs_of_pos i.dt_pos, i.dt1, abs_two]
    --> ⊢ (i.β * C + i.β * (|kz B| + 1 / 2 * |mass B|) * (1 + 1) ^ 2) / 2 ≤ i.β * (C / 2 + 2 * |kz B| + |mass B|)
    linarith⟩

lemma band_lower {y : Fin n → ℝ} (h : ∀ j, ∑ σ : Pth i.N, gib (Hm B (y j)) σ * mn σ = o j) (hP : P.PosSemidef) (b : ∀ j (σ : Pth i.N), bth B (o j) σ ≤ r) :
    ∑ j, (i.β * (Fi B (y j) i - kzi B i / 2 * o j ^ 2 - y j * o j) - c ^ 2 * r) - (2 * i.N + 1) * (4 * P.trace) ≤ FF i B c o P := by
  have pr j := isPr_gib (Hm (i := i) B (y j))
  --> pr : ∀ (j : Fin n), IsPr (gib (Hm B (y j)))
  have z t j : ∑ σ : Pth i.N, gib (Hm B (y j)) σ * sv σ t = o j := by
    have e u : ∑ σ : Pth i.N, gib (Hm B (y j)) σ * sv σ (t + (u - t)) = ∑ σ : Pth i.N, gib (Hm B (y j)) σ * sv σ t :=
      Fintype.sum_equiv (.piCongrLeft' _ (Equiv.addRight (u - t)).symm) _ _ fun σ => by
        --> u : Tm i.N;  σ : Tm i.N → Bool
        --> ⊢ gib (Hm B (y j)) σ * sv σ (t + (u - t)) = gib (Hm B (y j)) ((Equiv.piCongrLeft' (fun a => Bool) (Equiv.symm (Equiv.addRight (u - t)))) σ) * sv ((Equiv.piCongrLeft' (fun a => Bool) (Equiv.symm (Equiv.addRight (u - t)))) σ) t
        change _ = gib _ (shf (u - t) σ) * _
        --> ⊢ … = gib (Hm B (y j)) (shf (u - t) σ) * …
        have := bth_shf (B := B) (c := 0) (u - t) σ
        --> this : bth B 0 (shf (u - t) σ) = bth B 0 σ
        refine congr(exp ($(?_) - _) * _); simp only [Hm, bth, mn_shf, lw_shf] at this ⊢; /-> this : (kB B ⬝ᵥ pg (shf (u - t) σ) + i.β * kzi B i * (mn σ - 0) ^ 2) / 2 = (kB B ⬝ᵥ pg σ + i.β * kzi B i * (mn σ - 0) ^ 2) / 2  ⊢ lw i.dt σ + kB B ⬝ᵥ pg σ / 2 + i.β * (kzi B i / 2 * mn σ ^ 2 + y j * mn σ) = lw i.dt σ + kB B ⬝ᵥ pg (shf (u - t) σ) / 2 + i.β * (kzi B i / 2 * mn σ ^ 2 + y j * mn σ) -/ linarith
    have := sum_congr (s₁ := univ) rfl fun u _ => e u
    --> this : ∑ u, ∑ σ, gib (Hm B (y j)) σ * sv σ (t + (u - t)) = ∑ u, ∑ σ, gib (Hm B (y j)) σ * sv σ t
    rw [sum_comm] at this; simp [← mul_sum] at this; simp only [← h, mn, mul_div, ← sum_div, this]; /-> this : ∑ x, gib (Hm B (y j)) x * ∑ i_1, sv x i_1 = (2 * ↑i.N + 1) * ∑ σ, gib (Hm B (y j)) σ * sv σ t  ⊢ ∑ σ, gib (Hm B (y j)) σ * sv σ t = ((2 * ↑i.N + 1) * ∑ σ, gib (Hm B (y j)) σ * sv σ t) / (2 * ↑i.N + 1) -/ field_simp
  grw [FF, ← lse_le_FE, ← lse_equiv (.piCongrRight fun _ => (Equiv.punitProd _).symm), ← lse_tangent fun a : Fin n → _ => ∑ j, Hm B (y j) (a j)]
  --> ⊢ … ≤ (lse fun a => ∑ j, Hm B (y j) (a j)) + ∑ a, gib (fun a => ∑ j, Hm B (y j) (a j)) a * (∑ j, lw i.dt ((Equiv.piCongrRight fun x => (Equiv.punitProd (Pth i.N)).symm) a j).2 + WW B c o P ((Equiv.piCongrRight fun x => (Equiv.punitProd (Pth i.N)).symm) a) - ∑ j, Hm B (y j) (a j))
  have e (a : Fin n → Pth i.N) : gib (fun a => ∑ j, Hm B (y j) (a j)) a = ∏ j, gib (Hm B (y j)) (a j) := by simp [gib, lse_pi, ← exp_sum]
  grw [← (isPr_gib _).mono (f := fun a : Fin n → _ => ∑ j, (i.β * (kzi B i / 2 * o j ^ 2 - (kzi B i * o j + y j) * mn (a j)) - c ^ 2 * r) -
    ∑ t, qd P fun j => sv (a j) t - o j) fun a => ?_]
  --> ⊢ … ≤ … + ∑ a, … * (∑ j, (i.β * (kzi B i / 2 * o j ^ 2 - (kzi B i * o j + y j) * mn (a j)) - c ^ 2 * r) - ∑ t, qd P fun j => sv (a j) t - o j)
  · conv_rhs => enter [2, 2, a]; rw [e, mul_sub, mul_sum, mul_sum]
    --> ⊢ … ≤ … + ∑ a, (∑ i_1, (∏ j, gib (Hm B (y j)) (a j)) * (i.β * (kzi B i / 2 * o i_1 ^ 2 - (kzi B i * o i_1 + y i_1) * mn (a i_1)) - c ^ 2 * r) - ∑ i_1, (∏ j, gib (Hm B (y j)) (a j)) * qd P fun j => sv (a j) i_1 - o j)
    rw [sum_sub_distrib (ι := _ → _), sum_comm, sum_comm (γ := _ → _), lse_pi, ← add_sub_assoc, ← sum_add_distrib]; gcongr ∑ j, ?_ - ?_
    --> j : Fin n;  a✝ : j ∈ univ
    --> ⊢ … - c ^ 2 * r ≤ lse (Hm B (y j)) + ∑ x, (∏ j, gib (Hm B (y j)) (x j)) * (i.β * (kzi B i / 2 * o j ^ 2 - (kzi B i * o j + y j) * mn (x j)) - c ^ 2 * r)
    · have := prod_marg pr {j} fun j σ => i.β * (kzi B i / 2 * o j ^ 2 - (kzi B i * o j + y j) * mn σ) - c ^ 2 * r
      --> this : ∑ a, (∏ j, gib (Hm B (y j)) (a j)) * ∏ j ∈ {j}, (i.β * (kzi B i / 2 * o j ^ 2 - (kzi B i * o j + y j) * mn (a j)) - c ^ 2 * r) = ∏ j ∈ {j}, ∑ x, gib (Hm B (y j)) x * (i.β * (kzi B i / 2 * o j ^ 2 - (kzi B i * o j + y j) * mn x) - c ^ 2 * r)
      simp only [prod_singleton] at this; specialize h j; rw [this]; slin at h; slin [sum_gib, h, Fi]; field_simp; /-> this : ∑ x, (∏ j, gib (Hm B (y j)) (x j)) * (i.β * (kzi B i / 2 * o j ^ 2 - (kzi B i * o j + y j) * mn (x j)) - c ^ 2 * r) = …;  h : ∑ σ, mn σ * gib (Hm B (y j)) σ = o j  ⊢ lse (Hm B (y j)) * 2 - i.β * kzi B i * o j ^ 2 - i.β * 2 * o j * y j - 2 * c ^ 2 * r ≤ lse (Hm B (y j)) * 2 + (-(2 * c ^ 2 * r) + i.β * o j * (-(2 * (kzi B i * o j + y j)) + kzi B i * o j)) -/ linarith
    --> ⊢ (∑ y_1, ∑ x, (∏ j, gib (Hm B (y j)) (x j)) * qd P fun j => sv (x j) y_1 - o j) ≤ (2 * ↑i.N + 1) * (4 * P.trace)
    grw [sum_le_sum fun t _ => indep pr (z t) (fun _ _ => (sv_abs ..).le) hP]; /-> ⊢ ∑ i, 4 * 1 ^ 2 * P.trace ≤ (2 * ↑i.N + 1) * (4 * P.trace) -/ simp
  --> a : Fin n → Pth i.N
  --> ⊢ (∑ j, (i.β * (kzi B i / 2 * o j ^ 2 - (kzi B i * o j + y j) * mn (a j)) - c ^ 2 * r) - ∑ t, qd P fun j => sv (a j) t - o j) ≤ … - ∑ j, Hm B (y j) (a j)
  have := sum_le_sum fun j (_ : j ∈ univ) => b j (a j)
  --> this : ∑ i_1, bth B (o i_1) (a i_1) ≤ ∑ i, r
  rw [show Equiv.piCongrRight _ a = fun j => ((), a j) by rfl]; slin [WW, pen, Hm, bth] at this ⊢; /-> this : i.β * kzi B i * -1 * -1 * 2⁻¹ * ∑ i, o i * o i + (i.β * kzi B i * -1 * 2⁻¹ * ∑ i_1, o i_1 * mn (a i_1) + (i.β * kzi B i * -1 * 2⁻¹ * ∑ i_1, o i_1 * mn (a i_1) + (i.β * kzi B i * 2⁻¹ * ∑ i_1, mn (a i_1) * mn (a i_1) + 2⁻¹ * ∑ i_1, kB B ⬝ᵥ pg (a i_1)))) ≤ r * ↑n  ⊢ (long) -/ linear_combination c ^ 2 * this

lemma Sys.cov (S : Sys L i.N) (g : Fin n × Fin n → ℝ) (V : (Fin n → ℝ) → ℝ) {f : _ → _ → ℝ} (hf : f = fun (a : Fin n → L × _) t => V fun j => sv (a j).2 t) :
    0 ≤ ∑ t, ∑ u, (1 - cs (t - u)) * ∑ a, S.G g a * (f a t * f a u) - (∑ t, ∑ a, S.G g a * f a t) ^ 2 := by
  obtain ⟨m, e⟩ : ∃ m, ∀ t, ∑ a, S.G g a * f a t = m := ⟨_, fun t => .trans (by simp [hf, sv, shf]) (S.G_shf g t (f · 0))⟩
  have k t u : m ^ 2 ≤ ∑ a, S.G g a * (f a t * f a u) := by
    obtain ⟨s, v, rfl, rfl⟩ : ∃ s v, t = s + v ∧ u = -s + v := ⟨i.N * (u - t), t - i.N * (u - t), by ring, by
      --> ⊢ u = -(↑i.N * (u - t)) + (t - ↑i.N * (u - t))
      have := tm_neg (N := i.N) (j := 2 * i.N) rfl; push_cast at this; /-> this : 2 * ↑i.N = -1 -/ linear_combination (u - t) * this⟩
    --> ⊢ m ^ 2 ≤ ∑ a, S.G g a * (f a (s + v) * f a (-s + v))
    obtain ⟨k, h⟩ := tm_cases s
    --> k : Fin (i.N + 1);  h : s = tm k ∨ s = -tm k
    have := (((S.rp_all g 0 (by simp)).of (a' := fun a => S.fam.w n a + S.fam.x n a ⬝ᵥ g) (by simp)).nn (F := (f · (tm k) - m))
      (by simp +contextual [hf, Refl.Lf, Refl.pi, Refl.lab, RT, sv])).trans (S.G_shf g v _).ge
    --> this : 0 ≤ ∑ a, S.G g a * ((f (fun i_1 => ((a i_1).1, shf v (a i_1).2)) (tm k) - m) * (f ((((RT i.N).lab L).pi n).θ fun i_1 => ((a i_1).1, shf v (a i_1).2)) (tm k) - m))
    replace : 0 ≤ ∑ a, S.G g a * ((f a (tm k + v) - m) * (f a (-tm k + v) - m)) := by subst hf; /-> e : ∀ (t : Tm i.N), ∑ a, S.G g a * (fun a t => V fun j => sv (a j).2 t) a t = m;  this : 0 ≤ ∑ a, S.G g a * (((fun a t => V fun j => sv (a j).2 t) … (tm k) - m) * ((fun a t => V fun j => sv (a j).2 t) … (tm k) - m))  ⊢ 0 ≤ ∑ a, S.G g a * (((fun a t => V fun j => sv (a j).2 t) a (tm k + v) - m) * ((fun a t => V fun j => sv (a j).2 t) a (-tm k + v) - m)) -/ exact this
    have a := e (tm k + v); have b := e (-tm k + v)
    --> a : ∑ a, S.G g a * f a (tm k + v) = m;  b : ∑ a, S.G g a * f a (-tm k + v) = m
    rcases h with rfl | rfl <;> slin [sum_gib, neg_neg] at this a b ⊢ <;> linear_combination this - m * (a + b)
  grw [← sum_le_sum fun t _ => sum_le_sum fun u _ => mul_le_mul_of_nonneg_left (k t u)
    (sub_nonneg.2 ((eq_or_ne (t - u) 0).elim (by simp [·]) (cs_lt_one · |>.le)))]
  --> ⊢ 0 ≤ ∑ i_1, ∑ i_2, (1 - cs (i_1 - i_2)) * m ^ 2 - (∑ t, ∑ a, S.G g a * f a t) ^ 2
  have := sum_cs (N := i.N) 1
  --> this : ∑ t, cs (t * 1) = if 1 = 0 then 2 * ↑i.N + 1 else 0
  simp [show (1 : Tm i.N) ≠ 0 from i.j1.2] at this; simp [e, ← sum_mul, sum_refl, this]; /-> this : ∑ x, cs x = 0  ⊢ ((2 * ↑i.N + 1) * m) ^ 2 ≤ (2 * ↑i.N + 1) * ((2 * ↑i.N + 1) * m ^ 2) -/ linarith

def qc (Q : Tm i.N → Tm i.N → ℝ) : ℝ := i.dt ^ 2 * ∑ t, ∑ u, cs (t - u) * Q t u ^ 2

lemma Sys.var (S : Sys L i.N) (g : Fin n × Fin n → ℝ) (o : Fin n → ℝ) :
    0 ≤ ∑ a, S.G g a * (xf i.dt o a ⬝ᵥ xf i.dt o a - n / 2 * qc (Qm o a a) - ∑ b, S.G g b * xf i.dt o b ⬝ᵥ xf i.dt o a) := by
  have e (a b : Fin n → L × Pth i.N) t u : Qm o a b t u ^ 2 =
      (∑ p : Fin n × Fin n, (sv (a p.1).2 t - o p.1) * (sv (a p.2).2 t - o p.2) * ((sv (b p.1).2 u - o p.1) * (sv (b p.2).2 u - o p.2))) / n ^ 2 := by
    rw [Qm, div_pow, Fintype.sum_prod_type]; /-> ⊢ (∑ j, (sv (a j).2 t - o j) * (sv (b j).2 u - o j)) ^ 2 / ↑n ^ 2 = (∑ x, ∑ y, (sv (a (x, y).1).2 t - o (x, y).1) * (sv (a (x, y).2).2 t - o (x, y).2) * ((sv (b (x, y).1).2 u - o (x, y).1) * (sv (b (x, y).2).2 u - o (x, y).2))) / ↑n ^ 2 -/ sswap
  obtain ⟨f, hf⟩ : ∃ f : _ → _ → _ → ℝ, ∀ (p : _ × _) (a : Fin n → L × Pth i.N) t, (sv (a p.1).2 t - o p.1) * (sv (a p.2).2 t - o p.2) = f p a t :=
    ⟨_, fun _ _ _ => rfl⟩
  --> f : Fin n × Fin n → (Fin n → L × Pth i.N) → Tm i.N → ℝ
  --> hf : ∀ (p : Fin n × Fin n) (a : Fin n → L × Pth i.N) (t : Tm i.N), (sv (a p.1).2 t - o p.1) * (sv (a p.2).2 t - o p.2) = f p a t
  refine (mul_nonneg (pos! : 0 ≤ n * i.dt ^ 2 / 2 / n ^ 2) (sum_nonneg (s := univ) fun (p : _ × _) _ =>
    S.cov g (fun x => (x p.1 - o p.1) * (x p.2 - o p.2)) (funext₂ (hf p)).symm)).trans_eq ?_
  --> ⊢ ↑n * i.dt ^ 2 / 2 / ↑n ^ 2 * ∑ i_1, (∑ t, ∑ u, (1 - cs (t - u)) * ∑ a, S.G g a * (f i_1 a t * f i_1 a u) - (∑ t, ∑ a, S.G g a * f i_1 a t) ^ 2) = …
  conv_rhs => enter [2, a]; rw [mul_sub]
  --> ⊢ … = ∑ a, (S.G g a * (xf i.dt o a ⬝ᵥ xf i.dt o a - ↑n / 2 * qc (Qm o a a)) - S.G g a * …)
  rw [sum_sub_distrib, sum_sub_distrib, mul_sub]; simp only [xf_dot, qc, e, hf]; congr 1
  --> ⊢ ↑n * i.dt ^ 2 / 2 / ↑n ^ 2 * ∑ x, ∑ t, ∑ u, (1 - cs (t - u)) * ∑ a, S.G g a * (f x a t * f x a u) = ∑ x, S.G g x * (↑n * i.dt ^ 2 / 2 * ∑ x_1, ∑ x_2, (∑ x_3, f x_3 x x_1 * f x_3 x x_2) / ↑n ^ 2 - ↑n / 2 * (i.dt ^ 2 * ∑ x_1, ∑ x_2, cs (x_1 - x_2) * ((∑ x_3, f x_3 x x_1 * f x_3 x x_2) / ↑n ^ 2)))
  · simp only [mul_sum, sum_div, ← sum_sub_distrib]; /-> ⊢ ∑ x, ∑ x_1, ∑ x_2, ∑ i_1, ↑n * i.dt ^ 2 / 2 / ↑n ^ 2 * ((1 - cs (x_1 - x_2)) * (S.G g i_1 * (f x i_1 x_1 * f x i_1 x_2))) = ∑ x, ∑ x_1, ∑ x_2, ∑ i_1, S.G g x * (↑n * i.dt ^ 2 / 2 * (f i_1 x x_1 * f i_1 x x_2 / ↑n ^ 2) - ↑n / 2 * (i.dt ^ 2 * (cs (x_1 - x_2) * (f i_1 x x_1 * f i_1 x x_2 / ↑n ^ 2)))) -/ sswap
  --> ⊢ ↑n * i.dt ^ 2 / 2 / ↑n ^ 2 * ∑ x, (∑ t, ∑ a, S.G g a * f x a t) ^ 2 = ∑ x, S.G g x * ∑ x_1, S.G g x_1 * (↑n * i.dt ^ 2 / 2 * ∑ x_2, ∑ x_3, (∑ x_4, f x_4 x_1 x_2 * f x_4 x x_3) / ↑n ^ 2)
  simp only [sq, mul_sum, sum_mul, sum_div]; symm; rw [sum_congr rfl fun _ _ => sum_rot4, sum_comm]; scongr _; /-> x✝¹ : Fin n × Fin n;  x✝ : x✝¹ ∈ univ  ⊢ ∑ x, ∑ i_1, ∑ j, ∑ k, S.G g x * (S.G g i_1 * (↑n * (i.dt * i.dt) / 2 * (f x✝¹ i_1 j * f x✝¹ x k / (↑n * ↑n)))) = ∑ x, ∑ x_1, ∑ x_2, ∑ i_1, ↑n * (i.dt * i.dt) / 2 / (↑n * ↑n) * (S.G g i_1 * f x✝¹ i_1 x_2 * (S.G g x_1 * f x✝¹ x_1 x)) -/ sswap

def RR (B : Bath) (p : (L × Pth i.N → ℝ) × (Tm i.N → Tm i.N → ℝ)) : ℝ := qc p.2 / 4 - (kB B ⬝ᵥ kk p.1 + i.β * kzi B i * qq p.2) / 2
lemma dot_kk (v : i.Fr → ℝ) (μ : L × Pth i.N → ℝ) : v ⬝ᵥ kk μ = ∑ s, μ s * v ⬝ᵥ pg s.2 := by unfold kk; /-> ⊢ (v ⬝ᵥ fun j => ∑ s, μ s * pg s.2 j) = ∑ s, μ s * v ⬝ᵥ pg s.2 -/ sswap

lemma Sys.tangent (S : Sys L i.N) (e : S.dt = c * i.dt) (c0 : 0 ≤ c) (d0 : 0 ≤ d) {C : ℝ} (hC : ∀ (σ : Pth i.N) o, |o| ≤ 1 → |bth B o σ| ≤ C)
    (h : ∀ p, S.fam.Supp S.st p → c * r ≤ c * RR B p) : ∀ᶠ n in S.F, FE (S.w n) (S.fam.x n) + n * (2 * d * (c * r - 1) - d ^ 2 * C) ≤
      FE (fun a => S.w n a - (2 * c * d + d ^ 2) * ∑ j, bth B (S.o n j) (a j).2) (xf ((c + d) * i.dt) (S.o n)) := by
  filter_upwards [S.fam.null (f := fun p => min (c * RR B p - c * r) 0) S.cpt (by unfold RR qc kk qq; fun_prop) (by simpa using h) 1 pos!,
    S.le (eventually_gt_atTop 0)] with n ng (n0 : 0 < n)
  --> n : ℕ;  ng : (GE (S.fam.w n) (S.fam.x n) fun x a => |min (c * RR B (S.st n a) - c * r) 0|) ≤ 1
  --> n0 : 0 < n
  have ib := GE_ibp (S.fam.w n) (S.fam.x n) (xf i.dt (S.o n)) 0 1 fun _ => d
  --> ib : (GE (S.fam.w n) (S.fam.x n) fun g a => d * ((xf i.dt (S.o n) a ⬝ᵥ g - S.fam.x n a ⬝ᵥ xf i.dt (S.o n) a + ∑ b, gb (S.fam.w n) (S.fam.x n) g b * S.fam.x n b ⬝ᵥ xf i.dt (S.o n) a) * (1 a + 0 a ⬝ᵥ g) - 0 a ⬝ᵥ xf i.dt (S.o n) a)) = 0
  refine le_trans ?_ (imono fun g => lse_tangent (fun a => S.w n a + S.fam.x n a ⬝ᵥ g) _)
  --> ⊢ … ≤ ∫ (x : Fin n × Fin n → ℝ), (lse fun a => S.w n a + S.fam.x n a ⬝ᵥ x) + ∑ a, gib (fun a => S.w n a + S.fam.x n a ⬝ᵥ x) a * (… a + xf ((c + d) * i.dt) (S.o n) a ⬝ᵥ x - (S.w n a + S.fam.x n a ⬝ᵥ x)) ∂gm (Fin n × Fin n)
  have v : 0 ≤ GE (S.fam.w n) (S.fam.x n) _ := integral_nonneg fun g => S.var g (S.o n)
  --> v : 0 ≤ GE (S.fam.w n) (S.fam.x n) fun g a => xf i.dt (S.o n) a ⬝ᵥ xf i.dt (S.o n) a - ↑n / 2 * qc (Qm (S.o n) a a) - ∑ b, S.G g b * xf i.dt (S.o n) b ⬝ᵥ xf i.dt (S.o n) a
  have k := add_le_add (add_le_add (mul_le_mul_of_nonneg_left v (mul_nonneg c0 d0)) ib.ge) <| add_le_add
    (mul_le_mul_of_nonpos_left ng (neg_nonpos.2 (pos! : 0 ≤ 2 * d * n))) (GE_const (S.fam.w n) (S.fam.x n) (n * (2 * d * c * r - d ^ 2 * C))).ge
  simp (disch := tame) only [← GE_mul, ← GE_add] at k
  rw [integral_add (by tame) (by tame)]; refine add_le_add le_rfl (le_trans (by linarith only) (k.trans (GE_mono _ _ fun g a => ?_)))
  --> g : Fin n × Fin n → ℝ;  a : Fin n → L × Pth i.N  ⊢ (long)
  have ex c (a : Fin n → L × Pth i.N) : xf (c * i.dt) (S.o n) a = c • xf i.dt (S.o n) a := mul_smul ..
  have u : n * RR B (S.st n a) = n / 4 * qc (Qm (S.o n) a a) - ∑ j, bth B (S.o n j) (a j).2 := by
    simp only [RR, st, dot_kk, em_sum, qq_Qm, bth]; rw [dotProduct.eq_1 (_ - _)]; slin [Pi.sub_apply]; field_simp; ring
  have b := le_of_abs_le (abs_sum_le fun j => hC (a j).2 _ (S.o1 n j))
  --> b : ∑ a_1, bth B (S.o n a_1) (a a_1).2 ≤ ↑(Fintype.card (Fin n)) * C  ⊢ (long)
  rw [abs_of_nonpos (by simp)]; simp only [G, fam, e, ex, smul_dotProduct, smul_eq_mul, Pi.zero_apply, Pi.one_apply, zero_dotProduct]; slin at b ⊢
  --> b : ∑ a_1, bth B (S.o n a_1) (a a_1).2 ≤ ↑n * C  ⊢ (long)
  linear_combination 2 * c * d * u + d ^ 2 * b + 2 * d * n * min_le_left (c * RR B (S.st n a) - c * r) 0

lemma qc_ge (H : S.fam.Supp S.st (μ, Q)) : kk μ ⬝ᵥ kk μ - 2 * kk μ i.j1 ^ 2 + 2 * i.β * qq Q * kk μ i.j1 ≤ qc Q := by
  obtain ⟨κ, ev, z, s, e⟩ := H.circ
  --> κ : Tm i.N → ℝ;  ev : Function.Even κ;  z : ∑ t, κ t = 0;  s : spc κ = kk μ
  --> e : ∀ (t u : Tm i.N), Q t u = κ (t - u) + qq Q
  have c := (cn_kk H.em).1
  --> c : Cn (kk μ)
  rw [← s] at c ⊢
  --> c : Cn (spc κ)  ⊢ spc κ ⬝ᵥ spc κ - 2 * spc κ i.j1 ^ 2 + 2 * i.β * qq Q * spc κ i.j1 ≤ qc Q
  obtain ⟨K, hK⟩ : ∃ K : _ → ℝ, ∀ j, K j = i.dt * dft κ j := ⟨_, fun _ => rfl⟩
  --> K : Tm i.N → ℝ;  hK : ∀ (j : Tm i.N), K j = i.dt * dft κ j
  have K0 : K 0 = 0 := by simp [hK, dft, z]
  have Kn j : 0 ≤ K j := (eq_or_ne j 0).elim (· ▸ K0.ge) fun h => hK j ▸ c.nn ⟨j, h⟩
  have a m (h : m < i.N) : K (m + 1) * K (m + 1 + 1) - 2 * K 1 ^ 2 ≤ ∑ k ∈ range (m + 1), K (k + 1) * (K (k + 1 + 1) + K k - 2 * K (k + 1)) := by
    induction m with
    --> h : 0 < i.N  ⊢ K (↑0 + 1) * K (↑0 + 1 + 1) - 2 * K 1 ^ 2 ≤ ∑ k ∈ range (0 + 1), …
    | zero => simp [K0]; /-> ⊢ K 1 * K (1 + 1) ≤ K 1 * (K (1 + 1) - 2 * K 1) + 2 * K 1 ^ 2 -/ linarith
    | succ m ih =>
      --> ih : m < i.N → K (↑m + 1) * K (↑m + 1 + 1) - 2 * K 1 ^ 2 ≤ ∑ k ∈ range (m + 1), K (↑k + 1) * (K (↑k + 1 + 1) + K ↑k - 2 * K (↑k + 1))
      --> h : m + 1 < i.N  ⊢ K (↑(m + 1) + 1) * K (↑(m + 1) + 1 + 1) - 2 * K 1 ^ 2 ≤ ∑ k ∈ range (m + 1 + 1), …
      have ne k (h : k < i.N) : ((k + 1 : ℕ) : Tm i.N) ≠ 0 := fun e => (cs_lt k.succ_pos h).ne (by rw [e]; /-> k : ℕ;  h : k < i.N;  e : ↑(k + 1) = 0  ⊢ cs 0 = cs ↑0 -/ simp)
      have := c.anti (j := ⟨_, ne m (by omega)⟩) (k := ⟨_, ne _ h⟩) (yy_le (cs_lt (by simp) h).le)
      --> this : spc κ ⟨↑(m + 1 + 1), ⋯⟩ ≤ spc κ ⟨↑(m + 1), ⋯⟩
      simp only [spc, ← hK] at this; rw [sum_range_succ]; push_cast at this ⊢; /-> this : K (↑m + 1 + 1) ≤ K (↑m + 1)  ⊢ K (↑m + 1 + 1) * K (↑m + 1 + 1 + 1) - 2 * K 1 ^ 2 ≤ ∑ x ∈ range (m + 1), K (↑x + 1) * (K (↑x + 1 + 1) + K ↑x - 2 * K (↑x + 1)) + K (↑m + 1 + 1) * (K (↑m + 1 + 1 + 1) + K (↑m + 1) - 2 * K (↑m + 1 + 1)) -/ nlinarith only [ih (by omega), this, Kn (m + 1 + 1)]
  have b : -2 * K 1 ^ 2 ≤ ∑ j, K j * ((K (j + 1) + K (j - 1)) / 2 - K j) := by
    have := i.N2
    --> this : 2 ≤ i.N
    refine le_trans (by simp [mul_nonneg, Kn]) ((a (i.N - 1) (by omega)).trans_eq ?_)
    --> ⊢ ∑ k ∈ range (i.N - 1 + 1), K (↑k + 1) * (K (↑k + 1 + 1) + K ↑k - 2 * K (↑k + 1)) = …
    rw [Nat.sub_add_cancel (by omega), sum_range, sum_halves, K0, zero_mul, zero_add]; scongr k
    --> k : Fin i.N;  x✝ : k ∈ univ
    --> ⊢ K (↑↑k + 1) * (K (↑↑k + 1 + 1) + K ↑↑k - 2 * K (↑↑k + 1)) = K (tm k.succ) * ((K (tm k.succ + 1) + K (tm k.succ - 1)) / 2 - K (tm k.succ)) + K (-tm k.succ) * ((K (-tm k.succ + 1) + K (-tm k.succ - 1)) / 2 - K (-tm k.succ))
    have this j : K (-j) = K j := by simp [hK, dft]
    rw [← neg_add', neg_add_eq_sub, ← neg_sub _ 1]; simp only [this]; simp [tm]; /-> ⊢ … = K (↑↑k + 1) * ((K (↑↑k + 1 + 1) + K ↑↑k) / 2 - K (↑↑k + 1)) + K (↑↑k + 1) * ((K ↑↑k + K (↑↑k + 1 + 1)) / 2 - K (↑↑k + 1)) -/ ring
  have p := parseval (fun t => cs t * κ t) ev
  --> p : i.dt * i.β * (fun t => cs t * κ t) ⬝ᵥ κ = (i.dt ^ 2 * ∑ t, cs t * κ t) * ∑ t, κ t + (spc fun t => cs t * κ t) ⬝ᵥ spc κ
  have d j : i.dt * dft (fun t => cs t * κ t) j = (K (j + 1) + K (j - 1)) / 2 := by
    simp only [hK, dft, mul_add, mul_sub, mul_one, eq_sub_of_add_eq (cs_add ..)]; /-> ⊢ i.dt * ∑ x, cs (x * j) * (cs x * κ x) = (i.dt * ∑ x, (2 * cs (x * j) * cs x - cs (x * j - x)) * κ x + i.dt * ∑ x, cs (x * j - x) * κ x) / 2 -/ sring
  have := sum_cs (N := i.N) 1
  --> this : ∑ t, cs (t * 1) = if 1 = 0 then 2 * ↑i.N + 1 else 0
  simp [show (1 : Tm i.N) ≠ 0 from i.j1.2] at this
  --> this : ∑ x, cs x = 0
  rw [sum_fr, K0] at b; simp only [qc, e, sum_refl fun t => cs t * (κ t + qq Q) ^ 2]
  --> b : -2 * K 1 ^ 2 ≤ 0 * ((K (0 + 1) + K (0 - 1)) / 2 - 0) + ∑ j, K ↑j * ((K (↑j + 1) + K (↑j - 1)) / 2 - K ↑j)
  --> ⊢ … ≤ i.dt ^ 2 * ∑ x, ∑ t, cs t * (κ t + qq Q) ^ 2
  have f := hK 1; simp only [dft, mul_one] at f
  --> f : K 1 = i.dt * ∑ x, cs x * κ x
  simp only [dotProduct, spc, d, ← hK, z, Ix.j1] at p ⊢; slin [this, ZMod.card, Ix.β] at p b f ⊢; push_cast
  --> p : i.dt * ((2 * ↑i.N + 1) * i.dt) * ∑ x, κ x * κ x * cs x = (i.dt ^ 2 * ∑ t, κ t * cs t) * 0 + (2⁻¹ * ∑ x, K ↑x * K (↑x - 1) + 2⁻¹ * ∑ x, K ↑x * K (↑x + 1))
  --> b : -2 * K 1 ^ 2 ≤ … + (-1 * ∑ j, K ↑j * K ↑j + (2⁻¹ * ∑ j, K ↑j * K (↑j - 1) + 2⁻¹ * ∑ j, K ↑j * K (↑j + 1)))
  --> f : K 1 = i.dt * ∑ x, κ x * cs x
  --> ⊢ ∑ x, K ↑x * K ↑x - 2 * K 1 ^ 2 + 2 * ((2 * ↑i.N + 1) * i.dt) * qq Q * K 1 ≤ i.dt ^ 2 * ((qq Q * qq Q * 0 + (qq Q * ∑ t, κ t * cs t + (qq Q * ∑ t, κ t * cs t + ∑ t, κ t * κ t * cs t))) * (2 * ↑i.N + 1))
  linear_combination b - p + 2 * (2 * i.N + 1) * i.dt * qq Q * f

lemma RR_ge (H : S.fam.Supp S.st (μ, Q)) (B0 : 0 ≤ B) {z : i.Fr → ℝ} (z0 : ∀ j, 0 ≤ z j) :
    2 * z ⬝ᵥ kB B - z ⬝ᵥ z - kB (i := i) B ⬝ᵥ kB B - 2 * kk μ i.j1 * ∑ j, z j + 2 * i.β * qq Q * (kk μ i.j1 - kzi B i) - 20000 * kzi B i ^ 2 ≤ 4 * RR B (μ, Q) := by
  have c := (cn_kk H.em).1
  --> c : Cn (kk μ)
  suffices 2 * kk μ i.j1 ^ 2 - 20000 * kzi B i ^ 2 ≤ ∑ j, ((kk μ j - kB B j) ^ 2 + z j * (2 * (kk μ i.j1 - kB B j) + z j)) by
    --> this : 2 * kk μ i.j1 ^ 2 - 20000 * kzi B i ^ 2 ≤ ∑ j, ((kk μ j - kB B j) ^ 2 + z j * (2 * (kk μ i.j1 - kB B j) + z j))
    have q := qc_ge H; slin [RR, dotProduct] at this q ⊢; linarith
  generalize kk μ = k at c
  --> k : i.Fr → ℝ;  c : Cn k
  --> ⊢ 2 * k i.j1 ^ 2 - 20000 * kzi B i ^ 2 ≤ ∑ j, ((k j - kB B j) ^ 2 + z j * (2 * (k i.j1 - kB B j) + z j))
  have p j : 0 ≤ (k j - kB B j) ^ 2 + z j * (2 * (k i.j1 - kB B j) + z j) := by nlinarith [sq_nonneg (k j - kB B j + z j), z0 j, c.top j]
  rcases le_total (k i.j1) (100 * kzi B i) with h | h
  --> h : k i.j1 ≤ 100 * kzi B i
  · exact le_trans (by nlinarith [c.nn i.j1]) (sum_nonneg fun j _ => p j)
  --> h : 100 * kzi B i ≤ k i.j1
  have k0 := (bi_nonneg B0 fun _ => pos!).trans (kB_le B0 i.j1)
  --> k0 : 0 ≤ kzi B i
  have q j t (a : t ≤ k j) (b : kzi B i ≤ t) : (t - kzi B i) ^ 2 ≤ (k j - kB B j) ^ 2 + z j * (2 * (k i.j1 - kB B j) + z j) := by
    have := kB_le B0 j; have := z0 j
    --> this✝ : kB B j ≤ kzi B i;  this : 0 ≤ z j
    exact le_add_of_le_of_nonneg (by gcongr) (mul_nonneg pos! pos!)
  let j : i.Fr := ⟨-1, neg_ne_zero.2 i.j1.2⟩
  have := i.ne 1 (by simp); have n2 := i.ne 2 (by simp); have n3 := i.ne 3 (by simp)
  --> this : ↑1 ≠ 0;  n2 : ↑2 ≠ 0;  n3 : ↑3 ≠ 0
  grw [← sum_le_univ_sum_of_nonneg (s := {j, i.j1, i.j2}) p, sum_insert, sum_pair, ← q i.j1 _ le_rfl pos!,
    ← q j (k i.j1) (c.anti (yy_le (cs_neg _).ge)) pos!, ← q i.j2 (k i.j1 / 4) (by linarith [c.four]) pos!]
  --> ⊢ … ≤ (k i.j1 - kzi B i) ^ 2 + ((k i.j1 - kzi B i) ^ 2 + (k i.j1 / 4 - kzi B i) ^ 2)
  · nlinarith only [h, k0]
  --> ⊢ i.j1 ≠ i.j2
  all_goals simp [j, Ix.j1, Ix.j2]; push_cast at this n2 n3; clear * - this n2 n3; try constructor
  --> n2 : 2 ≠ 0;  n3 : 3 ≠ 0;  this : 1 ≠ 0  ⊢ ¬1 = 2
  all_goals intro e; first | exact this (by linear_combination -e) | exact n2 (by linear_combination -e) | exact n3 (by linear_combination -e) -- grind only

end QSK
end
end

section -- Q.Gronwall

set_option autoImplicit false set_option maxHeartbeats 300000
noncomputable section
namespace QSK
open MeasureTheory ProbabilityTheory Real Finset Filter Matrix Topology
/-! The loss along the interpolation controls its own rate of growth. -/

structure Law where (S : Type) [fS : Fintype S] [dS : DecidableEq S] [nS : Nonempty S] (p l m : S → ℝ) (pr : IsPr p)
attribute [instance] Law.fS Law.dS Law.nS

lemma Sup.grad {Γ : ℝ → ℝ → ℝ} {t r m : ℝ} (U : Sup t r Γ) (h : |m| < 1) : ∃ x, Lg (Γ 0) x ≤ Γ 0 m + x * m := by
  obtain ⟨_, _, -, -, -, -, S⟩ := U
  --> w✝¹ : ℝ → ℝ;  w✝ : ℝ × ℝ → ℝ
  --> S : ∀ s ∈ Set.Icc 0 1, (∃ H, D2 (Γ s) H ∧ ∀ (m : ℝ), |m| < 1 → w✝ (s, m) * H m ≤ -1) ∧ ∀ (m : ℝ), |m| ≤ 1 → 0 ≤ w✝ (s, m) ∧ ∃ d, HasDerivAt (fun x => Γ x m) d s ∧ ∀ (o : ℝ), |o| ≤ r → d + t / 2 * (w✝ (s, m) + w✝¹ s * ((m - o) ^ 2 - t * s)) ≤ 0
  obtain ⟨⟨H, D, a⟩, b⟩ := S 0 (by simp)
  --> b : ∀ (m : ℝ), |m| ≤ 1 → 0 ≤ w✝ (0, m) ∧ ∃ d, HasDerivAt (fun x => Γ x m) d 0 ∧ ∀ (o : ℝ), |o| ≤ r → d + t / 2 * (w✝ (0, m) + w✝¹ 0 * ((m - o) ^ 2 - t * 0)) ≤ 0
  --> H : ℝ → ℝ;  D : D2 (Γ 0) H;  a : ∀ (m : ℝ), |m| < 1 → w✝ (0, m) * H m ≤ -1
  have c := D.conc (k := 0) le_rfl le_rfl fun m _ l => by nlinarith only [a m l, (b m l.le).1]
  --> c : ConcaveOn ℝ (Set.Icc (-1) 1) fun m => Γ 0 m - 0 / 2 * m ^ 2
  obtain ⟨k, F, d⟩ := D
  --> k : Continuous (Γ 0);  F : ℝ → ℝ
  --> d : ∀ (m : ℝ), |m| < 1 → HasDerivAt (Γ 0) (F m) m ∧ HasDerivAt F (H m) m
  obtain ⟨y, p, e, -⟩ := Lg_spec k (-F m)
  --> y : ℝ;  p : |y| ≤ 1;  e : Lg (Γ 0) (-F m) = Γ 0 y + -F m * y
  simp at c; use -F m
  --> c : ConcaveOn ℝ (Set.Icc (-1) 1) fun m => Γ 0 m  ⊢ Lg (Γ 0) (-F m) ≤ Γ 0 m + -F m * m
  rcases lt_trichotomy y m with l | rfl | l
  --> l : y < m
  · have := c.le_slope_of_hasDerivAt (abs_le.1 p) (abs_le.1 h.le) l (d m h).1
    --> this : F m ≤ slope (fun m => Γ 0 m) y m
    rw [slope_def_field, le_div_iff₀ pos!] at this; /-> this : F m * (m - y) ≤ Γ 0 m - Γ 0 y -/ linarith
  --> h : |y| < 1;  e : Lg (Γ 0) (-F y) = Γ 0 y + -F y * y  ⊢ Lg (Γ 0) (-F y) ≤ Γ 0 y + -F y * y
  · exact e.le
  --> l : m < y
  · have := c.slope_le_of_hasDerivAt (abs_le.1 h.le) (abs_le.1 p) l (d m h).1
    --> this : slope (fun m => Γ 0 m) m y ≤ F m
    rw [slope_def_field, div_le_iff₀ pos!] at this; /-> this : Γ 0 y - Γ 0 m ≤ F m * (y - m) -/ linarith

namespace Law
variable (Λ : Law) {i : Ix} {n : ℕ} {B : Bath} {P : Matrix (Fin n) (Fin n) ℝ} {c d v ρ ε : ℝ}
def E (f : ℝ → ℝ) : ℝ := ∑ s, Λ.p s * f (Λ.m s)
def In : Prop := ∀ s, |Λ.m s| < 1
def dev (a : Fin n → Λ.S) : ℝ := ∑ s, (em a s - Λ.p s) ^ 2
lemma dev_nn (a : Fin n → Λ.S) : 0 ≤ Λ.dev a := by unfold dev; /-> ⊢ 0 ≤ ∑ s, (em a s - Λ.p s) ^ 2 -/ pos

lemma approx (F : (Λ.S → ℝ) → ℝ) (e : 0 < ε) (c : Continuous F := by fun_prop) : ∃ C > 0, ∀ n (a : Fin n → _), |F (em a) - F Λ.p| ≤ ε + C * Λ.dev a := by
  obtain ⟨C, _, h⟩ := modul ((isCompact_Icc (a := 0) (b := 1)).insert Λ.p) c (half_pos e)
  --> C : ℝ;  left✝ : C > 0
  --> h : ∀ x ∈ insert Λ.p (Set.Icc 0 1), |F x| ≤ C ∧ ∀ y ∈ insert Λ.p (Set.Icc 0 1), |F y - F x| ≤ ε / 2 + C * dist y x
  refine ⟨C ^ 2 / ε / 2, pos!, fun n a => ?_⟩
  --> n : ℕ;  a : Fin n → Λ.S  ⊢ |F (em a) - F Λ.p| ≤ ε + C ^ 2 / ε / 2 * Λ.dev a
  grw [(h _ (.inl rfl)).2 _ (.inr (em_mem a)), (dist_pi_le_iff (sqrt_nonneg (Λ.dev a))).2 fun s => abs_le_sqrt <|
    single_le_sum (f := fun s => (em a s - Λ.p s) ^ 2) (fun _ _ => pos!) (mem_univ s)]
  --> ⊢ ε / 2 + C * √(Λ.dev a) ≤ ε + C ^ 2 / ε / 2 * Λ.dev a
  field_simp; /-> ⊢ ε * (ε + 2 * C * √(Λ.dev a)) ≤ ε ^ 2 * 2 + C ^ 2 * Λ.dev a -/ linear_combination sq_nonneg (ε - C * √(Λ.dev a)) + C ^ 2 * sq_sqrt (Λ.dev_nn a)

structure OK (i : Ix) (a : Fin n → Λ.S) (P : Matrix (Fin n) (Fin n) ℝ) : Prop where
  psd : P.PosSemidef
  dv : Λ.dev a ≤ i.dt ^ 2
  tr : P.trace ≤ 2 * i.dt ^ 2 * n
  ge : ∀ v, ∑ s, (i.dt * ∑ j, if a j = s then v j else 0) ^ 2 ≤ qd P v

lemma ok_sum (f : Λ.S → ℝ) (e : 0 < ε) : ∀ᶠ i in UU, ∀ n (a : Fin n → _) P, Λ.OK i a P → ∑ j, f (a j) ≤ n * (∑ s, Λ.p s * f s + 2 * ε) := by
  obtain ⟨C, _, h⟩ := Λ.approx (∑ s, · s * f s) e
  --> C : ℝ;  left✝ : C > 0
  --> h : ∀ (n : ℕ) (a : Fin n → Λ.S), |∑ s, em a s * f s - ∑ s, Λ.p s * f s| ≤ ε + C * Λ.dev a
  filter_upwards [((lim_dt.pow 2).const_mul C).eventually_le_const (u := ε) (by simpa)] with i l n a P k
  --> i : Ix;  l : C * i.dt ^ 2 ≤ ε;  n : ℕ;  a : Fin n → Λ.S;  P : Matrix (Fin n) (Fin n) ℝ
  --> k : Λ.OK i a P
  linear_combination (n : ℝ) * (le_of_abs_le (h n a) + C * k.dv + l) - mul_em_sum a f

def At (B : Bath) (c v : ℝ) : Prop := ∀ u < v, ∀ᶠ i in UU, ∀ᶠ n : ℕ in atTop, ∀ (a : Fin n → _) P, Λ.OK i a P →
  n * i.β * (u + (1 - c ^ 2) * ip B B / 4) ≤ FF i B c (Λ.m <| a ·) P

def Rate (B : Bath) (t v ρ : ℝ) : Prop := ∃ Z k, (∀ (i : Ix) (j : i.Fr), 0 ≤ kB Z j) ∧ 2 * (kz B * mass Z - ip Z B) + ip Z Z ≤ 4 * ρ ∧ kz B < k ∧ k ≤ 1 ∧
  ∀ K ≥ 0, mass K ≤ 1 → kz K ≤ k → ∀ q ∈ Set.Ioc (mass Z) 4, ∃ Γ ν, Sup (t * q) 1 Γ ∧ Dom K 0 (fun m => Γ 1 m - ν * m ^ 2) ∧
    Λ.E (fun m => Γ 0 m - ν * m ^ 2) + ((1 - t) * kz B / 2 - ν) * q ≤ v

def Pre (l : Λ.S → ℝ) (v : ℝ) : Prop := ∀ᶠ i in UU, ∃ C > (0 : ℝ), ∀ᶠ n : ℕ in atTop, ∀ (a : Fin n → _) P, PosSemidef P →
  n * i.β * v - C * (n * Λ.dev a + P.trace) ≤ FE (fun x : _ → Unit × Pth i.N => ∑ j, lw i.dt (x j).2 - pen P (Λ.m <| a ·) x) (xf i.dt (l <| a ·))

variable {Λ}
lemma OK.lin {a : Fin n → Λ.S} (k : Λ.OK i a P) (y : Λ.S → ℝ) (o : Fin n → ℝ) (x : Fin n → Unit × Pth i.N) :
    0 ≤ pen P o x + i.β * ∑ j, y (a j) * (mn (x j).2 - o j) + (2 * i.N + 1) * y ⬝ᵥ y / 4 := by
  have this v : 0 ≤ qd P v + i.dt * ∑ j, y (a j) * v j + y ⬝ᵥ y / 4 := by
    grw [← k.ge, show ∑ j, y (a j) * v j = ∑ s, y s * ∑ j, if a j = s then v j else 0 by simp [mul_sum, sum_comm (γ := Λ.S)]]
    --> ⊢ 0 ≤ (∑ s, (i.dt * ∑ j, if a j = s then v j else 0) ^ 2 + i.dt * ∑ s, y s * ∑ j, if a j = s then v j else 0) + y ⬝ᵥ y / 4
    exact (pos! : 0 ≤ ∑ s, (i.dt * (∑ j, if a j = s then v j else 0) + y s / 2) ^ 2).trans_eq (by sring)
  refine (sum_nonneg (s := univ) fun t _ => this fun j => sv (x j).2 t - o j).trans_eq ?_
  --> ⊢ ∑ i_1, ((qd P fun j => sv (x j).2 i_1 - o j) + i.dt * ∑ j, y (a j) * (sv (x j).2 i_1 - o j) + y ⬝ᵥ y / 4) = …
  simp only [sum_add_distrib, mul_sum]; congr 2; swap; /-> ⊢ ∑ x, y ⬝ᵥ y / 4 = (2 * ↑i.N + 1) * y ⬝ᵥ y / 4 -/ simp [mul_div]
  --> ⊢ ∑ x_1, ∑ i_1, i.dt * (y (a i_1) * (sv (x i_1).2 x_1 - o i_1)) = ∑ i_1, i.β * (y (a i_1) * (mn (x i_1).2 - o i_1))
  rw [sum_comm]; scongr j; simp [← mul_sum, mn, Ix.β]; /-> j : Fin n;  x✝ : j ∈ univ  ⊢ i.dt * (y (a j) * (∑ x_1, sv (x j).2 x_1 - (2 * ↑i.N + 1) * o j)) = (2 * ↑i.N + 1) * i.dt * (y (a j) * ((∑ x_1, sv (x j).2 x_1) / (2 * ↑i.N + 1) - o j)) -/ field_simp

lemma start (I : Λ.In) {g : ℝ → ℝ} (h : ∀ m, |m| < 1 → Gge B m (g m)) (l : v < Λ.E g) : ∃ C ≥ 0, ∀ᶠ i in UU, ∃ A > 0, ∀ c n (a : Fin n → _) P, PosSemidef P →
    n * i.β * (v - c ^ 2 * C - A * Λ.dev a) - (2 * i.N + 1) * (4 * P.trace) ≤ FF i B c (Λ.m <| a ·) P ∧ A * i.dt ≤ 1 := by
  have e := half_pos (sub_pos.2 l)
  --> e : 0 < (Λ.E g - v) / 2
  obtain ⟨A, A0, k⟩ := Λ.approx (∑ s, · s * g (Λ.m s)) e
  --> A : ℝ;  A0 : A > 0
  --> k : ∀ (n : ℕ) (a : Fin n → Λ.S), |∑ s, em a s * g (Λ.m s) - ∑ s, Λ.p s * g (Λ.m s)| ≤ (Λ.E g - v) / 2 + A * Λ.dev a
  obtain ⟨C, C0, b⟩ := abs_bth B
  --> C : ℝ;  C0 : C ≥ 0;  b : ∀ (i : Ix) (σ : Pth i.N) (o : ℝ), |o| ≤ 1 → |bth B o σ| ≤ i.β * C
  use C, C0; filter_upwards [eventually_all.2 fun s => site_lower (I s) (h _ (I s)) e, (lim_dt.const_mul A).eventually_le_const (u := 1) (by simp)] with i y l
  --> i : Ix
  --> y : ∀ (i_1 : Λ.S), ∃ y, ∑ σ, gib (Hm B y) σ * mn σ = Λ.m i_1 ∧ g (Λ.m i_1) - (Λ.E g - v) / 2 ≤ Fi B y i - kzi B i / 2 * Λ.m i_1 ^ 2 - y * Λ.m i_1
  --> l : A * i.dt ≤ 1
  choose y y1 y2 using y
  --> y : Λ.S → ℝ;  y1 : ∀ (i_1 : Λ.S), ∑ σ, gib (Hm B (y i_1)) σ * mn σ = Λ.m i_1
  --> y2 : ∀ (i_1 : Λ.S), g (Λ.m i_1) - (Λ.E g - v) / 2 ≤ Fi B (y i_1) i - kzi B i / 2 * Λ.m i_1 ^ 2 - y i_1 * Λ.m i_1
  refine ⟨A, A0, fun c n a P p => ⟨?_, l⟩⟩
  --> c : ℝ;  n : ℕ;  a : Fin n → Λ.S;  P : Matrix (Fin n) (Fin n) ℝ;  p : P.PosSemidef
  --> ⊢ ↑n * i.β * (v - c ^ 2 * C - A * Λ.dev a) - (2 * ↑i.N + 1) * (4 * P.trace) ≤ FF i B c (fun x => Λ.m (a x)) P
  grw [← band_lower (y1 <| a ·) p fun _ σ => le_of_abs_le (b i σ _ (I _).le), ← sum_le_sum (f := fun j => i.β * (g (Λ.m (a j)) - _) - _) fun j _ =>
    sub_le_sub_right (mul_le_mul_of_nonneg_left (y2 _) i.β_pos.le) _]
  --> ⊢ … ≤ ∑ i_1, (i.β * (g (Λ.m (a i_1)) - (Λ.E g - v) / 2) - c ^ 2 * (i.β * C)) - (2 * ↑i.N + 1) * (4 * P.trace)
  slin; unfold E at k ⊢; /-> k : ∀ (n : ℕ) (a : Fin n → Λ.S), … ≤ (∑ s, Λ.p s * g (Λ.m s) - v) / 2 + A * Λ.dev a  ⊢ … ≤ -1 * (c ^ 2 * (i.β * C)) * ↑n + (i.β * -1 * ((∑ s, Λ.p s * g (Λ.m s) - v) / 2) * ↑n + i.β * ∑ i, g (Λ.m (a i))) - (2 * ↑i.N + 1) * (4 * P.trace) -/ linear_combination i.β * ((n : ℝ) * (abs_le.1 (k n a)).1 + mul_em_sum a (g <| Λ.m ·))

lemma at_zero (I : Λ.In) {g : ℝ → ℝ} (h : ∀ m, |m| < 1 → Gge B m (g m)) : Λ.At B 0 (Λ.E g - ip B B / 4) := fun u l => by
  --> ⊢ ∀ᶠ (i : Ix) in UU, ∀ᶠ (n : ℕ) in atTop, ∀ (a : Fin n → Λ.S) (P : Matrix (Fin n) (Fin n) ℝ), Λ.OK i a P → ↑n * i.β * (u + (1 - 0 ^ 2) * ip B B / 4) ≤ FF i B 0 (fun x => Λ.m (a x)) P
  obtain ⟨v, p, q⟩ := exists_between (lt_sub_iff_add_lt.1 l)
  --> v : ℝ;  p : u + ip B B / 4 < v;  q : v < Λ.E g
  obtain ⟨C, -, k⟩ := start I h q
  --> C : ℝ
  --> k : ∀ᶠ (i : Ix) in UU, ∃ A > 0, ∀ (c : ℝ) (n : ℕ) (a : Fin n → Λ.S) (P : Matrix (Fin n) (Fin n) ℝ), P.PosSemidef → ↑n * i.β * (v - c ^ 2 * C - A * Λ.dev a) - (2 * ↑i.N + 1) * (4 * P.trace) ≤ FF i B c (fun x => Λ.m (a x)) P ∧ A * i.dt ≤ 1
  filter_upwards [k, ((lim_dt.const_mul 9).add_const (u + ip B B / 4)).eventually_le_const (u := v) (by simpa)] with i ⟨A, _, k⟩ l
  --> i : Ix;  A : ℝ;  left✝ : A > 0
  --> k : ∀ (c : ℝ) (n : ℕ) (a : Fin n → Λ.S) (P : Matrix (Fin n) (Fin n) ℝ), P.PosSemidef → ↑n * i.β * (v - c ^ 2 * C - A * Λ.dev a) - (2 * ↑i.N + 1) * (4 * P.trace) ≤ FF i B c (fun x => Λ.m (a x)) P ∧ A * i.dt ≤ 1
  --> l : 9 * i.dt + (u + ip B B / 4) ≤ v
  refine .of_forall fun n a P o => ?_
  --> n : ℕ;  a : Fin n → Λ.S;  P : Matrix (Fin n) (Fin n) ℝ;  o : Λ.OK i a P
  obtain ⟨k, b⟩ := k 0 n a P o.psd
  --> k : ↑n * i.β * (v - 0 ^ 2 * C - A * Λ.dev a) - (2 * ↑i.N + 1) * (4 * P.trace) ≤ FF i B 0 (fun x => Λ.m (a x)) P
  --> b : A * i.dt ≤ 1
  linear_combination (norm := (unfold Ix.β; linarith only)) k + (2 * i.N + 1 : ℝ) * 4 * o.tr + n * i.β * (l + A * o.dv + i.dt * b)

lemma At.pre (H : Λ.At B 1 v) (I : Λ.In) {g : ℝ → ℝ} (h : ∀ m, |m| < 1 → Gge B m (g m)) (l : d < v) : Λ.Pre Λ.m d := by
  obtain ⟨C, -, k⟩ := start I h (sub_one_lt _)
  --> C : ℝ
  --> k : ∀ᶠ (i : Ix) in UU, ∃ A > 0, ∀ (c : ℝ) (n : ℕ) (a : Fin n → Λ.S) (P : Matrix (Fin n) (Fin n) ℝ), P.PosSemidef → ↑n * i.β * (Λ.E g - 1 - c ^ 2 * C - A * Λ.dev a) - (2 * ↑i.N + 1) * (4 * P.trace) ≤ FF i B c (fun x => Λ.m (a x)) P ∧ A * i.dt ≤ 1
  filter_upwards [k, H d l] with i ⟨A, _, k⟩ H
  --> i : Ix;  A : ℝ;  left✝ : A > 0
  --> k : ∀ (c : ℝ) (n : ℕ) (a : Fin n → Λ.S) (P : Matrix (Fin n) (Fin n) ℝ), P.PosSemidef → ↑n * i.β * (Λ.E g - 1 - c ^ 2 * C - A * Λ.dev a) - (2 * ↑i.N + 1) * (4 * P.trace) ≤ FF i B c (fun x => Λ.m (a x)) P ∧ A * i.dt ≤ 1
  --> H : ∀ᶠ (n : ℕ) in atTop, ∀ (a : Fin n → Λ.S) (P : Matrix (Fin n) (Fin n) ℝ), Λ.OK i a P → ↑n * i.β * (d + (1 - 1 ^ 2) * ip B B / 4) ≤ FF i B 1 (fun x => Λ.m (a x)) P
  --> ⊢ ∃ C > 0, ∀ᶠ (n : ℕ) in atTop, ∀ (a : Fin n → Λ.S) (P : Matrix (Fin n) (Fin n) ℝ), P.PosSemidef → ↑n * i.β * d - C * (↑n * Λ.dev a + P.trace) ≤ FE (fun x => ∑ j, lw i.dt (x j).2 - pen P (fun x => Λ.m (a x)) x) (xf i.dt fun x => Λ.m (a x))
  refine ⟨i.β * |d - Λ.E g + 1 + C| / i.dt ^ 2 + i.β * A + 4 * (2 * i.N + 1), pos!, ?_⟩
  --> ⊢ ∀ᶠ (n : ℕ) in atTop, ∀ (a : Fin n → Λ.S) (P : Matrix (Fin n) (Fin n) ℝ), P.PosSemidef → ↑n * i.β * d - (i.β * |d - Λ.E g + 1 + C| / i.dt ^ 2 + i.β * A + 4 * (2 * ↑i.N + 1)) * (↑n * Λ.dev a + P.trace) ≤ …
  filter_upwards [H, eventually_gt_atTop 0] with n H n0 a P p
  --> n : ℕ
  --> H : ∀ (a : Fin n → Λ.S) (P : Matrix (Fin n) (Fin n) ℝ), Λ.OK i a P → ↑n * i.β * (d + (1 - 1 ^ 2) * ip B B / 4) ≤ FF i B 1 (fun x => Λ.m (a x)) P
  --> n0 : 0 < n;  a : Fin n → Λ.S;  P : Matrix (Fin n) (Fin n) ℝ;  p : P.PosSemidef
  have t0 := p.trace_nonneg; have d0 : 0 ≤ n * Λ.dev a := pos!
  --> t0 : 0 ≤ P.trace
  refine le_of_le_of_eq (b := FF i B 1 (Λ.m <| a ·) P) ?_ (by simp [FF, WW, sub_eq_add_neg])
  --> ⊢ … ≤ FF i B 1 (fun x => Λ.m (a x)) P
  rcases le_total (n * i.dt ^ 2) (n * Λ.dev a + P.trace) with l | l
  --> l : ↑n * i.dt ^ 2 ≤ ↑n * Λ.dev a + P.trace
  · linear_combination (norm := (field_simp; linarith only)) (k 1 n a P p).1 + (2 * i.N + 1 : ℝ) * 4 * d0 +
      i.β * (A * t0 + |d - Λ.E g + 1 + C| / i.dt ^ 2 * l + (n : ℝ) * le_abs_self (d - Λ.E g + 1 + C))
  --> l : ↑n * Λ.dev a + P.trace ≤ ↑n * i.dt ^ 2
  let u s j := if a j = s then i.dt else 0
  have q := posSemidef_sum univ fun s _ => psd_vec (u s)
  --> q : (∑ i, vecMulVec (u i) (u i)).PosSemidef
  refine le_trans (by simp; pos) ((H a _ ⟨p.add q, le_of_mul_le_mul_left (a := (n : ℝ)) pos! pos!, ?_, fun v => ?_⟩).trans (FE_mono fun x => ?_))
  --> ⊢ (P + ∑ i, vecMulVec (u i) (u i)).trace ≤ 2 * i.dt ^ 2 * ↑n
  · simp [u, dotProduct, sum_comm (γ := Λ.S)]; /-> ⊢ P.trace + ↑n * (i.dt * i.dt) ≤ 2 * i.dt ^ 2 * ↑n -/ linarith
  --> H✝¹ : Λ.At B 1 v✝;  l✝ : d < v✝;  v : Fin n → ℝ
  --> ⊢ ∑ s, (i.dt * ∑ j, if a j = s then v j else 0) ^ 2 ≤ qd (P + ∑ i, vecMulVec (u i) (u i)) v
  · grw [qd_add, ← qd0 p, qd, sum_mulVec, dotProduct_sum]; simp only [← qd.eq_1, qd_vec]; /-> ⊢ ∑ s, (i.dt * ∑ j, if a j = s then v j else 0) ^ 2 ≤ 0 + ∑ x, (u x ⬝ᵥ v) ^ 2 -/ simp [u, dotProduct, mul_sum]
  --> x : Fin n → Unit × Pth i.N
  --> ⊢ ∑ j, lw i.dt (x j).2 + WW B 1 (fun x => Λ.m (a x)) (P + ∑ i, vecMulVec (u i) (u i)) x ≤ ∑ j, lw i.dt (x j).2 + WW B 1 (fun x => Λ.m (a x)) P x
  unfold WW pen; gcongr; /-> t : Tm i.N;  a✝ : t ∈ univ  ⊢ (qd P fun j => sv (x j).2 t - (fun x => Λ.m (a x)) j) ≤ qd (P + ∑ i, vecMulVec (u i) (u i)) fun j => sv (x j).2 t - (fun x => Λ.m (a x)) j -/ simp [qd_add, qd0 q]

lemma At.rate (H : Λ.At B c v) (I : Λ.In) (B0 : 0 ≤ B) (c0 : 0 < c) (c1 : c ≤ 1) (R : Λ.Rate B (c ^ 2) ε ρ) (εv : ε < v) (ρ0 : 0 ≤ ρ) (ρd : ρ < d)
    {S : ∀ i : Ix, Sys Unit i.N} {a : Ix → ∀ n, Fin n → Λ.S} {P : Ix → ∀ n, Matrix (Fin n) (Fin n) ℝ} (o : ∀ i, (S i).o = fun n j => Λ.m (a i n j))
    (dt : ∀ i, (S i).dt = c * i.dt) (w : ∀ i n x, |(S i).w n x - (∑ j, lw i.dt (x j).2 + WW B c (Λ.m <| a i n ·) (P i n) x)| ≤ n)
    (ok : ∀ i, ∀ᶠ n in (S i).F, Λ.OK i (a i n) (P i n)) : ∀ᶠ i in UU, ∀ p, (S i).fam.Supp (S i).st p → -ip B B / 4 - d ≤ RR B p / i.β := by
  by_contra h
  --> h : ¬∀ᶠ (i : Ix) in UU, ∀ (p : (Unit × Pth i.N → ℝ) × (Tm i.N → Tm i.N → ℝ)), (S i).fam.Supp (S i).st p → -ip B B / 4 - d ≤ RR B p / i.β
  --> ⊢ False
  simp only [← Ultrafilter.eventually_not, not_forall, Prod.exists, exists_prop, not_le, skolem] at h
  --> h : ∃ b b_1, ∀ᶠ (i : Ix) in ↑exists_ultra.choose, (S i).fam.Supp (S i).st (b i, b_1 i) ∧ RR B (b i, b_1 i) / i.β < -ip B B / 4 - d
  obtain ⟨μ, Q, h⟩ := h
  --> μ : (i : Ix) → Unit × Pth i.N → ℝ;  Q : (i : Ix) → Tm i.N → Tm i.N → ℝ
  --> h : ∀ᶠ (i : Ix) in ↑exists_ultra.choose, (S i).fam.Supp (S i).st (μ i, Q i) ∧ RR B (μ i, Q i) / i.β < -ip B B / 4 - d
  obtain ⟨Z, k, Z0, Z1, k0, k1, R⟩ := R
  --> Z : Bath;  k : ℝ;  Z0 : ∀ (i : Ix) (j : i.Fr), 0 ≤ kB Z j
  --> Z1 : 2 * (kz B * mass Z - ip Z B) + ip Z Z ≤ 4 * ρ;  k0 : kz B < k;  k1 : k ≤ 1
  --> R : ∀ K ≥ 0, mass K ≤ 1 → kz K ≤ k → ∀ q ∈ Set.Ioc (mass Z) 4, ∃ Γ ν, Sup (c ^ 2 * q) 1 Γ ∧ (Dom K 0 fun m => Γ 1 m - ν * m ^ 2) ∧ (Λ.E fun m => Γ 0 m - ν * m ^ 2) + ((1 - c ^ 2) * kz B / 2 - ν) * q ≤ ε
  have l0 := (lim_ip B B).add ((lim_β fun _ => 20000).mul ((lim_kzi B).pow 2))
  --> l0 : Tendsto (fun x => kB B ⬝ᵥ kB B / x.β + 20000 / x.β * kzi B x ^ 2) UU (𝓝 (ip B B + 0 * kz B ^ 2))
  have lt : ∀ᶠ i in UU, kk (μ i) i.j1 ≤ kzi B i := by
    filter_upwards [h, l0.eventually_le_const (u := ip B B + 4 * d) (by simp; pos)] with i ⟨s, h⟩ l
    --> i : Ix;  s : (S i).fam.Supp (S i).st (μ i, Q i);  h : RR B (μ i, Q i) / i.β < -ip B B / 4 - d
    --> l : kB B ⬝ᵥ kB B / i.β + 20000 / i.β * kzi B i ^ 2 ≤ ip B B + 4 * d
    refine le_of_not_ge fun g => h.not_ge ?_
    --> g : kzi B i ≤ kk (μ i) i.j1  ⊢ -ip B B / 4 - d ≤ RR B (μ i, Q i) / i.β
    have := RR_ge s B0 (z := 0) (by simp); have _ := s.qq.1
    --> this : 2 * 0 ⬝ᵥ kB B - 0 ⬝ᵥ 0 - kB B ⬝ᵥ kB B - 2 * kk (μ i) i.j1 * ∑ j, 0 j + 2 * i.β * qq (Q i) * (kk (μ i) i.j1 - kzi B i) - 20000 * kzi B i ^ 2 ≤ 4 * RR B (μ i, Q i)
    --> x✝ : 0 ≤ qq (Q i)
    simp at this; /-> this : 2 * i.β * qq (Q i) * (kk (μ i) i.j1 - kzi B i) ≤ kB B ⬝ᵥ kB B + (4 * RR B (μ i, Q i) + 20000 * kzi B i ^ 2) -/ linear_combination (norm := (field_simp; linarith only)) (this / i.β + l + 2 * qq (Q i) * g) / 4
  have cn := (h.and (lt.and ((lim_kzi B).eventually_le_const k0))).mono fun i h => And.intro (cn_kk h.1.1.em) (h.2.1.trans h.2.2)
  --> cn : ∀ᶠ (x : Ix) in ↑exists_ultra.choose, (Cn (kk (μ x)) ∧ ∑ j, kk (μ x) j ≤ x.β) ∧ kk (μ x) x.j1 ≤ k
  obtain ⟨x, -, lx⟩ := exists_lim (cn.mono fun i h => ⟨h.1.1.nn i.j1, h.2⟩)
  --> x : ℝ;  lx : Lim (fun i => kk (μ i) i.j1) x
  obtain ⟨q, q4, lq⟩ := exists_lim (h.mono fun i h => h.1.qq)
  --> q : ℝ;  q4 : q ∈ Set.Icc 0 4;  lq : Lim (fun i => qq (Q i)) q
  have qZ : mass Z < q := by
    have := le_of_tendsto (b := -ip B B - 4 * d) (((((lim_ip Z B).sub (lx.mul (lim_mass Z))).add (lq.mul (lx.sub (lim_kzi B)))).const_mul 2).sub ((lim_ip Z Z).add l0)) <|
      h.mono fun i h => by linear_combination (norm := (field_simp; linarith only)) RR_ge h.1 B0 (Z0 i) / i.β + 4 * h.2.le
    --> this : 2 * (ip Z B - x * mass Z + q * (x - kz B)) - (ip Z Z + (ip B B + 0 * kz B ^ 2)) ≤ -ip B B - 4 * d
    nlinarith only [this, Z1, ρd, le_of_tendsto_of_tendsto lx (lim_kzi B) lt]
  obtain ⟨t, t0, εv⟩ := ev_lt (ε + 67.5 * ·) v
  --> t : ℝ;  t0 : t > 0;  εv : ε + 67.5 * t < v
  obtain ⟨K, K0, K1, K2, tr⟩ := transfer k1 t0 (cn.mono fun i h => ⟨h.1.1, (h.1.1.top _).trans h.2, h.1.2⟩)
  --> K : Bath;  K0 : K ≥ 0;  K1 : mass K ≤ 1;  K2 : kz K ≤ k
  --> tr : ∀ (C : Bath), ip C C ≤ 100 → ∀ᶠ (i : Ix) in UU, kk (μ i) ⬝ᵥ kk (μ i) - 2 * kB C ⬝ᵥ kk (μ i) ≤ i.β * (ip K K - 2 * ip C K + 173 * t)
  obtain ⟨Γ, ν, su, ⟨C, b, hC, cb, gl⟩, R⟩ := R K K0 K1 K2 q ⟨qZ, q4.2⟩
  --> Γ : ℝ → ℝ → ℝ;  ν : ℝ;  su : Sup (c ^ 2 * q) 1 Γ
  --> R : (Λ.E fun m => Γ 0 m - ν * m ^ 2) + ((1 - c ^ 2) * kz B / 2 - ν) * q ≤ ε;  C : Bath;  b : ℝ → ℝ
  --> hC : ip C C ≤ 100;  cb : Continuous b
  --> gl : ∀ (m : ℝ), |m| < 1 → Gle (C - b m • 0) m ((fun m => Γ 1 m - ν * m ^ 2) m - mass 0 * ((1 + (b m + 0.5) ^ 2) / 4 - 0.25 * kz K) - ip K K / 4 + ip C K / 2)
  choose X hX using fun s => su.grad (I s)
  --> X : Λ.S → ℝ;  hX : ∀ (s : Λ.S), Lg (Γ 0) (X s) ≤ Γ 0 (Λ.m s) + X s * Λ.m s
  have cG := su.cont 1
  --> cG : Continuous (Γ 1)
  obtain ⟨i, ⟨s, -⟩, t9, t1, t2, t3, t4, t5, t6, t7⟩ := h.and (((lim_ip B B).eventually_le_const (lt_add_of_pos_right _ t0)).and <| (tr C hC).and <| (site_upper cb (by fun_prop) gl t0).and <|
    (core_upper su le_rfl t0 (lq.const_mul _)).and <| (H _ (sub_lt_self _ t0)).and <| (Λ.ok_sum (fun s => Γ 0 (Λ.m s) - ν * Λ.m s ^ 2) t0).and <|
    (ev_β t0 fun _ => 3).and <| (((((lim_kzi B).const_mul (1 - c ^ 2)).div_const 2).sub_const ν).mul lq).eventually_le_const (lt_add_of_pos_right _ t0)) |>.exists
  --> i : Ix;  s : (S i).fam.Supp (S i).st (μ i, Q i);  t9 : kB B ⬝ᵥ kB B / i.β ≤ ip B B + t
  --> t1 : kk (μ i) ⬝ᵥ kk (μ i) - 2 * kB C ⬝ᵥ kk (μ i) ≤ i.β * (ip K K - 2 * ip C K + 173 * t)
  --> t2 : (lse fun σ => lw i.dt σ + (kB C ⬝ᵥ pg σ - b (mn σ) * kB 0 ⬝ᵥ pg σ) / 2 - i.β * ((fun m => Γ 1 m - ν * m ^ 2) (mn σ) - mass 0 * ((1 + (b (mn σ) + 0.5) ^ 2) / 4 - 0.25 * kz K) - ip K K / 4 + ip C K / 2)) ≤ 3 * t * i.β
  --> t4 : ∀ᶠ (n : ℕ) in atTop, ∀ (a : Fin n → Λ.S) (P : Matrix (Fin n) (Fin n) ℝ), Λ.OK i a P → ↑n * i.β * (v - t + (1 - c ^ 2) * ip B B / 4) ≤ FF i B c (fun x => Λ.m (a x)) P
  --> t5 : ∀ (n : ℕ) (a : Fin n → Λ.S) (P : Matrix (Fin n) (Fin n) ℝ), Λ.OK i a P → ∑ j, (Γ 0 (Λ.m (a j)) - ν * Λ.m (a j) ^ 2) ≤ ↑n * (∑ s, Λ.p s * (Γ 0 (Λ.m s) - ν * Λ.m s ^ 2) + 2 * t)
  --> t6 : 3 ≤ t * i.β
  --> t7 : ((1 - c ^ 2) * kzi B i / 2 - ν) * qq (Q i) ≤ ((1 - c ^ 2) * kz B / 2 - ν) * q + t
  let y s := 2 * ν * Λ.m s + X s
  obtain ⟨n, t3, ok, t4, n0, t8⟩ := ((t3 s c (dt i) c0 c1 rfl (by simp [o, (I _).le]) (i.β * (ν - (1 - c ^ 2) * kzi B i / 2)) fun σ =>
    (kB C ⬝ᵥ pg σ - (1 - c ^ 2) * kB B ⬝ᵥ pg σ) / 2 + i.β * (ip K K / 4 - ip C K / 2)).and_eventually
    ((ok i).and ((S i).le (t4.and <| (eventually_gt_atTop 0).and (ev_lin one_pos ((2 * i.N + 1) * y ⬝ᵥ y / 4)))))).exists
  --> n : ℕ;  ok : Λ.OK i (a i n) (P i n)
  --> t4 : ∀ (a : Fin n → Λ.S) (P : Matrix (Fin n) (Fin n) ℝ), Λ.OK i a P → ↑n * i.β * (v - t + (1 - c ^ 2) * ip B B / 4) ≤ FF i B c (fun x => Λ.m (a x)) P
  --> n0 : 0 < n;  t8 : (2 * ↑i.N + 1) * y ⬝ᵥ y / 4 ≤ 1 * ↑n
  specialize t3 (X <| a i n ·)
  rw [← lse_equiv (Equiv.punitProd.{0, 0} _)] at t2
  --> t2 : (lse fun b_1 => lw i.dt ((Equiv.punitProd (Pth i.N)) b_1) + (kB C ⬝ᵥ pg ((Equiv.punitProd (Pth i.N)) b_1) - b (mn ((Equiv.punitProd (Pth i.N)) b_1)) * kB 0 ⬝ᵥ pg ((Equiv.punitProd (Pth i.N)) b_1)) / 2 - i.β * ((fun m => Γ 1 m - ν * m ^ 2) (mn ((Equiv.punitProd (Pth i.N)) b_1)) - mass 0 * ((1 + (b (mn ((Equiv.punitProd (Pth i.N)) b_1)) + 0.5) ^ 2) / 4 - 0.25 * kz K) - ip K K / 4 + ip C K / 2)) ≤ 3 * t * i.β
  replace t2 := (lse_pi _).trans_le (sum_le_sum fun (_ : Fin n) _ => t2)
  grw [(lse_le_add (c := 2 * n - i.β * ∑ j, (ν * Λ.m (a i n j) + X (a i n j)) * Λ.m (a i n j)) fun x => ?_).trans (add_le_add_left t2 _),
    sum_le_sum fun _ _ => hX _] at t3; swap
  --> lx : Lim (fun i => kk (μ i) i.j1) x✝;  x : Fin n → PUnit.{1} × Pth i.N  ⊢ (long)
  · have u := le_of_abs_le (w i n x); have v := ok.lin y (Λ.m <| a i n ·) x
    --> H : Λ.At B c v✝;  εv✝ : ε < v✝;  εv : ε + 67.5 * t < v✝
    --> t4✝ : ∀ᶠ (n : ℕ) in atTop, ∀ (a : Fin n → Λ.S) (P : Matrix (Fin n) (Fin n) ℝ), Λ.OK i a P → ↑n * i.β * (v✝ - t + (1 - c ^ 2) * ip B B / 4) ≤ FF i B c (fun x => Λ.m (a x)) P
    --> t4 : ∀ (a : Fin n → Λ.S) (P : Matrix (Fin n) (Fin n) ℝ), Λ.OK i a P → ↑n * i.β * (v✝ - t + (1 - c ^ 2) * ip B B / 4) ≤ FF i B c (fun x => Λ.m (a x)) P
    --> u : (S i).w n x - (∑ j, lw i.dt (x j).2 + WW B c (fun x => Λ.m (a i n x)) (P i n) x) ≤ ↑n
    --> v : 0 ≤ pen (P i n) (fun x => Λ.m (a i n x)) x + i.β * ∑ j, y (a i n j) * (mn (x j).2 - Λ.m (a i n j)) + (2 * ↑i.N + 1) * y ⬝ᵥ y / 4
    --> ⊢ (long)
    slin [o, WW, bth, Equiv.punitProd_apply, show kB (i := i) 0 = 0 from rfl, show mass 0 = 0 from rfl, zero_dotProduct, y] at u v ⊢
    --> u : (S i).w n x - (∑ j, lw i.dt (x j).2 + ((1 - c ^ 2) * (i.β * kzi B i * -1 * -1 * 2⁻¹ * ∑ j, Λ.m (a i n j) * Λ.m (a i n j) + (i.β * kzi B i * -1 * 2⁻¹ * ∑ j, Λ.m (a i n j) * mn (x j).2 + (i.β * kzi B i * -1 * 2⁻¹ * ∑ j, Λ.m (a i n j) * mn (x j).2 + (i.β * kzi B i * 2⁻¹ * ∑ j, mn (x j).2 * mn (x j).2 + 2⁻¹ * ∑ j, kB B ⬝ᵥ pg (x j).2)))) - pen (P i n) (fun x => Λ.m (a i n x)) x)) ≤ ↑n
    --> v : 0 ≤ … + i.β * (-1 * ∑ x, X (a i n x) * Λ.m (a i n x) + (∑ x_1, X (a i n x_1) * mn (x x_1).2 + (2 * ν * -1 * ∑ x, Λ.m (a i n x) * Λ.m (a i n x) + 2 * ν * ∑ x_1, Λ.m (a i n x_1) * mn (x x_1).2))) + ((2 * ↑i.N + 1) * (fun s => 2 * ν * Λ.m s + X s) ⬝ᵥ fun s => 2 * ν * Λ.m s + X s) / 4
    --> ⊢ (long)
    linear_combination u + v + t8
  --> t3 : FE ((S i).w n) ((S i).fam.x n) ≤ ∑ i_1, 3 * t * i.β + (2 * ↑n - i.β * ∑ j, (ν * Λ.m (a i n j) + X (a i n j)) * Λ.m (a i n j)) + i.β * ∑ i_1, (Γ 0 (Λ.m (a i n i_1)) + X (a i n i_1) * Λ.m (a i n i_1)) + ↑n * (c ^ 2 / 4 * kk (μ i) ⬝ᵥ kk (μ i) - ∑ s, μ i s * ((kB C ⬝ᵥ pg s.2 - (1 - c ^ 2) * kB B ⬝ᵥ pg s.2) / 2 + i.β * (ip K K / 4 - ip C K / 2)) - i.β * (ν - (1 - c ^ 2) * kzi B i / 2) * qq (Q i) + 15 * t * i.β)
  have h1 : FF i B c (Λ.m <| a i n ·) (P i n) ≤ FE ((S i).w n) _ + n := FE_le_add fun x => by linarith only [(abs_le.1 (w i n x)).1]
  --> h1 : FF i B c (fun x => Λ.m (a i n x)) (P i n) ≤ FE ((S i).w n) (xf (c * i.dt) fun x => Λ.m (a i n x)) + ↑n
  have h2 := dot_self_nn (kk (μ i) - kB B)
  --> h2 : 0 ≤ (kk (μ i) - kB B) ⬝ᵥ (kk (μ i) - kB B)
  have _ : 0 ≤ 1 - c ^ 2 := by nlinarith only [c0, c1]
  specialize t5 n _ _ ok
  --> t5 : ∑ j, (Γ 0 (Λ.m (a i n j)) - ν * Λ.m (a i n j) ^ 2) ≤ ↑n * (∑ s, Λ.p s * (Γ 0 (Λ.m s) - ν * Λ.m s ^ 2) + 2 * t)
  simp only [sub_dotProduct, dotProduct_sub, dotProduct_comm (kk _) (kB _), dot_kk (kB _)] at h2 t1
  --> h2 : 0 ≤ kk (μ i) ⬝ᵥ kk (μ i) - ∑ s, μ i s * kB B ⬝ᵥ pg s.2 - (∑ s, μ i s * kB B ⬝ᵥ pg s.2 - kB B ⬝ᵥ kB B)
  --> t1 : kk (μ i) ⬝ᵥ kk (μ i) - 2 * ∑ s, μ i s * kB C ⬝ᵥ pg s.2 ≤ i.β * (ip K K - 2 * ip C K + 173 * t)
  slin [Sys.fam, o, dt, s.em.isPr.one, E] at t3 t5 R
  --> t5 : -1 * ν * ∑ j, Λ.m (a i n j) * Λ.m (a i n j) + ∑ j, Γ 0 (Λ.m (a i n j)) ≤ ↑n * (-1 * ν * ∑ s, Λ.m s * Λ.m s * Λ.p s + ∑ s, Γ 0 (Λ.m s) * Λ.p s + 2 * t)
  --> R : -1 * ν * ∑ x, Λ.m x * Λ.m x * Λ.p x + ∑ x, Γ 0 (Λ.m x) * Λ.p x + ((1 - c ^ 2) * kz B / 2 - ν) * q ≤ ε
  refine (pos! : 0 < n * i.β * t).not_ge ?_
  --> ⊢ ↑n * i.β * t ≤ 0
  linear_combination t4 _ _ ok + h1 + t3 + i.β * t5 + (n : ℝ) * (t1 / 4 + t6 + (1 - c ^ 2) / 4 * (h2 + (div_le_iff₀ i.β_pos).1 t9) +
    i.β * (t7 + R + εv.le + t / 4 * sq_nonneg c))

lemma At.step {C : ℝ} (hC : ∀ (i : Ix) (σ : Pth i.N) o, |o| ≤ 1 → |bth B o σ| ≤ i.β * C) (H : Λ.At B c v) (I : Λ.In) (B0 : 0 ≤ B) (c0 : 0 ≤ c) (c1 : c ≤ 1)
    (R : Λ.Rate B (c ^ 2) ε ρ) (εv : ε < v) (ρ0 : 0 ≤ ρ) (d0 : 0 ≤ d) : Λ.At B (c + d) (v - 2 * c * d * ρ - d ^ 2 * (C - ip B B / 4)) := fun u l => by
  --> ⊢ ∀ᶠ (i : Ix) in UU, ∀ᶠ (n : ℕ) in atTop, ∀ (a : Fin n → Λ.S) (P : Matrix (Fin n) (Fin n) ℝ), Λ.OK i a P → ↑n * i.β * (u + (1 - (c + d) ^ 2) * ip B B / 4) ≤ FF i B (c + d) (fun x => Λ.m (a x)) P
  obtain ⟨t, t0, l⟩ := ev_lt (fun t => u + t * (2 * c * d + 2)) (v - 2 * c * d * ρ - d ^ 2 * (C - ip B B / 4))
  --> t : ℝ;  t0 : t > 0;  l : u + t * (2 * c * d + 2) < v - 2 * c * d * ρ - d ^ 2 * (C - ip B B / 4)
  let T i n (a : Fin n → _) P := Λ.OK i a P → n * i.β * (u + (1 - (c + d) ^ 2) * ip B B / 4) ≤ FF i B (c + d) (Λ.m <| a ·) P
  have this i n (h : ¬∀ a P, T i n a P) : ∃ a P, ¬T i n a P := by simpa using h
  choose! a P bad using this
  --> a : Ix → (n : ℕ) → Fin n → Λ.S;  P : Ix → (n : ℕ) → Matrix (Fin n) (Fin n) ℝ
  --> bad : ∀ (i : Ix) (n : ℕ), (¬∀ (a : Fin n → Λ.S) (P : Matrix (Fin n) (Fin n) ℝ), T i n a P) → ¬T i n (a i n) (P i n)
  choose S w hw o dt f e using fun i => exists_sys (i := i) (fun n => WW B c (Λ.m <| a i n ·) (P i n)) _ (fun n j => (I (a i n j)).le)
    (pos! : 0 ≤ c * i.dt) (inf_le_left (b := 𝓟 {n | ¬∀ a P, T i n a P}))
    (fun n u x => by simp [WW, bth_shf]; exact sum_shift (fun t => qd (P i n) fun j => sv (x j).2 t - Λ.m (a i n j)) u) fun n => by
      --> i : Ix;  n : ℕ  ⊢ RP1 (((RT i.N).lab Unit).pi n) (WW B c (fun x => Λ.m (a i n x)) (P i n))
      have p : (hank (kt B i)).PosSemidef := by
        convert posSemidef_sum B.support fun e _ => (psd_ek (N := i.N) (pos! : 0 ≤ (1 + exp e * i.dt)⁻¹)).smul (div_nonneg (B0 e) (rM_lt e i).le)
        --> ⊢ hank (kt B i) = ∑ i_1 ∈ B.support, (B i_1 / (1 - rM i_1 i)) • hank (ek (1 + rexp i_1 * i.dt)⁻¹)
        ext; simp [hank, kt, bi_eq, Matrix.sum_apply]; /-> i✝ j✝ : Fin (i.N + 1)  ⊢ ∑ e ∈ B.support, B e * (ek (1 + rexp e * i.dt)⁻¹ (tm i✝ + tm j✝) / (1 - rM e i)) = ∑ c ∈ B.support, B c / (1 - rM c i) * ek (1 + rexp c * i.dt)⁻¹ (tm i✝ + tm j✝) -/ sswap
      refine (((RP3.sum univ fun j => ((tri_loc fun _ x => x j - Λ.m (a i n j)).qf (by simp [kt, ek_neg]) p).smul (sq_nonneg i.dt)).smul
        (t := (1 - c ^ 2) / 2) (by nlinarith only [c0, c1])).add (tri_loc fun _ x => -qd (P i n) fun j => x j - Λ.m (a i n j)).sum).of fun x => ?_
      --> x : Fin n → Unit × Pth i.N
      --> ⊢ WW B c (fun x => Λ.m (a i n x)) (P i n) x = ((1 - c ^ 2) / 2 * ∑ k, i.dt ^ 2 * qf (kt B i) fun t => (fun j => sv (x j).2 t) k - Λ.m (a i n k)) + ∑ t, -qd (P i n) fun j => (fun j => sv (x j).2 t) j - Λ.m (a i n j)
      simp only [qf_kt, WW, bth, pen]; /-> ⊢ ((1 - c ^ 2) * ∑ j, (kB B ⬝ᵥ pg (x j).2 + i.β * kzi B i * (mn (x j).2 - Λ.m (a i n j)) ^ 2) / 2 - ∑ x_1, qd (P i n) fun j => sv (x j).2 x_1 - Λ.m (a i n j)) = (1 - c ^ 2) / 2 * ∑ x_1, (kB B ⬝ᵥ pg (x x_1).2 + i.β * kzi B i * (mn (x x_1).2 - Λ.m (a i n x_1)) ^ 2) + ∑ x_1, -qd (P i n) fun j => sv (x j).2 x_1 - Λ.m (a i n j) -/ sring
  --> S : (i : Ix) → Sys Unit i.N;  w : (i : Ix) → Pth i.N → ℝ
  --> hw : ∀ (i : Ix) (σ : Pth i.N), |w i σ - lw i.dt σ| ≤ 1
  --> o : ∀ (i : Ix), (S i).o = fun n j => Λ.m (a i n j);  dt : ∀ (i : Ix), (S i).dt = c * i.dt
  --> f : ∀ (i : Ix), (S i).F = atTop ⊓ 𝓟 {n | ¬∀ (a : Fin n → Λ.S) (P : Matrix (Fin n) (Fin n) ℝ), T i n a P}
  --> e : ∀ (i : Ix), (S i).w = fun n a_1 => ∑ j, w i (a_1 j).2 + WW B c (fun x => Λ.m (a i n x)) (P i n) a_1
  have w i n x : |(S i).w n x - (∑ j, lw i.dt (x j).2 + WW B c (Λ.m <| a i n ·) (P i n) x)| ≤ n := by
    simpa [e] using abs_sum_le fun j => hw i (x j).2
  replace bad i := (eventually_principal.2 fun n h => _root_.not_imp.1 (bad i n h)).filter_mono ((f i).trans_le inf_le_right)
  --> bad : ∀ (i : Ix), ∀ᶠ (x : ℕ) in (S i).F, Λ.OK i (a i x) (P i x) ∧ ¬↑x * i.β * (u + (1 - (c + d) ^ 2) * ip B B / 4) ≤ FF i B (c + d) (fun x_1 => Λ.m (a i x x_1)) (P i x)
  filter_upwards [H (v - t) pos!, ev_β t0 fun _ => 2 + 2 * d, eventually_imp_distrib_left.2 fun c0 =>
    H.rate I B0 c0 c1 R εv ρ0 (lt_add_of_pos_right _ t0) o dt w fun i => (bad i).mono fun _ h => h.1] with i H b r
  --> i : Ix
  --> H : ∀ᶠ (n : ℕ) in atTop, ∀ (a : Fin n → Λ.S) (P : Matrix (Fin n) (Fin n) ℝ), Λ.OK i a P → ↑n * i.β * (v - t + (1 - c ^ 2) * ip B B / 4) ≤ FF i B c (fun x => Λ.m (a x)) P
  --> b : 2 + 2 * d ≤ t * i.β
  --> r : 0 < c → ∀ (p : (Unit × Pth i.N → ℝ) × (Tm i.N → Tm i.N → ℝ)), (S i).fam.Supp (S i).st p → -ip B B / 4 - (ρ + t) ≤ RR B p / i.β
  by_contra h; rw [not_eventually, frequently_iff_neBot, ← f] at h
  --> h : (S i).F.NeBot  ⊢ False
  obtain ⟨n, ⟨ok, bad⟩, H, k⟩ := ((bad i).and ((H.filter_mono (S i).le).and ((S i).tangent (r := (-ip B B / 4 - (ρ + t)) * i.β) (dt i) c0 d0 (hC i) fun p s =>
    c0.eq_or_lt.elim (by simp [← ·]) fun c0 => by grw [r c0 p s, div_mul_cancel₀ _ pos!]))).exists
  --> n : ℕ;  ok : Λ.OK i (a i n) (P i n)
  --> bad : ¬↑n * i.β * (u + (1 - (c + d) ^ 2) * ip B B / 4) ≤ FF i B (c + d) (fun x => Λ.m (a i n x)) (P i n)
  --> H : ∀ (a : Fin n → Λ.S) (P : Matrix (Fin n) (Fin n) ℝ), Λ.OK i a P → ↑n * i.β * (v - t + (1 - c ^ 2) * ip B B / 4) ≤ FF i B c (fun x => Λ.m (a x)) P
  --> k : FE ((S i).w n) ((S i).fam.x n) + ↑n * (2 * d * (c * ((-ip B B / 4 - (ρ + t)) * i.β) - 1) - d ^ 2 * (i.β * C)) ≤ FE (fun a => (S i).w n a - (2 * c * d + d ^ 2) * ∑ j, bth B ((S i).o n j) (a j).2) (xf ((c + d) * i.dt) ((S i).o n))
  simp only [abs_le] at w; simp only [Sys.fam, o, dt] at k
  --> w : ∀ (i : Ix) (n : ℕ) (x : Fin n → Unit × Pth i.N), -↑n ≤ … ∧ (S i).w n x - (∑ j, lw i.dt (x j).2 + WW B c (fun x => Λ.m (a i n x)) (P i n) x) ≤ ↑n
  --> k : FE ((S i).w n) (xf (c * i.dt) fun j => Λ.m (a i n j)) + … ≤ FE (fun a_1 => (S i).w n a_1 - (2 * c * d + d ^ 2) * ∑ x, bth B (Λ.m (a i n x)) (a_1 x).2) (xf ((c + d) * i.dt) fun j => Λ.m (a i n j))
  have h1 : FF i B c (Λ.m <| a i n ·) (P i n) ≤ FE ((S i).w n) _ + n := FE_le_add fun x => by linarith [w i n x]
  --> h1 : FF i B c (fun x => Λ.m (a i n x)) (P i n) ≤ FE ((S i).w n) (xf (c * i.dt) fun x => Λ.m (a i n x)) + ↑n
  have h2 : _ ≤ FF i B (c + d) (Λ.m <| a i n ·) (P i n) + n := k.trans <| FE_le_add fun x => by unfold WW at w ⊢; linarith [w i n x]
  --> h2 : FE ((S i).w n) (xf (c * i.dt) fun j => Λ.m (a i n j)) + ↑n * (2 * d * (c * ((-ip B B / 4 - (ρ + t)) * i.β) - 1) - d ^ 2 * (i.β * C)) ≤ FF i B (c + d) (fun x => Λ.m (a i n x)) (P i n) + ↑n
  exact bad (by linear_combination H _ _ ok + h1 + h2 + (n : ℝ) * (b + i.β * l.le))

lemma At.seg {u : ℝ} (H : Λ.At B c v) (I : Λ.In) (B0 : 0 ≤ B) (c0 : 0 ≤ c) (cd : c ≤ d) (d1 : d ≤ 1) (R : ∀ t ∈ Set.Icc (c ^ 2) (d ^ 2), Λ.Rate B t u ρ)
    (ρ0 : 0 ≤ ρ) (l : u < v - (d ^ 2 - c ^ 2) * ρ) : Λ.At B d u := by
  obtain ⟨C, -, hC⟩ := abs_bth B
  --> C : ℝ;  hC : ∀ (i : Ix) (σ : Pth i.N) (o : ℝ), |o| ≤ 1 → |bth B o σ| ≤ i.β * C
  obtain ⟨d, d0, rfl⟩ := exists_nonneg_add_of_le cd
  --> d0 : 0 ≤ d;  cd : c ≤ c + d;  d1 : c + d ≤ 1;  R : ∀ t ∈ Set.Icc (c ^ 2) ((c + d) ^ 2), Λ.Rate B t u ρ
  --> l : u < v - ((c + d) ^ 2 - c ^ 2) * ρ  ⊢ Λ.At B (c + d) u
  obtain ⟨h, h0, K, e, l⟩ := ev_steps <| (Continuous.tendsto' (f := (u + · * d ^ 2 * |C - ip B B / 4|)) (by fun_prop) 0 u (by simp)).eventually_lt_const l
  --> h : ℝ;  h0 : h > 0;  K : ℕ;  e : ↑K * h = 1
  --> l : u + h * d ^ 2 * |C - ip B B / 4| < v - ((c + d) ^ 2 - c ^ 2) * ρ
  have a (k : ℕ) (p : k * h ≤ 1) : u < v - ((c + k * h * d) ^ 2 - c ^ 2) * ρ - k * h * h * d ^ 2 * |C - ip B B / 4| := by grw [p, p]; /-> ⊢ u < v - ((c + 1 * d) ^ 2 - c ^ 2) * ρ - 1 * h * d ^ 2 * |C - ip B B / 4| -/ linarith
  suffices ∀ k : ℕ, k * h ≤ 1 → Λ.At B (c + k * h * d) (v - ((c + k * h * d) ^ 2 - c ^ 2) * ρ - k * h * h * d ^ 2 * |C - ip B B / 4|) from
    fun x p => by simpa [e] using this K e.le x (p.trans (a K e.le))
  intro k p
  --> k : ℕ;  p : ↑k * h ≤ 1
  induction k with
  --> p : ↑0 * h ≤ 1
  --> ⊢ Λ.At B (c + ↑0 * h * d) (v - ((c + ↑0 * h * d) ^ 2 - c ^ 2) * ρ - ↑0 * h * h * d ^ 2 * |C - ip B B / 4|)
  | zero => simpa
  | succ k ih =>
    --> ih : ↑k * h ≤ 1 → Λ.At B (c + ↑k * h * d) (v - ((c + ↑k * h * d) ^ 2 - c ^ 2) * ρ - ↑k * h * h * d ^ 2 * |C - ip B B / 4|)
    --> p : ↑(k + 1) * h ≤ 1
    --> ⊢ Λ.At B (c + ↑(k + 1) * h * d) (v - ((c + ↑(k + 1) * h * d) ^ 2 - c ^ 2) * ρ - ↑(k + 1) * h * h * d ^ 2 * |C - ip B B / 4|)
    push_cast at p ⊢
    --> p : (↑k + 1) * h ≤ 1
    --> ⊢ Λ.At B (c + (↑k + 1) * h * d) (v - ((c + (↑k + 1) * h * d) ^ 2 - c ^ 2) * ρ - (↑k + 1) * h * h * d ^ 2 * |C - ip B B / 4|)
    have q : k * h ≤ 1 := pos!
    intro x p; rw [add_one_mul, add_mul, ← add_assoc]
    --> x : ℝ
    --> p : x < v - ((c + (↑k + 1) * h * d) ^ 2 - c ^ 2) * ρ - (↑k + 1) * h * h * d ^ 2 * |C - ip B B / 4|
    --> ⊢ ∀ᶠ (i : Ix) in UU, ∀ᶠ (n : ℕ) in atTop, ∀ (a : Fin n → Λ.S) (P : Matrix (Fin n) (Fin n) ℝ), Λ.OK i a P → ↑n * i.β * (x + (1 - (c + ↑k * h * d + h * d) ^ 2) * ip B B / 4) ≤ FF i B (c + ↑k * h * d + h * d) (fun x => Λ.m (a x)) P
    refine (ih q).step hC I B0 pos! (by grw [q]; pos) (R _ ⟨by gcongr; simp; pos, by grw [q, one_mul]⟩) (a k q) ρ0 pos! x ?_
    --> ⊢ x < v - ((c + ↑k * h * d) ^ 2 - c ^ 2) * ρ - ↑k * h * h * d ^ 2 * |C - ip B B / 4| - 2 * (c + ↑k * h * d) * (h * d) * ρ - (h * d) ^ 2 * (C - ip B B / 4)
    linear_combination p + (h * d) ^ 2 * (ρ0 + le_abs_self (C - ip B B / 4))
end Law

end QSK
end
end

section -- Q.Amp

set_option autoImplicit false set_option maxHeartbeats 300000
noncomputable section
namespace QSK
open MeasureTheory ProbabilityTheory Real Finset Filter Matrix Topology
/-! Incremental message passing, by repeated Gaussian comparison. -/

namespace Law
variable {Λ Ξ : Law} {u G W : ℝ → ℝ} {κ v ε m θ x k : ℝ} {n : ℕ} {i : Ix}

/-- A standardised, finite-valued function of a Gaussian, with correlation `κ`. -/
structure Noise (Ξ : Law) (κ : ℝ) : Prop where
  e1 : ∑ s, Ξ.p s * Ξ.m s = 0
  e2 : ∑ s, Ξ.p s * Ξ.m s ^ 2 = 1
  ex : ∃ ψ : ℝ → Ξ.S, ∀ n, (∀ j : Fin n, ∫ z, z j * Ξ.m (ψ (z j)) ∂gm _ = κ) ∧
    ∀ F : (Fin n → _) → ℝ, HasInt (gm _) (fun z => F fun j => ψ (z j)) (∑ b, (∏ j, Ξ.p (b j)) * F b)

lemma exists_noise (h : x < 1) : ∃ Ξ, ∃ κ > x, Noise Ξ κ := by
  let f := SimpleFunc.approxOn (id : ℝ → ℝ) measurable_id .univ 0 trivial
  have b k z : ‖f k z‖ ≤ 2 * |z| := (SimpleFunc.norm_approxOn_zero_le ..).trans (two_mul _).ge
  have lf k : Lin (f k) := ⟨(f k).measurable, 2, pos!, fun z => (b k z).trans (by simp)⟩
  have l (a c : ℕ) := tendsto_integral_of_dominated_convergence (μ := g1) (F := fun k z => z ^ a * f k z ^ c) (fun z => |z| ^ a * (2 * |z|) ^ c)
    (by fun_prop) (by tame) (fun k => .of_forall fun z => by grw [← b k z]; /-> a c k : ℕ;  z : ℝ  ⊢ ‖z ^ a * (f k) z ^ c‖ ≤ |z| ^ a * ‖(f k) z‖ ^ c -/ simp)
    (.of_forall fun z => ((SimpleFunc.tendsto_approxOn _ _ (by simp)).pow _).const_mul _)
  --> l : ∀ (a c : ℕ), Tendsto (fun n => ∫ (a_1 : ℝ), a_1 ^ a * (f n) a_1 ^ c ∂g1) atTop (𝓝 (∫ (a_1 : ℝ), a_1 ^ a * id a_1 ^ c ∂g1))
  have l1 := l 1 1; have l2 := (l 0 2).sub ((l 0 1).pow 2)
  --> l1 : Tendsto (fun n => ∫ (a : ℝ), a ^ 1 * (f n) a ^ 1 ∂g1) atTop (𝓝 (∫ (a : ℝ), a ^ 1 * id a ^ 1 ∂g1))
  --> l2 : Tendsto (fun x => ∫ (a : ℝ), a ^ 0 * (f x) a ^ 2 ∂g1 - (∫ (a : ℝ), a ^ 0 * (f x) a ^ 1 ∂g1) ^ 2) atTop (𝓝 (∫ (a : ℝ), a ^ 0 * id a ^ 2 ∂g1 - (∫ (a : ℝ), a ^ 0 * id a ^ 1 ∂g1) ^ 2))
  simp [g1_sq, g1_mul] at l1 l2
  --> l1 : Tendsto (fun n => ∫ (a : ℝ), a * (f n) a ∂g1) atTop (𝓝 1)
  --> l2 : Tendsto (fun x => ∫ (a : ℝ), (f x) a ^ 2 ∂g1 - (∫ (a : ℝ), (f x) a ∂g1) ^ 2) atTop (𝓝 1)
  obtain ⟨k, p, q⟩ := ((l2.eventually_const_lt one_pos).and ((l1.div l2.sqrt (by simp)).eventually_const_lt (u := x) (by simpa))).exists
  --> k : ℕ;  p : 0 < ∫ (a : ℝ), (f k) a ^ 2 ∂g1 - (∫ (a : ℝ), (f k) a ∂g1) ^ 2
  --> q : x < ((fun n => ∫ (a : ℝ), a * (f n) a ∂g1) / fun x => √(∫ (a : ℝ), (f x) a ^ 2 ∂g1 - (∫ (a : ℝ), (f x) a ∂g1) ^ 2)) k
  specialize lf k; simp only [Pi.div_apply] at q; generalize f k = g at lf p q
  --> g : SimpleFunc ℝ ℝ;  lf : Lin ⇑g;  p : 0 < ∫ (a : ℝ), g a ^ 2 ∂g1 - (∫ (a : ℝ), g a ∂g1) ^ 2
  --> q : x < (∫ (a : ℝ), a * g a ∂g1) / √(∫ (a : ℝ), g a ^ 2 ∂g1 - (∫ (a : ℝ), g a ∂g1) ^ 2)
  let ψ z : g.range := ⟨g z, by simp⟩
  have mψ : Measurable ψ := g.measurable.subtype_mk
  have _ := Measure.isProbabilityMeasure_map (μ := g1) mψ.aemeasurable
  --> x✝ : IsProbabilityMeasure (Measure.map ψ g1)
  have _ := Nonempty.intro (ψ 0)
  --> x✝ : Nonempty ↥g.range
  have e (F : _ → ℝ) : ∑ s, (g1.map ψ).real {s} * F s = ∫ z, F (ψ z) ∂g1 := by rw [int_mp ⟨mψ, rfl⟩ _ .of_discrete, integral_fintype .of_finite]; /-> ⊢ ∑ s, (Measure.map ψ g1).real {s} * F s = ∑ x, (Measure.map ψ g1).real {x} • F x -/ rfl
  have sq := sq_sqrt p.le; replace p := sqrt_pos.2 p; generalize √_ = s at p q sq
  --> s : ℝ;  p : 0 < s;  q : x < (∫ (a : ℝ), a * g a ∂g1) / s
  --> sq : s ^ 2 = ∫ (a : ℝ), g a ^ 2 ∂g1 - (∫ (a : ℝ), g a ∂g1) ^ 2
  refine ⟨⟨g.range, fun s => (g1.map ψ).real {s}, 0, fun x => (x - ∫ z, g z ∂g1) / s, by simp, by simpa using e 1⟩, _, q, ?_, ?_, ψ, fun n => ⟨fun j => ?_, fun F => ?_⟩⟩
  · simp only [e, ψ]; /-> ⊢ ∫ (z : ℝ), (g z - ∫ (z : ℝ), g z ∂g1) / s ∂g1 = 0 -/ ering
  · simp only [e, ψ]; elin at sq ⊢; field_simp at sq ⊢; /-> ⊢ (∫ (a : ℝ), g a ∂g1) ^ 2 + (-(∫ (a : ℝ), g a ∂g1) ^ 2 + (-(∫ (a : ℝ), g a ∂g1) ^ 2 + ∫ (a : ℝ), g a ^ 2 ∂g1)) = s ^ 2 -/ linarith
  --> n : ℕ;  j : Fin n
  --> ⊢ ∫ (z : Fin n → ℝ), z j * { S := ↥g.range, fS := Finset.Subtype.fintype g.range, dS := fun a b => a.instDecidableEq b, nS := x✝, p := fun s => (Measure.map ψ g1).real {s}, l := 0, m := fun x => (↑x - ∫ (z : ℝ), g z ∂g1) / s, pr := ⋯ }.m (ψ (z j)) ∂gm (Fin n) = (∫ (a : ℝ), a * g a ∂g1) / s
  · rw [int_mp (measurePreserving_eval (fun _ => g1) j) (fun z => z * ((g z - ∫ z, g z ∂g1) / s)) (by fun_prop)]; elin [g1_id]; /-> ⊢ (-1 * ∫ (z : ℝ), g z ∂g1) * s⁻¹ * 0 + s⁻¹ * ∫ (a : ℝ), a * g a ∂g1 = (∫ (a : ℝ), a * g a ∂g1) / s -/ ring
  --> n : ℕ
  --> F : (Fin n → { S := ↥g.range, fS := Finset.Subtype.fintype g.range, dS := fun a b => a.instDecidableEq b, nS := x✝, p := fun s => (Measure.map ψ g1).real {s}, l := 0, m := fun x => (↑x - ∫ (z : ℝ), g z ∂g1) / s, pr := ⋯ }.S) → ℝ
  --> ⊢ HasInt (gm (Fin n)) (fun z => F fun j => ψ (z j)) (∑ b, (∏ j, { S := ↥g.range, fS := Finset.Subtype.fintype g.range, dS := fun a b => a.instDecidableEq b, nS := x✝, p := fun s => (Measure.map ψ g1).real {s}, l := 0, m := fun x => (↑x - ∫ (z : ℝ), g z ∂g1) / s, pr := ⋯ }.p (b j)) * F b)
  refine ⟨(lin_finite F (by fun_prop)).tame, ?_⟩
  --> ⊢ ∫ (x : Fin n → ℝ), (fun z => F fun j => ψ (z j)) x ∂gm (Fin n) = ∑ b, …
  rw [int_mp (measurePreserving_pi _ (fun _ => g1.map ψ) fun _ => ⟨mψ, rfl⟩) F .of_discrete, integral_fintype .of_finite]; /-> ⊢ ∑ x, (Measure.pi fun x => Measure.map ψ g1).real {x} • F x = … -/ simp [Measure.real]

lemma recentre (w : (Fin n → Unit × Pth i.N) → ℝ) {o d : Fin n → ℝ} (n0 : 0 < n) (o1 : ∀ j, |o j| ≤ 1) (d1 : ∀ j, |d j| ≤ 2) (e : 0 < ε) :
    ∫ z, FE (fun a => w a + ∑ t, (i.dt * √(d ⬝ᵥ d / n) * z ⬝ᵥ (fun j => sv (a j).2 t - o j) - ε * (d ⬝ᵥ fun j => sv (a j).2 t - o j) ^ 2 -
      (3 * (2 * i.N + 1)) ^ 2 / ε)) (xf i.dt o) ∂gm _ ≤ FE w (xf i.dt (o - d)) := by
  obtain ⟨s, hs⟩ : ∃ s : _ → _ → _ → ℝ, ∀ (a : Fin n → Unit × Pth i.N) t j, sv (a j).2 t - o j = s a t j := ⟨_, fun _ _ _ => rfl⟩
  --> s : (Fin n → Unit × Pth i.N) → Tm i.N → Fin n → ℝ
  --> hs : ∀ (a : Fin n → Unit × Pth i.N) (t : Tm i.N) (j : Fin n), sv (a j).2 t - o j = s a t j
  have s1 a t j : |s a t j| ≤ 2 := by grw [← hs, abs_sub, o1]; /-> ⊢ |sv (a j).2 t| + 1 ≤ 2 -/ norm_num
  have bd {u v : Fin n → ℝ} (p : ∀ j, |u j| ≤ 2) (q : ∀ j, |v j| ≤ 2) : |u ⬝ᵥ v| ≤ n * (2 * 2) :=
    (abs_sum_le (c := 2 * 2) fun j => by grw [abs_mul, p, q]).trans (by simp)
  let E a t := ε * (d ⬝ᵥ s a t) ^ 2 + (3 * (2 * i.N + 1)) ^ 2 / ε
  let y a := Sum.elim ((i.dt * √(d ⬝ᵥ d / n)) • ∑ t, s a t) (xf i.dt o a)
  refine le_of_eq_of_le ?_ (FE_le (w := fun a => w a - ∑ t, E a t) (y := y) ?_)
  --> ⊢ … = FE (fun a => w a - ∑ t, E a t) y
  · rw [FE_sum]; congr! 4 with z a; simp [hs, E, sum_add_distrib, dotProduct_comm _ z, dotProduct_sum, ← mul_sum]; /-> z : Fin n → ℝ;  a : Fin n → Unit × Pth i.N  ⊢ w a + ((i.dt * (√(d ⬝ᵥ d) / √↑n) * ∑ i, z ⬝ᵥ fun j => s a i j) - ε * ∑ i, (d ⬝ᵥ fun j => s a i j) ^ 2 - (2 * ↑i.N + 1) * ((3 * (2 * ↑i.N + 1)) ^ 2 / ε)) = w a - (ε * ∑ i, (d ⬝ᵥ s a i) ^ 2 + (2 * ↑i.N + 1) * ((3 * (2 * ↑i.N + 1)) ^ 2 / ε)) + i.dt * (√(d ⬝ᵥ d) / √↑n) * ∑ i, z ⬝ᵥ s a i -/ ring
  --> ⊢ ∀ (a b : Fin n → Unit × Pth i.N), y a ⬝ᵥ y a + y b ⬝ᵥ y b - 2 * y a ⬝ᵥ y b - (xf i.dt (o - d) a ⬝ᵥ xf i.dt (o - d) a + xf i.dt (o - d) b ⬝ᵥ xf i.dt (o - d) b - 2 * xf i.dt (o - d) a ⬝ᵥ xf i.dt (o - d) b) ≤ 2 * (w a - (w a - ∑ t, E a t) + (w b - (w b - ∑ t, E b t)))
  suffices ∀ a b, |xf i.dt (o - d) a ⬝ᵥ xf i.dt (o - d) b - y a ⬝ᵥ y b - (i.β * d ⬝ᵥ d) ^ 2 / (2 * n)| ≤ (∑ t, E a t + ∑ t, E b t) / 2 from
    fun a b => by linarith only [abs_le.1 (this a a), abs_le.1 (this a b), abs_le.1 (this b b)]
  intro a b
  --> a b : Fin n → Unit × Pth i.N
  calc _ = |∑ t, ∑ u, i.dt ^ 2 / (2 * n) * ((d ⬝ᵥ s a t + d ⬝ᵥ s b u) * (2 * (s a t ⬝ᵥ s b u + d ⬝ᵥ d) + d ⬝ᵥ s a t + d ⬝ᵥ s b u))| := by
        have f t u : ∑ j, (s a t j + d j) * (s b u j + d j) = s a t ⬝ᵥ s b u + d ⬝ᵥ d + d ⬝ᵥ s a t + d ⬝ᵥ s b u := by sring
        simp only [y, sumElim_dotProduct_sumElim, xf_dot, Qm, Pi.sub_apply, ← sub_add, hs, f, smul_dotProduct, dotProduct_smul, sum_dotProduct]
        --> ⊢ |↑n * i.dt ^ 2 / 2 * ∑ x, ∑ x_1, ((s a x ⬝ᵥ s b x_1 + d ⬝ᵥ d + d ⬝ᵥ s a x + d ⬝ᵥ s b x_1) / ↑n) ^ 2 - ((i.dt * √(d ⬝ᵥ d / ↑n)) • (i.dt * √(d ⬝ᵥ d / ↑n)) • ∑ i_1, s a i_1 ⬝ᵥ ∑ t, s b t + ↑n * i.dt ^ 2 / 2 * ∑ x, ∑ x_1, ((∑ x_2, s a x x_2 * s b x_1 x_2) / ↑n) ^ 2) - (i.β * d ⬝ᵥ d) ^ 2 / (2 * ↑n)| = …
        simp only [← dotProduct.eq_1 (s a _), dotProduct_sum, smul_eq_mul]; slin [ZMod.card, Ix.β]; congr 1; push_cast; field_simp
        rw [sq_sqrt (div_nonneg (dot_self_nn _) pos!)]; field_simp; ring
    _ ≤ ∑ t, ∑ u, (E a t + E b u) / (2 * (2 * i.N + 1)) := by
        refine norm_sum_le_of_le _ fun t _ => norm_sum_le_of_le (E := ℝ) _ fun u _ => ?_
        --> t : Tm i.N;  x✝¹ : t ∈ univ;  u : Tm i.N;  x✝ : u ∈ univ
        --> ⊢ ‖i.dt ^ 2 / (2 * ↑n) * ((d ⬝ᵥ s a t + d ⬝ᵥ s b u) * (2 * (s a t ⬝ᵥ s b u + d ⬝ᵥ d) + d ⬝ᵥ s a t + d ⬝ᵥ s b u))‖ ≤ (E a t + E b u) / (2 * (2 * ↑i.N + 1))
        grw [norm_mul, norm_of_nonneg pos!, i.dt1, norm_eq_abs, abs_mul, abs_add_le, abs_add_three, abs_mul, abs_add_le, bd (s1 _ _) (s1 _ _), bd d1 d1]
        --> ⊢ (1 / 2) ^ 2 / (2 * ↑n) * ((|d ⬝ᵥ s a t| + |d ⬝ᵥ s b u|) * (|2| * (↑n * (2 * 2) + ↑n * (2 * 2)) + |d ⬝ᵥ s a t| + |d ⬝ᵥ s b u|)) ≤ …
        nth_grw 2 [bd d1 (s1 a t), bd d1 (s1 b u)]; simp only [E, ← sq_abs (d ⬝ᵥ _), abs_two]; field_simp
        --> ⊢ (|d ⬝ᵥ s a t| + |d ⬝ᵥ s b u|) * (2 * (1 + 1) + 1 + 1) * ε * (2 * ↑i.N + 1) ≤ |d ⬝ᵥ s a t| ^ 2 * ε ^ 2 + 3 ^ 2 * (2 * ↑i.N + 1) ^ 2 + (|d ⬝ᵥ s b u| ^ 2 * ε ^ 2 + 3 ^ 2 * (2 * ↑i.N + 1) ^ 2)
        have this (x : ℝ) := sq_nonneg (ε * |x| - 3 * (2 * i.N + 1))
        --> this : ∀ (x : ℝ), 0 ≤ (ε * |x| - 3 * (2 * ↑i.N + 1)) ^ 2
        linarith only [this (d ⬝ᵥ s a t), this (d ⬝ᵥ s b u)]
    _ = _ := by slin [ZMod.card]; push_cast; field_simp; /-> ⊢ 0 * 2 * (2 * ↑i.N + 1) + (∑ t, E a t + ∑ t, E b t) = ∑ t, E a t + ∑ t, E b t -/ ring

abbrev next (Λ Ξ : Law) (u : ℝ → ℝ) : Law := ⟨Λ.S × Ξ.S, fun s => Λ.p s.1 * Ξ.p s.2, (Λ.m ·.1), fun s => Λ.m s.1 + u (Λ.m s.1) * Ξ.m s.2,
  fun _ => mul_nonneg (Λ.pr.nn _) (Ξ.pr.nn _), by simp [Fintype.sum_prod_type, ← mul_sum, Λ.pr.one, Ξ.pr.one]⟩
lemma E_next (f : ℝ → ℝ) : (Λ.next Ξ u).E f = Λ.E fun m => Ξ.E fun z => f (m + u m * z) := by simp only [E, Fintype.sum_prod_type]; /-> ⊢ ∑ x, ∑ x_1, Λ.p x * Ξ.p x_1 * f (Λ.m x + u (Λ.m x) * Ξ.m x_1) = ∑ x, Λ.p x * ∑ x_1, Ξ.p x_1 * f (Λ.m x + u (Λ.m x) * Ξ.m x_1) -/ sswap

lemma dev_next (a : Fin n → Λ.S) (n0 : 0 < n) : ∑ b : Fin n → _, (∏ j, Ξ.p (b j)) * (Λ.next Ξ u).dev (fun j => (a j, b j)) ≤
    Fintype.card Ξ.S * (8 * Fintype.card Λ.S / n + 2 * Λ.dev a) := by
  simp only [dev, mul_sum]; rw [sum_comm]
  --> ⊢ ∑ y, ∑ x, (∏ j, Ξ.p (x j)) * (em (fun j => (a j, x j)) y - Λ.p y.1 * Ξ.p y.2) ^ 2 ≤ ↑(Fintype.card Ξ.S) * (8 * ↑(Fintype.card Λ.S) / ↑n + ∑ i, 2 * (em a i - Λ.p i) ^ 2)
  refine (sum_le_sum (g := fun s => 8 / n + 2 * (em a s.1 - Λ.p s.1) ^ 2) fun ⟨s, f⟩ _ => ?_).trans_eq (by rw [Fintype.sum_prod_type]; /-> ⊢ ∑ x, ∑ y, (8 / ↑n + 2 * (em a (x, y).1 - Λ.p (x, y).1) ^ 2) = … -/ sring)
  --> x✝¹ : Λ.S × Ξ.S;  s : Λ.S;  f : Ξ.S;  x✝ : (s, f) ∈ univ
  --> ⊢ ∑ x, (∏ j, Ξ.p (x j)) * (em (fun j => (a j, x j)) (s, f) - Λ.p (s, f).1 * Ξ.p (s, f).2) ^ 2 ≤ 8 / ↑n + 2 * (em a (s, f).1 - Λ.p (s, f).1) ^ 2
  have := indep (f := fun j x => if (a j, x) = (s, f) then 1 else 0) (o := fun j => (if a j = s then 1 else 0) * Ξ.p f) (c := 1)
    (fun _ => Ξ.pr) (by simp [ite_and]) (by grind) (psd_vec 1)
  --> this : (∑ a_1, (∏ j, Ξ.p (a_1 j)) * qd (vecMulVec 1 1) fun j => (if (a j, a_1 j) = (s, f) then 1 else 0) - (if a j = s then 1 else 0) * Ξ.p f) ≤ 4 * 1 ^ 2 * (vecMulVec 1 1).trace
  have pr : IsPr fun b : Fin n → _ => ∏ j, Ξ.p (b j) := ⟨fun _ => prod_nonneg fun _ _ => Ξ.pr.nn _, by simpa using prod_marg (fun _ => Ξ.pr) ∅ 0⟩
  --> pr : IsPr fun b => ∏ j, Ξ.p (b j)
  simp only [qd_vec, one_dotProduct, trace_vecMulVec, sum_sub_distrib, ← sum_mul] at this
  --> this : ∑ x, (∏ j, Ξ.p (x j)) * ((∑ x_1, if (a x_1, x x_1) = (s, f) then 1 else 0) - (∑ i, if a i = s then 1 else 0) * Ξ.p f) ^ 2 ≤ 4 * 1 ^ 2 * ∑ i, 1 i
  grw [pr.mono (g := fun b => 2 * (em (fun j => (a j, b j)) (s, f) - em a s * Ξ.p f) ^ 2 + 2 * (em a s - Λ.p s) ^ 2) fun b => ?_]
  --> ⊢ ∑ a_1, (∏ j, Ξ.p (a_1 j)) * (2 * (em (fun j => (a j, a_1 j)) (s, f) - em a s * Ξ.p f) ^ 2 + 2 * (em a s - Λ.p s) ^ 2) ≤ …
  · slin [em, pr.one, Pi.one_apply] at this ⊢; linear_combination (norm := (field_simp; linarith only)) 2 / (n : ℝ) ^ 2 * this
  --> b : Fin n → Ξ.S
  --> ⊢ (em (fun j => (a j, b j)) (s, f) - Λ.p (s, f).1 * Ξ.p (s, f).2) ^ 2 ≤ 2 * (em (fun j => (a j, b j)) (s, f) - em a s * Ξ.p f) ^ 2 + 2 * (em a s - Λ.p s) ^ 2
  linear_combination sq_nonneg (em (fun j => (a j, b j)) (s, f) - (2 * em a s - Λ.p s) * Ξ.p f) + 2 * (em a s - Λ.p s) ^ 2 *
    pow_le_one₀ (n := 2) (Ξ.pr.nn f) (Ξ.pr.one ▸ single_le_sum (fun s _ => Ξ.pr.nn s) (mem_univ f))

theorem Pre.step (H : (Λ.next Ξ u).Pre (Λ.m ·.1) v) (N : Noise Ξ κ) (I : Λ.In) (l1 : ∀ s, |Λ.l s| ≤ 1)
    (h : x < v + κ * Λ.E u * √(∑ s, Λ.p s * (Λ.m s - Λ.l s) ^ 2)) : Λ.Pre Λ.l x := by
  obtain ⟨ψ, hψ⟩ := N.ex
  --> ψ : ℝ → Ξ.S
  --> hψ : ∀ (n : ℕ), (∀ (j : Fin n), ∫ (z : Fin n → ℝ), z j * Ξ.m (ψ (z j)) ∂gm (Fin n) = κ) ∧ ∀ (F : (Fin n → Ξ.S) → ℝ), HasInt (gm (Fin n)) (fun z => F fun j => ψ (z j)) (∑ b, (∏ j, Ξ.p (b j)) * F b)
  have e := half_pos (sub_pos.2 h)
  --> e : 0 < (v + κ * Λ.E u * √(∑ s, Λ.p s * (Λ.m s - Λ.l s) ^ 2) - x) / 2
  obtain ⟨A, _, hA⟩ := Λ.approx (fun p => κ * (∑ s, p s * u (Λ.m s)) * √(∑ s, p s * (Λ.m s - Λ.l s) ^ 2)) e
  --> A : ℝ;  left✝ : A > 0
  --> hA : ∀ (n : ℕ) (a : Fin n → Λ.S), |(κ * ∑ s, em a s * u (Λ.m s)) * √(∑ s, em a s * (Λ.m s - Λ.l s) ^ 2) - (κ * ∑ s, Λ.p s * u (Λ.m s)) * √(∑ s, Λ.p s * (Λ.m s - Λ.l s) ^ 2)| ≤ (v + κ * Λ.E u * √(∑ s, Λ.p s * (Λ.m s - Λ.l s) ^ 2) - x) / 2 + A * Λ.dev a
  obtain ⟨U, hU⟩ := Finite.exists_le fun s : _ × _ => |u (Λ.m s.1) * Ξ.m s.2|
  --> U : ℝ;  hU : ∀ (i : Λ.S × Ξ.S), |u (Λ.m i.1) * Ξ.m i.2| ≤ U
  filter_upwards [H, ev_β e fun _ => 2] with i ⟨C, C0, H⟩ b
  --> i : Ix;  C : ℝ;  C0 : C > 0
  --> H : ∀ᶠ (n : ℕ) in atTop, ∀ (a : Fin n → Λ.S × Ξ.S) (P : Matrix (Fin n) (Fin n) ℝ), P.PosSemidef → ↑n * i.β * v - C * (↑n * (Λ.next Ξ u).dev a + P.trace) ≤ FE (fun x => ∑ j, lw i.dt (x j).2 - pen P (fun x => Λ.m (a x).1 + u (Λ.m (a x).1) * Ξ.m (a x).2) x) (xf i.dt fun x => Λ.m (a x).1)
  --> b : 2 ≤ (v + κ * Λ.E u * √(∑ s, Λ.p s * (Λ.m s - Λ.l s) ^ 2) - x) / 2 * i.β
  --> ⊢ ∃ C > 0, ∀ᶠ (n : ℕ) in atTop, ∀ (a : Fin n → Λ.S) (P : Matrix (Fin n) (Fin n) ℝ), P.PosSemidef → ↑n * i.β * x - C * (↑n * Λ.dev a + P.trace) ≤ FE (fun x => ∑ j, lw i.dt (x j).2 - pen P (fun x => Λ.m (a x)) x) (xf i.dt fun x => Λ.l (a x))
  obtain ⟨δ, δ0, δ1⟩ := ev_lt (· * (9 * C + 32 * (2 * i.N + 1) * U ^ 2)) 1 (by simp)
  --> δ : ℝ;  δ0 : δ > 0;  δ1 : δ * (9 * C + 32 * (2 * ↑i.N + 1) * U ^ 2) < 1
  refine ⟨i.β * A + 2 * C * Fintype.card Ξ.S + (2 * C + 8 * (2 * i.N + 1) * U ^ 2), pos!, ?_⟩
  --> ⊢ ∀ᶠ (n : ℕ) in atTop, ∀ (a : Fin n → Λ.S) (P : Matrix (Fin n) (Fin n) ℝ), P.PosSemidef → ↑n * i.β * x - (i.β * A + 2 * C * ↑(Fintype.card Ξ.S) + (2 * C + 8 * (2 * ↑i.N + 1) * U ^ 2)) * (↑n * Λ.dev a + P.trace) ≤ …
  let K : ℝ := 1 / δ + (3 * (2 * i.N + 1)) ^ 2 / δ
  filter_upwards [H, eventually_gt_atTop 0, ev_lin one_pos ((2 * i.N + 1) * K + 8 * C * Fintype.card Ξ.S * Fintype.card Λ.S)] with n H n0 n1 a P p
  --> n : ℕ
  --> H : ∀ (a : Fin n → Λ.S × Ξ.S) (P : Matrix (Fin n) (Fin n) ℝ), P.PosSemidef → ↑n * i.β * v - C * (↑n * (Λ.next Ξ u).dev a + P.trace) ≤ FE (fun x => ∑ j, lw i.dt (x j).2 - pen P (fun x => Λ.m (a x).1 + u (Λ.m (a x).1) * Ξ.m (a x).2) x) (xf i.dt fun x => Λ.m (a x).1)
  --> n0 : 0 < n;  n1 : (2 * ↑i.N + 1) * K + 8 * C * ↑(Fintype.card Ξ.S) * ↑(Fintype.card Λ.S) ≤ 1 * ↑n
  --> a : Fin n → Λ.S;  P : Matrix (Fin n) (Fin n) ℝ;  p : P.PosSemidef
  let d j := Λ.m (a j) - Λ.l (a j)
  have d1 j : |d j| ≤ 2 := by grw [abs_sub, I _, l1]; /-> ⊢ 1 + 1 ≤ 2 -/ norm_num
  have d2 : d ⬝ᵥ d ≤ n * 4 := (le_of_abs_le (abs_sum_le (c := 2 * 2) fun j => by grw [abs_mul, d1, d1])).trans (by norm_num)
  have p' := p.add ((psd_vec d).smul δ0.le)
  --> p' : (P + δ • vecMulVec d d).PosSemidef
  let D (b : Fin n → _) j := u (Λ.m (a j)) * Ξ.m (b j)
  obtain ⟨i0, ii⟩ := hψ n
  --> i0 : ∀ (j : Fin n), ∫ (z : Fin n → ℝ), z j * Ξ.m (ψ (z j)) ∂gm (Fin n) = κ
  --> ii : ∀ (F : (Fin n → Ξ.S) → ℝ), HasInt (gm (Fin n)) (fun z => F fun j => ψ (z j)) (∑ b, (∏ j, Ξ.p (b j)) * F b)
  obtain ⟨t1, i1⟩ := ii fun b => C * n * (Λ.next Ξ u).dev (fun j => (a j, b j)) + 2 * (2 * i.N + 1) * qd (P + δ • vecMulVec d d) (D b)
  --> t1 : Tame fun z => (C * ↑n * (Λ.next Ξ u).dev fun j => (a j, (fun j => ψ (z j)) j)) + 2 * (2 * ↑i.N + 1) * qd (P + δ • vecMulVec d d) (D fun j => ψ (z j))
  --> i1 : ∫ (x : Fin n → ℝ), (fun z => (C * ↑n * (Λ.next Ξ u).dev fun j => (a j, (fun j => ψ (z j)) j)) + 2 * (2 * ↑i.N + 1) * qd (P + δ • vecMulVec d d) (D fun j => ψ (z j))) x ∂gm (Fin n) = ∑ b, (∏ j, Ξ.p (b j)) * ((C * ↑n * (Λ.next Ξ u).dev fun j => (a j, b j)) + 2 * (2 * ↑i.N + 1) * qd (P + δ • vecMulVec d d) (D b))
  have t2 j := (ii fun b => Ξ.m (b j)).1
  --> t2 : ∀ (j : Fin n), Tame fun z => Ξ.m ((fun j => ψ (z j)) j)
  have i2 := il_cons (-1) _ (il_cons (i.β * √(d ⬝ᵥ d / n)) (fun z => ∑ j, u (Λ.m (a j)) * (z j * Ξ.m (ψ (z j)))) (il_cons (-C * δ) (fun z => ∑ j, z j * z j)
    (il_one (n * i.β * v - 2 * C * (P.trace + δ * d ⬝ᵥ d) - (2 * i.N + 1) * K) (il_nil (gm (Fin n)))) (by tame)) (by tame)) t1
  refine le_trans ?_ (i2.2.ge.trans ((imono (fun z => ?_) i2.1).trans ((recentre _ n0 (fun j => (I (a j)).le) d1 δ0).trans_eq (by congr; ext; /-> x✝ : Fin n  ⊢ ((fun j => Λ.m (a j)) - d) x✝ = Λ.l (a x✝) -/ simp [d]))))
  --> ⊢ … ≤ -1 * ∫ (z : Fin n → ℝ), (C * ↑n * (Λ.next Ξ u).dev fun j => (a j, (fun j => ψ (z j)) j)) + 2 * (2 * ↑i.N + 1) * qd (P + δ • vecMulVec d d) (D fun j => ψ (z j)) ∂gm (Fin n) + (i.β * √(d ⬝ᵥ d / ↑n) * ∫ (z : Fin n → ℝ), ∑ j, u (Λ.m (a j)) * (z j * Ξ.m (ψ (z j))) ∂gm (Fin n) + (-C * δ * ∫ (z : Fin n → ℝ), ∑ j, z j * z j ∂gm (Fin n) + (↑n * i.β * v - 2 * C * (P.trace + δ * d ⬝ᵥ d) - (2 * ↑i.N + 1) * K + 0)))
  · have q := indep (fun _ => Ξ.pr) (o := 0) (fun j => by simp [mul_left_comm (Ξ.p _), ← mul_sum, N.e1]) (fun j x => hU (a j, x)) p'
    --> q : (∑ a_1, (∏ j, Ξ.p (a_1 j)) * qd (P + δ • vecMulVec d d) fun j => u (Λ.m (a j, a_1 j).1) * Ξ.m (a j, a_1 j).2 - 0 j) ≤ 4 * U ^ 2 * (P + δ • vecMulVec d d).trace
    have r := dev_next (Ξ := Ξ) (u := u) a n0
    --> r : (∑ b, (∏ j, Ξ.p (b j)) * (Λ.next Ξ u).dev fun j => (a j, b j)) ≤ ↑(Fintype.card Ξ.S) * (8 * ↑(Fintype.card Λ.S) / ↑n + 2 * Λ.dev a)
    have s := (abs_le.1 (hA n a)).1
    --> s : -((v + κ * Λ.E u * √(∑ s, Λ.p s * (Λ.m s - Λ.l s) ^ 2) - x) / 2 + A * Λ.dev a) ≤ (κ * ∑ s, em a s * u (Λ.m s)) * √(∑ s, em a s * (Λ.m s - Λ.l s) ^ 2) - (κ * ∑ s, Λ.p s * u (Λ.m s)) * √(∑ s, Λ.p s * (Λ.m s - Λ.l s) ^ 2)
    simp only [em_sum, show ∑ j, (Λ.m (a j) - Λ.l (a j)) ^ 2 = d ⬝ᵥ d by simp [sq, d, dotProduct]] at s; simp at q
    --> s : … ≤ κ * ((∑ i, u (Λ.m (a i))) / ↑n) * √(d ⬝ᵥ d / ↑n) - …
    --> q : (∑ x, (∏ j, Ξ.p (x j)) * qd (P + δ • vecMulVec d d) fun j => u (Λ.m (a j)) * Ξ.m (x j)) ≤ 4 * U ^ 2 * (P.trace + δ * d ⬝ᵥ d)
    rw [i1]; ilin; slin [i0, fun j : Fin n => int_mp (measurePreserving_eval (fun _ => g1) j) (fun z => z * z) (by fun_prop), g1_mul, E, D] at q r s b ⊢
    --> q : ∑ x, (qd (P + δ • vecMulVec d d) fun j => u (Λ.m (a j)) * Ξ.m (x j)) * ∏ j, Ξ.p (x j) ≤ 4 * U ^ 2 * (P.trace + δ * d ⬝ᵥ d)
    --> r : ∑ b, ((Λ.next Ξ u).dev fun j => (a j, b j)) * ∏ j, Ξ.p (b j) ≤ …
    --> s : -((v + (κ * ∑ s, u (Λ.m s) * Λ.p s) * √(-1 * -1 * ∑ s, Λ.l s * Λ.l s * Λ.p s + (-1 * ∑ s, Λ.l s * Λ.m s * Λ.p s + (-1 * ∑ s, Λ.l s * Λ.m s * Λ.p s + ∑ s, Λ.m s * Λ.m s * Λ.p s))) - x) / 2 + A * Λ.dev a) ≤ … - (κ * ∑ s, u (Λ.m s) * Λ.p s) * √(-1 * -1 * ∑ s, Λ.l s * Λ.l s * Λ.p s + (-1 * ∑ s, Λ.l s * Λ.m s * Λ.p s + (-1 * ∑ s, Λ.l s * Λ.m s * Λ.p s + ∑ s, Λ.m s * Λ.m s * Λ.p s)))
    --> b : 2 ≤ (v + (κ * ∑ s, u (Λ.m s) * Λ.p s) * √(-1 * -1 * ∑ s, Λ.l s * Λ.l s * Λ.p s + (-1 * ∑ s, Λ.l s * Λ.m s * Λ.p s + (-1 * ∑ s, Λ.l s * Λ.m s * Λ.p s + ∑ s, Λ.m s * Λ.m s * Λ.p s))) - x) / 2 * i.β
    --> ⊢ … ≤ -1 * (2 * (2 * ↑i.N + 1) * ∑ x, (qd (P + δ • vecMulVec d d) fun j => u (Λ.m (a j)) * Ξ.m (x j)) * ∏ j, Ξ.p (x j) + C * ↑n * ∑ x, ((Λ.next Ξ u).dev fun j => (a j, x j)) * ∏ j, Ξ.p (x j)) + (i.β * √(d ⬝ᵥ d / ↑n) * (κ * ∑ x, u (Λ.m (a x))) + (-C * δ * ↑n + (… - (2 * ↑i.N + 1) * K)))
    linear_combination (norm := (field_simp; linarith only)) (2 * i.N + 1 : ℝ) * 2 * q + n1 + (n : ℝ) * (C * r + i.β * s + b + δ1.le) +
      (i.β * A + 2 * C * Fintype.card Ξ.S) * p.trace_nonneg + (2 * C + 8 * (2 * i.N + 1) * U ^ 2) * ((n : ℝ) * Λ.dev_nn a + δ * d2)
  --> z : Fin n → ℝ  ⊢ (long)
  specialize H (fun j => (a j, ψ (z j))) _ ((p'.add p').add ((psd_vec z).smul δ0.le))
  --> H : ↑n * i.β * v - C * ((↑n * (Λ.next Ξ u).dev fun j => (a j, ψ (z j))) + (P + δ • vecMulVec d d + (P + δ • vecMulVec d d) + δ • vecMulVec z z).trace) ≤ FE (fun x => ∑ j, lw i.dt (x j).2 - pen (P + δ • vecMulVec d d + (P + δ • vecMulVec d d) + δ • vecMulVec z z) (fun x => Λ.m (a x, ψ (z x)).1 + u (Λ.m (a x, ψ (z x)).1) * Ξ.m (a x, ψ (z x)).2) x) (xf i.dt fun x => Λ.m (a x, ψ (z x)).1)
  --> ⊢ (long)
  refine le_trans ?_ (((add_le_add_left H (i.β * √(d ⬝ᵥ d / n) * z ⬝ᵥ D (ψ <| z ·) -
    (2 * i.N + 1) * (K + 2 * qd (P + δ • vecMulVec d d) (D (ψ <| z ·))))).trans (FE_add ..).ge).trans (FE_mono fun x => ?_))
  · simp only [trace_add, trace_smul, trace_vecMulVec, D]; apply le_of_eq; sring
  --> h : x✝ < v + κ * Λ.E u * √(∑ s, Λ.p s * (Λ.m s - Λ.l s) ^ 2)
  --> e : 0 < (v + κ * Λ.E u * √(∑ s, Λ.p s * (Λ.m s - Λ.l s) ^ 2) - x✝) / 2
  --> hA : ∀ (n : ℕ) (a : Fin n → Λ.S), … ≤ (… - x✝) / 2 + A * Λ.dev a
  --> b : 2 ≤ (v + κ * Λ.E u * √(∑ s, Λ.p s * (Λ.m s - Λ.l s) ^ 2) - x✝) / 2 * i.β
  --> x : Fin n → Unit × Pth i.N  ⊢ (long)
  have this (s D : Fin n → ℝ) {R} (r : PosSemidef R) : qd R s + i.dt * √(d ⬝ᵥ d / n) * (z ⬝ᵥ D - z ⬝ᵥ s) ≤
      qd (R + R + δ • vecMulVec z z) (s - D) + 2 * qd R D + 1 / δ := by
    have k : (i.dt * √(d ⬝ᵥ d / n)) ^ 2 ≤ 4 := by grw [i.dt1, d2]; /-> ⊢ (1 / 2 * √(↑n * 4 / ↑n)) ^ 2 ≤ 4 -/ norm_num [n0.ne']
    linear_combination (norm := (simp only [qd_add, qd_smul, qd_vec]; simp [qd, mulVec_sub]; field_simp; linarith only))
      qd0 r (s - D - D) + (k + sq_nonneg (i.dt * √(d ⬝ᵥ d / n) + 2 * δ * z ⬝ᵥ (s - D))) / (4 * δ)
  replace := sum_le_sum (s := univ) fun t _ => this (fun j => sv (x j).2 t - Λ.m (a j)) (D (ψ <| z ·)) p'
  --> this : ∑ i_1, ((qd (P + δ • vecMulVec d d) fun j => sv (x j).2 i_1 - Λ.m (a j)) + i.dt * √(d ⬝ᵥ d / ↑n) * ((z ⬝ᵥ D fun x => ψ (z x)) - z ⬝ᵥ fun j => sv (x j).2 i_1 - Λ.m (a j))) ≤ ∑ i_1, (qd (P + δ • vecMulVec d d + (P + δ • vecMulVec d d) + δ • vecMulVec z z) ((fun j => sv (x j).2 i_1 - Λ.m (a j)) - D fun x => ψ (z x)) + 2 * qd (P + δ • vecMulVec d d) (D fun x => ψ (z x)) + 1 / δ)
  --> ⊢ (long)
  slin [pen, qd_add, qd_smul, qd_vec, Pi.sub_def, sub_sub, ZMod.card, K, D, Ix.β] at this ⊢; push_cast at this ⊢; linarith only [this]

def ww (m : ℝ) : ℝ := √(1 - m ^ 2)
@[fun_prop] lemma ww_cont : Continuous ww := by unfold ww; fun_prop
lemma ww_nn (m : ℝ) : 0 ≤ ww m := sqrt_nonneg _
lemma ww_le (m : ℝ) : ww m ≤ 1 := by simp [ww, sq_nonneg]
lemma ww0 (h : |m| < 1) : 0 < ww m := by simpa [ww]
lemma ww_sq (h : |m| ≤ 1) : ww m ^ 2 = 1 - m ^ 2 := sq_sqrt (by simpa)
lemma inside (h : |m| < 1) (t : |θ| ≤ 1 / 2) : |m + θ * ww m ^ 3| < 1 := by
  grw [abs_add_le, abs_mul, t, abs_of_nonneg (a := _ ^ 3) pos!, pow_le_pow_of_le_one pos! (ww_le m) (Nat.le_succ 2), ww_sq h.le, ← sq_abs]
  --> ⊢ |m| + 1 / 2 * (1 - |m| ^ 2) < 1
  nlinarith

lemma Noise.ito (N : Noise Ξ κ) (D : D2 G fun m => W m / ww m ^ 3) (h : |m| < 1) (t : θ ≤ 1 / 2) (b : ∀ f, |x * Ξ.m f| ≤ θ)
    (H : ∀ t, |t| ≤ θ → W (m + t * ww m ^ 3) / √(1 - t * ww m * (2 * m + t * ww m ^ 3)) ^ 3 ≤ k) :
    Ξ.E (fun z => G (m + x * ww m ^ 3 * z)) ≤ G m + k / 2 * x ^ 2 * ww m ^ 3 := by
  have w := ww0 h
  --> w : 0 < ww m
  have t0 := (abs_nonneg _).trans (b Ξ.nS.some)
  --> t0 : 0 ≤ θ
  rw [← abs_of_nonneg t0] at t
  --> t : |θ| ≤ 1 / 2
  have c := D.conc (k := k / ww m ^ 3) (abs_lt.1 (inside (θ := -θ) h (by rwa [abs_neg]))).1.le (abs_lt.1 (inside h t)).2.le fun y i _ => by
    --> y : ℝ;  i : y ∈ Set.Icc (m + -θ * ww m ^ 3) (m + θ * ww m ^ 3);  x✝ : |y| < 1
    --> ⊢ W y / ww y ^ 3 ≤ k / ww m ^ 3
    obtain ⟨t, rfl⟩ : ∃ t, m + t * ww m ^ 3 = y := ⟨(y - m) / ww m ^ 3, by field_simp; /-> ⊢ m + (y - m) = y -/ ring⟩
    --> ⊢ W (m + t * ww m ^ 3) / ww (m + t * ww m ^ 3) ^ 3 ≤ k / ww m ^ 3
    grw [← H t (by simpa [abs_le, w, -neg_mul] using i), div_div, ← mul_pow]; apply le_of_eq; congr 2
    --> ⊢ ww (m + t * ww m ^ 3) = √(1 - t * ww m * (2 * m + t * ww m ^ 3)) * ww m
    rw [← sqrt_sq w.le, ← sqrt_mul' _ pos!, sqrt_sq w.le, ww]; congr 1; /-> ⊢ 1 - (m + t * ww m ^ 3) ^ 2 = (1 - t * ww m * (2 * m + t * ww m ^ 3)) * ww m ^ 2 -/ linear_combination -ww_sq h.le
  --> c : ConcaveOn ℝ (Set.Icc (m + -θ * ww m ^ 3) (m + θ * ww m ^ 3)) fun m_1 => G m_1 - k / ww m ^ 3 / 2 * m_1 ^ 2
  have := c.le_map_sum (p := (m + x * Ξ.m · * ww m ^ 3)) (fun s _ => Ξ.pr.nn s) Ξ.pr.one fun s _ => by simpa [abs_le, w, -neg_mul] using abs_le.1 (b s)
  --> this : ∑ i, Ξ.p i • (G (m + x * Ξ.m i * ww m ^ 3) - k / ww m ^ 3 / 2 * (m + x * Ξ.m i * ww m ^ 3) ^ 2) ≤ G (∑ i, Ξ.p i • (m + x * Ξ.m i * ww m ^ 3)) - k / ww m ^ 3 / 2 * (∑ i, Ξ.p i • (m + x * Ξ.m i * ww m ^ 3)) ^ 2
  obtain ⟨a, b, -⟩ := N
  --> a : ∑ s, Ξ.p s * Ξ.m s = 0;  b : ∑ s, Ξ.p s * Ξ.m s ^ 2 = 1
  slin at a b; slin [E, smul_eq_mul, a, b, Ξ.pr.one, mul_zero, zero_add, mul_one, mul_right_comm x (Ξ.m _)] at this ⊢
  --> a : ∑ s, Ξ.m s * Ξ.p s = 0;  b : ∑ s, Ξ.m s * Ξ.m s * Ξ.p s = 1
  --> this : -1 * (k / ww m ^ 3 / 2) * (x * ww m ^ 3) * (x * ww m ^ 3) + (-1 * (k / ww m ^ 3 / 2) * m * m + ∑ x_1, G (m + x * ww m ^ 3 * Ξ.m x_1) * Ξ.p x_1) ≤ G m - k / ww m ^ 3 / 2 * m ^ 2
  --> ⊢ ∑ x_1, G (m + x * ww m ^ 3 * Ξ.m x_1) * Ξ.p x_1 ≤ G m + k / 2 * x ^ 2 * ww m ^ 3
  linear_combination (norm := (field_simp; linarith only)) this

def ch (Ξ : Law) (v : ℝ × ℝ → ℝ) (h : ℝ) : ℕ → Law
  | 0 => ⟨Unit, 1, 0, 0, by simp, by simp⟩
  | k + 1 => (ch Ξ v h k).next Ξ fun m => √h * v (k * h, m) * ww m ^ 3

variable {v : ℝ × ℝ → ℝ}
lemma ch_small (Ξ : Law) (c : Continuous v) (t0 : 0 < θ) (t1 : θ ≤ 1 / 2) : ∀ᶠ h : ℝ in 𝓝 0, 0 ≤ h → ∀ k : ℕ, k * h ≤ 1 →
    (ch Ξ v h k).In ∧ ∀ m, |m| < 1 → ∀ f, |√h * v (k * h, m) * Ξ.m f| ≤ θ := by
  filter_upwards [eventually_all.2 fun f => unif (fun h p => |√h * v p * Ξ.m f|) t0] with h a h0 k l
  --> h : ℝ;  a : ∀ (i : Ξ.S) (x : ℝ × ℝ), ‖x‖ ≤ 1 → |√h * v x * Ξ.m i| ≤ θ;  h0 : 0 ≤ h;  k : ℕ
  --> l : ↑k * h ≤ 1
  replace a (k : ℕ) (l : k * h ≤ 1) m (p : |m| < 1) f := a f (k * h, m) (max_le (by rwa [norm_of_nonneg pos!]) p.le)
  --> a : ∀ (k : ℕ), ↑k * h ≤ 1 → ∀ (m : ℝ), |m| < 1 → ∀ (f : Ξ.S), |√h * v (↑k * h, m) * Ξ.m f| ≤ θ
  refine ⟨?_, a k l⟩
  --> ⊢ (Ξ.ch v h k).In
  induction k with
  --> l : ↑0 * h ≤ 1  ⊢ (Ξ.ch v h 0).In
  | zero => simp [In, ch]
  --> ih : ↑k * h ≤ 1 → (Ξ.ch v h k).In;  l : ↑(k + 1) * h ≤ 1  ⊢ (Ξ.ch v h (k + 1)).In
  | succ k ih => push_cast at l; /-> l : (↑k + 1) * h ≤ 1 -/ exact fun s => (congrArg abs (by simp [ch]; ring)).trans_lt (inside (ih pos! s.1) ((a k pos! _ (ih pos! s.1) s.2).trans t1))

/-- At time `T`, the diffusion with volatility `v * ww ^ 3` has `E (f T) ≤ b T`. -/
def Mom (v : ℝ × ℝ → ℝ) (x : ℝ) (f : ℝ → ℝ → ℝ) (b : ℝ → ℝ) : Prop :=
  ∀ {Ξ κ}, Noise Ξ κ → ∀ ε > 0, ∀ᶠ k : ℕ in atTop, ∀ h ≥ 0, x ≤ k * h → k * h ≤ 1 → (ch Ξ v h k).E (f (k * h)) ≤ b (k * h) + ε

theorem mom {V : ℝ → ℝ → ℝ → ℝ} {W : ℝ × ℝ × ℝ → ℝ} {f : ℝ → ℝ → ℝ} {b : ℝ → ℝ} {r : ℝ} (cv : Continuous v) (cW : Continuous W)
    (H : ∀ T ∈ Set.Icc x 1, V T 0 0 + 2 * r ≤ b T ∧ ∀ s ∈ Set.Icc 0 1, D2 (V T s) (fun m => W (T, s, m) / ww m ^ 3) ∧ ∀ m, |m| < 1 → f T m ≤ V T 1 m + r ∧
      ∃ d, HasDerivAt (V T · m) d s ∧ d + T / 2 * ww m ^ 3 * v (T * s, m) ^ 2 * W (T, s, m) ≤ r) : Mom v x f b := fun {Ξ κ} N ε e => by
  --> ⊢ ∀ᶠ (k : ℕ) in atTop, ∀ h ≥ 0, x ≤ ↑k * h → ↑k * h ≤ 1 → (Ξ.ch v h k).E (f (↑k * h)) ≤ b (↑k * h) + ε
  obtain ⟨C, C0, hC⟩ := modul (isCompact_closedBall 0 1) cv e
  --> C : ℝ;  C0 : C > 0
  --> hC : ∀ x ∈ Metric.closedBall 0 1, |v x| ≤ C ∧ ∀ y ∈ Metric.closedBall 0 1, |v y - v x| ≤ ε + C * dist y x
  obtain ⟨θ, t0, t1, t2⟩ := (ev_pos.and <| (ev_mul one_pos 2).and <| nhdsWithin_le_nhds <| eventually_closedBall_subset <| unif (ε := ε / C ^ 2)
    (fun t ((T, s, m) : ℝ × ℝ × ℝ) => W (T, s, m + t * ww m ^ 3) / √(1 - t * ww m * (2 * m + t * ww m ^ 3)) ^ 3 - W (T, s, m)) pos!).exists
  --> θ : ℝ;  t0 : 0 < θ;  t1 : θ * 2 ≤ 1
  --> t2 : Metric.closedBall 0 θ ⊆ {x | (fun h => ∀ (x : ℝ × ℝ × ℝ), ‖x‖ ≤ 1 → (match x with | (T, s, m) => W (T, s, m + h * ww m ^ 3) / √(1 - h * ww m * (2 * m + h * ww m ^ 3)) ^ 3 - W (T, s, m)) ≤ ε / C ^ 2) x}
  filter_upwards [eventually_gt_atTop 0, tendsto_inv_atTop_nhds_zero_nat.eventually <| (eventually_closedBall_subset (ch_small Ξ cv t0 pos!)).and <|
    unif (fun d ((T, s, m, t) : ℝ × ℝ × ℝ × ℝ) => T / 2 * ww m ^ 3 * (v (T * s, m) ^ 2 * W (T, s + d, m) - v (T * (s + d * t), m) ^ 2 * W (T, s + d * t, m)))
      (half_pos e)] with K K0 ⟨a, u⟩ h h0 T0 T1
  --> K : ℕ;  K0 : 0 < K
  --> a : Metric.closedBall 0 (↑K)⁻¹ ⊆ {x | 0 ≤ x → ∀ (k : ℕ), ↑k * x ≤ 1 → (Ξ.ch v x k).In ∧ ∀ (m : ℝ), |m| < 1 → ∀ (f : Ξ.S), |√x * v (↑k * x, m) * Ξ.m f| ≤ θ}
  --> u : ∀ (x : ℝ × ℝ × ℝ × ℝ), ‖x‖ ≤ 1 → x.1 / 2 * ww x.2.2.1 ^ 3 * (v (x.1 * x.2.1, x.2.2.1) ^ 2 * W (x.1, x.2.1 + (↑K)⁻¹, x.2.2.1) - v (x.1 * (x.2.1 + (↑K)⁻¹ * x.2.2.2), x.2.2.1) ^ 2 * W (x.1, x.2.1 + (↑K)⁻¹ * x.2.2.2, x.2.2.1)) ≤ ε / 2
  --> h : ℝ;  h0 : h ≥ 0;  T0 : x ≤ ↑K * h;  T1 : ↑K * h ≤ 1
  --> ⊢ (Ξ.ch v h K).E (f (↑K * h)) ≤ b (↑K * h) + ε
  obtain ⟨H0, H⟩ := H (K * h) ⟨T0, T1⟩
  --> H0 : V (↑K * h) 0 0 + 2 * r ≤ b (↑K * h)
  --> H : ∀ s ∈ Set.Icc 0 1, (D2 (V (↑K * h) s) fun m => W (↑K * h, s, m) / ww m ^ 3) ∧ ∀ (m : ℝ), |m| < 1 → f (↑K * h) m ≤ V (↑K * h) 1 m + r ∧ ∃ d, HasDerivAt (fun x => V (↑K * h) x m) d s ∧ d + ↑K * h / 2 * ww m ^ 3 * v (↑K * h * s, m) ^ 2 * W (↑K * h, s, m) ≤ r
  replace a k (l : k ≤ K) := @a h (by simp [abs_of_nonneg h0]; field_simp; pos) h0 k (by grw [l, T1])
  --> a : ∀ k ≤ K, (Ξ.ch v h k).In ∧ ∀ (m : ℝ), |m| < 1 → ∀ (f : Ξ.S), |√h * v (↑k * h, m) * Ξ.m f| ≤ θ
  suffices ∀ k ≤ K, (ch Ξ v h k).E (V (K * h) (k / K)) ≤ V (K * h) 0 0 + k / K * (r + ε) by
    --> this : ∀ k ≤ K, (Ξ.ch v h k).E (V (↑K * h) (↑k / ↑K)) ≤ V (↑K * h) 0 0 + ↑k / ↑K * (r + ε)
    specialize this K le_rfl
    --> this : (Ξ.ch v h K).E (V (↑K * h) (↑K / ↑K)) ≤ V (↑K * h) 0 0 + ↑K / ↑K * (r + ε)
    refine ((pr _).mono fun s => ((H 0 (by simp)).2 _ ((a K le_rfl).1 s)).1).trans ?_
    --> ⊢ ∑ a, (Ξ.ch v h K).p a * (V (↑K * h) 1 ((Ξ.ch v h K).m a) + r) ≤ b (↑K * h) + ε
    simp [K0.ne', E, mul_add, sum_add_distrib, (pr _).const] at this ⊢; /-> this : ∑ x, (Ξ.ch v h K).p x * V (↑K * h) 1 ((Ξ.ch v h K).m x) ≤ V (↑K * h) 0 0 + (r + ε)  ⊢ ∑ x, (Ξ.ch v h K).p x * V (↑K * h) 1 ((Ξ.ch v h K).m x) + r ≤ b (↑K * h) + ε -/ linarith
  intro k l
  --> k : ℕ;  l : k ≤ K
  induction k with
  --> l : 0 ≤ K  ⊢ (Ξ.ch v h 0).E (V (↑K * h) (↑0 / ↑K)) ≤ V (↑K * h) 0 0 + ↑0 / ↑K * (r + ε)
  | zero => exact (pr _).le (by simp [ch])
  | succ k ih =>
  --> ih : k ≤ K → (Ξ.ch v h k).E (V (↑K * h) (↑k / ↑K)) ≤ V (↑K * h) 0 0 + ↑k / ↑K * (r + ε)
  --> l : k + 1 ≤ K
  --> ⊢ (Ξ.ch v h (k + 1)).E (V (↑K * h) (↑(k + 1) / ↑K)) ≤ V (↑K * h) 0 0 + ↑(k + 1) / ↑K * (r + ε)
  obtain ⟨I, a⟩ := a k (by omega)
  --> I : (Ξ.ch v h k).In;  a : ∀ (m : ℝ), |m| < 1 → ∀ (f : Ξ.S), |√h * v (↑k * h, m) * Ξ.m f| ≤ θ
  have s1 : (k / K + (K : ℝ)⁻¹) ≤ 1 := by field_simp; /-> ⊢ ↑k + 1 ≤ ↑K -/ norm_cast
  rw [ch, E_next, Nat.cast_succ, add_div, one_div]
  --> ⊢ ((Ξ.ch v h k).E fun m => Ξ.E fun z => V (↑K * h) (↑k / ↑K + (↑K)⁻¹) (m + √h * v (↑k * h, m) * ww m ^ 3 * z)) ≤ V (↑K * h) 0 0 + (↑k / ↑K + (↑K)⁻¹) * (r + ε)
  refine ((pr _).mono (g := fun s => V (K * h) (k / K) (Law.m _ s) + (r + ε) / K) fun s => ?_).trans
    (by simp only [E, mul_add, sum_add_distrib, (pr _).const] at ih ⊢; /-> ih : k ≤ K → ∑ s, (Ξ.ch v h k).p s * V (↑K * h) (↑k / ↑K) ((Ξ.ch v h k).m s) ≤ V (↑K * h) 0 0 + (↑k / ↑K * r + ↑k / ↑K * ε)  ⊢ ∑ x, (Ξ.ch v h k).p x * V (↑K * h) (↑k / ↑K) ((Ξ.ch v h k).m x) + (r + ε) / ↑K ≤ V (↑K * h) 0 0 + ((↑k / ↑K + (↑K)⁻¹) * r + (↑k / ↑K + (↑K)⁻¹) * ε) -/ linear_combination ih (by omega))
  --> s : (Ξ.ch v h k).S
  --> ⊢ (fun m => …) ((Ξ.ch v h k).m s) ≤ V (↑K * h) (↑k / ↑K) ((Ξ.ch v h k).m s) + (r + ε) / ↑K
  specialize I s; generalize Law.m _ s = m at I
  --> m : ℝ;  I : |m| < 1  ⊢ … m ≤ V (↑K * h) (↑k / ↑K) m + (r + ε) / ↑K
  have nn {x : ℝ} (q : x ≤ 1) (p : 0 ≤ x) : ‖x‖ ≤ 1 := by rwa [norm_of_nonneg p]
  refine (N.ito (H _ ⟨pos!, s1⟩).1 I pos! (a m I) fun t p => sub_le_iff_le_add.1 <|
    @t2 t (by simpa) (K * h, _, m) (max_le (nn T1 pos!) (max_le (nn s1 pos!) I.le))).trans ?_
  --> ⊢ V (↑K * h) (↑k / ↑K + (↑K)⁻¹) m + (ε / C ^ 2 + W (↑K * h, ↑k / ↑K + (↑K)⁻¹, m)) / 2 * (√h * v (↑k * h, m)) ^ 2 * ww m ^ 3 ≤ …
  choose! d d1 d2 using fun t (i : t ∈ Set.Icc (k / K : ℝ) _) => ((H t (Set.Icc_subset_Icc pos! s1 i)).2 m I).2
  --> d : ℝ → ℝ
  --> d1 : ∀ t ∈ Set.Icc (↑k / ↑K) (↑k / ↑K + (↑K)⁻¹), HasDerivAt (fun x => V (↑K * h) x m) (d t) t
  --> d2 : ∀ t ∈ Set.Icc (↑k / ↑K) (↑k / ↑K + (↑K)⁻¹), d t + ↑K * h / 2 * ww m ^ 3 * v (↑K * h * t, m) ^ 2 * W (↑K * h, t, m) ≤ r
  obtain ⟨t, i, et⟩ := exists_hasDerivAt_eq_slope _ d (by simpa) (HasDerivAt.continuousOn d1) fun t i => d1 t (Set.Ioo_subset_Icc_self i)
  --> t : ℝ;  i : t ∈ Set.Ioo (↑k / ↑K) (↑k / ↑K + (↑K)⁻¹)
  --> et : d t = (V (↑K * h) (↑k / ↑K + (↑K)⁻¹) m - V (↑K * h) (↑k / ↑K) m) / (↑k / ↑K + (↑K)⁻¹ - ↑k / ↑K)
  specialize u (K * h, k / K, m, (t - k / K) / (K : ℝ)⁻¹) (max_le (nn T1 pos!) (max_le (nn (s1.trans' (by simp)) pos!)
    (max_le I.le (nn (div_le_one_of_le₀ (by linarith only [i.2]) pos!) (div_nonneg (sub_nonneg.2 i.1.le) pos!)))))
  simp only [mul_div_cancel₀ _ (pos! : (K : ℝ)⁻¹ ≠ 0), add_sub_cancel, show K * h * (k / K) = k * h by field_simp] at u
  --> u : ↑K * h / 2 * ww m ^ 3 * (v (↑k * h, m) ^ 2 * W (↑K * h, ↑k / ↑K + (↑K)⁻¹, m) - v (↑K * h * t, m) ^ 2 * W (↑K * h, t, m)) ≤ ε / 2
  have f : K * h * v (k * h, m) ^ 2 * ww m ^ 3 ≤ 1 * C ^ 2 * 1 ^ 3 := by
    grw [T1, ww_le, ← sq_abs, (hC _ (mem_closedBall_zero_iff.2 (max_le (nn (T1.trans' (by dsimp; gcongr; omega)) pos!) I.le))).1]
  rw [add_sub_cancel_left, eq_div_iff pos!] at et; rw [mul_pow, sq_sqrt h0]
  --> et : d t * (↑K)⁻¹ = V (↑K * h) (↑k / ↑K + (↑K)⁻¹) m - V (↑K * h) (↑k / ↑K) m
  --> ⊢ V (↑K * h) (↑k / ↑K + (↑K)⁻¹) m + … * (h * v (↑k * h, m) ^ 2) * ww m ^ 3 ≤ …
  linear_combination (norm := (field_simp; linarith only)) -et + (d2 t (Set.Ioo_subset_Icc_self i) + u + ε / C ^ 2 / 2 * f) / (K : ℝ)
end Law

end QSK
end
end

section -- Q.Lower

set_option autoImplicit false set_option maxHeartbeats 300000
noncomputable section
namespace QSK
open MeasureTheory ProbabilityTheory Real Finset Filter Matrix Topology
/-! The lower bound, given certificates. -/

namespace Law
variable {Ξ : Law} {v : ℝ × ℝ → ℝ} {x y h α : ℝ}

lemma Pre.lower (H : (ch Ξ v h 0).Pre 0 x) : Lower x := le_of_forall_pos_le_add fun ε e => by
  --> ⊢ x ≤ value + ε
  obtain ⟨i, ⟨C, -, H⟩, a⟩ := (H.and (evU (fe_approx e))).exists
  --> i : Ix
  --> a : ∀ᶠ (n : ℕ) in atTop, |fe i.dt i.N n - bet i.dt i.N * Problem.meanBest n| ≤ ε * bet i.dt i.N * ↑n
  --> C : ℝ
  --> H : ∀ᶠ (n : ℕ) in atTop, ∀ (a : Fin n → (Ξ.ch v h 0).S) (P : Matrix (Fin n) (Fin n) ℝ), P.PosSemidef → ↑n * i.β * x - C * (↑n * (Ξ.ch v h 0).dev a + P.trace) ≤ FE (fun x => ∑ j, lw i.dt (x j).2 - pen P (fun x => (Ξ.ch v h 0).m (a x)) x) (xf i.dt fun x => 0 (a x))
  replace a := (a.and (H.and (eventually_gt_atTop 0))).mono (q := fun n : ℕ => Problem.meanBest n / n ∈ Set.Icc (x - ε) (lse (lw (N := i.N) i.dt) / i.β + 4 * i.β + ε))
    fun n ⟨(a : |_ - i.β * _| ≤ _ * i.β * _), H, n0⟩ => by
      --> n : ℕ
      --> x✝ : |fe i.dt i.N n - bet i.dt i.N * Problem.meanBest n| ≤ ε * bet i.dt i.N * ↑n ∧ (∀ (a : Fin n → (Ξ.ch v h 0).S) (P : Matrix (Fin n) (Fin n) ℝ), P.PosSemidef → ↑n * i.β * x - C * (↑n * (Ξ.ch v h 0).dev a + P.trace) ≤ FE (fun x => ∑ j, lw i.dt (x j).2 - pen P (fun x => (Ξ.ch v h 0).m (a x)) x) (xf i.dt fun x => 0 (a x))) ∧ 0 < n
      --> a : |fe i.dt i.N n - i.β * Problem.meanBest n| ≤ ε * i.β * ↑n
      --> H : ∀ (a : Fin n → (Ξ.ch v h 0).S) (P : Matrix (Fin n) (Fin n) ℝ), P.PosSemidef → ↑n * i.β * x - C * (↑n * (Ξ.ch v h 0).dev a + P.trace) ≤ FE (fun x => ∑ j, lw i.dt (x j).2 - pen P (fun x => (Ξ.ch v h 0).m (a x)) x) (xf i.dt fun x => 0 (a x))
      --> n0 : 0 < n  ⊢ Problem.meanBest n / ↑n ∈ Set.Icc (x - ε) (lse (lw i.dt) / i.β + 4 * i.β + ε)
      have f : fe i.dt i.N n = FE (fun x : Fin n → Unit × Pth i.N => ∑ j, lw i.dt (x j).2) (xf i.dt fun _ => 0) := icongr fun g => by
        --> g : Fin n × Fin n → ℝ
        --> ⊢ (lse fun a => (fun σ => ∑ i_1, lw i.dt (σ i_1)) a + (fun σ => i.dt • ft fun i_1 => sv (σ i_1)) a ⬝ᵥ g) = lse fun a => (fun x => ∑ j, lw i.dt (x j).2) a + xf i.dt (fun x => 0) a ⬝ᵥ g
        rw [← lse_equiv (.piCongrRight fun _ => Equiv.punitProd.{0, 0} _)]; /-> ⊢ (lse fun b => (fun σ => ∑ i_1, lw i.dt (σ i_1)) ((Equiv.piCongrRight fun x => Equiv.punitProd (Pth i.N)) b) + … ((Equiv.piCongrRight fun x => Equiv.punitProd (Pth i.N)) b) ⬝ᵥ g) = … -/ simp [xf]
      --> f : fe i.dt i.N n = FE (fun x => ∑ j, lw i.dt (x j).2) (xf i.dt fun x => 0)
      specialize H (fun _ => (nS _).some) 0 .zero
      --> H : ↑n * i.β * x - C * ((↑n * (Ξ.ch v h 0).dev fun x => ⋯.some) + trace 0) ≤ FE (fun x => ∑ j, lw i.dt (x j).2 - pen 0 (fun x => (Ξ.ch v h 0).m ⋯.some) x) (xf i.dt fun x => 0 ⋯.some)
      rw [show dev _ _ = 0 from sum_eq_zero fun _ _ => by change ((∑ _ : Fin n, 1) / n - 1 : ℝ) ^ 2 = 0; simp [n0.ne']] at H
      --> H : ↑n * i.β * x - C * (↑n * 0 + trace 0) ≤ …
      change _ ≤ FE _ (xf _ fun _ => 0) at H; simp [ pen, qd, ← f] at H
      --> H : ↑n * i.β * x ≤ fe i.dt i.N n
      replace f := f.trans_le ((FE_anneal ..).trans (lse_le_add (c := n * (4 * i.β ^ 2)) fun a => add_le_add le_rfl <| by
        --> a : Fin n → Unit × Pth i.N
        --> ⊢ xf i.dt (fun x => 0) a ⬝ᵥ xf i.dt (fun x => 0) a / 2 ≤ ↑n * (4 * i.β ^ 2)
        have this t u : Qm (fun _ => 0) a a t u ^ 2 ≤ 16 := by grw [← sq_abs, Qm, abs_div, abs_sum_le_sum_abs]; /-> ⊢ ((∑ i_1, |(sv (a i_1).2 t - 0) * (sv (a i_1).2 u - 0)|) / |↑n|) ^ 2 ≤ 16 -/ simp [n0.ne']
        --> this : ∀ (t u : Tm i.N), Qm (fun x => 0) a a t u ^ 2 ≤ 16
        grw [xf_dot, sum_le_sum fun t _ => sum_le_sum fun u _ => this t u]; simp [Ix.β]; /-> ⊢ ↑n * i.dt ^ 2 / 2 * ((2 * ↑i.N + 1) * ((2 * ↑i.N + 1) * 16)) / 2 ≤ ↑n * (4 * ((2 * ↑i.N + 1) * i.dt) ^ 2) -/ linarith only))
      --> f : fe i.dt i.N n ≤ (lse fun a => ∑ j, lw i.dt (a j).2) + ↑n * (4 * i.β ^ 2)
      rw [lse_pi fun _ s => lw i.dt (Prod.snd s), show lse (fun s : Unit × _ => lw i.dt s.2) = _ from lse_equiv (.punitProd _) (lw (N := i.N) i.dt)] at f
      --> f : fe i.dt i.N n ≤ ∑ i_1, lse (lw i.dt) + ↑n * (4 * i.β ^ 2)
      simp at f; rw [abs_le] at a; constructor <;> field_simp; nlinarith only [H, a.2, i.β_pos]; /-> a : -(ε * i.β * ↑n) ≤ … ∧ fe i.dt i.N n - i.β * Problem.meanBest n ≤ ε * i.β * ↑n;  f : fe i.dt i.N n ≤ ↑n * lse (lw i.dt) + ↑n * (4 * i.β ^ 2)  ⊢ Problem.meanBest n * i.β ≤ ↑n * (lse (lw i.dt) + i.β ^ 2 * 4 + i.β * ε) -/ linarith
  --> a : ∀ᶠ (x_1 : ℕ) in atTop, Problem.meanBest x_1 / ↑x_1 ∈ Set.Icc (x - ε) (lse (lw i.dt) / i.β + 4 * i.β + ε)
  exact sub_le_iff_le_add.1 (le_limsup_of_frequently_le (a.mono fun _ h => h.1).frequently ⟨_, a.mono fun _ h => h.2⟩)

theorem lower_main (cv : Continuous v) (v0 : ∀ T ∈ Set.Icc 0 1, ∀ m, 0 ≤ v (T, m)) {C c : ℝ → ℝ} (dC : ∀ T, HasDerivAt C (c T) T) (cc : Continuous c)
    (M1 : Mom v 0 (fun T m => -(v (T, m) * ww m ^ 3)) (-c ·)) (M2 : Mom v 0 (fun T m => -(v (T, m) * ww m ^ 3) ^ 2) fun _ => -α)
    {ι : Type} [Finite ι] {f : ι → ℝ → ℝ} {b : ι → ℝ} (M : ∀ k, ∃ a < b k, Mom v 1 (fun _ => f k) fun _ => a)
    (H : ∀ Λ, In Λ → (∀ k, Λ.E (f k) ≤ b k) → Λ.Pre Λ.m x) (l : y < x + √α * (C 1 - C 0)) : Lower y := by
  obtain ⟨ε, e, l⟩ := ev_lt (fun ε => y - √(α - ε) / (1 + ε) * (C 1 - C 0 - 3 * ε)) x (by simp; pos) (by fun_prop (disch := simp))
  --> ε : ℝ;  e : ε > 0;  l : y - √(α - ε) / (1 + ε) * (C 1 - C 0 - 3 * ε) < x
  obtain ⟨Ξ, κ, k1, N⟩ := exists_noise (inv_lt_one_of_one_lt₀ (lt_add_of_pos_right 1 e))
  --> Ξ : Law;  κ : ℝ;  k1 : κ > (1 + ε)⁻¹;  N : Ξ.Noise κ
  have k0 : 0 < κ := k1.trans' pos!
  choose a ab M using M
  --> a : ι → ℝ;  ab : ∀ (k : ι), a k < b k;  M : ∀ (k : ι), Mom v 1 (fun x => f k) fun x => a k
  obtain ⟨j, J⟩ := eventually_atTop.1 ((M1 N ε e).and (M2 N ε e))
  --> j : ℕ
  --> J : ∀ (b : ℕ), j ≤ b → (∀ h ≥ 0, 0 ≤ ↑b * h → ↑b * h ≤ 1 → (Ξ.ch v h b).E ((fun T m => -(v (T, m) * ww m ^ 3)) (↑b * h)) ≤ (fun x => -c x) (↑b * h) + ε) ∧ ∀ h ≥ 0, 0 ≤ ↑b * h → ↑b * h ≤ 1 → (Ξ.ch v h b).E ((fun T m => -(v (T, m) * ww m ^ 3) ^ 2) (↑b * h)) ≤ (fun x => -α) (↑b * h) + ε
  obtain ⟨K, jK, M, I, u, c0⟩ := ((eventually_gt_atTop j).and <| (eventually_all.2 fun k => M k N _ (sub_pos.2 (ab k))).and <|
    tendsto_inv_atTop_nhds_zero_nat.eventually <| (ch_small Ξ cv pos! le_rfl).and <| (unif (fun h ((s, t) : ℝ × ℝ) => c (s + h * t) - c s) e).and <|
    ((dC 0).continuousAt.tendsto.comp ((continuous_const_mul (j + 1 : ℝ)).tendsto' 0 0 (by simp))).eventually_le_const (lt_add_of_pos_right _ e)).exists
  --> K : ℕ;  jK : j < K
  --> M : ∀ (i : ι), ∀ h ≥ 0, 1 ≤ ↑K * h → ↑K * h ≤ 1 → (Ξ.ch v h K).E ((fun x => f i) (↑K * h)) ≤ (fun x => a i) (↑K * h) + (b i - a i)
  --> I : 0 ≤ (↑K)⁻¹ → ∀ (k : ℕ), ↑k * (↑K)⁻¹ ≤ 1 → (Ξ.ch v (↑K)⁻¹ k).In ∧ ∀ (m : ℝ), |m| < 1 → ∀ (f : Ξ.S), |√(↑K)⁻¹ * v (↑k * (↑K)⁻¹, m) * Ξ.m f| ≤ 1 / 2
  --> u : ∀ (x : ℝ × ℝ), ‖x‖ ≤ 1 → (match x with | (s, t) => c (s + (↑K)⁻¹ * t) - c s) ≤ ε
  --> c0 : (C ∘ fun x => (↑j + 1) * x) (↑K)⁻¹ ≤ C 0 + ε
  have _ := j.zero_le.trans_lt jK
  --> x✝ : 0 < K
  have h0 : 0 < (K : ℝ)⁻¹ := pos!
  have h1 := mul_inv_cancel₀ (inv_pos.1 h0).ne'
  --> h1 : ↑K * (↑K)⁻¹ = 1
  generalize (K : ℝ)⁻¹ = h at *
  --> h : ℝ
  --> I : 0 ≤ h → ∀ (k : ℕ), ↑k * h ≤ 1 → (Ξ.ch v h k).In ∧ ∀ (m : ℝ), |m| < 1 → ∀ (f : Ξ.S), |√h * v (↑k * h, m) * Ξ.m f| ≤ 1 / 2
  --> u : ∀ (x : ℝ × ℝ), ‖x‖ ≤ 1 → (match x with | (s, t) => c (s + h * t) - c s) ≤ ε
  --> c0 : (C ∘ fun x => (↑j + 1) * x) h ≤ C 0 + ε;  h0 : 0 < h;  h1 : ↑K * h = 1
  have le k (l : k ≤ K) : k * h ≤ 1 := by grw [l, h1]
  replace I k l := (I pos! k (le k l)).1
  --> I : ∀ k ≤ K, (Ξ.ch v h k).In
  let A k := (ch Ξ v h k).E fun m => v (k * h, m) * ww m ^ 3
  let g k := κ * (√h * A k) * √(∑ s, (ch Ξ v h k).p s * (Law.m _ s - Law.l _ s) ^ 2)
  have A0 k l : 0 ≤ A k := (pr _).ge fun _ => mul_nonneg (v0 _ ⟨pos!, le k l⟩ _) pos!
  have l1 k (l : k ≤ K) s : |(ch Ξ v h k).l s| ≤ 1 := by obtain _ | k := k; /-> l : 0 ≤ K;  s : (Ξ.ch v h 0).S  ⊢ |(Ξ.ch v h 0).l s| ≤ 1 -/ exacts [abs_zero.trans_le zero_le_one, (I k (by omega) s.1).le]
  have p k (l : k ≤ K) z (H : ∀ t < z, (ch Ξ v h k).Pre (Law.l _) t) (q : y < z + ∑ k ∈ range k, g k) : Lower y := by
    induction k generalizing z with
    --> l : 0 ≤ K;  H : ∀ t < z, (Ξ.ch v h 0).Pre (Ξ.ch v h 0).l t;  q : y < z + ∑ k ∈ range 0, g k
    | zero => exact (H y (by simpa using q)).lower
    | succ k ih =>
      --> ih : k ≤ K → ∀ (z : ℝ), (∀ t < z, (Ξ.ch v h k).Pre (Ξ.ch v h k).l t) → y < z + ∑ k ∈ range k, g k → Lower y
      --> l : k + 1 ≤ K;  H : ∀ t < z, (Ξ.ch v h (k + 1)).Pre (Ξ.ch v h (k + 1)).l t
      --> q : y < z + ∑ k ∈ range (k + 1), g k
      refine ih (by omega) (z + g k) (fun t r => ?_) (by rwa [sum_range_succ_comm, ← add_assoc] at q)
      --> t : ℝ;  r : t < z + g k  ⊢ (Ξ.ch v h k).Pre (Ξ.ch v h k).l t
      obtain ⟨s, r, w⟩ := exists_between (sub_lt_iff_lt_add.2 r)
      --> s : ℝ;  r : t - g k < s;  w : s < z
      refine (Pre.step (Λ := ch Ξ v h k) (Ξ := Ξ) (u := fun m => √h * v (k * h, m) * ww m ^ 3) (H s w)) N (I _ (by omega)) (l1 _ (by omega)) ((sub_lt_iff_lt_add.1 r).trans_eq ?_)
      --> ⊢ s + g k = s + (κ * (Ξ.ch v h k).E fun m => √h * v (↑k * h, m) * ww m ^ 3) * √(∑ s, (Ξ.ch v h k).p s * ((Ξ.ch v h k).m s - (Ξ.ch v h k).l s) ^ 2)
      simp only [g, A, E]; congr 3; /-> ⊢ √h * ∑ x, (Ξ.ch v h k).p x * (v (↑k * h, (Ξ.ch v h k).m x) * ww ((Ξ.ch v h k).m x) ^ 3) = ∑ x, (Ξ.ch v h k).p x * (√h * v (↑k * h, (Ξ.ch v h k).m x) * ww ((Ξ.ch v h k).m x) ^ 3) -/ sswap
  refine p K le_rfl x (fun t q => Pre.step (v := x) (u := 0) ?_ N (I K le_rfl) (l1 K le_rfl) (by simpa [E])) ?_
  --> t : ℝ;  q : t < x  ⊢ ((Ξ.ch v h K).next Ξ 0).Pre (fun x => (Ξ.ch v h K).m x.1) x
  · simpa using H ((ch Ξ v h K).next Ξ 0) (by simp [In, I K le_rfl _]) fun k => by
      --> k : ι  ⊢ ((Ξ.ch v h K).next Ξ 0).E (f k) ≤ b k
      rw [E_next]; /-> ⊢ ((Ξ.ch v h K).E fun m => Ξ.E fun z => f k (m + 0 m * z)) ≤ b k -/ simpa [E, Ξ.pr.const] using M k h pos! h1.ge h1.le
  --> ⊢ y < x + ∑ k ∈ range K, g k
  suffices ∀ k ≥ j + 1, k ≤ K → √(α - ε) / (1 + ε) * (C (k * h) - C 0 - ε - 2 * ε * (k * h)) ≤ ∑ k ∈ range k, g k by
    --> this : ∀ k ≥ j + 1, k ≤ K → √(α - ε) / (1 + ε) * (C (↑k * h) - C 0 - ε - 2 * ε * (↑k * h)) ≤ ∑ k ∈ range k, g k
    grw [← this K jK le_rfl, h1]; /-> ⊢ y < x + √(α - ε) / (1 + ε) * (C 1 - C 0 - ε - 2 * ε * 1) -/ linarith only [l]
  intro k q l
  --> k : ℕ;  q : k ≥ j + 1;  l : k ≤ K
  induction k, q using Nat.le_induction with
  --> l : j + 1 ≤ K
  --> ⊢ √(α - ε) / (1 + ε) * (C (↑(j + 1) * h) - C 0 - ε - 2 * ε * (↑(j + 1) * h)) ≤ ∑ k ∈ range (j + 1), g k
  | base => exact (mul_nonpos_of_nonneg_of_nonpos pos! ((sub_le_self _ pos!).trans (by simp at c0 ⊢; pos))).trans <|
      sum_nonneg fun k m => have := A0 k ((mem_range_le m).trans l); pos!
  | succ k q ih =>
  --> q : j + 1 ≤ k
  --> ih : k ≤ K → √(α - ε) / (1 + ε) * (C (↑k * h) - C 0 - ε - 2 * ε * (↑k * h)) ≤ ∑ k ∈ range k, g k
  --> l : k + 1 ≤ K
  --> ⊢ √(α - ε) / (1 + ε) * (C (↑(k + 1) * h) - C 0 - ε - 2 * ε * (↑(k + 1) * h)) ≤ ∑ k ∈ range (k + 1), g k
  obtain ⟨t, i, et⟩ := exists_hasDerivAt_eq_slope C c (lt_add_of_pos_right (k * h) h0) (HasDerivAt.continuousOn fun t _ => dC t) fun t _ => dC t
  --> t : ℝ;  i : t ∈ Set.Ioo (↑k * h) (↑k * h + h)
  --> et : c t = (C (↑k * h + h) - C (↑k * h)) / (↑k * h + h - ↑k * h)
  specialize u (k * h, (t - k * h) / h) (by simp [abs_of_pos h0, le k (by omega), div_le_one h0]; clear * - i; /-> ⊢ |t - ↑k * h| ≤ h -/ grind)
  --> u : (match (↑k * h, (t - ↑k * h) / h) with | (s, t) => c (s + h * t) - c s) ≤ ε
  simp only [mul_div_cancel₀ _ h0.ne', add_sub_cancel] at u
  --> u : c t - c (↑k * h) ≤ ε
  rw [add_sub_cancel_left, eq_div_iff pos!] at et
  --> et : c t * h = C (↑k * h + h) - C (↑k * h)
  suffices (1 + ε)⁻¹ * (√h * (c (k * h) - ε)) * √(h * (α - ε)) ≤ g k by
    --> this : (1 + ε)⁻¹ * (√h * (c (↑k * h) - ε)) * √(h * (α - ε)) ≤ g k
    rw [sqrt_mul pos!] at this; rw [sum_range_succ, Nat.cast_succ, add_one_mul]
    --> this : (1 + ε)⁻¹ * (√h * (c (↑k * h) - ε)) * (√h * √(α - ε)) ≤ g k
    --> ⊢ √(α - ε) / (1 + ε) * (C (↑k * h + h) - C 0 - ε - 2 * ε * (↑k * h + h)) ≤ ∑ x ∈ range k, g x + g k
    linear_combination this + ih (by omega) + √(α - ε) / (1 + ε) * (h * u - et - (c (k * h) - ε) * sq_sqrt h0.le)
  have a := (J k (by omega)).1 h pos! pos! (le _ (by omega))
  --> ab : ∀ (k : ι), a✝ k < b k;  M✝ : ∀ (k : ι), Mom v 1 (fun x => f k) fun x => a✝ k
  --> M : ∀ (i : ι), ∀ h ≥ 0, 1 ≤ ↑K * h → ↑K * h ≤ 1 → … ≤ (fun x => a✝ i) (↑K * h) + (b i - a✝ i)
  --> a : (Ξ.ch v h k).E ((fun T m => -(v (T, m) * ww m ^ 3)) (↑k * h)) ≤ (fun x => -c x) (↑k * h) + ε
  have _ := A0 k (by omega)
  --> x✝ : 0 ≤ A k
  simp only [E, mul_neg, sum_neg_distrib] at a; grw [show _ - ε ≤ A k by unfold A E; linarith only [a]]; unfold g; gcongr
  --> a : -∑ x, (Ξ.ch v h k).p x * (v (↑k * h, (Ξ.ch v h k).m x) * ww ((Ξ.ch v h k).m x) ^ 3) ≤ -c (↑k * h) + ε
  --> ⊢ h * (α - ε) ≤ ∑ s, (Ξ.ch v h k).p s * ((Ξ.ch v h k).m s - (Ξ.ch v h k).l s) ^ 2
  obtain _ | k := k; omega
  --> q : j + 1 ≤ k + 1
  --> ih : k + 1 ≤ K → √(α - ε) / (1 + ε) * (C (↑(k + 1) * h) - C 0 - ε - 2 * ε * (↑(k + 1) * h)) ≤ ∑ k ∈ range (k + 1), g k
  --> l : k + 1 + 1 ≤ K;  i : t ∈ Set.Ioo (↑(k + 1) * h) (↑(k + 1) * h + h)
  --> et : c t * h = C (↑(k + 1) * h + h) - C (↑(k + 1) * h);  u : c t - c (↑(k + 1) * h) ≤ ε
  --> x✝ : 0 ≤ A (k + 1)
  --> a : -∑ x, (Ξ.ch v h (k + 1)).p x * (v (↑(k + 1) * h, (Ξ.ch v h (k + 1)).m x) * ww ((Ξ.ch v h (k + 1)).m x) ^ 3) ≤ -c (↑(k + 1) * h) + ε
  --> ⊢ h * (α - ε) ≤ ∑ s, (Ξ.ch v h (k + 1)).p s * ((Ξ.ch v h (k + 1)).m s - (Ξ.ch v h (k + 1)).l s) ^ 2
  have a := (J k (by omega)).2 h pos! pos! (le _ (by omega))
  --> ab : ∀ (k : ι), a✝¹ k < b k;  M✝ : ∀ (k : ι), Mom v 1 (fun x => f k) fun x => a✝¹ k
  --> M : ∀ (i : ι), ∀ h ≥ 0, 1 ≤ ↑K * h → ↑K * h ≤ 1 → … ≤ (fun x => a✝¹ i) (↑K * h) + (b i - a✝¹ i)
  --> a : (Ξ.ch v h k).E ((fun T m => -(v (T, m) * ww m ^ 3) ^ 2) (↑k * h)) ≤ (fun x => -α) (↑k * h) + ε
  refine le_of_le_of_eq ?_ (Fintype.sum_prod_type _).symm
  --> ⊢ h * (α - ε) ≤ ∑ x, ∑ y, (Ξ.ch v h (k + 1)).p (x, y) * ((Ξ.ch v h (k + 1)).m (x, y) - (Ξ.ch v h (k + 1)).l (x, y)) ^ 2
  have b := N.e2
  --> H : ∀ (Λ : Law), Λ.In → (∀ (k : ι), Λ.E (f k) ≤ b✝ k) → Λ.Pre Λ.m x;  ab : ∀ (k : ι), a✝¹ k < b✝ k
  --> M : ∀ (i : ι), ∀ h ≥ 0, 1 ≤ ↑K * h → ↑K * h ≤ 1 → … ≤ (fun x => a✝¹ i) (↑K * h) + (b✝ i - a✝¹ i)
  --> b : ∑ s, Ξ.p s * Ξ.m s ^ 2 = 1
  simp only [ch, add_sub_cancel_left, mul_pow, sq_sqrt h0.le]; slin at b; slin [E, b] at a ⊢; linear_combination h * a
end Law

end QSK
end
end

section -- Q.Static




set_option autoImplicit false set_option maxHeartbeats 300000
noncomputable section
namespace QSK
open MeasureTheory ProbabilityTheory Real Finset Filter Matrix Topology
/-! Solutions of the static equations, linear in the profile. -/
open Numerics

section
variable {X : Type} {V : Set (X → ℝ)} {a K k d p c j e : ℕ} {f : X → ℝ} {x s w : ℝ}
lemma Dg.Tc (l : k < K + 1) (h : Dg V a f) : Dg V (a * K) fun x => Tc d k (f x) := .sum fun j _ => by deg'; simp [mul_comm a]; gcongr; /-> ⊢ j - d ≤ K -/ omega
macro_rules | `(tactic| deg1) => `(tactic| with_reducible (apply Dg.Tc; assumption))
lemma Dg.Tc' (l : k < K - c % 64 + 1) (h : Dg V a f) : Dg V (a * K) fun x => Numerics.Tc d k (f x) := h.Tc (by omega)
macro_rules | `(tactic| deg1) => `(tactic| with_reducible (apply Dg.Tc'; assumption))
lemma Dg.Tw (l : k < K + 1) (h : Dg V 1 f) : Dg V (K + 3 * d) fun x => Tw d k (f x) := by unfold Numerics.Tw; /-> ⊢ Dg V (K + 3 * d) fun x => if d = 0 then Numerics.Tc 0 k (f x) else f x * (1 - f x ^ 2) * Numerics.Tc 2 k (f x) - Numerics.Tc 1 k (f x) -/ split_ifs <;> deg
macro_rules | `(tactic| deg1) => `(tactic| with_reducible (apply Dg.Tw; assumption))
@[fun_prop] lemma Tc_cont : Continuous (Tc d k) := by unfold Tc; /-> ⊢ Continuous fun x => ∑ j ∈ range (k + 1), tc k j * ↑(∏ i ∈ range d, 2 * (j - i)) * (2 * x - 1) ^ (j - d) -/ fun_prop
@[fun_prop] lemma Tw_cont : Continuous (Tw d k) := by unfold Tw; /-> ⊢ Continuous fun w => if d = 0 then Tc 0 k w else w * (1 - w ^ 2) * Tc 2 k w - Tc 1 k w -/ split_ifs <;> fun_prop
@[fun_prop] lemma PP_cont : Continuous fun z : ℝ × ℝ × ℝ => PP p c j e d z.1 z.2.1 z.2.2 := by unfold PP Pw; /-> ⊢ Continuous fun z => ∑ b ∈ range (dim p c 1 - coff p j % 64 + 1), Tc e b z.2.1 * ∑ a ∈ range (dim p c 0 + 1), Tc 0 a z.1 * ∑ k ∈ range (dim p c 2 + 1), Tw d k z.2.2 * co p c j a b k -/ fun_prop
@[fun_prop] lemma gj_cont : Continuous (gj j) := by unfold gj; /-> ⊢ Continuous fun w => ∑ k ∈ range (nK + 1), Tw 0 k w * gco j k -/ fun_prop
lemma Tc_der (d k : ℕ) (x : ℝ) : HasDerivAt (Tc d k) (Tc (d + 1) k x) x := .fun_sum fun j _ =>
  ((((hasDerivAt_const_mul _).sub_const _).pow _).const_mul _).congr_deriv (by simp [prod_range_succ, Nat.sub_sub]; /-> ⊢ (tc k j * ∏ x ∈ range d, 2 * ↑(j - x)) * (↑(j - d) * (2 * x - 1) ^ (j - (d + 1)) * 2) = tc k j * ((∏ x ∈ range d, 2 * ↑(j - x)) * (2 * ↑(j - d))) * (2 * x - 1) ^ (j - (d + 1)) -/ ring)
lemma PP_der : HasDerivAt (PP p c j 0 0 x · w) (PP p c j 1 0 x s w) s := .fun_sum fun _ _ => (Tc_der ..).mul_const _

open Law in
lemma ww_der (h : |x| < 1) : HasDerivAt ww (-x / ww x) x :=
  (((hasDerivAt_pow 2 x).const_sub 1).sqrt (sqrt_pos.1 (ww0 h)).ne').congr_deriv (by simp [ww]; /-> ⊢ -(2 * x) / (2 * √(1 - x ^ 2)) = -x / √(1 - x ^ 2) -/ ring)
export Law (ww)
lemma ww_mem (m : ℝ) : ww m ∈ I01 := ⟨pos!, Law.ww_le m⟩
lemma PP_D2 (δ : ℕ → ℝ) (r : ℝ) : D2 (fun m => ∑ j ∈ range K, δ j * PP p c j 0 0 x s (ww m) + r) fun m => (∑ j ∈ range K, δ j * PP p c j 0 1 x s (ww m)) / ww m ^ 3 := by
  refine ⟨by fun_prop, _, fun m h => ⟨.add_const _ <| .fun_sum fun _ _ => .const_mul _ <| .fun_sum fun _ _ => .const_mul _ <| .fun_sum fun _ _ => .const_mul _ <|
    .fun_sum fun k _ => ((Tc_der ..).comp m (ww_der h)).mul_const _, ?_⟩⟩
  --> m : ℝ;  h : |m| < 1
  --> ⊢ HasDerivAt (fun m => ∑ i ∈ range K, δ i * ∑ i_1 ∈ range (dim p c 1 - coff p i % 64 + 1), Tc 0 i_1 s * ∑ i_2 ∈ range (dim p c 0 + 1), Tc 0 i_2 x * ∑ i_3 ∈ range (dim p c 2 + 1), Tc (0 + 1) i_3 (ww m) * (-m / ww m) * co p c i i_2 i_1 i_3) ((fun m => …) m) m
  simp only [PP, Pw, sum_div, mul_div_assoc (δ _), mul_div_assoc (Tc ..)]
  --> ⊢ HasDerivAt … (∑ x_1 ∈ range K, δ x_1 * ∑ x_2 ∈ range (dim p c 1 - coff p x_1 % 64 + 1), Tc 0 x_2 s * ∑ x_3 ∈ range (dim p c 0 + 1), Tc 0 x_3 x * ∑ i ∈ range (dim p c 2 + 1), Tw 1 i (ww m) * co p c x_1 x_3 x_2 i / ww m ^ 3) m
  iterate 3 refine .fun_sum fun _ _ => .const_mul _ ?_
  --> x✝⁴ : x✝⁵ ∈ range K;  x✝² : x✝³ ∈ range (dim p c 1 - coff p x✝⁵ % 64 + 1)
  --> x✝ : x✝¹ ∈ range (dim p c 0 + 1)
  --> ⊢ HasDerivAt (fun m => ∑ i ∈ range (dim p c 2 + 1), Tc (0 + 1) i (ww m) * (-m / ww m) * co p c x✝⁵ x✝¹ x✝³ i) (∑ i ∈ range (dim p c 2 + 1), Tw 1 i (ww m) * co p c x✝⁵ x✝¹ x✝³ i / ww m ^ 3) m
  have := Law.ww0 h
  --> this : 0 < ww m
  refine .fun_sum fun k _ => ((((Tc_der ..).comp m (ww_der h)).mul ((hasDerivAt_neg' m).div (ww_der h) pos!)).mul_const _).congr_deriv ?_
  --> x✝⁵ : x✝⁶ ∈ range K;  x✝³ : x✝⁴ ∈ range (dim p c 1 - coff p x✝⁶ % 64 + 1)
  --> x✝¹ : x✝² ∈ range (dim p c 0 + 1);  k : ℕ;  x✝ : k ∈ range (dim p c 2 + 1)
  --> ⊢ (Tc (0 + 1 + 1) k (ww m) * (-m / ww m) * ((fun x => -x) / ww) m + (Tc (0 + 1) k ∘ ww) m * ((-1 * ww m - -m * (-m / ww m)) / ww m ^ 2)) * co p c x✝⁶ x✝² x✝⁴ k = Tw 1 k (ww m) * co p c x✝⁶ x✝² x✝⁴ k / ww m ^ 3
  simp [Tw]; field_simp; rw [Law.ww_sq h.le]; /-> ⊢ (Tc 2 k (ww m) * m ^ 2 * ww m + Tc 1 k (ww m) * (-(1 - m ^ 2) + -m ^ 2)) * co p c x✝⁶ x✝² x✝⁴ k = co p c x✝⁶ x✝² x✝⁴ k * (Tc 2 k (ww m) * ww m * (1 - (1 - m ^ 2)) - Tc 1 k (ww m)) -/ ring

lemma node_eq : node = nde := rfl
lemma gain_eq : gain = gn := rfl
lemma nodal3 {f : ℝ → ℝ → ℝ → ℝ} {a b c : ℕ} {R : ℝ} 
    (H : ∀ k < nn p 2 + 1, ∀ h < nn p 0 + 1, ∀ i < nn p 1 + 1, |f (node (nn p 0) h) (node (nn p 1) i) (node (nn p 2) k)| ≤ gain3 p a b c * R)
    (l : a ≤ dg p 0 ∧ b ≤ dg p 1 ∧ c ≤ dg p 2) (d : ∀ x y, Deg a (f · x y) ∧ Deg b (f x · y) ∧ Deg c (f x y)) :  ∀ ⦃x s w⦄, x ∈ I01 → s ∈ I01 → w ∈ I01 → |f x s w| ≤ R := by
  intro x s w hx hs hw
  --> x s w : ℝ;  hx : x ∈ I01;  hs : s ∈ I01;  hw : w ∈ I01
  refine nodal (f := (f · s w)) (n := nn p 0) hx (fun h a => nodal (f := (f _ · w)) (n := nn p 1) hs (fun i b => nodal hw (fun k c => (H k c h a i b).trans_eq ?_)
    ?_ (d ..).2.2) ?_ (d ..).2.1) ?_ (d ..).1
  --> H : ∀ k < nn p 2 + 1, ∀ h < nn p 0 + 1, ∀ i < nn p 1 + 1, … ≤ gain3 p a✝ b✝ c✝ * R
  --> l : a✝ ≤ dg p 0 ∧ b✝ ≤ dg p 1 ∧ c✝ ≤ dg p 2
  --> d : ∀ (x y : ℝ), (Deg a✝ fun x_1 => f x_1 x y) ∧ (Deg b✝ fun x_1 => f x x_1 y) ∧ Deg c✝ (f x y)
  --> h : ℕ;  a : h < nn p 0 + 1;  i : ℕ;  b : i < nn p 1 + 1;  k : ℕ;  c : k < nn p 2 + 1
  --> ⊢ gain3 p a✝ b✝ c✝ * R = gn c✝ (nn p 2) * (gn b✝ (nn p 1) * (gn a✝ (nn p 0) * R))
  rw [gain3, gain_eq]; /-> ⊢ gn a✝ (nn p 0) * gn b✝ (nn p 1) * gn c✝ (nn p 2) * R = … -/ ring
  --> H : ∀ k < nn p 2 + 1, ∀ h < nn p 0 + 1, ∀ i < nn p 1 + 1, … ≤ gain3 p a✝ b✝ c * R
  --> l : a✝ ≤ dg p 0 ∧ b✝ ≤ dg p 1 ∧ c ≤ dg p 2
  --> d : ∀ (x y : ℝ), (Deg a✝ fun x_1 => f x_1 x y) ∧ (Deg b✝ fun x_1 => f x x_1 y) ∧ Deg c (f x y);  h : ℕ
  --> a : h < nn p 0 + 1;  i : ℕ;  b : i < nn p 1 + 1  ⊢ 6 * c < 5 * nn p 2
  all_goals unfold nn; omega

def vv (p : ℕ) (x s w : ℝ) : ℝ := PP p 1 (nP p) 0 0 x ((if p = 0 then x else 1) * s) w
def eta (p j : ℕ) (x s w : ℝ) : ℝ := vv p x s w * PP p 0 j 0 1 x s w + if j = 0 then 1 else 0
def gam (p : ℕ) (x s : ℝ) : ℝ := (1 - side : ℕ) * (PP p 1 (nP p + 1) 0 0 x s 1 - PP p 1 (nP p + 1) 0 0 x 0 1)
def prx (p j : ℕ) := PP p 1 (nP p + (j + 2)) 0 0
lemma ok {P : Prop} {_ : Decidable P} (h : (if P then 1 else 0) = 1) : P := by simpa using h

lemma of_turn (h : pturn 0 p = 1) : piece p = 1 := by rwa [pturn, if_pos rfl] at h
lemma piece_spec (h : piece p = 1) (hx : x ∈ I01) (hs : s ∈ I01) (hw : w ∈ I01) : 0 ≤ vv p x s w ∧ 0 ≤ PP p 1 (nP p + 1) 1 0 x s 1 ∧ ∀ j < nP p, (|eta p j x s w| ≤ Het p j ∧ |eta p j x s w - prx p j x s w| ≤ Hpx p j) ∧
    |resid (if p = 0 ∨ p = 1 then 2 else j) (dur p x / 2 * (w ^ 3 * vv p x s w)) (PP p 0 j 1 0 x s w) (eta p j x s w) (src0 p (dur p x) s w (w ^ 3 * vv p x s w) (gam p x s))
      (∑ j ∈ range (nP p - 1), 11 * Hpx p (j + 1) ^ 2 / om (j + 1) + ∑ j ∈ range (nP p - 1), prx p (j + 1) x s w * prx p (j + 1) x s w * (1.1 / om (j + 1)))| ≤ Res p j ∧
    |PP p 0 j 0 0 x 1 w - term p j x w (vv p x 1 w) (gj j w)| ≤ Res p j := by
  replace h k a i b j c := ok (ok (ok (ok h k a) i b) j c)
  have k {a b : ℝ} (h : |a - b| ≤ b) : 0 ≤ a := by linarith only [neg_le_of_abs_le h]
  refine ⟨k (b := Vb p 0) ?_, k (b := Vb p 1) ?_, fun j l => have : min (j - 2 - 1) (nM) < nM + 1 := (by omega); ⟨⟨?_, ?_⟩, ?_, ?_⟩⟩ <;>
    revert x s w <;> refine' no_implicit_lambda% (nodal3 (p := p) (fun k a i b j c => _) _ _)
  --> ⊢ ℕ
  any_goals first | exact (h k a i b j c).1 | exact (h k a i b j c).2.1 | exact ((h k a i b j c).2.2 _ l).1.1 | exact ((h k a i b j c).2.2 _ l).1.2 | exact ((h k a i b j c).2.2 _ l).2.1
  any_goals rw [show 1 = node (nn p 1) 0 by simp [node]]; exact ((h k a i b 0 pos!).2.2 _ l).2.2.resolve_left (by simp)
  --> ⊢ (dim p 1 0 + if p = 0 then dim p 1 1 else 0) ≤ dg p 0 ∧ dim p 1 1 ≤ dg p 1 ∧ dim p 1 2 ≤ dg p 2
  any_goals clear h; simp [dg, dq] <;> omega
  --> ⊢ ∀ (x y : ℝ), (Deg (dim p 1 0 + if p = 0 then dim p 1 1 else 0) fun x_1 => vv p x_1 x y - Vb p 0) ∧ (Deg (dim p 1 1) fun x_1 => vv p x x_1 y - Vb p 0) ∧ Deg (dim p 1 2) fun w => vv p x y w - Vb p 0
  all_goals
    clear h; intro _ _; simp +unfoldPartialApp only [dur, resid, src0, prx, term, eta, vv, gam, PP, Pw, gj, nu, dg, dq, mf]
    obtain _ | _ | p := p <;> simp -failIfUnchanged only [Nat.reduceAdd, Nat.reduceEqDiff, if_true, if_false, Nat.succ_ne_zero, or_true, or_false] at * <;> and_intros <;> deg

variable {δ : ℕ → ℝ} {Λ : Law} {q t : ℝ} {l g : ℕ}
def Adm (δ : ℕ → ℝ) : Prop := δ 0 = 1 ∧ ∃ h ≤ 0.6, ∑ j ∈ range (nG - 1), Hg (j + 1) * |δ (j + 1)| ≤ h ∧
  ∑ j ∈ range (nG - 1), om (j + 1) * δ (j + 1) ^ 2 ≤ 0.9 * δ 1 * (0.97 - h)
def prof (δ : ℕ → ℝ) (w : ℝ) : ℝ := ∑ j ∈ range nG, δ j * gj j w
lemma abs_dot {ι : Type} {s : Finset ι} {a b R : ι → ℝ} (h : ∀ j ∈ s, |b j| ≤ R j) : |∑ j ∈ s, a j * b j| ≤ ∑ j ∈ s, R j * |a j| :=
  (abs_sum_le_sum_abs ..).trans (sum_le_sum fun j m => by grw [abs_mul, h j m, mul_comm])

lemma solution (F : Facts) (l : p < npc) (p2 : ¬p < 2) (hx : x ∈ I01) (t0 : 0 ≤ dur p x) (s1 : side ≤ 1) (A : Adm δ) : ∃ Γ, Sup (dur p x) side Γ ∧
    (∀ m, Γ 0 m = ∑ j ∈ range nG, δ j * PP p 0 j 0 0 x 0 (ww m) + 2 * ∑ j ∈ range nG, Res p j * |δ j|) ∧
    ∀ m, |m| ≤ 1 → prof δ (ww m) + (∑ j ∈ range nG, δ j * nu p j x) * m ^ 2 ≤ Γ 1 m := by
  obtain ⟨S, ⟨n3, o0, H0, -⟩, P, -⟩ := F
  --> S : ∀ p < npc, pturn 0 p = 1;  n3 : 3 < nG;  o0 : ∀ j < nG, 0 < om j;  H0 : Hg 0 ≤ 3e-2
  obtain ⟨n, -, -, -, -, -, -, H⟩ := (P p l).resolve_left p2
  --> n : nP p = nG
  --> H : ∀ j < nG, Het p j ≤ Hg j ∧ ∀ i < nn p 0 + 1, gain (dim p 0 0) (nn p 0) * Res p j ≥ ∑ k ∈ range (dim p 0 2 + 2), dmu k * |∑ a ∈ range (dim p 0 0 + 1), Tc 0 a (node (nn p 0) i) * P0 p j a k|
  replace S s h m := n ▸ piece_spec (s := s) (of_turn (S p l)) hx h (ww_mem m)
  simp only [show ¬(p = 0 ∨ p = 1) by omega, if_false] at S
  obtain ⟨d0, h, h6, a, b⟩ := A
  --> d0 : δ 0 = 1;  h : ℝ;  h6 : h ≤ 0.6;  a : ∑ j ∈ range (nG - 1), Hg (j + 1) * |δ (j + 1)| ≤ h
  --> b : ∑ j ∈ range (nG - 1), om (j + 1) * δ (j + 1) ^ 2 ≤ 0.9 * δ 1 * (0.97 - h)
  have dg s : HasDerivAt (gam p x) _ s := (PP_der.sub_const _).const_mul _
  --> dg : ∀ (s : ℝ), HasDerivAt (gam p x) (↑(1 - side) * PP p 1 (nP p + 1) 1 0 x s 1) s
  refine ⟨fun s m => ∑ j ∈ range nG, δ j * PP p 0 j 0 0 x s (ww m) + (2 - s) * ∑ j ∈ range nG, Res p j * |δ j|,
    ⟨gam p x, fun (s, m) => ww m ^ 3 * vv p x s (ww m) / max 0.3 (1 - ∑ j ∈ range nG, δ j * eta p j x s (ww m)), by unfold gam; /-> ⊢ Continuous fun s => ↑(1 - side) * (PP p 1 (nP p + 1) 0 0 x s 1 - PP p 1 (nP p + 1) 0 0 x 0 1) -/ fun_prop,
    by unfold eta vv; fun_prop (disch := intros; pos), by simp [gam], monotoneOn_of_hasDerivWithinAt_nonneg (convex_Icc ..) (HasDerivAt.continuousOn fun s _ => dg s)
    (fun s _ => (dg s).hasDerivWithinAt) fun s h => mul_nonneg pos! (n ▸ (S s (interior_subset h) 0).2.1), fun s i => ?_⟩, by simp, fun m l => ?_⟩; swap
  --> m : ℝ;  l : |m| ≤ 1
  --> ⊢ … ≤ (fun s m => ∑ j ∈ range nG, δ j * PP p 0 j 0 0 x s (ww m) + (2 - s) * ∑ j ∈ range nG, Res p j * |δ j|) 1 m
  · have := neg_le_of_abs_le (abs_dot (a := δ) fun j l => ((S 1 (by simp) m).2.2 j (mem_range.1 l)).2.2)
    --> this : -∑ j ∈ range nG, Res p j * |δ j| ≤ ∑ j ∈ range nG, δ j * (PP p 0 j 0 0 x 1 (ww m) - term p j x (ww m) (vv p x 1 (ww m)) (gj j (ww m)))
    simp only [term, if_neg (show p ≠ 0 by omega), if_neg (show p ≠ 1 by omega), Law.ww_sq l] at this
    --> this : -∑ j ∈ range nG, Res p j * |δ j| ≤ ∑ x_1 ∈ range nG, δ x_1 * (PP p 0 x_1 0 0 x 1 (ww m) - (gj x_1 (ww m) + nu p x_1 x * (1 - (1 - m ^ 2)) + if x_1 = 0 then (bump p 0 * (1 - (1 - m ^ 2) - bump p 1)) ^ 2 else 0))
    slin [prof] at this ⊢; simp [d0, n3.pos] at this; /-> this : ∑ x ∈ range nG, δ x * gj x (ww m) + (m ^ 2 * ∑ x_1 ∈ range nG, δ x_1 * nu p x_1 x + ((bump p 0 * (m ^ 2 - bump p 1)) ^ 2 + -∑ j ∈ range nG, Res p j * |δ j|)) ≤ ∑ x_1 ∈ range nG, δ x_1 * PP p 0 x_1 0 0 x 1 (ww m)  ⊢ ∑ j ∈ range nG, δ j * gj j (ww m) + … ≤ ∑ j ∈ range nG, δ j * PP p 0 j 0 0 x 1 (ww m) + (2 - 1) * ∑ j ∈ range nG, Res p j * |δ j| -/ linarith only [this, sq_nonneg (bump p 0 * (m ^ 2 - bump p 1))]
  --> s : ℝ;  i : s ∈ Set.Icc 0 1  ⊢ (long)
  obtain ⟨N, eN⟩ := Nat.exists_eq_add_of_le' (show 1 ≤ nG by omega)
  --> N : ℕ;  eN : nG = N + 1  ⊢ (long)
  have u m : ∑ j ∈ range nG, δ j * eta p j x s (ww m) ≤ h + 0.03 := (le_of_abs_le (abs_dot fun j l =>
    ((S s i m).2.2 j (mem_range.1 l)).1.1.trans (H j (mem_range.1 l)).1)).trans (by grw [← a, ← H0]; /-> m : ℝ  ⊢ ∑ j ∈ range nG, Hg j * |δ j| ≤ ∑ j ∈ range (nG - 1), Hg (j + 1) * |δ (j + 1)| + Hg 0 -/ simp [eN, sum_range_succ', d0])
  simp only [fun m => max_eq_right (a := 0.3) ((sub_le_sub_left (u m) 1).trans' pos!)]
  have D m := sub_pos.2 ((u m).trans_lt (c := 1) pos!)
  --> D : ∀ (m : ℝ), 0 < 1 - ∑ j ∈ range nG, δ j * eta p j x s (ww m)  ⊢ (long)
  refine ⟨⟨_, PP_D2 .., fun m l => ?_⟩, fun m l => ?_⟩ <;> specialize D m
  --> m : ℝ;  D : 0 < 1 - ∑ j ∈ range nG, δ j * eta p j x s (ww m);  l : |m| < 1
  --> ⊢ ww m ^ 3 * vv p x s (ww m) / (1 - ∑ j ∈ range nG, δ j * eta p j x s (ww m)) * ((∑ j ∈ range nG, δ j * PP p 0 j 0 1 x s (ww m)) / ww m ^ 3) ≤ -1
  · have := Law.ww0 l
    --> this : 0 < ww m
    field_simp; slin [eta]; /-> ⊢ vv p x s (ww m) * ∑ x_1 ∈ range nG, δ x_1 * PP p 0 x_1 0 1 x s (ww m) ≤ -(1 - ((∑ x ∈ range nG, δ x * if x = 0 then 1 else 0) + vv p x s (ww m) * ∑ x_1 ∈ range nG, δ x_1 * PP p 0 x_1 0 1 x s (ww m))) -/ simp [d0, eN]
  --> m : ℝ;  D : 0 < 1 - ∑ j ∈ range nG, δ j * eta p j x s (ww m);  l : |m| ≤ 1
  --> ⊢ 0 ≤ ww m ^ 3 * vv p x s (ww m) / (1 - ∑ j ∈ range nG, δ j * eta p j x s (ww m)) ∧ ∃ d, HasDerivAt (fun x_1 => ∑ j ∈ range nG, δ j * PP p 0 j 0 0 x x_1 (ww m) + (2 - x_1) * ∑ j ∈ range nG, Res p j * |δ j|) d s ∧ ∀ (o : ℝ), |o| ≤ ↑side → d + dur p x / 2 * (ww m ^ 3 * vv p x s (ww m) / (1 - ∑ j ∈ range nG, δ j * eta p j x s (ww m)) + gam p x s * ((m - o) ^ 2 - dur p x * s)) ≤ 0
  obtain ⟨v0, -, S⟩ := S s i m
  --> v0 : 0 ≤ vv p x s (ww m)
  refine ⟨pos!, _, .add (.fun_sum fun _ _ => PP_der.const_mul _) (((hasDerivAt_id' _).const_sub _).mul_const _), fun o o1 => ?_⟩
  --> o : ℝ;  o1 : |o| ≤ ↑side
  --> ⊢ ∑ i ∈ range nG, δ i * PP p 0 i 1 0 x s (ww m) + -1 * ∑ j ∈ range nG, Res p j * |δ j| + … ≤ 0
  have r := le_of_abs_le (abs_dot (a := δ) fun j l => (S j (mem_range.1 l)).2.1)
  --> r : ∑ j ∈ range nG, δ j * resid j (dur p x / 2 * (ww m ^ 3 * vv p x s (ww m))) (PP p 0 j 1 0 x s (ww m)) (eta p j x s (ww m)) (src0 p (dur p x) s (ww m) (ww m ^ 3 * vv p x s (ww m)) (gam p x s)) (∑ j ∈ range (nG - 1), 11 * Hpx p (j + 1) ^ 2 / om (j + 1) + ∑ j ∈ range (nG - 1), prx p (j + 1) x s (ww m) * prx p (j + 1) x s (ww m) * (1.1 / om (j + 1))) ≤ ∑ j ∈ range nG, Res p j * |δ j|
  have e j u ds et f ps : resid j u ds et f ps = ds + u * et + (if j = 0 then 1 else 0) * f + (if j = 1 then 1 else 0) * u * ps := by clear * -; grind [resid]
  have z : gam p x s * o = 0 := by unfold gam; generalize side = k at *; clear * - s1 o1; /-> k : ℕ;  s1 : k ≤ 1;  o1 : |o| ≤ ↑k  ⊢ ↑(1 - k) * (PP p 1 (nP p + 1) 0 0 x s 1 - PP p 1 (nP p + 1) 0 0 x 0 1) * o = 0 -/ interval_cases k <;> simp_all
  obtain ⟨η, eη⟩ : ∃ η : ℕ → ℝ, ∀ j, eta p j x s (ww m) = η j := ⟨_, fun _ => rfl⟩
  specialize u m; simp only [eη, e] at u r D S ⊢
  --> u : ∑ x ∈ range nG, δ x * η x ≤ h + 3e-2
  --> r : ∑ x_1 ∈ range nG, δ x_1 * (PP p 0 x_1 1 0 x s (ww m) + dur p x / 2 * (ww m ^ 3 * vv p x s (ww m)) * η x_1 + (if x_1 = 0 then 1 else 0) * src0 p (dur p x) s (ww m) (ww m ^ 3 * vv p x s (ww m)) (gam p x s) + (if x_1 = 1 then 1 else 0) * … * …) ≤ ∑ j ∈ range nG, Res p j * |δ j|
  --> D : 0 < 1 - ∑ x ∈ range nG, δ x * η x
  --> ⊢ … + dur p x / 2 * (ww m ^ 3 * vv p x s (ww m) / (1 - ∑ x ∈ range nG, δ x * η x) + …) ≤ 0
  generalize ey : ∑ j ∈ range (nG - 1), 11 * Hpx p _ ^ 2 / _ + _ = y at r
  --> y : ℝ
  --> ey : ∑ j ∈ range (nG - 1), 11 * Hpx p (j + 1) ^ 2 / om (j + 1) + ∑ j ∈ range (nG - 1), prx p (j + 1) x s (ww m) * prx p (j + 1) x s (ww m) * (1.1 / om (j + 1)) = y
  --> r : ∑ x_1 ∈ range nG, δ x_1 * (… + … * y) ≤ ∑ j ∈ range nG, Res p j * |δ j|
  replace ey : ∑ j ∈ range N, η (j + 1) ^ 2 / om (j + 1) ≤ y := by
    rw [← ey, ← sum_add_distrib, eN]; refine sum_le_sum fun j a => ?_
    --> j : ℕ;  a : j ∈ range N
    --> ⊢ η (j + 1) ^ 2 / om (j + 1) ≤ 11 * Hpx p (j + 1) ^ 2 / om (j + 1) + prx p (j + 1) x s (ww m) * prx p (j + 1) x s (ww m) * (1.1 / om (j + 1))
    replace a : j + 1 < nG := by simpa [eN] using a
    have := o0 _ a; grw [← (S _ a).1.2, sq_abs]; field_simp; /-> this : 0 < om (j + 1)  ⊢ η (j + 1) ^ 2 ≤ 11 * (η (j + 1) - prx p (j + 1) x s (ww m)) ^ 2 + prx p (j + 1) x s (ww m) ^ 2 * 1.1 -/ linarith only [sq_nonneg (10 * η (j + 1) - 11 * prx p (j + 1) x s (ww m))]
  have H0 : η 0 ^ 2 ≤ Het p 0 ^ 2 := by grw [← (S 0 n3.pos).1.1, sq_abs]
  have k : 1 / (1 - ∑ j ∈ range nG, δ j * η j) ≤ 1 + ∑ j ∈ range nG, δ j * η j + 30 * Het p 0 ^ 2 + δ 1 * y := by
    grw [← H0]
    --> ⊢ 1 / (1 - ∑ j ∈ range nG, δ j * η j) ≤ 1 + ∑ j ∈ range nG, δ j * η j + 30 * η 0 ^ 2 + δ 1 * y
    rw [div_le_iff₀ D]; simp only [eN, sum_range_succ', Nat.add_sub_cancel, d0] at u b ⊢
    --> u : ∑ k ∈ range N, δ (k + 1) * η (k + 1) + 1 * η 0 ≤ h + 3e-2
    --> b : ∑ x ∈ range N, om (x + 1) * δ (x + 1) ^ 2 ≤ 0.9 * δ 1 * (0.97 - h)
    --> ⊢ 1 ≤ (1 + (∑ k ∈ range N, δ (k + 1) * η (k + 1) + 1 * η 0) + 30 * η 0 ^ 2 + δ 1 * y) * (1 - (∑ k ∈ range N, δ (k + 1) * η (k + 1) + 1 * η 0))
    have o j (m : j ∈ range N) := o0 (j + 1) (by simpa [eN] using m)
    --> o1 : |o✝| ≤ ↑side;  z : gam p x s * o✝ = 0;  o : ∀ j ∈ range N, 0 < om (j + 1)
    have a j m := mul_nonneg (o j m).le (sq_nonneg (δ (j + 1)))
    --> a : ∀ j ∈ range N, 0 ≤ om (j + 1) * δ (j + 1) ^ 2
    have c j m := div_nonneg (sq_nonneg (η (j + 1))) (o j m).le
    --> c : ∀ j ∈ range N, 0 ≤ η (j + 1) ^ 2 / om (j + 1)
    have k := sum_sq_le_sum_mul_sum_of_sq_le_mul _ a c (r := fun j => δ (j + 1) * η (j + 1)) fun j m => by have := o j m; field_simp; rfl
    --> k : (∑ i ∈ range N, δ (i + 1) * η (i + 1)) ^ 2 ≤ (∑ i ∈ range N, om (i + 1) * δ (i + 1) ^ 2) * ∑ i ∈ range N, η (i + 1) ^ 2 / om (i + 1)
    have := sum_nonneg a; grw [ey] at k
    --> k : (∑ i ∈ range N, δ (i + 1) * η (i + 1)) ^ 2 ≤ (∑ i ∈ range N, om (i + 1) * δ (i + 1) ^ 2) * y
    --> this : 0 ≤ ∑ i ∈ range N, om (i + 1) * δ (i + 1) ^ 2
    have := (sum_nonneg c).trans ey; have : 0 ≤ δ 1 := by nlinarith only [sum_nonneg a, b, h6]
    generalize ∑ j ∈ range N, δ _ * η _ = z at *
    --> z : ℝ;  u : z + 1 * η 0 ≤ h + 3e-2;  k : z ^ 2 ≤ (∑ i ∈ range N, om (i + 1) * δ (i + 1) ^ 2) * y
    --> ⊢ 1 ≤ (1 + (z + 1 * η 0) + 30 * η 0 ^ 2 + δ 1 * y) * (1 - (z + 1 * η 0))
    linear_combination 10 / 9 * (k + y * b + sq_nonneg (η 0) * 0.99) + (30 * η 0 ^ 2 + δ 1 * y) * u + 30 * η 0 ^ 2 * h6 + sq_nonneg (z - 9 * η 0) / 9
  generalize 1 - ∑ j ∈ range nG, δ j * η j = y at k ⊢
  --> r : ∑ x_1 ∈ range nG, δ x_1 * (… + … * y✝) ≤ ∑ j ∈ range nG, Res p j * |δ j|
  --> ey : ∑ j ∈ range N, η (j + 1) ^ 2 / om (j + 1) ≤ y✝
  --> k : 1 / y ≤ 1 + ∑ j ∈ range nG, δ j * η j + 30 * Het p 0 ^ 2 + δ 1 * y✝
  --> ⊢ … + dur p x / 2 * (ww m ^ 3 * vv p x s (ww m) / y + …) ≤ 0
  slin [src0, Law.ww_sq l] at r k ⊢; simp [d0, show 0 < nG by omega, show 1 < nG by omega] at r
  --> r : … * y✝ * δ 1 + (dur p x / 2 * (ww m ^ 3 * vv p x s (ww m) * (1 + 30 * Het p 0 ^ 2) + gam p x s * (m ^ 2 - dur p x * s)) + (dur p x / 2 * (ww m ^ 3 * vv p x s (ww m)) * ∑ x ∈ range nG, δ x * η x + ∑ x_1 ∈ range nG, δ x_1 * PP p 0 x_1 1 0 x s (ww m))) ≤ ∑ j ∈ range nG, Res p j * |δ j|
  linear_combination r + dur p x / 2 * (ww m ^ 3 * vv p x s (ww m) * k + (o - 2 * m) * z)

lemma to_edge {a b a0 b1 : ℝ} (h : 0 ≤ a0) (k : 0 ≤ b) (l : a0 ≤ a) (m : b ≤ b1) : ∃ x ∈ Set.Icc a0 a, ∃ y ∈ Set.Icc b b1, x * y = a * b ∧ (x = a0 ∨ y = b1) := by
  rcases le_total (a * b) (a0 * b1) with c | c
  --> c : a * b ≤ a0 * b1
  · obtain ⟨y, i, e⟩ := intermediate_value_Icc m (f := (a0 * ·)) (by fun_prop) ⟨by gcongr, c⟩; /-> y : ℝ;  i : y ∈ Set.Icc b b1;  e : (fun x => a0 * x) y = a * b -/ exact ⟨_, ⟨le_rfl, l⟩, y, i, e, .inl rfl⟩
  --> c : a0 * b1 ≤ a * b
  · obtain ⟨y, i, e⟩ := intermediate_value_Icc l (f := (· * b1)) (by fun_prop) ⟨c, by gcongr; pos⟩; /-> y : ℝ;  i : y ∈ Set.Icc a0 a;  e : (fun x => x * b1) y = a * b -/ exact ⟨y, i, _, ⟨m, le_rfl⟩, e, .inr rfl⟩
lemma param {a b : ℝ} (h : a ≤ x) (k : x ≤ b) : ∃ z ∈ I01, a + z * (b - a) = x := intermediate_value_Icc zero_le_one (by fun_prop) (by simp [*])

def Good (δ : ℕ → ℝ) : Prop := Adm δ ∧ ∃ l < nlev, ∀ p < npc, ∀ e < nedge p, ∀ i < nE l p + 1, ∑ j ∈ range nG, (δ j * Ln l p e i j + Rn l p e j * |δ j|) ≤ 0

lemma Good.edge (G : Good δ) (l : p < npc) (n : ∀ l < nlev, 6 * dim p 0 0 + 6 < 5 * nE l p) (he : e < nedge p) (hx : x ∈ I01) :
    ∑ j ∈ range nG, (δ j * Le p e j x + 3 * Res p j * |δ j|) ≤ 0 := by
  obtain ⟨v, a, G⟩ := G.2
  --> v : ℕ;  a : v < nlev
  --> G : ∀ p < npc, ∀ e < nedge p, ∀ i < nE v p + 1, ∑ j ∈ range nG, (δ j * Ln v p e i j + Rn v p e j * |δ j|) ≤ 0
  obtain ⟨i, b, c⟩ := nodal_le (f := (∑ j ∈ range nG, δ j * Le p e j ·)) (d := dim p 0 0 + 1) hx (n v a) (by unfold Le Lq Lx lam qof; deg)
  --> i : ℕ;  b : i < nE v p + 1
  --> c : ∑ j ∈ range nG, δ j * Le p e j x ≤ ∑ j ∈ range nG, δ j * Le p e j (nde (nE v p) i) + ((1 / gn (dim p 0 0 + 1) (nE v p) - 1) * ∑ i ∈ range (nE v p), |∑ j ∈ range nG, δ j * Le p e j (nde (nE v p) (i + 1)) - ∑ j ∈ range nG, δ j * Le p e j (nde (nE v p) i)|) / 2
  specialize G p l e he i b
  --> G : ∑ j ∈ range nG, (δ j * Ln v p e i j + Rn v p e j * |δ j|) ≤ 0
  have := sub_nonneg.2 ((one_le_div (gn0 (d := dim p 0 0 + 1) (n v a))).2 (sub_le_self _ pos!))
  --> this : 0 ≤ 1 / gn (dim p 0 0 + 1) (nE v p) - 1
  grw [sum_le_sum (s := range (nE v p)) fun i m => le_of_eq_of_le ?_ (abs_dot (a := δ) (s := range nG) fun j _ => le_refl |Ln v p e (i + 1) j - Ln v p e i j|), sum_comm] at c
  --> c : ∑ j ∈ range nG, δ j * Le p e j x ≤ … + (… * ∑ y ∈ range nG, ∑ x ∈ range (nE v p), |Ln v p e (x + 1) y - Ln v p e x y| * |δ y|) / 2
  · simp only [show ∀ j, Ln v p e i j = _ from fun _ => if_pos ⟨he, by omega⟩, Rn, ← sum_mul, node_eq, gain_eq] at G c
    --> G : ∑ j ∈ range nG, (δ j * Le p e j (nde (nE v p) i) + (3 * Res p j + ((1 / gn (dim p 0 0 + 1) (nE v p) - 1) * ∑ i ∈ range (nE v p), |Ln v p e (i + 1) j - Ln v p e i j|) / 2) * |δ j|) ≤ 0
    --> c : ∑ j ∈ range nG, δ j * Le p e j x ≤ … + (… * ∑ x ∈ range nG, (∑ i ∈ range (nE v p), |Ln v p e (i + 1) x - Ln v p e i x|) * |δ x|) / 2
    slin at G c ⊢; /-> G : … * 2⁻¹ * ∑ j ∈ range nG, |δ j| * … + (3 * ∑ j ∈ range nG, Res p j * |δ j| + ∑ j ∈ range nG, δ j * Le p e j (nde (nE v p) i)) ≤ 0;  c : ∑ j ∈ range nG, δ j * Le p e j x ≤ … + (… * ∑ x ∈ range nG, |δ x| * ∑ i ∈ range (nE v p), |Ln v p e (i + 1) x - Ln v p e i x|) / 2  ⊢ 3 * ∑ j ∈ range nG, Res p j * |δ j| + ∑ j ∈ range nG, δ j * Le p e j x ≤ 0 -/ linarith only [G, c]
  --> G : ∑ j ∈ range nG, (δ j * Ln v p e i✝ j + Rn v p e j * |δ j|) ≤ 0;  b : i✝ < nE v p + 1
  --> c : ∑ j ∈ range nG, δ j * Le p e j x ≤ ∑ j ∈ range nG, δ j * Le p e j (nde (nE v p) i✝) + …
  --> m : i ∈ range (nE v p)
  --> ⊢ |∑ j ∈ range nG, δ j * Le p e j (nde (nE v p) (i + 1)) - ∑ j ∈ range nG, δ j * Le p e j (nde (nE v p) i)| = |∑ j ∈ range nG, δ j * (Ln v p e (i + 1) j - Ln v p e i j)|
  rw [mem_range] at m; /-> m : i < nE v p -/ simp [Ln, he, m, m.le, mul_sub, node_eq]

def Moms (Λ : Law) : Prop := ∀ k < nM + 2, |Λ.E (mf k <| ww ·) - mu k| ≤ dmu k

theorem Good.sup (G : Good δ) (F : Facts) (s1 : side ≤ 1) (M : Moms Λ) (I : Λ.In) (l : g < nseg) (ht : t ∈ Set.Icc (crng g 0 ^ 2) (crng g 1 ^ 2)) (q0 : qrng (first g) 0 ≤ q)
    (q1 : q ≤ qmax) : ∃ Γ ν, Sup (t * q) side Γ ∧ (Γ 0).Even ∧ (∀ m, |m| ≤ 1 → prof δ (ww m) + ν * m ^ 2 ≤ Γ 1 m) ∧
    Λ.E (fun m => Γ 0 m - ν * m ^ 2) + ((1 - t) * kref / 2 - ν) * q ≤ targ g := by
  obtain ⟨-, ⟨-, -, -, f⟩, P, -, K, -⟩ := id F
  --> f : ∀ g < nseg, 1 < first g ∧ first g < npc ∧ seg (first g) = g
  --> K : ∀ p < npc, p < 2 ∨ dim p 0 2 ≤ nM
  obtain ⟨p, m, mx⟩ := exists_max_image {p ∈ range npc | 1 < p ∧ (crng (seg p) 0 ^ 2 ≤ t ∧ t ≤ crng (seg p) 1 ^ 2) ∧ targ (seg p) ≤ targ g ∧ qrng p 0 ≤ q} id ⟨first g, by simp [f g l, q0, ht.1, ht.2]⟩
  --> p : ℕ
  --> m : p ∈ {p ∈ range npc | 1 < p ∧ (crng (seg p) 0 ^ 2 ≤ t ∧ t ≤ crng (seg p) 1 ^ 2) ∧ targ (seg p) ≤ targ g ∧ qrng p 0 ≤ q}
  --> mx : ∀ x' ∈ {p ∈ range npc | 1 < p ∧ (crng (seg p) 0 ^ 2 ≤ t ∧ t ≤ crng (seg p) 1 ^ 2) ∧ targ (seg p) ≤ targ g ∧ qrng p 0 ≤ q}, id x' ≤ id p
  simp at m mx; clear l q0 ht; obtain ⟨l, p1, ht, tg, q0⟩ := m; grw [← tg]
  --> mx : ∀ x' < npc, 1 < x' → crng (seg x') 0 ^ 2 ≤ t → t ≤ crng (seg x') 1 ^ 2 → targ (seg x') ≤ targ g → qrng x' 0 ≤ q → x' ≤ p
  --> l : p < npc;  p1 : 1 < p;  ht : crng (seg p) 0 ^ 2 ≤ t ∧ t ≤ crng (seg p) 1 ^ 2
  --> tg : targ (seg p) ≤ targ g;  q0 : qrng p 0 ≤ q
  --> ⊢ ∃ Γ ν, Sup (t * q) (↑side) Γ ∧ Function.Even (Γ 0) ∧ … ∧ … ≤ targ (seg p)
  obtain ⟨-, nx, q00, T, T0, T1, n, H⟩ := (P p l).resolve_left (by omega)
  --> nx : qmax ≤ qrng p 1 ∨ p < Numerics.nxt p ∧ Numerics.nxt p < npc ∧ qrng (Numerics.nxt p) 0 ≤ qrng p 1 ∧ targ (seg (Numerics.nxt p)) ≤ targ (seg p) ∧ crng (seg (Numerics.nxt p)) 0 ^ 2 ≤ crng (seg p) 0 ^ 2 ∧ crng (seg p) 1 ^ 2 ≤ crng (seg (Numerics.nxt p)) 1 ^ 2
  --> q00 : 0 ≤ qrng p 0;  T : trng p 0 < trng p 1;  T0 : trng p 0 ≤ crng (seg p) 0 ^ 2 * qrng p 0
  --> T1 : crng (seg p) 1 ^ 2 * qrng p 1 ≤ trng p 1;  n : ∀ l < nlev, 6 * dim p 0 0 + 6 < 5 * nE l p
  --> H : ∀ j < nG, Het p j ≤ Hg j ∧ ∀ i < nn p 0 + 1, gain (dim p 0 0) (nn p 0) * Res p j ≥ ∑ k ∈ range (dim p 0 2 + 2), dmu k * |∑ a ∈ range (dim p 0 0 + 1), Tc 0 a (node (nn p 0) i) * P0 p j a k|
  replace q1 : q ≤ qrng p 1 := by specialize mx (Numerics.nxt p); clear * - ht tg mx nx p1 q1; /-> mx : Numerics.nxt p < npc → 1 < Numerics.nxt p → crng (seg (Numerics.nxt p)) 0 ^ 2 ≤ t → t ≤ crng (seg (Numerics.nxt p)) 1 ^ 2 → targ (seg (Numerics.nxt p)) ≤ targ g → qrng (Numerics.nxt p) 0 ≤ q → Numerics.nxt p ≤ p -/ grind only
  replace K (_ : ℕ) (_ : p < npc) : dim p 0 2 ≤ nM := (K p l).resolve_left (by omega)
  have t0 : 0 ≤ t := ht.1.trans' pos!
  obtain ⟨x, hx, e⟩ := param (x := t * q) (T0.trans (by gcongr; exact ht.1)) (T1.trans' (by gcongr; pos; /-> ⊢ t ≤ crng (seg p) 1 ^ 2 -/ exact ht.2))
  --> x : ℝ;  hx : x ∈ I01;  e : trng p 0 + x * (trng p 1 - trng p 0) = t * q
  obtain ⟨Γ, S, G0, G1⟩ := solution F l (by omega) hx (e.ge.trans' (mul_nonneg t0 pos!)) s1 G.1
  --> Γ : ℝ → ℝ → ℝ;  S : Sup (dur p x) (↑side) Γ
  --> G0 : ∀ (m : ℝ), Γ 0 m = ∑ j ∈ range nG, δ j * PP p 0 j 0 0 x 0 (ww m) + 2 * ∑ j ∈ range nG, Res p j * |δ j|
  --> G1 : ∀ (m : ℝ), |m| ≤ 1 → prof δ (ww m) + (∑ j ∈ range nG, δ j * nu p j x) * m ^ 2 ≤ Γ 1 m
  refine ⟨Γ, _, e ▸ S, fun _ => by simp [G0, ww], G1, ?_⟩
  --> ⊢ (Λ.E fun m => Γ 0 m - (∑ j ∈ range nG, δ j * nu p j x) * m ^ 2) + ((1 - t) * kref / 2 - ∑ j ∈ range nG, δ j * nu p j x) * q ≤ targ (seg p)
  have ex : (t * q - trng p 0) / (trng p 1 - trng p 0) = x := by rw [div_eq_iff pos!]; /-> ⊢ t * q - trng p 0 = x * (trng p 1 - trng p 0) -/ pos
  let V q' := ∑ j ∈ range nG, (δ j * Lq p j (t * q) q' + 3 * Res p j * |δ j|)
  have ed a b (a0 : crng (seg p) 0 ^ 2 ≤ a) (a1 : a ≤ crng (seg p) 1 ^ 2) (b0 : qrng p 0 ≤ b) (b1 : b ≤ qrng p 1) (e : a * b = t * q)
      (h : ∃ e < (2 : ℕ), lam p e = a ∨ qof p e = b) : V b ≤ 0 := by
    obtain ⟨y, hy, rfl⟩ := param a0 a1; obtain ⟨z, hz, rfl⟩ := param b0 b1
    --> y : ℝ;  hy : y ∈ I01
    --> a0 : crng (seg p) 0 ^ 2 ≤ crng (seg p) 0 ^ 2 + y * (crng (seg p) 1 ^ 2 - crng (seg p) 0 ^ 2)
    --> a1 : crng (seg p) 0 ^ 2 + y * (crng (seg p) 1 ^ 2 - crng (seg p) 0 ^ 2) ≤ crng (seg p) 1 ^ 2;  z : ℝ
    --> hz : z ∈ I01;  b0 : qrng p 0 ≤ qrng p 0 + z * (qrng p 1 - qrng p 0)
    --> b1 : qrng p 0 + z * (qrng p 1 - qrng p 0) ≤ qrng p 1
    --> e : (crng (seg p) 0 ^ 2 + y * (crng (seg p) 1 ^ 2 - crng (seg p) 0 ^ 2)) * (qrng p 0 + z * (qrng p 1 - qrng p 0)) = t * q
    --> h : ∃ e < 2, lam p ↑e = crng (seg p) 0 ^ 2 + y * (crng (seg p) 1 ^ 2 - crng (seg p) 0 ^ 2) ∨ qof p ↑e = qrng p 0 + z * (qrng p 1 - qrng p 0)
    --> ⊢ V (qrng p 0 + z * (qrng p 1 - qrng p 0)) ≤ 0
    simp only [V, ← e]; obtain ⟨e, e2, h⟩ := h
    --> e : ℕ;  e2 : e < 2
    --> h : lam p ↑e = crng (seg p) 0 ^ 2 + y * (crng (seg p) 1 ^ 2 - crng (seg p) 0 ^ 2) ∨ qof p ↑e = qrng p 0 + z * (qrng p 1 - qrng p 0)
    --> ⊢ ∑ x ∈ range nG, (δ x * Lq p x ((crng (seg p) 0 ^ 2 + y * (crng (seg p) 1 ^ 2 - crng (seg p) 0 ^ 2)) * …) (qrng p 0 + z * (qrng p 1 - qrng p 0)) + 3 * Res p x * |δ x|) ≤ 0
    by_cases c : crng (seg p) 0 ^ 2 < crng (seg p) 1 ^ 2; swap
    --> c : ¬crng (seg p) 0 ^ 2 < crng (seg p) 1 ^ 2
    · simpa [Le, lam, qof, (a0.trans a1).eq_of_not_lt c] using G.edge (e := 0) l n (by simp [nedge, c, p1.not_ge]) hz
    --> c : crng (seg p) 0 ^ 2 < crng (seg p) 1 ^ 2
    rcases h with h | h
    --> h : lam p ↑e = crng (seg p) 0 ^ 2 + y * (crng (seg p) 1 ^ 2 - crng (seg p) 0 ^ 2)
    · simpa [Le, e2, h, qof] using G.edge (e := e) l n (by simp [nedge, c, p1.not_ge]; omega) hz
    --> h : qof p ↑e = qrng p 0 + z * (qrng p 1 - qrng p 0)
    · simpa [Le, h, lam] using G.edge (e := e + 2) l n (by simp [nedge, c, p1.not_ge]; omega) hy
  obtain ⟨a, a0, b, b0, u, v⟩ := to_edge pos! pos! ht.1 q1
  --> a : ℝ;  a0 : a ∈ Set.Icc (crng (seg p) 0 ^ 2) t;  b : ℝ;  b0 : b ∈ Set.Icc q (qrng p 1)
  --> u : a * b = t * q;  v : a = crng (seg p) 0 ^ 2 ∨ b = qrng p 1
  have up := ed a b a0.1 (a0.2.trans ht.2) (q0.trans b0.1) b0.2 u (v.elim (⟨0, by simp [lam, ·]⟩) (⟨1, by simp [qof, ·]⟩))
  --> up : V b ≤ 0
  obtain ⟨c, c0, a, a0, u, v⟩ := to_edge q00 t0 q0 ht.2
  --> a0✝ : a✝ ∈ Set.Icc (crng (seg p) 0 ^ 2) t;  u✝ : a✝ * b = t * q
  --> v✝ : a✝ = crng (seg p) 0 ^ 2 ∨ b = qrng p 1;  c : ℝ;  c0 : c ∈ Set.Icc (qrng p 0) q
  --> a0 : a ∈ Set.Icc t (crng (seg p) 1 ^ 2);  u : c * a = q * t
  --> v : c = qrng p 0 ∨ a = crng (seg p) 1 ^ 2
  have dn := ed a c (ht.1.trans a0.1) a0.2 c0.1 (c0.2.trans q1) pos! (v.elim (⟨0, by simp [qof, ·]⟩) (⟨1, by simp [lam, ·]⟩))
  --> dn : V c ≤ 0
  have af y : V y = V 0 + y * (V 1 - V 0) := by
    simp only [V, ← sum_sub_distrib, mul_sum, ← sum_add_distrib, Lq, Lx]; scongr j; /-> j : ℕ;  x✝ : j ∈ range nG  ⊢ (long) -/ split_ifs <;> sring
  have v : V q ≤ 0 := by rw [af] at up dn ⊢; /-> up : V 0 + b * (V 1 - V 0) ≤ 0;  dn : V 0 + c * (V 1 - V 0) ≤ 0  ⊢ V 0 + q * (V 1 - V 0) ≤ 0 -/ rcases le_total (V 0) (V 1) with h | h <;> nlinarith only [h, up, dn, b0.1, c0.2]
  have er j (m : j ∈ range nG) : |Λ.E (fun m => PP p 0 j 0 0 x 0 (ww m) - nu p j x * m ^ 2) - nu p j x * q - Lx p j x q| ≤ Res p j := by
    refine le_of_eq_of_le (congrArg _ ?_) (nodal (f := fun x => ∑ k ∈ range (dim p 0 2 + 2), (∑ a ∈ range (dim p 0 0 + 1), Tc 0 a x * P0 p j a k) * (Λ.E (mf k <| ww ·) - mu k)) hx
      (fun i b => (abs_dot fun k m => M k (by grw [← K p l, mem_range.1 m])).trans ((H j (mem_range.1 m)).2 i b)) (by unfold nn dg; /-> ⊢ 6 * dim p 0 0 < 5 * (((2 * dq p 0 + max (dim p 0 0) (dq p 0) + if 0 = 2 then 9 + (nK - dim p 0 2) else if p = 0 ∨ p = 1 then 1 else 2) + if p = 1 ∧ 0 = 2 then nM - dim p 0 2 else 0) * 3 / 2 + 1) -/ omega))
    --> ⊢ … = ∑ k ∈ range (dim p 0 2 + 2), (∑ a ∈ range (dim p 0 0 + 1), Tc 0 a x * P0 p j a k) * ((Λ.E fun x => mf k (ww x)) - mu k)
    simp only [mul_sub, sum_sub_distrib, Lx, Pm, sub_sub]; congr 1; swap
    --> ⊢ nu p j x * q + (∑ x_1 ∈ range (dim p 0 0 + 1), Tc 0 x_1 x * ∑ k ∈ range (dim p 0 2 + 2), mu k * P0 p j x_1 k - ∑ x_1 ∈ range (dim p 0 0 + 1), Tc 0 x_1 x * (nuco p j x_1 * q)) = ∑ x_1 ∈ range (dim p 0 2 + 2), (∑ a ∈ range (dim p 0 0 + 1), Tc 0 a x * P0 p j a x_1) * mu x_1
    · rw [show nu p j x * q = ∑ a ∈ range (dim p 0 0 + 1), Tc 0 a x * (nuco p j a * q) by unfold nu; sswap, add_sub_cancel]; /-> ⊢ ∑ x_1 ∈ range (dim p 0 0 + 1), Tc 0 x_1 x * ∑ k ∈ range (dim p 0 2 + 2), mu k * P0 p j x_1 k = ∑ x_1 ∈ range (dim p 0 2 + 2), (∑ a ∈ range (dim p 0 0 + 1), Tc 0 a x * P0 p j a x_1) * mu x_1 -/ sswap
    --> ⊢ … = ∑ x_1 ∈ range (dim p 0 2 + 2), (∑ a ∈ range (dim p 0 0 + 1), Tc 0 a x * P0 p j a x_1) * Λ.E fun x => mf x_1 (ww x)
    rw [sum_range_succ']; simp +contextual only [P0, p1, ← mem_range (n := dim p 0 _ + 1), Nat.add_lt_add_iff_right, mf]
    simp +contextual [Law.E, mul_sub, Law.ww_sq (I _).le, fun k h => min_eq_left (a := k) (le_trans h (K p l)), ← sub_eq_add_neg, PP, Pw, nu]
    congr 1; swap; /-> ⊢ ∑ x_1, Λ.p x_1 * ((∑ a ∈ range (dim p 0 0 + 1), Tc 0 a x * nuco p j a) * Λ.m x_1 ^ 2) = (∑ x_1 ∈ range (dim p 0 0 + 1), Tc 0 x_1 x * nuco p j x_1) * ∑ x, Λ.p x * Λ.m x ^ 2 -/ sswap
    --> ⊢ ∑ x_1, Λ.p x_1 * ∑ b ∈ range (dim p 0 1 - coff p j % 64 + 1), Tc 0 b 0 * ∑ a ∈ range (dim p 0 0 + 1), Tc 0 a x * ∑ k ∈ range (dim p 0 2 + 1), Tw 0 k (ww (Λ.m x_1)) * co p 0 j a b k = ∑ x_1 ∈ range (dim p 0 2 + 1), (∑ x_2 ∈ range (dim p 0 0 + 1), Tc 0 x_2 x * ∑ x ∈ range (dim p 0 1 - coff p j % 64 + 1), Tc 0 x 0 * co p 0 j x_2 x x_1) * ∑ x, Λ.p x * Tw 0 (min x_1 nM) (ww (Λ.m x))
    refine .trans ?_ (sum_congr rfl fun k m => by rw [min_eq_left ((mem_range_succ_iff.1 m).trans (K p l))]); /-> ⊢ … = ∑ k ∈ range (dim p 0 2 + 1), (∑ x_1 ∈ range (dim p 0 0 + 1), Tc 0 x_1 x * ∑ x ∈ …, Tc 0 x 0 * co p 0 j x_1 x k) * ∑ x, Λ.p x * Tw 0 k (ww (Λ.m x)) -/ sswap
  have r := le_of_abs_le (abs_dot (a := δ) er)
  --> r : ∑ j ∈ range nG, δ j * ((Λ.E fun m => PP p 0 j 0 0 x 0 (ww m) - nu p j x * m ^ 2) - nu p j x * q - Lx p j x q) ≤ ∑ j ∈ range nG, Res p j * |δ j|
  have sw (f : ℕ → ℝ → ℝ) : ∑ j ∈ range nG, δ j * Λ.E (f j) = Λ.E (∑ j ∈ range nG, δ j * f j ·) := by unfold Law.E; /-> ⊢ ∑ j ∈ range nG, δ j * ∑ s, Λ.p s * f j (Λ.m s) = ∑ s, Λ.p s * (fun x => ∑ j ∈ range nG, δ j * f j x) (Λ.m s) -/ sswap
  simp only [mul_sub, sum_sub_distrib, sw] at r; simp only [V, Lq, ex, G0] at v ⊢
  --> r : (Λ.E fun x_1 => ∑ x_2 ∈ range nG, δ x_2 * PP p 0 x_2 0 0 x 0 (ww x_1) - ∑ x_2 ∈ range nG, δ x_2 * (nu p x_2 x * x_1 ^ 2)) - ∑ x_1 ∈ range nG, δ x_1 * (nu p x_1 x * q) - ∑ x_1 ∈ range nG, δ x_1 * Lx p x_1 x q ≤ ∑ j ∈ range nG, Res p j * |δ j|
  --> v : ∑ x_1 ∈ range nG, (δ x_1 * (Lx p x_1 x q + if x_1 = 0 then (q - t * q) * kref / 2 - targ (seg p) else 0) + 3 * Res p x_1 * |δ x_1|) ≤ 0
  --> ⊢ (Λ.E fun m => ∑ j ∈ range nG, δ j * PP p 0 j 0 0 x 0 (ww m) + 2 * ∑ j ∈ range nG, Res p j * |δ j| - …) + … ≤ targ (seg p)
  slin [Law.E, Λ.pr.one] at r v ⊢; simp [G.1.1, F.2.1.1.pos] at v; linarith only [r, v]
end

end QSK
end
end

section -- Q.Mono

set_option autoImplicit false set_option maxHeartbeats 300000
noncomputable section
namespace QSK
open MeasureTheory ProbabilityTheory Real Finset Filter Matrix Topology
/-! Sparse polynomials, evaluated at a completely multiplicative function. -/
open Numerics
def _root_.Facts.eng (F : Facts) := F.2.2.2.2.2
def _root_.Facts.cov (F : Facts) := F.eng.2.2.2.2

@[to_additive (attr := congr 2000)] lemma prod_rc {M : Type*} [CommMonoid M] {n m : ℕ} {f g : ℕ → M} (e : n = m) (h : ∀ i < m, f i = g i) : (range n).prod f = (range m).prod g :=
  prod_congr (e ▸ rfl) (by simpa)

structure Mult (X : ℕ → ℝ) : Prop where
  mul {a b} : a ≠ 0 → b ≠ 0 → X (a * b) = X a * X b
  le n : |X n| ≤ 1

section
variable (c o s i l : ℕ) (X y t : ℕ → ℝ) (w m : ℝ)
def xp := (key c i).factorization (pr c 0 l)
def ydg := ∑ l ∈ range (wd c 0), xp c i l
def cX := m ^ ((s + ydg c i) % 2) * ∑ k ∈ range (ncf c s i), cf c s i k * ∑ a ∈ range (dK c + 1), bco c (cls c s i (ydg c i)) k a * Tc 0 a w
def sV := ∑ i ∈ range (nN c), cX c s i w m * X (key c i)
def dV := ∑ i ∈ range (nN c), cX c s i w m * ∑ l ∈ range (wd c 0), xp c i l * X (key c i / pr c 0 l) * ∑ j ∈ range (wd c o), Am c o l j * X (pr c o j)
def hP := ∑ k ∈ range (nh c i), hco c i k * hb c k w
def src := ∑ j ∈ range (wd c o), lnr c o j w m (aa c w) * X (pr c o j) + ∑ i ∈ range (nT c), (m ^ (o + 1) * hP c i w + ∑ j ∈ range (o * nG), Dc c i j * gj j w) * X (key c i)
def eU := dV c 1 0 X w m + src c 0 X w m
def eY := dV c 0 0 X w m - m * eU c X w m - src c 1 X w m
def eR := eY c X w m + 2 * m * eU c X w m + w ^ 2 * (eU c X w m * sV c 1 X w m + dV c 1 1 X w m)
def eS := w * (eU c X w m + eY c X w m * sV c 1 X w m + dV c 0 1 X w m - m * dV c 1 1 X w m) - 2 * sV c 1 X w m
def Ap (v : ℝ) (f : ℕ → ℝ) (e : ℝ) : Prop := |v - ∑ i ∈ range (nN c), f i * X (key c i)| ≤ e
def Xo (n : ℕ) := ∏ j ∈ range (wd c o), y j ^ n.factorization (pr c o j)
def Xz (n : ℕ) := Xo c 0 y n * Xo c 1 t n
def Wq := ∑ v ∈ range (wd c 1), Wt c i v * t v ^ 2
def Te := ∑ v ∈ range (wd c 1), eps c v * t v ^ 2
def Wd : Prop := Mult X ∧ ∀ q ≤ mC c, |X (ck c q)| ≤ Wq c q t
def Box : Prop := ∀ j < wd c o, |y j| ≤ 1
end

section
variable {c o s i j l n : ℕ} {X y t f g : ℕ → ℝ} {w m u v e d : ℝ}
lemma Mult.dot (M : Mult X) (k : ℕ → ℕ) : |∑ i ∈ range n, f i * X (k i)| ≤ ∑ i ∈ range n, |f i| := (abs_dot fun _ _ => M.le _).trans (by simp)
lemma Ap.add (a : Ap c X u f e) (b : Ap c X v g d) : Ap c X (u + v) (fun i => f i + g i) (e + d) := by
  unfold Ap at *; grw [← a, ← b, ← abs_add_le]; /-> a : |u - ∑ i ∈ range (nN c), f i * X (key c i)| ≤ e;  b : |v - ∑ i ∈ range (nN c), g i * X (key c i)| ≤ d  ⊢ |u + v - ∑ i ∈ range (nN c), (fun i => f i + g i) i * X (key c i)| ≤ |u - ∑ i ∈ range (nN c), f i * X (key c i) + (v - ∑ i ∈ range (nN c), g i * X (key c i))| -/ exact (congrArg abs (by sring)).le
lemma Ap.mul (m : ℝ) (a : Ap c X u f e) : Ap c X (m * u) (fun i => m * f i) (|m| * e) := by
  unfold Ap at *; grw [← a, ← abs_mul]; /-> a : |u - ∑ i ∈ range (nN c), f i * X (key c i)| ≤ e  ⊢ |m * u - ∑ i ∈ range (nN c), (fun i => m * f i) i * X (key c i)| ≤ |m * (u - ∑ i ∈ range (nN c), f i * X (key c i))| -/ exact (congrArg abs (by sring)).le
lemma Ap.sub (a : Ap c X u f e) (b : Ap c X v g d) : Ap c X (u - v) (fun i => f i - g i) (e + d) := by simpa [sub_eq_add_neg] using a.add (b.mul (-1))
lemma Ap.le (a : Ap c X u f e) (M : ∀ i < nN c, |X (key c i)| ≤ g i) : |u| ≤ ∑ i ∈ range (nN c), g i * |f i| + e := by
  unfold Ap at a; /-> a : |u - ∑ i ∈ range (nN c), f i * X (key c i)| ≤ e -/ grw [← a, ← abs_dot fun i m => M i (mem_range.1 m), ← abs_add_le, add_sub_cancel]
lemma Ap.rnd (a : Ap c X u f e) {r : ℕ → ℝ} (h : ∀ i < nN c, |f i - g i| ≤ r i) (l : e + ∑ i ∈ range (nN c), r i ≤ d) (M : Mult X) : Ap c X u g d := by
  unfold Ap at *; grw [← l, ← a, ← sum_le_sum fun i m => h i (mem_range.1 m), ← M.dot (key c), ← abs_add_le]; /-> a : |u - ∑ i ∈ range (nN c), f i * X (key c i)| ≤ e  ⊢ |u - ∑ i ∈ range (nN c), g i * X (key c i)| ≤ |u - ∑ i ∈ range (nN c), f i * X (key c i) + ∑ i ∈ range (nN c), (f i - g i) * X (key c i)| -/ simp [sub_mul]
lemma ulp_pos : 0 < ulp := by unfold ulp; /-> ⊢ 0 < 1 / 2 ^ 58 -/ pos
lemma vl_abs : (n / 2 : ℕ) * ulp = |vl n| := by simp [vl, apply_ite abs, abs_of_pos ulp_pos]
lemma vl_enc : vl (enc i j) = (i - 2 * j) * ulp := by
  unfold enc; split_ifs with h; /-> h : 2 * j ≤ i  ⊢ vl (2 * (i - 2 * j)) = (↑i - 2 * ↑j) * ulp -/ simp [vl, h]
  --> h : ¬2 * j ≤ i  ⊢ vl (2 * (2 * j - i) + 1) = (↑i - 2 * ↑j) * ulp
  simp [vl, Nat.mul_add_div, le_of_not_ge h]; /-> ⊢ -((2 * ↑j - ↑i) * ulp) = (↑i - 2 * ↑j) * ulp -/ ring
lemma Ap.nadd {f g : ℕ → ℕ} (a : Ap c X u (vl <| f ·) e) (b : Ap c X v (vl <| g ·) d) : Ap c X (u + v) (fun i => vl (nadd (f i) (g i))) (e + d) := by
  refine Eq.subst (motive := (Ap c X _ · _)) (funext fun i => ?_) (a.add b)
  --> i : ℕ  ⊢ vl (f i) + vl (g i) = vl (Numerics.nadd (f i) (g i))
  rw [Numerics.nadd, vl_enc]; /-> ⊢ vl (f i) + vl (g i) = (↑(f i / 2 + g i / 2) - 2 * ↑(f i / 2 * (f i % 2) + g i / 2 * (g i % 2))) * ulp -/ rcases (f i).mod_two_eq_zero_or_one with p | p <;> rcases (g i).mod_two_eq_zero_or_one with q | q <;> simp [vl, p, q] <;> ring
lemma um_near (a b : ℕ) : um a b * ulp ≤ |vl a * vl b| ∧ |vl a * vl b - (um a b - 2 * un a b) * ulp| ≤ ulp := by
  have e a b : uf a b * 2 ^ 58 ≤ a * b ∧ a * b ≤ (uf a b + 1) * 2 ^ 58 := by
    have := congr($(Nat.div_add_mod a 536870912) * $(Nat.div_add_mod b 536870912))
    --> this : (536870912 * (a / 536870912) + a % 536870912) * (536870912 * (b / 536870912) + b % 536870912) = a * b
    unfold uf; generalize a / _ = p, b / _ = q, a % _ = r, b % _ = s at *; ring_nf at this ⊢; /-> p q r s : ℕ;  this : p * q * 288230376151711744 + p * s * 536870912 + r * q * 536870912 + r * s = a * b  ⊢ p * q * 288230376151711744 + (p * s + r * q + r * s / 536870912) / 536870912 * 288230376151711744 ≤ a * b ∧ a * b ≤ 288230376151711744 + p * q * 288230376151711744 + (p * s + r * q + r * s / 536870912) / 536870912 * 288230376151711744 -/ omega
  specialize e (a / 2) (b / 2); rw [abs_mul, ← vl_abs, ← vl_abs]; unfold un um vl ulp; generalize a / 2 = x, b / 2 = y at *; rify at e
  --> x y : ℕ;  e : ↑(uf x y) * 2 ^ 58 ≤ ↑x * ↑y ∧ ↑x * ↑y ≤ (↑(uf x y) + 1) * 2 ^ 58
  --> ⊢ ↑(uf x y) * (1 / 2 ^ 58) ≤ ↑x * (1 / 2 ^ 58) * (↑y * (1 / 2 ^ 58)) ∧ |((if a % 2 = 0 then ↑x * (1 / 2 ^ 58) else -(↑x * (1 / 2 ^ 58))) * if b % 2 = 0 then ↑y * (1 / 2 ^ 58) else -(↑y * (1 / 2 ^ 58))) - (↑(uf x y) - 2 * ↑(uf x y * ((a % 2 + b % 2) % 2))) * (1 / 2 ^ 58)| ≤ 1 / 2 ^ 58
  refine ⟨by linarith, ?_⟩
  --> ⊢ |((if a % 2 = 0 then ↑x * (1 / 2 ^ 58) else -(↑x * (1 / 2 ^ 58))) * if b % 2 = 0 then ↑y * (1 / 2 ^ 58) else -(↑y * (1 / 2 ^ 58))) - (↑(uf x y) - 2 * ↑(uf x y * ((a % 2 + b % 2) % 2))) * (1 / 2 ^ 58)| ≤ 1 / 2 ^ 58
  rcases a.mod_two_eq_zero_or_one with p | p <;> rcases b.mod_two_eq_zero_or_one with q | q <;> simp [p, q, abs_le] <;> constructor <;> linarith
lemma dot_near (p f g : ℕ → ℕ) (h : ∀ k < n, |y k - p k * (vl (f k) * vl (g k))| + p k * ulp ≤ t k) :
    |∑ k ∈ range n, y k - vl (enc (∑ k ∈ range n, p k * um (f k) (g k)) (∑ k ∈ range n, p k * un (f k) (g k)))| ≤ ∑ k ∈ range n, t k := by
  push_cast [vl_enc, mul_sum, ← sum_sub_distrib, sum_mul]; grw [abs_sum_le_sum_abs]; gcongr with k m
  --> k : ℕ;  m : k ∈ range n
  --> ⊢ |y k - (↑(p k) * ↑(um (f k) (g k)) - 2 * (↑(p k) * ↑(un (f k) (g k)))) * ulp| ≤ t k
  refine le_trans ?_ (h k (mem_range.1 m)); nth_grw 2 [← (um_near (f k) (g k)).2]
  --> ⊢ … ≤ |y k - ↑(p k) * (vl (f k) * vl (g k))| + ↑(p k) * |vl (f k) * vl (g k) - (↑(um (f k) (g k)) - 2 * ↑(un (f k) (g k))) * ulp|
  grw [abs_sub_le _ (p k * (vl (f k) * vl (g k)))]; gcongr _ + ?_
  --> ⊢ |↑(p k) * (vl (f k) * vl (g k)) - …| ≤ …
  conv_rhs => rw [← Nat.abs_cast (p k), ← abs_mul]
  --> ⊢ … ≤ |↑(p k) * (vl (f k) * vl (g k) - …)|
  exact (congrArg abs (by ring)).le
lemma cq_le : cq c n ≤ mC c := by grind only [cq]
lemma Mult.cq (M : Mult X) (h : ck c 0 = 1) (z : n ≠ 0) : ck c (cq c n) ≠ 0 ∧ |X n| ≤ |X (ck c (cq c n))| := by
  obtain ⟨k, e⟩ : ck c (Numerics.cq c n) ∣ n := Nat.dvd_of_mod_eq_zero (by simp only [Numerics.cq]; /-> ⊢ n % ck c (if guess c n ≤ mC c ∧ n % ck c (guess c n) = 0 then guess c n else 0) = 0 -/ split_ifs <;> simp_all [Nat.mod_one])
  generalize ck c (Numerics.cq c n) = a at e ⊢; subst e; rw [mul_ne_zero_iff] at z
  --> a : ℕ;  z : a ≠ 0 ∧ k ≠ 0  ⊢ a ≠ 0 ∧ |X (a * k)| ≤ |X a|
  exact ⟨z.1, by grw [M.mul z.1 z.2, abs_mul, M.le k, mul_one]⟩
lemma sum_divmod (f : ℕ → ℕ → ℝ) : ∑ b ∈ range (n * l), f (b % l) (b / l) = ∑ a ∈ range l, ∑ j ∈ range n, f a j := by
  rw [sum_comm]; simp only [sum_range, ← Fintype.sum_prod_type']; /-> ⊢ ∑ i, f (↑i % l) (↑i / l) = ∑ x, f ↑x.2 ↑x.1 -/ exact Fintype.sum_equiv finProdFinEquiv.symm _ _ fun _ => rfl
lemma xp_dvd (h : xp c i l ≠ 0) : key c i / pr c 0 l ≠ 0 ∧ pr c 0 l ≠ 0 ∧ key c i / pr c 0 l * pr c 0 l = key c i := by
  have e := Nat.div_mul_cancel (Nat.dvd_of_factorization_pos h)
  --> e : key c i / pr c 0 l * pr c 0 l = key c i
  rw [← and_assoc, ← mul_ne_zero_iff, e]; /-> ⊢ key c i ≠ 0 ∧ key c i = key c i -/ exact ⟨fun z => by simp [xp, z] at h, rfl⟩
lemma Xo_mul (a : i ≠ 0) (b : j ≠ 0) : Xo c o y (i * j) = Xo c o y i * Xo c o y j := by simp [Xo, a, b, pow_add, prod_mul_distrib]
lemma Box.mult (a : Box c 0 y) (b : Box c 1 t) : Mult (Xz c y t) := by
  have k {o y} (a : Box c o y) n : |Xo c o y n| ≤ 1 := (abs_prod ..).trans_le (prod_le_one (by simp) fun j m => by grw [abs_pow, a j (mem_range.1 m), one_pow])
  exact ⟨fun a b => by simp only [Xz, Xo_mul a b]; ring, fun n => by grw [Xz, abs_mul, k a, k b, mul_one]⟩

variable (F : Facts) (hc : c < ncert)
include F hc
lemma pr_ok (a : o < 2) (b : j < wd c o) : pr c o j ≠ 0 ∧ ∀ p < 2, ∀ i < wd c p, (pr c p i).factorization (pr c o j) = if j = i ∧ o = p ∧ ¬(p = 1 ∧ i = 0) then 1 else 0 := by
  obtain ⟨e, h⟩ := F.eng.2.1 c hc
  --> e : pr c 1 0 = 1
  --> h : ∀ o < 2, ∀ j < wd c o, o = 1 ∧ j = 0 ∨ 2 ≤ pr c o j ∧ (∀ d < pr c o j, d < 2 ∨ pr c o j % d ≠ 0) ∧ ∀ p < 2, ∀ i < wd c p, p = o ∧ i = j ∨ pr c p i % pr c o j ≠ 0
  obtain ⟨rfl, rfl⟩ | ⟨u, v, k⟩ := h o a j b; simp [e]; /-> a : 1 < 2;  b : 0 < wd c 1  ⊢ ∀ p ≤ 1, ∀ i < wd c p, 0 = i → 1 = p → p = 1 ∧ i = 0 -/ omega
  --> u : 2 ≤ pr c o j;  v : ∀ d < pr c o j, d < 2 ∨ pr c o j % d ≠ 0
  --> k : ∀ p < 2, ∀ i < wd c p, p = o ∧ i = j ∨ pr c p i % pr c o j ≠ 0
  have P := Nat.prime_def_lt'.2 ⟨u, fun d a b => mt Nat.mod_eq_zero_of_dvd ((v d b).resolve_left a.not_gt)⟩
  --> P : Nat.Prime (pr c o j)
  refine ⟨P.ne_zero, fun p a i b => ?_⟩
  --> p : ℕ;  a : p < 2;  i : ℕ;  b : i < wd c p
  obtain ⟨rfl, rfl⟩ | k := k p a i b
  --> u : 2 ≤ pr c p i;  v : ∀ d < pr c p i, d < 2 ∨ pr c p i % d ≠ 0
  --> k : ∀ p_1 < 2, ∀ i_1 < wd c p_1, p_1 = p ∧ i_1 = i ∨ pr c p_1 i_1 % pr c p i ≠ 0
  --> P : Nat.Prime (pr c p i)
  --> ⊢ (pr c p i).factorization (pr c p i) = if i = i ∧ p = p ∧ ¬(p = 1 ∧ i = 0) then 1 else 0
  · simp [P]; rintro rfl rfl; /-> a✝ a : 1 < 2;  b✝ b : 0 < wd c 1;  u : 2 ≤ pr c 1 0;  v : ∀ d < pr c 1 0, d < 2 ∨ pr c 1 0 % d ≠ 0;  k : ∀ p < 2, ∀ i < wd c p, p = 1 ∧ i = 0 ∨ pr c p i % pr c 1 0 ≠ 0;  P : Nat.Prime (pr c 1 0)  ⊢ False -/ omega
  --> k : pr c p i % pr c o j ≠ 0
  rw [Nat.factorization_eq_zero_of_not_dvd (mt Nat.mod_eq_zero_of_dvd k), if_neg]; rintro ⟨rfl, rfl, -⟩; /-> a : o < 2;  b : j < wd c o;  k : pr c o j % pr c o j ≠ 0  ⊢ False -/ simp at k
lemma Xz_pr (t0 : t 0 = 1) (a : o < 2) (b : j < wd c o) : Xz c y t (pr c o j) = if o = 0 then y j else t j := by
  have k p i u v := (pr_ok (o := p) (j := i) F hc u v).2 o a j b
  --> k : ∀ (p i : ℕ), p < 2 → i < wd c p → (pr c o j).factorization (pr c p i) = if i = j ∧ p = o ∧ ¬(o = 1 ∧ j = 0) then 1 else 0
  interval_cases o <;> by_cases z : j = 0 <;> subst_vars <;> simp +contextual [Xz, Xo, k, b, t0, *]

set_option maxHeartbeats 900000 in
lemma cert_node (t0 : t 0 = 1) (hn : n < 8 * nW c + 1) (ew : node (8 * nW c) n = w) (em : √(1 - w ^ 2) = m) :
    ∃ a b d, (∀ X, Wd c X t → |eR c X w m| ≤ a ∧ |eS c X w m| ≤ b ∧ |sV c 1 X w m| ≤ d) ∧
    (1.42 - 0.42 * w) * (a + w ^ min c 1 * b + Te c t * ((1 + m) * d)) ≤ gn (dR c) (8 * nW c) * (0.999 * Te c t) := by
  obtain ⟨-, -, -, V, -, W, -, T, -, I⟩ := F.eng.2.2.1 c hc
  --> V : 0 < wd c 1;  W : 6 * dR c < 5 * (8 * nW c);  T : nT c ≤ nN c
  --> I : ∀ o < 2, ∀ j < wd c o, look c (pr c o j) < nN c ∧ key c (look c (pr c o j)) = pr c o j
  have nw : 0 < nW c ∧ n ≤ 8 * nW c := by omega
  have w0 : 0 ≤ w := (nde_mem ..).1.trans_eq ew
  have m0 : 0 ≤ m := em ▸ sqrt_nonneg _
  have h := (F.eng.2.2.2.1 c hc).2
  --> h : inturn 0 c = 1
  rw [inturn, if_pos rfl] at h; unfold cert at h; extract_lets J N ex A1 AE _ _ _ _ cnt _ _ la lb ps mt nC cl mg lc lw ld lu ka AN an ae dx rd l0 rb rp _ _ plc sz _ mem yd ix sp atw ent srt fxp mrg at h
  --> J N : ℕ;  ex : ℕ → ℕ → ℕ;  A1 : ℕ → ℕ → ℝ;  AE : ℕ → ℕ → ℕ → ℝ;  nc✝ src✝ : ℕ → ℕ → ℕ;  live✝ : ℕ → ℕ
  --> ca✝ : ℕ → ℕ → ℕ → ℕ;  cnt : ℕ → ℕ → ℕ;  rk✝ sel✝ la lb ps : ℕ → ℕ → ℕ → ℕ;  mt : ℕ → ℕ → ℕ → ℕ → ℕ
  --> nC : ℕ;  cl : ℕ → ℕ;  mg : ℕ → ℕ → ℕ;  lc : ℕ → ℕ → ℕ → ℕ;  lw : ℕ → ℕ → ℕ → ℝ;  ld lu : ℕ → ℕ → ℕ → ℕ
  --> ka : ℕ → ℕ → ℕ;  AN an : ℕ → ℕ → ℕ → ℕ;  ae : ℕ → ℕ → ℕ → ℝ;  dx rd : ℕ → ℕ → ℝ;  l0 : ℕ → ℕ → ℕ → ℝ
  --> rb rp : ℝ;  blk✝ cum✝ : ℕ → ℕ → ℕ;  plc sz : ℕ → ℕ;  inb✝ : ℕ → ℕ → ℕ → ℕ;  mem : ℕ → ℕ → ℕ
  --> yd : ℕ → ℕ;  ix : ℕ → ℕ → ℕ;  sp : ℕ → ℕ;  atw : ℕ → ℝ → ℝ → ℕ;  ent : ℕ → ℕ;  srt : ℕ → ℕ → ℕ
  --> fxp : ℕ → ℕ;  mrg : ℕ → ℕ → ℕ → ℕ
  --> h : (if (∀ i < N, look c (key c i) = i ∧ key c i ≠ 0 ∧ (∀ l < J, key c i % pr c 0 l ^ ex i l = 0 ∧ key c i % pr c 0 l ^ (ex i l + 1) ≠ 0) ∧ ∀ o < 3, ∀ k < cnt o i, mrg o i k = 1) ∧ ent nC = 1 ∧ fxp N = 1 ∧ ∀ n < 8 * nW c + 1, atw n (node (8 * nW c) n) √(1 - node (8 * nW c) n ^ 2) = 1 then 1 else 0) = 1
  obtain ⟨H, so, mr, k⟩ := ok h; replace so := ok so; obtain ⟨mr, fx⟩ := ok mr; replace fx o a i b := ok (fx o a i b); clear h; specialize k n hn; rw [ew, em] at k
  --> H : ∀ i < N, look c (key c i) = i ∧ key c i ≠ 0 ∧ (∀ l < J, key c i % pr c 0 l ^ ex i l = 0 ∧ key c i % pr c 0 l ^ (ex i l + 1) ≠ 0) ∧ ∀ o < 3, ∀ k < cnt o i, mrg o i k = 1
  --> mr✝ : fxp N = 1;  k : atw n w m = 1
  --> so : ck c 0 = 1 ∧ (∀ i < N, plc i < sz (cl i) ∧ mem (cl i) (plc i) = i) ∧ ∀ q < nC, ∀ k < sz q, mem q k < N ∧ cl (mem q k) = q ∧ plc (mem q k) = k
  --> mr : ∀ i < N, ∀ k < cnt 2 i, mg (cl (la 2 i k)) (cl (lb 2 i k)) = cl i
  --> fx : ∀ o < 2, ∀ i < N, ncf c o i ≤ dK c + 1 ∧ cls c o i (yd i) < ncls ∧ (∀ k < cnt o i, |ae o i k - ↑(ka o (lb o i k)) * vl (an o i k)| ≤ ↑(ka o (lb o i k)) * ulp) ∧ ∀ v < wd c 1, |lw o v i| ≤ ↑(lu o v i) / ↑(ld o v i)
  unfold atw at k; extract_lets bw hw aw ln bn xc Cn op sc sn U w2 wp wq pw pa pd res ei Su Sb Se nb lv Sw lq rk at k
  --> bw : ℕ → ℕ → ℝ;  hw : ℕ → ℝ;  aw : ℝ;  ln : ℕ → ℕ → ℝ;  bn : ℕ → ℕ → ℕ → ℕ;  xc : ℕ → ℕ → ℕ → ℕ → ℕ
  --> Cn : ℕ → ℕ → ℕ;  op : ℕ → ℕ → ℕ → ℕ;  sc : ℕ → ℕ → ℝ;  sn U : ℕ → ℕ → ℕ;  w2 wp wq : ℝ;  pw : ℕ → ℝ
  --> pa pd : ℕ → ℕ → ℕ;  res : ℕ → ℝ → ℝ → ℝ;  ei : ℕ → ℝ;  Su : ℕ → ℕ → ℝ;  Sb Se : ℕ → ℝ;  nb : ℝ
  --> lv : ℕ → ℕ → ℕ → ℝ;  Sw lq : ℕ → ℕ → ℝ;  rk : ℕ → ℕ
  --> k : (if rk N = 1 ∧ ∀ v < wd c 1, (1.42 - 0.42 * w) * ((∑ p ∈ range nC, Se p * Wt c p v + lv 0 0 v + (m + wq) * lv 1 0 v + pw 0 * lq 0 v + pw 1 * lq 1 v + if v = 0 then 2 * wp * rb else 0) + eps c v * ((1 + m) * nb)) ≤ gain (dR c) (8 * nW c) * (0.999 * eps c v) then 1 else 0) = 1
  obtain ⟨rn, k⟩ := ok k; replace rn := ok rn
  --> k : ∀ v < wd c 1, (1.42 - 0.42 * w) * ((∑ p ∈ range nC, Se p * Wt c p v + lv 0 0 v + (m + wq) * lv 1 0 v + pw 0 * lq 0 v + pw 1 * lq 1 v + if v = 0 then 2 * wp * rb else 0) + eps c v * ((1 + m) * nb)) ≤ gain (dR c) (8 * nW c) * (0.999 * eps c v)
  --> rn : (∀ e < 2, ∀ q < ncls, ∀ k < dK c + 1, |m ^ e * bw q k - vl (bn e q k)| ≤ ulp) ∧ ∀ o < 2, ∀ i < N, Cn o i / 2 ≤ 2 ^ 58 ∧ (sp i = 0 ∨ |(2 * ↑o - 1) * sc (1 - o) i - vl (sn o i)| ≤ ulp)
  let C s i := cX c s i w m
  have q0 := ulp_pos
  --> q0 : 0 < ulp
  have ee i (a : i < nN c) l (b : l < wd c 0) : ex i l = xp c i l := by
    obtain ⟨u, v⟩ := (H i a).2.2.1 l b
    --> u : key c i % pr c 0 l ^ ex i l = 0;  v : key c i % pr c 0 l ^ (ex i l + 1) ≠ 0
    have P : (pr c 0 l).Prime := by by_contra n; /-> hn : n✝ < 8 * nW c + 1;  ew : node (8 * nW c) n✝ = w;  nw : 0 < nW c ∧ n✝ ≤ 8 * nW c;  n : ¬Nat.Prime (pr c 0 l)  ⊢ False -/ simpa [n] using (pr_ok F hc two_pos b).2 0 two_pos l b
    simp only [Ne, ← Nat.dvd_iff_mod_eq_zero, P.pow_dvd_iff_le_factorization (H i a).2.1] at u v; unfold xp; /-> u : ex i l ≤ (key c i).factorization (pr c 0 l);  v : ¬ex i l + 1 ≤ (key c i).factorization (pr c 0 l)  ⊢ ex i l = (key c i).factorization (pr c 0 l) -/ omega
  have eC s (l : s < 2) i (a : i < N) : |C s i - kx c s i * vl (Cn s i)| ≤ dx s i := by
    have d := dot_near (n := ncf c s i) (y := fun k => vl (cfn c s i k) * (m ^ ((s + yd i) % 2) * bw (cls c s i (yd i)) k)) (t := fun k => |vl (cfn c s i k)| * ulp + ulp) 1 (cfn c s i) (bn ((s + yd i) % 2) (cls c s i (yd i))) fun k b => by
      --> k : ℕ;  b : k < ncf c s i
      --> ⊢ |vl (cfn c s i k) * (m ^ ((s + yd i) % 2) * bw (cls c s i (yd i)) k) - ↑(1 k) * (vl (cfn c s i k) * vl (bn ((s + yd i) % 2) (cls c s i (yd i)) k))| + ↑(1 k) * ulp ≤ |vl (cfn c s i k)| * ulp + ulp
      simp [← mul_sub]; gcongr; /-> ⊢ |m ^ ((s + yd i) % 2) * bw (cls c s i (yd i)) k - vl (bn ((s + yd i) % 2) (cls c s i (yd i)) k)| ≤ ulp -/ exact rn.1 _ (Nat.mod_lt _ two_pos) _ (fx s l i a).2.1 k (b.trans_le (fx s l i a).1)
    --> d : |∑ k ∈ range (ncf c s i), vl (cfn c s i k) * (m ^ ((s + yd i) % 2) * bw (cls c s i (yd i)) k) - vl (enc (∑ k ∈ range (ncf c s i), 1 k * um (cfn c s i k) (bn ((s + yd i) % 2) (cls c s i (yd i)) k)) (∑ k ∈ range (ncf c s i), 1 k * un (cfn c s i k) (bn ((s + yd i) % 2) (cls c s i (yd i)) k)))| ≤ ∑ k ∈ range (ncf c s i), (|vl (cfn c s i k)| * ulp + ulp)
    unfold dx; grw [← d, ← Nat.abs_cast, ← abs_mul]; refine (congrArg abs ?_).le
    --> ⊢ C s i - |↑(kx c s i)| * vl (Cn s i) = ↑(kx c s i) * (∑ k ∈ range (ncf c s i), vl (cfn c s i k) * (m ^ ((s + yd i) % 2) * bw (cls c s i (yd i)) k) - vl (enc (∑ k ∈ range (ncf c s i), 1 k * um (cfn c s i k) (bn ((s + yd i) % 2) (cls c s i (yd i)) k)) (∑ k ∈ range (ncf c s i), 1 k * un (cfn c s i k) (bn ((s + yd i) % 2) (cls c s i (yd i)) k))))
    simp only [Pi.one_apply, one_mul, Nat.abs_cast, mul_sub]; congrm ?_ - _
    --> ⊢ cX c s i w m = ↑(kx c s i) * …
    simp only [C, cX, cf, bw, Tn, nw, and_self, if_true, show yd i = ydg c i from sum_congr rfl fun l b => ee i a l (mem_range.1 b), ew]; /-> ⊢ m ^ ((s + ydg c i) % 2) * ∑ k ∈ range (ncf c s i), ↑(kx c s i) * vl (cfn c s i k) * ∑ a ∈ range (dK c + 1), bco c (cls c s i (ydg c i)) k a * Tc 0 a w = ↑(kx c s i) * ∑ i_1 ∈ range (ncf c s i), vl (cfn c s i i_1) * (m ^ ((s + ydg c i) % 2) * ∑ i_2 ∈ range (dK c + 1), bco c (cls c s i (ydg c i)) i_1 i_2 * Tc 0 i_2 w) -/ sswap
  have ab (f : ℕ → ℕ) n : (∑ i ∈ range n, f i / 2 : ℕ) * ulp = ∑ i ∈ range n, |vl (f i)| := by simp only [Nat.cast_sum, sum_mul, vl_abs]
  have S o (a : o < 3) (f : ℕ → ℕ → ℕ → ℝ) : ∑ a ∈ range N, ∑ b ∈ range (nB c o), f a b (tkey c o a b) - ∑ i ∈ range N, ∑ k ∈ range (cnt o i), f (la o i k) (lb o i k) (key c i) =
      ∑ a ∈ range N, ∑ b ∈ range (nB c o), if mt o a b (look c (tkey c o a b)) = 1 then 0 else f a b (tkey c o a b) := by
    replace H i k b d := And.intro (H i b).1 (ok ((H i b).2.2.2 o a k d))
    --> H : ∀ (i k : ℕ), i < N → k < cnt o i → look c (key c i) = i ∧ la o i k < N ∧ lb o i k < nB c o ∧ tkey c o (la o i k) (lb o i k) = key c i ∧ ps o i (lb o i k) = k
    rw [← sum_product', ← sum_product', sum_sigma', sub_eq_iff_comm, ← sum_sub_distrib]; symm
    --> ⊢ ∑ x ∈ (range N).sigma fun i => range (cnt o i), f (la o x.fst x.snd) (lb o x.fst x.snd) (key c x.fst) = ∑ x ∈ range N ×ˢ range (nB c o), (f x.1 x.2 (tkey c o x.1 x.2) - if mt o x.1 x.2 (look c (tkey c o x.1 x.2)) = 1 then 0 else f x.1 x.2 (tkey c o x.1 x.2))
    refine sum_of_injOn (fun x => (la o x.1 x.2, lb o x.1 x.2)) ?_ ?_ ?_ ?_ <;> simp [Set.InjOn, Set.MapsTo, Sigma.forall, mt] <;> clear * - H <;> clear_value ps la lb cnt <;> grind
  have cs (f g : ℕ → ℝ) : ∑ q ∈ range nC, (∑ k ∈ range (sz q), f (mem q k)) * g q = ∑ i ∈ range N, f i * g (cl i) := by
    have l i : cl i < nC := Nat.lt_succ_of_le cq_le
    simp only [sum_mul, sum_sigma']; symm
    --> ⊢ ∑ i ∈ range N, f i * g (cl i) = ∑ x ∈ (range nC).sigma fun a => range (sz a), f (mem x.fst x.snd) * g x.fst
    refine sum_nbij' (fun i => ⟨cl i, plc i⟩) (fun x => mem x.1 x.2) ?_ ?_ ?_ ?_ ?_ <;> simp +contextual [so.2.1, so.2.2, l]
  let W q := Wq c q t
  let L o a := ∑ v ∈ range (wd c 1), lw o v a * t v ^ 2
  let lo o s := ∑ a ∈ range N, |C s a| * L o a
  let Lo o s := ∑ v ∈ range (wd c 1), lv o s v * t v ^ 2
  let cr o := ∑ a ∈ range N, |vl (U o a)| * ∑ b ∈ range N, |vl (Cn 1 b)| * W (mg (cl a) (cl b))
  have eq o : ∑ v ∈ range (wd c 1), lq o v * t v ^ 2 = Lo o 0 * nb + Lo o 1 + cr o + ((∑ i ∈ range N, |vl (U o i)|) * rb + rp) := by
    simp only [lq, add_mul _ _ (t _ ^ 2), sum_add_distrib]; congrm ?_ + _ + ?_ + ?_; unfold Lo; sswap; swap; simp only [ab]; /-> ⊢ ∑ i ∈ range (wd c 1), (if i = 0 then (∑ i ∈ range N, |vl (U o i)|) * rb + rp else 0) * t i ^ 2 = (∑ i ∈ range N, |vl (U o i)|) * rb + rp -/ simp [V, t0]
    --> ⊢ ∑ x ∈ range (wd c 1), (∑ p ∈ range nC, Su o p * Sw x p) * t x ^ 2 = ∑ a ∈ range N, |vl (U o a)| * ∑ b ∈ range N, |vl (Cn 1 b)| * W (mg (cl a) (cl b))
    trans ∑ p ∈ range nC, Su o p * ∑ q ∈ range nC, Sb q * W (mg p q); simp only [Sw, W, Wq]; /-> ⊢ ∑ i ∈ range (wd c 1), (∑ i_1 ∈ range nC, Su o i_1 * ∑ q ∈ range nC, Sb q * Wt c (mg i_1 q) i) * t i ^ 2 = ∑ p ∈ range nC, Su o p * ∑ q ∈ range nC, Sb q * ∑ v ∈ range (wd c 1), Wt c (mg p q) v * t v ^ 2 -/ sswap
    --> ⊢ ∑ p ∈ range nC, Su o p * ∑ q ∈ range nC, Sb q * W (mg p q) = …
    simp only [Su, Sb, ab, cs (|vl <| U o ·|), cs (|vl <| Cn 1 ·|), cr]
  apply Exists.intro; apply Exists.intro; refine ⟨nb, fun X ⟨M, MW⟩ => ?_, ?_⟩
  --> X : ℕ → ℝ;  x✝ : Wd c X t;  M : Mult X;  MW : ∀ q ≤ mC c, |X (ck c q)| ≤ Wq c q t
  --> ⊢ |eR c X w m| ≤ ?w✝ ∧ |eS c X w m| ≤ ?h.w ∧ |sV c 1 X w m| ≤ nb
  have Mq n z : |X n| ≤ W (cq c n) := (M.cq so.1 z).2.trans (MW _ cq_le)
  have G o (a : o < 3) (f g : ℕ → ℕ → ℝ) (h : ∀ a < N, ∀ b < nB c o, f a b = 0 ∨ |X (tkey c o a b)| ≤ g a b) : Ap c X (∑ a ∈ range N, ∑ b ∈ range (nB c o), f a b * X (tkey c o a b)) (fun i => ∑ k ∈ range (cnt o i), f (la o i k) (lb o i k))
      (∑ a ∈ range N, ∑ b ∈ range (nB c o), if mt o a b (look c (tkey c o a b)) = 1 then 0 else |f a b| * g a b) := by
    simp only [Ap, sum_mul]; grw [S o a (f · · * X ·), abs_sum_le_sum_abs]; gcongr with a u; grw [abs_sum_le_sum_abs]; gcongr with b v
    --> a : ℕ;  u : a ∈ range N;  b : ℕ;  v : b ∈ range (nB c o)
    --> ⊢ |if … then 0 else f a b * X (tkey c o a b)| ≤ if mt o a b (look c (tkey c o a b)) = 1 then 0 else |f a b| * g a b
    split_ifs; simp; obtain h | h := h a (mem_range.1 u) b (mem_range.1 v); simp [h]; /-> h✝ : ¬mt o a b (look c (tkey c o a b)) = 1;  h : |X (tkey c o a b)| ≤ g a b  ⊢ |f a b * X (tkey c o a b)| ≤ |f a b| * g a b -/ grw [abs_mul, h]
  have D o s (a : o < 2) : Ap c X (dV c o s X w m) (fun i => ∑ k ∈ range (cnt o i), C s (la o i k) * ae o i k) (lo o s) := by
    convert G o (by omega) (fun a b => C s a * AE o (ex a (b % J)) b) (fun a b => W (cq c (tkey c o a b))) (fun i u b v => or_iff_not_imp_left.2 fun z => Mq _ <| by
      --> i : ℕ;  u : i < N;  b : ℕ;  v : b < nB c o;  z : ¬C s i * AE o (ex i (b % J)) b = 0
      --> ⊢ tkey c o i b ≠ 0
      rw [nB, if_neg a.ne, mul_comm] at v; rw [tkey, if_neg a.ne]
      --> v : b < wd c 0 * wd c o  ⊢ key c i / pr c 0 (b % wd c 0) * pr c o (b / wd c 0) ≠ 0
      refine mul_ne_zero (xp_dvd fun e => z ?_).1 (pr_ok F hc a (Nat.div_lt_of_lt_mul v)).1
      --> e : xp c i (b % wd c 0) = 0  ⊢ C s i * AE o (ex i (b % J)) b = 0
      simp [AE, J, ee i u _ (b.mod_lt (Nat.pos_of_mul_pos_right v.pos)), e]) using 1 <;> refine sum_congr rfl fun i l => ?_; swap
    --> i : ℕ;  l : i ∈ range N
    --> ⊢ |C s i| * L o i = ∑ b ∈ range (nB c o), if mt o i b (look c (tkey c o i b)) = 1 then 0 else |C s i * AE o (ex i (b % J)) b| * W (cq c (tkey c o i b))
    · simp only [L, lw, sum_mul]; rw [sum_comm, mul_sum]; refine sum_rc rfl fun b l => ?_
      --> b : ℕ;  l : b < nB c o
      --> ⊢ |C s i| * ∑ x ∈ range (wd c 1), (if lc o i b = nC then 0 else |AE o (ex i (b % J)) b| * Wt c (lc o i b) x) * t x ^ 2 = …
      have e n : cq c n ≠ nC := (Nat.lt_succ_of_le cq_le).ne
      by_cases z : ex i (b % J) = 0; /-> z : ex i (b % J) = 0 -/ simp [z, AE]
      --> z : ¬ex i (b % J) = 0
      simp +contextual [lc, z, l.not_ge, e, W, Wq, mul_sum, mul_assoc]
    --> i : ℕ;  l : i ∈ range N
    --> ⊢ cX c s i w m * ∑ l ∈ range (wd c 0), ↑(xp c i l) * X (key c i / pr c 0 l) * ∑ j ∈ range (wd c o), Am c o l j * X (pr c o j) = ∑ b ∈ range (nB c o), C s i * AE o (ex i (b % J)) b * X (tkey c o i b)
    rw [mem_range] at l; simp +contextual only [AE, A1, ← mem_range, if_true]
    --> l : i < N
    --> ⊢ … = ∑ x ∈ range (nB c o), C s i * (↑(ex i (x % J)) * Am c o (x % J) (x / J)) * X (tkey c o i x)
    rw [nB, if_neg a.ne]; simp only [tkey, if_neg a.ne, mul_sum]
    --> ⊢ ∑ i_1 ∈ range (wd c 0), ∑ i_2 ∈ range (wd c o), cX c s i w m * (↑(xp c i i_1) * X (key c i / pr c 0 i_1) * (Am c o i_1 i_2 * X (pr c o i_2))) = ∑ i_1 ∈ range (wd c o * wd c 0), C s i * (↑(ex i (i_1 % J)) * Am c o (i_1 % J) (i_1 / J)) * X (key c i / pr c 0 (i_1 % wd c 0) * pr c o (i_1 / wd c 0))
    refine .trans ?_ (sum_divmod fun l j => C s i * (ex i l * Am c o l j) * X (key c i / pr c 0 l * pr c o j)).symm
    --> ⊢ … = ∑ a ∈ range (wd c 0), ∑ j ∈ range (wd c o), C s i * (↑(ex i a) * Am c o a j) * X (key c i / pr c 0 a * pr c o j)
    refine sum_congr rfl fun k u => sum_congr rfl fun j v => ?_
    --> k : ℕ;  u : k ∈ range (wd c 0);  j : ℕ;  v : j ∈ range (wd c o)
    --> ⊢ cX c s i w m * (↑(xp c i k) * X (key c i / pr c 0 k) * (Am c o k j * X (pr c o j))) = C s i * (↑(ex i k) * Am c o k j) * X (key c i / pr c 0 k * pr c o j)
    rw [ee i l k (mem_range.1 u)]; simp only [C]; by_cases z : xp c i k = 0; /-> z : xp c i k = 0  ⊢ … = cX c s i w m * (↑(xp c i k) * Am c o k j) * X (key c i / pr c 0 k * pr c o j) -/ simp [z]
    --> z : ¬xp c i k = 0
    --> ⊢ … = cX c s i w m * (↑(xp c i k) * Am c o k j) * X (key c i / pr c 0 k * pr c o j)
    rw [M.mul (xp_dvd z).1 (pr_ok F hc a (mem_range.1 v)).1]; /-> ⊢ … = … * (X (key c i / pr c 0 k) * X (pr c o j)) -/ ring
  have Q o (a : o < 2) : Ap c X (src c o X w m) (sc o) 0 := by
    rw [Ap, abs_nonpos_iff, sub_eq_zero, src]; conv_rhs => simp only [sc, add_mul (Finset.sum ..), sum_add_distrib, sum_mul]; rw [sum_comm]
    --> ⊢ ∑ j ∈ range (wd c o), lnr c o j w m (aa c w) * X (pr c o j) + ∑ i ∈ range (nT c), (m ^ (o + 1) * hP c i w + ∑ j ∈ range (o * nG), Dc c i j * gj j w) * X (key c i) = ∑ y ∈ range (wd c o), ∑ x ∈ range (nN c), (if ix o y = x then ln o y else 0) * X (key c x) + ∑ x ∈ range (nN c), (if x < nT c then m ^ (o + 1) * ∑ k ∈ range (nh c x), hco c x k * hw k + ∑ j ∈ range (o * nG), Dc c x j * Gn (nW c) n j else 0) * X (key c x)
    congr 1; /-> ⊢ ∑ j ∈ range (wd c o), lnr c o j w m (aa c w) * X (pr c o j) = ∑ y ∈ range (wd c o), ∑ x ∈ range (nN c), (if ix o y = x then ln o y else 0) * X (key c x) -/ simp +contextual [ix, ln, aw, Nat.mod_eq_of_lt, I o a]
    --> ⊢ ∑ i ∈ range (nT c), (m ^ (o + 1) * hP c i w + ∑ j ∈ range (o * nG), Dc c i j * gj j w) * X (key c i) = ∑ x ∈ range (nN c), (if x < nT c then m ^ (o + 1) * ∑ k ∈ range (nh c x), hco c x k * hw k + ∑ j ∈ range (o * nG), Dc c x j * Gn (nW c) n j else 0) * X (key c x)
    rw [← Nat.add_sub_of_le T, sum_range_add]; /-> ⊢ … = ∑ x ∈ range (nT c), … + ∑ x ∈ range (nN c - nT c), (if nT c + x < nT c then m ^ (o + 1) * ∑ k ∈ range (nh c (nT c + x)), hco c (nT c + x) k * hw k + ∑ j ∈ range (o * nG), Dc c (nT c + x) j * Gn (nW c) n j else 0) * X (key c (nT c + x)) -/ simp +contextual [Gn, nw, ew, hP, hw]
  replace D o s (a : o < 2) (b : s < 2) : Ap c X (dV c o s X w m) (vl <| op o s ·) (Lo o s - N * ulp) := by
    refine (D o s a).rnd (fun i l => dot_near (t := fun k => dx s (la o i k) * |ae o i k| + (2 * (kx c s (la o i k) * ka o (lb o i k)) : ℕ) * ulp) _ _ _ fun k u => ?_) ?_ M
    --> i : ℕ;  l : i < nN c;  k : ℕ;  u : k < cnt o i
    --> ⊢ |C s (la o i k) * ae o i k - ↑(kx c s (la o i k) * ka o (lb o i k)) * (vl (Cn s (la o i k)) * vl (an o i k))| + ↑(kx c s (la o i k) * ka o (lb o i k)) * ulp ≤ dx s (la o i k) * |ae o i k| + ↑(2 * (kx c s (la o i k) * ka o (lb o i k))) * ulp
    · have v := (ok ((H i l).2.2.2 o (a.trans (by simp)) k u)).1; generalize la o i k = j at v ⊢
      --> j : ℕ;  v : j < N
      --> ⊢ |C s j * ae o i k - ↑(kx c s j * ka o (lb o i k)) * (vl (Cn s j) * vl (an o i k))| + ↑(kx c s j * ka o (lb o i k)) * ulp ≤ dx s j * |ae o i k| + ↑(2 * (kx c s j * ka o (lb o i k))) * ulp
      have x : |vl (Cn s j)| ≤ 1 := by grw [← vl_abs, (rn.2 s b j v).1, ulp]; /-> ⊢ ↑(2 ^ 58) * (1 / 2 ^ 58) ≤ 1 -/ norm_num
      push_cast; grw [show ∀ a b c d e f : ℝ, a * b - c * d * (e * f) = (a - c * e) * b + c * e * (b - d * f) by intros; ring, abs_add_le, abs_mul, abs_mul _ (_ - _), abs_mul _ (vl _), eC s b j v, x, (fx o a i l).2.2.1 k u, Nat.abs_cast]; /-> ⊢ dx s j * |ae o i k| + ↑(kx c s j) * 1 * (↑(ka o (lb o i k)) * ulp) + ↑(kx c s j) * ↑(ka o (lb o i k)) * ulp ≤ dx s j * |ae o i k| + 2 * (↑(kx c s j) * ↑(ka o (lb o i k))) * ulp -/ linarith only
    --> ⊢ lo o s + ∑ i ∈ range (nN c), ∑ k ∈ range (cnt o i), (dx s (la o i k) * |ae o i k| + ↑(2 * (kx c s (la o i k) * ka o (lb o i k))) * ulp) ≤ Lo o s - ↑N * ulp
    have k := sum_le_sum fun v p => mul_le_mul_of_nonneg_right (sum_le_sum (s := range N) fun i q => show |C s i| * lw o v i ≤ kx c s i * (Cn s i / 2 * lu o v i / ld o v i : ℕ) * ulp + (dx s i * |lw o v i| + kx c s i * ulp) by
      rw [mem_range] at q; have := (Nat.sub_one_lt_floor ((Cn s i / 2 * lu o v i : ℕ) / (ld o v i : ℝ))).le; rw [Nat.floor_div_eq_div] at this
      --> q : i < N;  this : ↑(Cn s i / 2 * lu o v i) / ↑(ld o v i) - 1 ≤ ↑(Cn s i / 2 * lu o v i / ld o v i)
      nth_grw 1 [le_abs_self (lw ..), ← sub_add_cancel (C s i) (kx c s i * vl (Cn s i))]; grw [abs_add_le, eC s b i q, add_mul, ← this, abs_mul, ← vl_abs]
      --> ⊢ dx s i * |lw o v i| + |↑(kx c s i)| * (↑(Cn s i / 2) * ulp) * |lw o v i| ≤ ↑(kx c s i) * (↑(Cn s i / 2 * lu o v i) / ↑(ld o v i) - 1) * ulp + …
      nth_grw 2 [(fx o a i q).2.2.2 v (mem_range.1 p)]; simp only [Nat.abs_cast, Nat.cast_mul]; apply le_of_eq; ring) (sq_nonneg (t v))
    --> k : ∑ i ∈ range (wd c 1), (∑ i_1 ∈ range N, |C s i_1| * lw o i i_1) * t i ^ 2 ≤ ∑ i ∈ range (wd c 1), (∑ i_1 ∈ range N, (↑(kx c s i_1) * ↑(Cn s i_1 / 2 * lu o i i_1 / ld o i i_1) * ulp + (dx s i_1 * |lw o i i_1| + ↑(kx c s i_1) * ulp))) * t i ^ 2
    grw [show lo o s ≤ _ from k.trans_eq' (by unfold lo L; /-> ⊢ ∑ i ∈ range (wd c 1), (∑ i_1 ∈ range N, |C s i_1| * lw o i i_1) * t i ^ 2 = ∑ a ∈ range N, |C s a| * ∑ v ∈ range (wd c 1), lw o v a * t v ^ 2 -/ sswap)]
    --> ⊢ ∑ i ∈ range (wd c 1), (∑ i_1 ∈ range N, (↑(kx c s i_1) * ↑(Cn s i_1 / 2 * lu o i i_1 / ld o i i_1) * ulp + (dx s i_1 * |lw o i i_1| + ↑(kx c s i_1) * ulp))) * t i ^ 2 + … ≤ Lo o s - ↑N * ulp
    simp only [Lo, lv, l0, sum_add_distrib, add_mul _ _ (t _ ^ 2), ← sum_mul _ _ ulp]; simp [V, t0, rd, sum_add_distrib, ← sum_mul _ _ ulp]; linarith only
  replace Q o (a : o < 2) := sub_add_cancel (Lo o 0) _ ▸ (D o 0 a two_pos).nadd (g := sn o) (d := N * ulp) (((Q (1 - o) (Nat.sub_lt_succ ..)).mul (2 * o - 1)).rnd (r := fun _ => ulp) (fun i l => (rn.2 o a i l).2.elim (fun z => by
    --> o : ℕ;  a : o < 2;  i : ℕ;  l : i < nN c;  z : sp i = 0
    --> ⊢ |(2 * ↑o - 1) * sc (1 - o) i - vl (sn o i)| ≤ ulp
    simp only [sn, z]; simp [sp, Nat.sub_eq_zero_iff_le] at z; simp +contextual [sc, z.1.not_gt, z.2, vl, q0.le]) id) (by simp [N]) M)
  --> Q : ∀ o < 2, Ap c X (dV c o 0 X w m + (2 * ↑o - 1) * src c (1 - o) X w m) (fun i => vl (nadd (op o 0 i) (sn o i))) (Lo o 0)
  have eb : Ap c X (sV c 1 X w m) (vl <| Cn 1 ·) rb := Ap.rnd (f := C 1) (by simp [Ap, sV, C]) (fun i l => by simpa [kx] using eC 1 one_lt_two i l) (zero_add _).le M
  have B : |sV c 1 X w m| ≤ nb := (eb.le fun _ _ => M.le _).trans (by simp only [nb, ab, one_mul]; /-> ⊢ ∑ i ∈ range (nN c), |vl (Cn 1 i)| + rb ≤ ∑ i ∈ range N, |vl (Cn 1 i)| + rb -/ rfl)
  have P {u} o (a : Ap c X u (vl <| U o ·) (Lo o 0)) (l : o < 2) : Ap c X (u * sV c 1 X w m + dV c o 1 X w m) (vl <| pd o ·) (∑ v ∈ range (wd c 1), lq o v * t v ^ 2 - ∑ i ∈ range N, pa i o * ulp * W (cl i)) := by
    refine (Ap.nadd ?_ (D o 1 l one_lt_two)).trans (sub_add_cancel ..).le
    --> ⊢ Ap c X (u * sV c 1 X w m) (fun x => vl (enc (pa x o) (∑ k ∈ range (cnt 2 x), un (U o (la 2 x k)) (Cn 1 (lb 2 x k))))) (… - … - (Lo o 1 - ↑N * ulp))
    refine Ap.rnd (f := fun i => ∑ k ∈ range (cnt 2 i), vl (U o (la 2 i k)) * vl (Cn 1 (lb 2 i k))) ?_ (fun i _ => ?_) (sub_add_cancel _ rp).le M; swap
    --> i : ℕ;  x✝ : i < nN c
    --> ⊢ |∑ k ∈ range (cnt 2 i), vl (U o (la 2 i k)) * vl (Cn 1 (lb 2 i k)) - vl (enc (pa i o) (∑ k ∈ range (cnt 2 i), un (U o (la 2 i k)) (Cn 1 (lb 2 i k))))| ≤ ↑(cnt 2 i) * ulp
    · simpa using dot_near (n := cnt 2 i) (y := fun k => vl (U o (la 2 i k)) * vl (Cn 1 (lb 2 i k))) (t := fun _ => ulp) 1 (U o <| la 2 i ·) (Cn 1 <| lb 2 i ·) (by simp)
    --> ⊢ Ap c X (u * sV c 1 X w m) (fun i => ∑ k ∈ range (cnt 2 i), vl (U o (la 2 i k)) * vl (Cn 1 (lb 2 i k))) (… - (Lo o 1 - ↑N * ulp) - rp)
    have g := G 2 (by simp) (fun a b => vl (U o a) * vl (Cn 1 b)) (fun a b => W (mg (cl a) (cl b))) fun a u b v => .inr <| by
      --> a✝ : Ap c X u✝ (fun x => vl (U o x)) (Lo o 0);  a : ℕ;  u : a < N;  b : ℕ;  v : b < nB c 2
      --> ⊢ |X (tkey c 2 a b)| ≤ W (mg (cl a) (cl b))
      have k a u := M.cq so.1 (H a u).2.1
      --> k : ∀ a < N, ck c (cq c (key c a)) ≠ 0 ∧ |X (key c a)| ≤ |X (ck c (cq c (key c a)))|
      grw [tkey, if_pos rfl, M.mul (H a u).2.1 (H b v).2.1, abs_mul, (k a u).2, (k b v).2, ← abs_mul, ← M.mul (k a u).1 (k b v).1]; /-> ⊢ |X (ck c (cq c (key c a)) * ck c (cq c (key c b)))| ≤ W (mg (cl a) (cl b)) -/ exact Mq _ (mul_ne_zero (k a u).1 (k b v).1)
    --> g : Ap c X (∑ a ∈ range N, ∑ b ∈ range (nB c 2), vl (U o a) * vl (Cn 1 b) * X (tkey c 2 a b)) (fun i => ∑ k ∈ range (cnt 2 i), vl (U o (la 2 i k)) * vl (Cn 1 (lb 2 i k))) (∑ a ∈ range N, ∑ b ∈ range (nB c 2), if mt 2 a b (look c (tkey c 2 a b)) = 1 then 0 else |vl (U o a) * vl (Cn 1 b)| * W (mg (cl a) (cl b)))
    rw [← S 2 (by simp) fun a b _ => |vl (U o a) * vl (Cn 1 b)| * W (mg (cl a) (cl b))] at g
    --> g : Ap c X … … (∑ a ∈ range N, ∑ b ∈ range (nB c 2), … - ∑ i ∈ range N, ∑ k ∈ range (cnt 2 i), |vl (U o (la 2 i k)) * vl (Cn 1 (lb 2 i k))| * W (mg (cl (la 2 i k)) (cl (lb 2 i k))))
    simp +contextual only [nB, tkey, if_true, M.mul, fun i a => (H i (mem_range.1 a)).2.1, Ne, not_false_eq_true, N, mul_mul_mul_comm (vl _) (vl _), ← sum_mul_sum, Ap, show ∀ i < nN c, _ from mr] at g a eb
    --> g : |(∑ i ∈ range (nN c), vl (U o i) * X (key c i)) * ∑ j ∈ range (nN c), vl (Cn 1 j) * X (key c j) - ∑ i ∈ range (nN c), (∑ k ∈ range (cnt 2 i), …) * X (key c i)| ≤ ∑ i ∈ range (nN c), ∑ x ∈ range (nN c), |vl (U o i) * vl (Cn 1 x)| * W (mg (cl i) (cl x)) - ∑ i ∈ range (nN c), ∑ i_1 ∈ range (cnt 2 i), |vl (U o (la 2 i i_1)) * vl (Cn 1 (lb 2 i i_1))| * W (cl i)
    --> a : |u - ∑ i ∈ range (nN c), vl (U o i) * X (key c i)| ≤ Lo o 0
    --> eb : |sV c 1 X w m - ∑ i ∈ range (nN c), vl (Cn 1 i) * X (key c i)| ≤ rb
    have k := sum_le_sum (s := range N) fun i _ => sum_le_sum (s := range (cnt 2 i)) fun k _ => mul_le_mul_of_nonneg_right (a := W (cl i)) (um_near (U o (la 2 i k)) (Cn 1 (lb 2 i k))).1 ((MW _ cq_le).trans' pos!)
    --> k : ∑ i ∈ range N, ∑ i_1 ∈ range (cnt 2 i), ↑(um (U o (la 2 i i_1)) (Cn 1 (lb 2 i i_1))) * ulp * W (cl i) ≤ ∑ i ∈ range N, ∑ i_1 ∈ range (cnt 2 i), |vl (U o (la 2 i i_1)) * vl (Cn 1 (lb 2 i i_1))| * W (cl i)
    have e (a b c d e : ℝ) {p q r s t} (h : |a - c| ≤ p) (i : |b| ≤ q) (j : |c| ≤ r) (k : |b - d| ≤ s) (l : |c * d - e| ≤ t) : |a * b - e| ≤ p * q + r * s + t := by
      clear * - h i j k l; have := (abs_nonneg _).trans i; have := (abs_nonneg _).trans k
      --> this✝ : 0 ≤ q;  this : 0 ≤ s
      grw [← h, ← i, ← j, ← k, ← l, ← abs_mul, ← abs_mul, ← abs_add_three]; /-> ⊢ |a * b - e| ≤ |(a - c) * b + c * (b - d) + (c * d - e)| -/ exact (congrArg abs pos!).le
    refine (e _ _ _ _ _ a B (M.dot _) eb g).trans ?_
    --> ⊢ Lo o 0 * nb + (∑ i ∈ range (nN c), |vl (U o i)|) * rb + (∑ i ∈ range (nN c), ∑ x ∈ range (nN c), |vl (U o i) * vl (Cn 1 x)| * W (mg (cl i) (cl x)) - ∑ i ∈ range (nN c), ∑ i_1 ∈ range (cnt 2 i), |vl (U o (la 2 i i_1)) * vl (Cn 1 (lb 2 i i_1))| * W (cl i)) ≤ … - rp
    simp only [eq, cr, pa, Nat.cast_sum, sum_mul, mul_sum, abs_mul, mul_assoc, N] at k ⊢; /-> k : ∑ i ∈ range (nN c), ∑ i_1 ∈ range (cnt 2 i), … * (ulp * W (cl i)) ≤ ∑ i ∈ range (nN c), ∑ i_1 ∈ range (cnt 2 i), |vl (U o (la 2 i i_1))| * (|vl (Cn 1 (lb 2 i i_1))| * W (cl i))  ⊢ (long) -/ linarith only [k, (pos! : 0 ≤ nN c * ulp)]
  have K i l := Mq _ (H i l).2.1
  --> K : ∀ i < N, |X (key c i)| ≤ W (cq c (key c i))
  have z := Q 0 two_pos; have u := Q 1 one_lt_two; have p := P 1 u one_lt_two
  --> z : Ap c X (dV c 0 0 X w m + (2 * ↑0 - 1) * src c (1 - 0) X w m) (fun i => vl (nadd (op 0 0 i) (sn 0 i))) (Lo 0 0)
  --> u : Ap c X (dV c 1 0 X w m + (2 * ↑1 - 1) * src c (1 - 1) X w m) (fun i => vl (nadd (op 1 0 i) (sn 1 i))) (Lo 1 0)
  --> p : Ap c X ((dV c 1 0 X w m + (2 * ↑1 - 1) * src c (1 - 1) X w m) * sV c 1 X w m + dV c 1 1 X w m) (fun x => vl (pd 1 x)) (∑ v ∈ range (wd c 1), lq 1 v * t v ^ 2 - ∑ i ∈ range N, ↑(pa i 1) * ulp * W (cl i))
  exact ⟨(((z.add (u.mul m)).add (p.mul w2)).le K).trans_eq' (congrArg abs (by norm_num [eR, eY, eU, w2]; /-> ⊢ dV c 0 0 X w m + -src c 1 X w m + m * (dV c 1 0 X w m + src c 0 X w m) = dV c 0 0 X w m - m * (dV c 1 0 X w m + src c 0 X w m) - src c 1 X w m + 2 * m * (dV c 1 0 X w m + src c 0 X w m) -/ ring)),
    (((((u.add (P 0 z two_pos)).sub (p.mul m)).mul w).sub (eb.nadd eb)).le K).trans_eq' (congrArg abs (by norm_num [eS, eY, eU]; ring)), B⟩
  refine le_of_eq_of_le ?_ ((sum_le_sum fun v m => mul_le_mul_of_nonneg_right (k v (mem_range.1 m)) (sq_nonneg (t v))).trans_eq (by rw [Te, gain_eq]; /-> ⊢ ∑ i ∈ range (wd c 1), gn (dR c) (8 * nW c) * (0.999 * eps c i) * t i ^ 2 = gn (dR c) (8 * nW c) * (0.999 * ∑ v ∈ range (wd c 1), eps c v * t v ^ 2) -/ sswap))
  have e : ∑ v ∈ range (wd c 1), (∑ p ∈ range nC, Se p * Wt c p v) * t v ^ 2 = _ := .trans (by simp only [Se, W, Wq]; sswap) (cs ei W)
  --> e : ∑ v ∈ range (wd c 1), (∑ p ∈ range nC, Se p * Wt c p v) * t v ^ 2 = ∑ i ∈ range N, ei i * W (cl i)
  --> ⊢ (long)
  simp only [mul_comm (eps c _)]; simp only [mul_assoc _ _ (t _ ^ 2), ← mul_sum, add_mul _ _ (t _ ^ 2), sum_add_distrib, e, ← Te.eq_1, ite_mul, zero_mul, sum_ite_eq', mem_range, V, t0]
  slin [ei, res, pw, wq, wp, w2, Lo, cl, U, N, if_true, one_ne_zero, if_false, abs_pow, abs_of_nonneg w0, abs_of_nonneg m0]; first | ring1 | skip

lemma parity (M : Wd c X t) (h : |u| = 1) : ∃ Y, Wd c Y t ∧ |sV c 1 X w (u * m)| = |sV c 1 Y w m| ∧ |eR c X w (u * m)| = |eR c Y w m| ∧ |eS c X w (u * m)| = |eS c Y w m| := by
  obtain rfl | rfl := eq_or_eq_neg_of_abs_eq h; /-> h : |1| = 1  ⊢ ∃ Y, Wd c Y t ∧ |sV c 1 X w (1 * m)| = |sV c 1 Y w m| ∧ |eR c X w (1 * m)| = |eR c Y w m| ∧ |eS c X w (1 * m)| = |eS c Y w m| -/ exact ⟨X, M, by simp⟩
  --> h : |(-1)| = 1
  --> ⊢ ∃ Y, Wd c Y t ∧ |sV c 1 X w (-1 * m)| = |sV c 1 Y w m| ∧ |eR c X w (-1 * m)| = |eR c Y w m| ∧ |eS c X w (-1 * m)| = |eS c Y w m|
  have K : Mult (Xz c (-1) 1) := Box.mult (by simp [Box]) (by simp [Box])
  have a i : Xz c (-1) 1 (key c i) = (-1) ^ ydg c i := by simp [Xz, Xo, prod_pow_eq_pow_sum, ydg, xp]
  have b o j := Xz_pr (y := -1) (t := 1) (o := o) (j := j) F hc rfl
  --> b : ∀ (o j : ℕ), o < 2 → j < wd c o → Xz c (-1) 1 (pr c o j) = if o = 0 then (-1) j else 1 j
  generalize Xz c (-1) 1 = χ at *
  --> χ : ℕ → ℝ;  K : Mult χ;  a : ∀ (i : ℕ), χ (key c i) = (-1) ^ ydg c i
  --> b : ∀ (o j : ℕ), o < 2 → j < wd c o → χ (pr c o j) = if o = 0 then (-1) j else 1 j
  have e s i : cX c s i w (-m) = (-1) ^ s * χ (key c i) * cX c s i w m := by rw [cX, cX, neg_pow, ← neg_one_pow_eq_pow_mod_two, a]; /-> ⊢ (-1) ^ (s + ydg c i) * m ^ ((s + ydg c i) % 2) * ∑ k ∈ range (ncf c s i), cf c s i k * ∑ a ∈ range (dK c + 1), bco c (cls c s i (ydg c i)) k a * Tc 0 a w = (-1) ^ s * (-1) ^ ydg c i * (m ^ ((s + ydg c i) % 2) * ∑ k ∈ range (ncf c s i), cf c s i k * ∑ a ∈ range (dK c + 1), bco c (cls c s i (ydg c i)) k a * Tc 0 a w) -/ ring
  have v : sV c 1 X w (-m) = -1 * sV c 1 (χ * X) w m := by simp only [sV, e, Pi.mul_apply]; /-> ⊢ ∑ i ∈ range (nN c), (-1) ^ 1 * χ (key c i) * cX c 1 i w m * X (key c i) = -1 * ∑ i ∈ range (nN c), cX c 1 i w m * (χ (key c i) * X (key c i)) -/ sswap
  have d o s (l : o < 2) : dV c o s X w (-m) = (-1) ^ (s + o) * dV c o s (χ * X) w m := by
    simp only [dV, e, mul_sum, Pi.mul_apply]; scongr i k j; by_cases z : xp c i k = 0; /-> i : ℕ;  x✝² : i ∈ range (nN c);  k : ℕ;  x✝¹ : k ∈ range (wd c 0);  j : ℕ;  x✝ : j ∈ range (wd c o);  z : xp c i k = 0  ⊢ (-1) ^ s * χ (key c i) * cX c s i w m * (↑(xp c i k) * X (key c i / pr c 0 k) * (Am c o k j * X (pr c o j))) = (-1) ^ (s + o) * (cX c s i w m * (↑(xp c i k) * (χ (key c i / pr c 0 k) * X (key c i / pr c 0 k)) * (Am c o k j * (χ (pr c o j) * X (pr c o j))))) -/ simp [z]
    --> i : ℕ;  x✝² : i ∈ range (nN c);  k : ℕ;  x✝¹ : k ∈ range (wd c 0);  j : ℕ;  x✝ : j ∈ range (wd c o)
    --> z : ¬xp c i k = 0
    --> ⊢ (-1) ^ s * χ (key c i) * cX c s i w m * (↑(xp c i k) * X (key c i / pr c 0 k) * (Am c o k j * X (pr c o j))) = (-1) ^ (s + o) * (cX c s i w m * (↑(xp c i k) * (χ (key c i / pr c 0 k) * X (key c i / pr c 0 k)) * (Am c o k j * (χ (pr c o j) * X (pr c o j)))))
    obtain ⟨p, q, r⟩ := xp_dvd z
    --> p : key c i / pr c 0 k ≠ 0;  q : pr c 0 k ≠ 0;  r : key c i / pr c 0 k * pr c 0 k = key c i
    simp only [mem_range] at *; nth_rw 1 [← r, K.mul p q, b 0 k two_pos ‹_›, b o j l ‹_›]; /-> x✝² : i < nN c;  x✝¹ : k < wd c 0;  x✝ : j < wd c o  ⊢ (-1) ^ s * (χ (key c i / pr c 0 k) * if 0 = 0 then (-1) k else 1 k) * cX c s i w m * … = (-1) ^ (s + o) * (cX c s i w m * (… * (Am c o k j * ((if o = 0 then (-1) j else 1 j) * X (pr c o j))))) -/ interval_cases o <;> simp <;> ring
  have t i (l : i < nT c) : χ (key c i) = 1 := by
    obtain ⟨e, f⟩ := (F.eng.2.2.1 c hc).2.2.2.2.2.2.2.2.1 i l
    --> e : key c i = ∏ k ∈ range (tdeg c i), pr c 1 (fv c i k);  f : ∀ k < tdeg c i, fv c i k < wd c 1
    rw [a, ydg, sum_eq_zero fun l m => ?_]; /-> ⊢ (-1) ^ 0 = 1 -/ rfl
    --> e✝ : ∀ (s i : ℕ), cX c s i w (-m✝) = (-1) ^ s * χ (key c i) * cX c s i w m✝
    --> v : sV c 1 X w (-m✝) = -1 * sV c 1 (χ * X) w m✝
    --> d : ∀ (o s : ℕ), o < 2 → dV c o s X w (-m✝) = (-1) ^ (s + o) * dV c o s (χ * X) w m✝;  l : ℕ
    --> m : l ∈ range (wd c 0)  ⊢ xp c i l = 0
    rw [xp, e, Nat.factorization_prod fun k m => (pr_ok F hc one_lt_two (f k (mem_range.1 m))).1]
    --> ⊢ (∑ x ∈ range (tdeg c i), (pr c 1 (fv c i x)).factorization) (pr c 0 l) = 0
    simp +contextual [(pr_ok F hc two_pos (mem_range.1 m)).2, f]
  --> ⊢ ∃ Y, Wd c Y t✝ ∧ …
  have s o (l : o < 2) : src c o X w (-m) = (-1) ^ (o + 1) * src c o (χ * X) w m := by
    interval_cases o <;> simp +contextual [src, t, b, lnr, add_comm]
  refine ⟨χ * X, ⟨⟨fun a b => by simp [K.mul a b, M.1.mul a b]; ring, fun n => by simp; grw [K.le, M.1.le, mul_one]⟩, fun q l => by simp; grw [K.le, M.2 q l, one_mul]⟩, by simp [v], congrArg _ ?_, abs_eq_abs.2 (.inr ?_)⟩ <;>
    simp [eR, eS, eY, eU, v, d, s] <;> ring

theorem cert_res (t0 : t 0 = 1) (M : Wd c X t) (T0 : 0 < Te c t) (w0 : 0 < w) (h : w ^ 2 + m ^ 2 = 1) : ∃ e0 ≥ 0, ∃ e1 ≥ 0, ∃ e2 > 0, e0 + w ^ min c 1 * e1 ≤ Te c t ∧ ∀ X b, Wd c X t →
    |(sg b - m) * sV c 1 X w m| ≤ 1 - e2 ∧ |eR c X w m| ≤ e0 * e2 ∧ |eS c X w m| ≤ e1 * e2 := by
  obtain ⟨-, -, -, -, K, W, -⟩ := F.eng.2.2.1 c hc
  --> K : 0 < dK c;  W : 6 * dR c < 5 * (8 * nW c)
  have v X : Dg2 (dK c + 1) fun z => sV c 1 X z.1 z.2 := .sum fun _ _ => by unfold cX; /-> M : Wd c X✝ t;  x✝ : x✝¹ < nN c  ⊢ Dg {Prod.fst, Prod.snd} (dK c + 1) fun z => (z.2 ^ ((1 + ydg c x✝¹) % 2) * ∑ k ∈ range (ncf c 1 x✝¹), cf c 1 x✝¹ k * ∑ a ∈ range (dK c + 1), bco c (cls c 1 x✝¹ (ydg c x✝¹)) k a * Tc 0 a z.1) * X (key c x✝¹) -/ deg
  have d o s X : Dg2 (dK c + 1) fun z => dV c o s X z.1 z.2 := .sum fun _ _ => by unfold cX; /-> M : Wd c X✝ t;  o s : ℕ;  x✝ : x✝¹ < nN c  ⊢ Dg {Prod.fst, Prod.snd} (dK c + 1) fun z => (z.2 ^ ((s + ydg c x✝¹) % 2) * ∑ k ∈ range (ncf c s x✝¹), cf c s x✝¹ k * ∑ a ∈ range (dK c + 1), bco c (cls c s x✝¹ (ydg c x✝¹)) k a * Tc 0 a z.1) * ∑ l ∈ range (wd c 0), ↑(xp c x✝¹ l) * X (key c x✝¹ / pr c 0 l) * ∑ j ∈ range (wd c o), Am c o l j * X (pr c o j) -/ deg
  have a : Dg2 (min (dK c) (nK / 2)) (aa c ·.1) := by unfold aa; /-> ⊢ Dg2 (min (dK c) (nK / 2)) fun x => ∑ k ∈ range (min (dK c) (nK / 2) + 1), aco c k * Tc 0 k x.1 -/ deg
  have g k : Dg2 (dK c) (hb c k ·.1) := by have := (k.mod_lt K).trans_eq (Nat.sub_add_cancel K).symm; unfold hb; /-> this : k % dK c < dK c - Nat.succ 0 + Nat.succ 0  ⊢ Dg2 (dK c) fun x => 2 * Tc 0 (k % dK c) x.1 + x.1 * Tc 1 (k % dK c) x.1 -/ deg
  have u X : Dg2 (dK c + 1) fun z => eU c X z.1 z.2 := by have := d 1 0 X; simp [eU, src, lnr, hP]; /-> this : Dg2 (dK c + 1) fun z => dV c 1 0 X z.1 z.2  ⊢ Dg2 (dK c + 1) fun z => dV c 1 0 X z.1 z.2 + (∑ i ∈ range (wd c 0), (∑ k ∈ range (wd c 0), (1 - aa c z.1 * zeta c k) * Ri c 0 k i) * X (pr c 0 i) + ∑ i ∈ range (nT c), (z.2 * ∑ k ∈ range (nh c i), hco c i k * hb c k z.1) * X (key c i)) -/ deg
  have y X : Dg2 (max (dK c + 2) nK) fun z => eY c X z.1 z.2 := by have := d 0 0 X; have := u X; unfold eY src lnr hP gj; /-> this✝ : Dg2 (dK c + 1) fun z => dV c 0 0 X z.1 z.2;  this : Dg2 (dK c + 1) fun z => eU c X z.1 z.2  ⊢ (long) -/ deg
  have D X : _ ∧ _ ∧ _ ∧ _ ∧ _ := ⟨v X, d 0 1 X, d 1 1 X, u X, y X⟩
  --> D : ∀ (X : ℕ → ℝ), (Dg2 (dK c + 1) fun z => sV c 1 X z.1 z.2) ∧ (Dg2 (dK c + 1) fun z => dV c 0 1 X z.1 z.2) ∧ (Dg2 (dK c + 1) fun z => dV c 1 1 X z.1 z.2) ∧ (Dg2 (dK c + 1) fun z => eU c X z.1 z.2) ∧ Dg2 (max (dK c + 2) nK) fun z => eY c X z.1 z.2
  let A := {X // Wd c X t}; let x : A := ⟨X, M⟩; have : Nonempty A := ⟨x⟩
  have k (X Y Z : A) b : |eR c X w m| + w ^ min c 1 * |eS c Y w m| + Te c t * |(sg b - m) * sV c 1 Z w m| ≤ 0.999 * Te c t := by
    choose s hs using show ∀ x, ∃ b, |x| = sg b * x by simpa [or_comm] using abs_choice (α := ℝ)
    --> s : ℝ → Bool;  hs : ∀ (x : ℝ), |x| = sg (s x) * x
    simp only [hs]; generalize s _ = p; generalize s _ = q; generalize s _ = r
    --> p q r : Bool
    --> ⊢ sg p * eR c (↑X) w m + w ^ min c 1 * (sg q * eS c (↑Y) w m) + Te c t * (sg r * ((sg b - m) * sV c 1 (↑Z) w m)) ≤ 0.999 * Te c t
    refine le_of_abs_le (nodal2 (f := fun z => sg p * eR c X z.1 z.2 + z.1 ^ min c 1 * (sg q * eS c Y z.1 z.2) + Te c t * (sg r * ((sg b - z.2) * sV c 1 Z z.1 z.2))) w0.le h W ?_ fun i l s e => ?_)
    --> ⊢ Dg2 (dR c) fun z => sg p * eR c (↑X) z.1 z.2 + z.1 ^ min c 1 * (sg q * eS c (↑Y) z.1 z.2) + Te c t * (sg r * ((sg b - z.2) * sV c 1 (↑Z) z.1 z.2))
    · obtain ⟨_, _, _, _, _⟩ := D X; obtain ⟨_, _, _, _, _⟩ := D Y; have := (D Z).1; unfold eR eS dR; deg
    --> hs : ∀ (x : ℝ), |x| = sg (s✝ x) * x;  i : ℕ;  l : i < 8 * nW c + 1;  s : ℝ;  e : |s| = 1  ⊢ (long)
    obtain ⟨a, b, d, H, k⟩ := cert_node (w := nde _ i) F hc t0 l rfl rfl
    --> a b d : ℝ
    --> H : ∀ (X : ℕ → ℝ), Wd c X t → |eR c X (nde (8 * nW c) i) √(1 - nde (8 * nW c) i ^ 2)| ≤ a ∧ |eS c X (nde (8 * nW c) i) √(1 - nde (8 * nW c) i ^ 2)| ≤ b ∧ |sV c 1 X (nde (8 * nW c) i) √(1 - nde (8 * nW c) i ^ 2)| ≤ d
    --> k : (1.42 - 0.42 * nde (8 * nW c) i) * (a + nde (8 * nW c) i ^ min c 1 * b + Te c t * ((1 + √(1 - nde (8 * nW c) i ^ 2)) * d)) ≤ gn (dR c) (8 * nW c) * (0.999 * Te c t)
    --> ⊢ (long)
    obtain ⟨w0, w1⟩ := nde_mem (8 * nW c) i; generalize nde _ i = w at *
    --> w0✝ : 0 < w✝;  h : w✝ ^ 2 + m ^ 2 = 1
    --> H : ∀ (X : ℕ → ℝ), Wd c X t → |eR c X w √(1 - w ^ 2)| ≤ a ∧ |eS c X w √(1 - w ^ 2)| ≤ b ∧ |sV c 1 X w √(1 - w ^ 2)| ≤ d
    --> k : (1.42 - 0.42 * w) * (a + w ^ min c 1 * b + Te c t * ((1 + √(1 - w ^ 2)) * d)) ≤ …;  w0 : 0 ≤ w
    --> w1 : w ≤ 1
    --> ⊢ (1.42 - 0.42 * w) * |sg p * eR c ↑X (w, s * √(1 - w ^ 2)).1 (w, s * √(1 - w ^ 2)).2 + (w, s * √(1 - w ^ 2)).1 ^ min c 1 * (sg q * eS c ↑Y (w, s * √(1 - w ^ 2)).1 (w, s * √(1 - w ^ 2)).2) + Te c t * (sg r * ((sg b✝ - (w, s * √(1 - w ^ 2)).2) * sV c 1 ↑Z (w, s * √(1 - w ^ 2)).1 (w, s * √(1 - w ^ 2)).2))| ≤ gn (dR c) (8 * nW c) * (0.999 * Te c t)
    choose P M p using fun X : A => parity (w := w) (m := √(1 - w ^ 2)) F hc X.2 e
    --> P : A → ℕ → ℝ;  M : ∀ (X : A), Wd c (P X) t
    --> p : ∀ (X : A), |sV c 1 (↑X) w (s * √(1 - w ^ 2))| = |sV c 1 (P X) w √(1 - w ^ 2)| ∧ |eR c (↑X) w (s * √(1 - w ^ 2))| = |eR c (P X) w √(1 - w ^ 2)| ∧ |eS c (↑X) w (s * √(1 - w ^ 2))| = |eS c (P X) w √(1 - w ^ 2)|
    --> ⊢ (1.42 - 0.42 * w) * |sg p✝ * … + … + …| ≤ …
    refine k.trans' (mul_le_mul_of_nonneg_left ?_ (by linarith only [w1])); grw [abs_add_three]; simp [p, abs_of_nonneg w0, abs_of_pos T0]
    --> ⊢ |eR c (P X) w √(1 - w ^ 2)| + w ^ min c 1 * |eS c (P Y) w √(1 - w ^ 2)| + Te c t * (|sg b✝ - s * √(1 - w ^ 2)| * |sV c 1 (P Z) w √(1 - w ^ 2)|) ≤ a + w ^ min c 1 * b + Te c t * ((1 + √(1 - w ^ 2)) * d)
    grw [← (H _ (M X)).1, ← (H _ (M Y)).2.1, ← (H _ (M Z)).2.2, abs_sub]; /-> ⊢ … + Te c t * ((|sg b✝| + |s * √(1 - w ^ 2)|) * |sV c 1 (P Z) w √(1 - w ^ 2)|) ≤ |eR c (P X) w √(1 - w ^ 2)| + w ^ min c 1 * |eS c (P Y) w √(1 - w ^ 2)| + Te c t * ((1 + √(1 - w ^ 2)) * |sV c 1 (P Z) w √(1 - w ^ 2)|) -/ simp [e, abs_of_nonneg]
  have s {A : Type} (f : A → ℝ) (x : A) r (h : ∀ x, |f x| ≤ r) : ∃ a ≥ 0, (∀ x, |f x| ≤ a) ∧ ∀ g : ℝ → ℝ, Continuous g → (∀ x, g |f x| ≤ 0.999 * Te c t) → g a ≤ 0.999 * Te c t := by
    obtain ⟨a, l⟩ := exists_isLUB (s := .range (|f ·|)) ⟨_, x, rfl⟩ ⟨r, Set.forall_mem_range.2 h⟩
    --> a : ℝ;  l : IsLUB (Set.range fun x => |f x|) a
    exact ⟨a, (abs_nonneg _).trans (l.1 ⟨x, rfl⟩), fun x => l.1 ⟨x, rfl⟩, fun g c h => closure_minimal (Set.range_subset_iff.2 h) (isClosed_le c continuous_const) (l.mem_closure ⟨_, x, rfl⟩)⟩
  have p : 0 < w ^ min c 1 := pos!
  clear D; generalize w ^ min c 1 = v at *; generalize Te c t = T at *
  --> v : ℝ;  p : 0 < v;  T : ℝ;  T0 : 0 < T
  --> s : ∀ {A : Type} (f : A → ℝ) (x : A) (r : ℝ), (∀ (x : A), |f x| ≤ r) → ∃ a ≥ 0, (∀ (x : A), |f x| ≤ a) ∧ ∀ (g : ℝ → ℝ), Continuous g → (∀ (x : A), g |f x| ≤ 0.999 * T) → g a ≤ 0.999 * T
  --> k : ∀ (X Y Z : A) (b : Bool), |eR c (↑X) w m| + v * |eS c (↑Y) w m| + T * |(sg b - m) * sV c 1 (↑Z) w m| ≤ 0.999 * T
  --> ⊢ ∃ e0 ≥ 0, ∃ e1 ≥ 0, ∃ e2 > 0, e0 + v * e1 ≤ T ∧ …
  obtain ⟨a, _, ha, u⟩ := s (eR c ·.1 w m) x _ fun X => (k X x x true).trans' (by simp [add_assoc]; /-> M : Wd c X✝ t;  X : A  ⊢ 0 ≤ v * |eS c (↑x) w m| + T * (|1 - m| * |sV c 1 (↑x) w m|) -/ pos)
  --> a : ℝ;  left✝ : a ≥ 0;  ha : ∀ (x : A), |eR c (↑x) w m| ≤ a
  --> u : ∀ (g : ℝ → ℝ), Continuous g → (∀ (x : A), g |eR c (↑x) w m| ≤ 0.999 * T) → g a ≤ 0.999 * T
  replace k Y Z b := u (· + _ + _) (by fun_prop) (k · Y Z b)
  --> k : ∀ (Y Z : A) (b : Bool), a + v * |eS c (↑Y) w m| + T * |(sg b - m) * sV c 1 (↑Z) w m| ≤ 0.999 * T
  obtain ⟨b, _, hb, u⟩ := s (eS c ·.1 w m) x _ fun X => (le_div_iff₀' p).2 <| (k X x true).trans' (by rw [add_right_comm]; simp; /-> M : Wd c X✝ t;  X : A  ⊢ 0 ≤ a + T * (|1 - m| * |sV c 1 (↑x) w m|) -/ pos)
  --> b : ℝ;  left✝ : b ≥ 0;  hb : ∀ (x : A), |eS c (↑x) w m| ≤ b
  --> u : ∀ (g : ℝ → ℝ), Continuous g → (∀ (x : A), g |eS c (↑x) w m| ≤ 0.999 * T) → g b ≤ 0.999 * T
  replace k Z b := u (a + v * · + _) (by fun_prop) (k · Z b)
  --> k : ∀ (Z : A) (b_1 : Bool), a + v * b + T * |(sg b_1 - m) * sV c 1 (↑Z) w m| ≤ 0.999 * T
  obtain ⟨d, _, hd, u⟩ := s (fun z : A × Bool => (sg z.2 - m) * sV c 1 z.1 w m) (x, true) _ fun X => (le_div_iff₀' ‹0 < T›).2 <| (k X.1 X.2).trans' (by simp; /-> M : Wd c X✝ t;  X : A × Bool  ⊢ 0 ≤ a + v * b -/ pos)
  --> d : ℝ;  left✝ : d ≥ 0;  hd : ∀ (x : A × Bool), |(sg x.2 - m) * sV c 1 (↑x.1) w m| ≤ d
  --> u : ∀ (g : ℝ → ℝ), Continuous g → (∀ (x : A × Bool), g |(sg x.2 - m) * sV c 1 (↑x.1) w m| ≤ 0.999 * T) → g d ≤ 0.999 * T
  replace k := u (a + v * b + T * ·) (by fun_prop) fun _ => k ..
  --> k : a + v * b + T * d ≤ 0.999 * T
  have : 0 < 1 - d := by nlinarith only [k, ‹0 < T›, (pos! : 0 ≤ a + v * b)]
  exact ⟨a / (1 - d), pos!, b / (1 - d), pos!, _, this, by field_simp; pos, fun X b M => by simpa [this.ne', ha ⟨X, M⟩, hb ⟨X, M⟩] using hd (⟨X, M⟩, b)⟩
end

end QSK
end
end

section -- Q.Engine

set_option autoImplicit false set_option maxHeartbeats 300000
noncomputable section
namespace QSK
open MeasureTheory ProbabilityTheory Real Finset Filter Matrix Topology
/-! A certificate bounds the free energy of one spin in a family of baths. -/
open Numerics

def poles (n : ℕ) (e a : ℕ → ℝ) : Bath := ∑ k ∈ range n, .single (e k) (a k)
@[simp] lemma bi_poles (n : ℕ) (e a : ℕ → ℝ) (F : ℝ → ℝ) : bi (poles n e a) F = ∑ k ∈ range n, a k * F (e k) := by simp [bi, poles]
lemma poles_nn {n : ℕ} {e a : ℕ → ℝ} (h : ∀ k < n, 0 ≤ a k) : 0 ≤ poles n e a := sum_nonneg (by simpa)

section
variable (c : ℕ) (t : ℕ → ℝ) (k : ℕ)
def tmn := ∏ l ∈ range (tdeg c k), t (fv c k l)
def dl := ∑ i ∈ range (nT c), Dc c i k * tmn c t i
def rt := ∑ v ∈ range (wd c 1), rho c k v * t v
def pe := lr (pole c k)
def Cb := poles (wd c 0) (pe c) (rt c t)
def Zb := poles (wd c 0) (pe c) fun k => zeta c k * rho c k 0
def hT (w : ℝ) := ∑ i ∈ range (nT c), hP c i w * tmn c t i
def yv (x : Fin (wd c 0) → ℝ) (l : ℕ) := ∑ k : Fin _, Tx c l k * (rt c t k * x k)
end

lemma exists_log {a : ℝ} (h : 0 < a) : ∃ f : ℝ → ℝ, ContDiff ℝ 2 f ∧ ∀ x ≥ a, exp (f x) = x ∧ HasDerivAt f x⁻¹ x := by
  have p (x : ℝ) : 0 < x ^ 2 + expNegInvGlue (a / 2 - x) := by
    have := expNegInvGlue.nonneg (a / 2 - x); obtain rfl | z := eq_or_ne x 0; simp [expNegInvGlue.pos_of_pos, h]; /-> this : 0 ≤ expNegInvGlue (a / 2 - x);  z : x ≠ 0 -/ pos
  refine ⟨fun x => log (x ^ 2 + expNegInvGlue (a / 2 - x)) / 2, .div_const (.log (.add (by fun_prop) ((expNegInvGlue.contDiff (n := 2)).comp (by fun_prop))) (p · |>.ne')) _, fun x l => ?_⟩
  --> x : ℝ;  l : x ≥ a
  --> ⊢ rexp ((fun x => log (x ^ 2 + expNegInvGlue (a / 2 - x)) / 2) x) = x ∧ HasDerivAt (fun x => log (x ^ 2 + expNegInvGlue (a / 2 - x)) / 2) x⁻¹ x
  have e : (fun x => log (x ^ 2 + expNegInvGlue (a / 2 - x)) / 2) =ᶠ[𝓝 x] log := (eventually_ge_nhds (pos! : a / 2 < x)).mono fun y l => by simp [expNegInvGlue, l]
  exact ⟨(congrArg exp e.eq_of_nhds).trans (exp_log pos!), (hasDerivAt_log pos!).congr_of_eventuallyEq e⟩

section
variable {c o s n : ℕ} {X t : ℕ → ℝ} {w m u : ℝ}
lemma Xz_der {y : ℝ → ℕ → ℝ} {d : ℕ → ℝ} (h : ∀ l, HasDerivAt (y · l) (d l) 0) (F : Facts) (hc : c < ncert) :
    HasDerivAt (fun τ => Xz c (y τ) t (key c n)) (∑ l ∈ range (wd c 0), xp c n l * Xz c (y 0) t (key c n / pr c 0 l) * d l) 0 := by
  refine ((HasDerivAt.fun_finsetProd fun l _ => (h l).fun_pow (xp c n l)).mul_const _).congr_deriv ?_
  --> ⊢ (∑ i ∈ range (wd c 0), (∏ j ∈ (range (wd c 0)).erase i, y 0 j ^ xp c n j) • (↑(xp c n i) * y 0 i ^ (xp c n i - 1) * d i)) * Xo c 1 t (key c n) = ∑ l ∈ range (wd c 0), …
  rw [sum_mul]; refine sum_rc rfl fun l a => ?_
  --> l : ℕ;  a : l < wd c 0
  --> ⊢ (∏ j ∈ (range (wd c 0)).erase l, y 0 j ^ xp c n j) • (↑(xp c n l) * y 0 l ^ (xp c n l - 1) * d l) * Xo c 1 t (key c n) = …
  by_cases z : xp c n l = 0; /-> z : xp c n l = 0 -/ simp [z]
  --> z : ¬xp c n l = 0
  obtain ⟨p, q, r⟩ := xp_dvd z
  --> p : key c n / pr c 0 l ≠ 0;  q : pr c 0 l ≠ 0;  r : key c n / pr c 0 l * pr c 0 l = key c n
  have k o j u v := (pr_ok (o := o) (j := j) F hc u v).2 0 two_pos l a
  --> k : ∀ (o j : ℕ), o < 2 → j < wd c o → (pr c 0 l).factorization (pr c o j) = if j = l ∧ o = 0 ∧ ¬(0 = 1 ∧ l = 0) then 1 else 0
  simp +contextual [Xz, Xo, Nat.factorization_div (Dvd.intro_left _ r), k]
  --> ⊢ … * … * ∏ j ∈ range (wd c 1), t j ^ (key c n).factorization (pr c 1 j) = ↑(xp c n l) * ((∏ i ∈ range (wd c 0), y 0 i ^ ((key c n).factorization (pr c 0 i) - if i = l then 1 else 0)) * ∏ i ∈ range (wd c 1), t i ^ (key c n).factorization (pr c 1 i)) * d l
  rw [← prod_erase_mul _ _ (mem_range.2 a)]; simp +contextual [fun x => ne_of_mem_erase (s := range (wd c 0)) (a := l) (b := x), xp]; /-> ⊢ (∏ j ∈ (range (wd c 0)).erase l, y 0 j ^ (key c n).factorization (pr c 0 j)) * (↑((key c n).factorization (pr c 0 l)) * y 0 l ^ ((key c n).factorization (pr c 0 l) - 1) * d l) * … = ↑((key c n).factorization (pr c 0 l)) * ((∏ x ∈ (range (wd c 0)).erase l, y 0 x ^ (key c n).factorization (pr c 0 x)) * y 0 l ^ ((key c n).factorization (pr c 0 l) - 1) * …) * d l -/ ring

variable (F : Facts) (hc : c < ncert)
include F hc
lemma GJ_spec {x y : ℕ → ℝ} (h : ∀ i, ∑ j ∈ range (wd c 0), Tx c i j * x j = y i) (l : s ≤ wd c 0) :
    ∀ i < wd c 0, ∑ j ∈ range (wd c 0), GJ c s i j * (if j < s then y j else x j) = if i < s then x i else y i := by
  induction s with
  --> l : 0 ≤ wd c 0
  --> ⊢ ∀ i < wd c 0, (∑ j ∈ range (wd c 0), GJ c 0 i j * if j < 0 then y j else x j) = if i < 0 then x i else y i
  | zero => unfold GJ; /-> ⊢ ∀ i < wd c 0, (∑ i_1 ∈ range (wd c 0), (if ¬(i < wd c 0 ∧ i_1 < wd c 0 ∧ 0 ≤ wd c 0) then 0 else if 0 = 0 then Tx c i i_1 else (if i = 0 - 1 ∨ i_1 = 0 - 1 then 0 else GJ c (0 - 1) i i_1) + ((if i = 0 - 1 then 1 else GJ c (0 - 1) i (0 - 1)) * if i_1 = 0 - 1 then 1 else -GJ c (0 - 1) (0 - 1) i_1) / GJ c (0 - 1) (0 - 1) (0 - 1)) * if i_1 < 0 then y i_1 else x i_1) = if i < 0 then x i else y i -/ simp +contextual [h]
  | succ s ih =>
    --> ih : s ≤ wd c 0 → ∀ i < wd c 0, (∑ j ∈ range (wd c 0), GJ c s i j * if j < s then y j else x j) = if i < s then x i else y i
    --> l : s + 1 ≤ wd c 0
    --> ⊢ ∀ i < wd c 0, (∑ j ∈ range (wd c 0), GJ c (s + 1) i j * if j < s + 1 then y j else x j) = if i < s + 1 then x i else y i
    intro i a; specialize ih (by omega); have p := abs_pos.1 ((F.eng.2.2.1 c hc).1 s l).2.1
    --> ih : ∀ i < wd c 0, (∑ j ∈ range (wd c 0), GJ c s i j * if j < s then y j else x j) = if i < s then x i else y i
    --> i : ℕ;  a : i < wd c 0;  p : GJ c s s s ≠ 0
    let k := (if i = s then 1 else GJ c s i s) / GJ c s s s
    rw [sum_rc rfl (g := fun j => (if i = s then 0 else 1) * (GJ c s i j * if j < s then y j else x j) - k * (GJ c s s j * if j < s then y j else x j) +
      if j = s then k * y s + if i = s then x s else 0 else 0) fun j b => ?_, sum_add_distrib, sum_sub_distrib, ← mul_sum, ← mul_sum, ih i a, ih s l, sum_ite_eq']
    --> ⊢ ((((if i = s then 0 else 1) * if i < s then x i else y i) - k * if s < s then x s else y s) + if s ∈ range (wd c 0) then k * y s + if i = s then x s else 0 else 0) = if i < s + 1 then x i else y i
    · clear * - l; grind
    --> j : ℕ;  b : j < wd c 0
    --> ⊢ (GJ c (s + 1) i j * if j < s + 1 then y j else x j) = (if i = s then 0 else 1) * (GJ c s i j * if j < s then y j else x j) - k * (GJ c s s j * if j < s then y j else x j) + if j = s then k * y s + if i = s then x s else 0 else 0
    rw [GJ.eq_def c (s + 1)]; clear * - a b l p; simp only [a, b, l, k, Nat.add_sub_cancel]; /-> ⊢ ((if ¬(True ∧ True ∧ True) then 0 else if s + 1 = 0 then Tx c i j else (if i = s ∨ j = s then 0 else GJ c s i j) + ((if i = s then 1 else GJ c s i s) * if j = s then 1 else -GJ c s s j) / GJ c s s s) * if j < s + 1 then y j else x j) = … - (if i = s then 1 else GJ c s i s) / GJ c s s s * … + if j = s then (if i = s then 1 else GJ c s i s) / GJ c s s s * y s + if i = s then x s else 0 else 0 -/ grind only

lemma yv_le (i : Ix) (σ : Pth i.N) (τ : Tm i.N) (l : ℕ) : |yv c t (fun k => xs (pe c k) σ τ) l| ≤ ∑ v ∈ range (wd c 1), L1 c l v * |t v| := by
  have k (a : ℕ → ℝ) s (l : s ≤ nR) : Bd (fun k : Fin (wd c 0) => pe c k) (fun k => a k * Pd (pole c k) s) (∑ s ∈ Ico s nR, |∑ k ∈ range (wd c 0), a k * Pd (pole c k) s| / rate s) := by
    induction l using Nat.decreasingInduction with
    --> l : ℕ  ⊢ Bd (fun k => pe c ↑k) (fun k => a ↑k * Pd (pole c ↑k) nR) (∑ s ∈ Ico nR nR, …)
    | self => have h (k : Fin _) := ((F.eng.2.2.1 c hc).1 k k.2).1; unfold Pd; /-> h : ∀ (k : Fin (wd c 0)), pole c ↑k < nR  ⊢ Bd (fun k => pe c ↑k) (fun k => a ↑k * if nR = 0 then 1 else if pole c ↑k < nR then 0 else Pd (pole c ↑k) (nR - 1) * (1 - 1 / rate (nR - 1) * rate (pole c ↑k))) (∑ x ∈ Ico nR nR, |∑ i ∈ range (wd c 0), a i * if x = 0 then 1 else if pole c i < x then 0 else Pd (pole c i) (x - 1) * (1 - 1 / rate (x - 1) * rate (pole c i))| / rate x) -/ simp [Bd, h, F.cov.2.2.1.1.ne']
    | of_succ s l ih =>
      --> l : s < nR
      --> ih : Bd (fun k => pe c ↑k) (fun k => a ↑k * Pd (pole c ↑k) (s + 1)) (∑ s ∈ Ico (s + 1) nR, |∑ k ∈ range (wd c 0), a k * Pd (pole c k) s| / rate s)
      convert Bd.step (h := 1 / rate s) (c := fun k : Fin _ => a k * Pd (pole c k) s) (by unfold rate; pos) (Eq.subst (motive := (Bd _ · _)) (funext fun k => ?_) ih)
      --> ⊢ ∑ s ∈ Ico s nR, … = ∑ s ∈ Ico (s + 1) nR, |∑ k ∈ range (wd c 0), a k * Pd (pole c k) s| / rate s + 1 / rate s * |∑ k, a ↑k * Pd (pole c ↑k) s|
      · rw [sum_eq_sum_Ico_succ_bot l, sum_range]; /-> ⊢ |∑ i, a ↑i * Pd (pole c ↑i) s| / rate s + ∑ k ∈ Ico (s + 1) nR, |∑ k_1 ∈ range (wd c 0), a k_1 * Pd (pole c k_1) k| / rate k = … -/ ring
      --> k : Fin (wd c 0)
      --> ⊢ a ↑k * Pd (pole c ↑k) (s + 1) = a ↑k * Pd (pole c ↑k) s * (1 - 1 / rate s * rexp (pe c ↑k))
      rw [Pd.eq_def]; simp only [Nat.succ_ne_zero, if_false]; split_ifs with h; swap; /-> h : ¬pole c ↑k < s + 1  ⊢ a ↑k * (Pd (pole c ↑k) (s + 1 - 1) * (1 - 1 / rate (s + 1 - 1) * rate (pole c ↑k))) = … -/ exact (mul_assoc ..).symm
      --> h : pole c ↑k < s + 1  ⊢ a ↑k * 0 = a ↑k * Pd (pole c ↑k) s * (1 - 1 / rate s * rexp (pe c ↑k))
      obtain h | rfl := Nat.lt_succ_iff_lt_or_eq.1 h; rw [Pd.eq_def]; simp [h, h.pos.ne']; /-> l : pole c ↑k < nR;  ih : Bd (fun k => pe c ↑k) (fun k_1 => a ↑k_1 * Pd (pole c ↑k_1) (pole c ↑k + 1)) (∑ s ∈ Ico (pole c ↑k + 1) nR, …);  h : pole c ↑k < pole c ↑k + 1  ⊢ a ↑k * 0 = a ↑k * Pd (pole c ↑k) (pole c ↑k) * (1 - 1 / rate (pole c ↑k) * rexp (pe c ↑k)) -/ simp [rate, pe]
  refine le_of_eq_of_le (congrArg _ ?_) ((abs_dot (a := t) (s := range (wd c 1)) fun v _ => k (fun k => Tx c l k * rho c k v) 0 pos! i σ τ).trans ?_)
  --> ⊢ … = ∑ j ∈ range (wd c 1), t j * ∑ k, (fun k => Tx c l ↑k * rho c (↑k) j * Pd (pole c ↑k) 0) k * xs ((fun k => pe c ↑k) k) σ τ
  · unfold Pd; simp only [yv, rt, if_true]; /-> ⊢ ∑ k, Tx c l ↑k * ((∑ v ∈ range (wd c 1), rho c (↑k) v * t v) * xs (pe c ↑k) σ τ) = ∑ i_1 ∈ range (wd c 1), t i_1 * ∑ x, Tx c l ↑x * rho c (↑x) i_1 * 1 * xs (pe c ↑x) σ τ -/ sswap
  --> ⊢ ∑ j ∈ range (wd c 1), (∑ s ∈ Ico 0 nR, |∑ k ∈ range (wd c 0), Tx c l k * rho c k j * Pd (pole c k) s| / rate s) * |t j| ≤ …
  rw [← range_eq_Ico]; /-> ⊢ ∑ j ∈ range (wd c 1), (∑ s ∈ range nR, …) * |t j| ≤ … -/ rfl

lemma yv_wd (t0 : t 0 = 1) (b : Box c 1 t) (i : Ix) (σ : Pth i.N) (τ : Tm i.N) : Wd c (Xz c (yv c t fun k => xs (pe c k) σ τ) t) t := by
  obtain ⟨-, -, -, V, -, -, P, -⟩ := F.eng.2.2.1 c hc
  --> V : 0 < wd c 1;  P : ∀ v < wd c 1, 0 < eps c v ∧ 0 < ze c v
  have p a v : 0 ≤ L1 c a v := by simp only [L1, rate]; /-> ⊢ 0 ≤ ∑ s ∈ range nR, |∑ i ∈ range (wd c 0), Tx c a i * rho c i v * Pd (pole c i) s| / rexp (lr s) -/ pos
  have z a v : 0 ≤ Lz c a v := by have := p a v; unfold Lz; /-> this : 0 ≤ L1 c a v  ⊢ 0 ≤ if ¬v < wd c 1 then 0 else if a < wd c 0 then L1 c a v else ↑(if a - wd c 0 = v then 1 else 0) -/ pos
  have h := yv_le (t := t) F hc i σ τ; generalize yv c t _ = y at *
  --> y : ℕ → ℝ;  h : ∀ (l : ℕ), |y l| ≤ ∑ v ∈ range (wd c 1), L1 c l v * |t v|  ⊢ Wd c (Xz c y t) t
  have M := Box.mult (y := y) (fun l a => by grw [h, ← (F.eng.2.2.2.1 c hc).1 l a]; gcongr with v m; exact mul_le_of_le_one_right (p ..) (b v (mem_range.1 m))) b
  --> M : Mult (Xz c y t)
  have k a (l : a < wd c 0 + wd c 1) : prv c a ≠ 0 ∧ |Xz c y t (prv c a)| ≤ ∑ v ∈ range (wd c 1), Lz c a v * |t v| := by
    have : a - wd c 0 < wd c 1 := by omega
    by_cases e : a < wd c 0 <;> simp +contextual [prv, Lz, e, this, Xz_pr F hc t0, h, fun o j a b => (pr_ok (o := o) (j := j) F hc a b).1, -not_lt]
  refine ⟨M, fun q l => ?_⟩; replace k e := k (cvr c q e) (Nat.mod_lt _ (by omega))
  --> q : ℕ;  l : q ≤ mC c
  --> k : ∀ (e : ℕ), prv c (cvr c q e) ≠ 0 ∧ |Xz c y t (prv c (cvr c q e))| ≤ ∑ v ∈ range (wd c 1), Lz c (cvr c q e) v * |t v|
  --> ⊢ |Xz c y t (ck c q)| ≤ Wq c q t
  grw [ck, M.mul (k 0).1 (k 1).1, abs_mul, mul_le_mul_of_nonneg' (k 0).2 (k 1).2 pos! ((k 0).2.trans' pos!)]
  --> ⊢ (∑ v ∈ range (wd c 1), Lz c (cvr c q 0) v * |t v|) * ∑ v ∈ range (wd c 1), Lz c (cvr c q 1) v * |t v| ≤ Wq c q t
  simp +contextual [Wq, Wt, l, sum_range_succ, add_div, add_mul, sum_add_distrib]; simp only [sum_div, sum_mul _ _ (t _ ^ 2), sum_mul_sum]
  --> ⊢ ∑ i ∈ range (wd c 1), ∑ j ∈ range (wd c 1), Lz c (cvr c q 0) i * |t i| * (Lz c (cvr c q 1) j * |t j|) ≤ ∑ i ∈ range (wd c 1), ∑ i_1 ∈ range (wd c 1), Lz c (cvr c q 0) i * Lz c (cvr c q 1) i_1 * ze c i_1 / (2 * ze c i) * t i ^ 2 + ∑ i ∈ range (wd c 1), ∑ i_1 ∈ range (wd c 1), Lz c (cvr c q 1) i * Lz c (cvr c q 0) i_1 * ze c i_1 / (2 * ze c i) * t i ^ 2
  conv_rhs => arg 2; rw [sum_comm]
  --> ⊢ … ≤ … + ∑ y ∈ range (wd c 1), ∑ x ∈ range (wd c 1), Lz c (cvr c q 1) x * Lz c (cvr c q 0) y * ze c y / (2 * ze c x) * t x ^ 2
  simp only [← sum_add_distrib]; gcongr 2 with u a v b
  --> u : ℕ;  a : u ∈ range (wd c 1);  v : ℕ;  b : v ∈ range (wd c 1)
  --> ⊢ Lz c (cvr c q 0) u * |t u| * (Lz c (cvr c q 1) v * |t v|) ≤ Lz c (cvr c q 0) u * Lz c (cvr c q 1) v * ze c v / (2 * ze c u) * t u ^ 2 + Lz c (cvr c q 1) v * Lz c (cvr c q 0) u * ze c u / (2 * ze c v) * t v ^ 2
  have := (P u (mem_range.1 a)).2; have := (P v (mem_range.1 b)).2
  --> this✝ : 0 < ze c u;  this : 0 < ze c v
  rw [← sq_abs, ← sq_abs (t v)]; field_simp; /-> ⊢ Lz c (cvr c q 0) u * |t u| * Lz c (cvr c q 1) v * |t v| * ze c v * 2 * ze c u ≤ … * (|t u| ^ 2 * ze c v ^ 2 + |t v| ^ 2 * ze c u ^ 2) -/ linarith only [mul_nonneg (mul_nonneg (z (cvr c q 0) u) (z (cvr c q 1) v)) (sq_nonneg (|t u| * ze c v - |t v| * ze c u))]

lemma Xz_tm {y : ℕ → ℝ} (t0 : t 0 = 1) (l : n < nT c) : Xz c y t (key c n) = tmn c t n := by
  obtain ⟨e, f⟩ := (F.eng.2.2.1 c hc).2.2.2.2.2.2.2.2.1 n l
  --> e : key c n = ∏ k ∈ range (tdeg c n), pr c 1 (fv c n k);  f : ∀ k < tdeg c n, fv c n k < wd c 1
  rw [e, tmn, prod_range, prod_range]
  --> ⊢ Xz c y t (∏ i, pr c 1 (fv c n ↑i)) = ∏ i, t (fv c n ↑i)
  refine (prod_hom_rel (r := fun a b => a ≠ 0 ∧ Xz c y t a = b) (by simp [Xz, Xo]) fun (k : Fin _) a b ⟨p, e⟩ => ?_).2
  --> k : Fin (tdeg c n);  a : ℕ;  b : ℝ;  x✝ : a ≠ 0 ∧ Xz c y t a = b;  p : a ≠ 0;  e : Xz c y t a = b
  --> ⊢ pr c 1 (fv c n ↑k) * a ≠ 0 ∧ Xz c y t (pr c 1 (fv c n ↑k) * a) = t (fv c n ↑k) * b
  have q := (pr_ok F hc one_lt_two (f k k.2)).1
  --> q : pr c 1 (fv c n ↑k) ≠ 0
  refine ⟨mul_ne_zero q p, .trans ?_ congr($(Xz_pr (y := y) F hc t0 one_lt_two (f k k.2)) * $e)⟩
  --> ⊢ Xz c y t (pr c 1 (fv c n ↑k) * a) = Xz c y t (pr c 1 (fv c n ↑k)) * Xz c y t a
  simp only [Xz, Xo_mul q p]; /-> ⊢ Xo c 0 y (pr c 1 (fv c n ↑k)) * Xo c 0 y a * (Xo c 1 t (pr c 1 (fv c n ↑k)) * Xo c 1 t a) = Xo c 0 y (pr c 1 (fv c n ↑k)) * Xo c 1 t (pr c 1 (fv c n ↑k)) * (Xo c 0 y a * Xo c 1 t a) -/ ring

lemma bi_cert (t0 : t 0 = 1) (f : ℝ → ℝ) : bi (Cb c t - u • Zb c) f = ∑ k ∈ range (wd c 0), (1 - u * zeta c k) * (rt c t k * f (pe c k)) := by
  obtain ⟨h, -, -, p, -⟩ := F.eng.2.2.1 c hc
  --> h : ∀ k < wd c 0, pole c k < nR ∧ 0 < |GJ c k k k| ∧ 0 ≤ zeta c k * rho c k 0 ∧ (side = 0 ∨ zeta c k = 0) ∧ ∀ v < wd c 1, v = 0 ∨ zeta c k * rho c k v = 0
  --> p : 0 < wd c 1
  simp [bi, Cb, Zb, poles, -Finsupp.single_mul]; rw [mul_sum, ← sum_sub_distrib]; refine sum_rc rfl fun k l => ?_
  --> k : ℕ;  l : k < wd c 0
  --> ⊢ rt c t k * f (pe c k) - u * (zeta c k * rho c k 0 * f (pe c k)) = (1 - u * zeta c k) * (rt c t k * f (pe c k))
  have : zeta c k * rt c t k = zeta c k * (rho c k 0 * t 0) := (mul_sum ..).trans <| sum_eq_single_of_mem 0 (by simpa) fun v a b => by
    --> v : ℕ;  a : v ∈ range (wd c 1);  b : v ≠ 0  ⊢ zeta c k * (rho c k v * t v) = 0
    rw [← mul_assoc, ((h k l).2.2.2.2 v (mem_range.1 a)).resolve_left b, zero_mul]
  rw [t0] at this; /-> this : zeta c k * rt c t k = zeta c k * (rho c k 0 * 1) -/ linear_combination u * f (pe c k) * this

theorem cert_LE (t0 : t 0 = 1) (hb : Box c 1 t) (e2 : 0 < u) (R : ∀ X b, Wd c X t → |(sg b - m) * sV c 1 X w m| ≤ 1 - u) (w0 : 0 < w) (hw : w ^ 2 + m ^ 2 = 1) : ∃ f : Bool → _, (∀ b, ContDiff ℝ 2 (f b)) ∧ ∀ (i : Ix) (σ : Pth i.N) τ b X,
    X = Xz c (yv c t fun k => xs (pe c k) σ τ) t → LE' (fun k : Fin (wd c 0) => pe c k) f b (fun k => xs (pe c k) σ τ) +
    sg b * (bi (Cb c t - aa c w • Zb c) (xs · σ τ) + m / w + m * hT c t w) = 1 / w + src c 1 X w m + (eR c X w m + (sg b - m) * eS c X w m / w) / (1 + (sg b - m) * sV c 1 X w m) := by
  obtain ⟨f, cf, hf⟩ := exists_log e2
  --> f : ℝ → ℝ;  cf : ContDiff ℝ 2 f;  hf : ∀ x ≥ u, rexp (f x) = x ∧ HasDerivAt f x⁻¹ x
  let G b x := sV c 0 (Xz c (yv c t x) t) w m + f (1 + (sg b - m) * sV c 1 (Xz c (yv c t x) t) w m) + log (1 + sg b * m + w)
  have cG b : ContDiff ℝ 2 (G b) := by unfold G sV Xz Xo yv; fun_prop
  refine ⟨G, cG, fun i σ τ b X eX => ?_⟩
  --> i : Ix;  σ : Pth i.N;  τ : Tm i.N;  b : Bool;  X : ℕ → ℝ
  --> eX : X = Xz c (yv c t fun k => xs (pe c ↑k) σ τ) t
  --> ⊢ (LE' (fun k => pe c ↑k) G b fun k => xs (pe c ↑k) σ τ) + … = …
  have p b : u ≤ 1 + (sg b - m) * sV c 1 X w m := by linarith only [neg_le_of_abs_le (R X b (eX ▸ yv_wd F hc t0 hb i σ τ))]
  have q b : 0 < 1 + sg b * m + w := by cases b <;> simp <;> nlinarith only [hw, w0]
  have g0 k (l : k < wd c 0) : ∑ j ∈ range (wd c 0), Ri c 0 k j * X (pr c 0 j) = rt c t k * xs (pe c k) σ τ := by
    simpa +contextual [Ri, eX, Xz_pr F hc t0, l] using GJ_spec (y := yv c t fun k => xs (pe c k) σ τ) (x := fun k => rt c t k * xs (pe c k) σ τ) F hc (fun _ => sum_range _) le_rfl k l
  have g1 k : ∑ j ∈ range (wd c 1), Ri c 1 k j * X (pr c 1 j) = rt c t k / pl c k := by simp +contextual [Ri, eX, Xz_pr F hc t0, rt]; /-> ⊢ ∑ i ∈ range (wd c 1), rho c k i / pl c k * t i = (∑ v ∈ range (wd c 1), rho c k v * t v) / pl c k -/ sswap
  have am o l : ∑ j ∈ range (wd c o), Am c o l j * X (pr c o j) = ∑ k ∈ range (wd c 0), Tx c l k * pl c k * (2 * o - 1) * ∑ j ∈ range (wd c o), Ri c o k j * X (pr c o j) := by unfold Am; /-> ⊢ ∑ j ∈ range (wd c o), (∑ k ∈ range (wd c 0), Tx c l k * pl c k * Ri c o k j) * (2 * ↑o - 1) * X (pr c o j) = … -/ sswap
  have s0 : bi (Cb c t - aa c w • Zb c) (xs · σ τ) = src c 0 X w m - m * hT c t w := by
    simp +contextual [bi_cert F hc t0, ← g0, src, lnr, hT, fun i (l : i < _) => (congrFun eX _).trans (Xz_tm F hc t0 l), mul_assoc m, ← mul_sum]; /-> ⊢ ∑ i ∈ range (wd c 0), (1 - aa c w * zeta c i) * ∑ j ∈ range (wd c 0), Ri c 0 i j * X (pr c 0 j) = ∑ i ∈ range (wd c 0), (∑ k ∈ range (wd c 0), (1 - aa c w * zeta c k) * Ri c 0 k i) * X (pr c 0 i) -/ sswap
  set x := fun k : Fin (wd c 0) => xs (pe c k) σ τ
  --> ⊢ LE' (fun k => pe c ↑k) G b x + … = …
  have d s : HasDerivAt (fun τ : ℝ => sV c s (Xz c (yv c t (x + τ • fun k : Fin _ => sg b - exp (pe c k) * x k)) t) w m) (dV c 0 s X w m + sg b * dV c 1 s X w m) 0 := by
    refine (HasDerivAt.fun_sum fun i _ => (Xz_der (d := fun l => ∑ j ∈ range (wd c 0), Am c 0 l j * X (pr c 0 j) + sg b * ∑ j ∈ range (wd c 1), Am c 1 l j * X (pr c 1 j))
      (fun l => (HasDerivAt.fun_sum fun k _ => (((hasDerivAt_mul_const _).const_add _).const_mul _).const_mul _).congr_deriv ?_) F hc).const_mul _).congr_deriv ?_
    --> σ : Pth i✝.N;  τ : Tm i✝.N;  i : ℕ;  x✝ : i ∈ range (nN c);  l : ℕ
    --> ⊢ ∑ i, Tx c l ↑i * (rt c t ↑i * (sg b - rexp (pe c ↑i) * x i)) = ∑ j ∈ range (wd c 0), Am c 0 l j * X (pr c 0 j) + sg b * ∑ j ∈ range (wd c 1), Am c 1 l j * X (pr c 1 j)
    · simp +contextual only [am, g0, g1, mul_sum _ _ (sg b), ← sum_add_distrib]; rw [sum_range]; scongr k; simp [pl, rate, pe, x]; field_simp; /-> k : Fin (wd c 0);  x✝ : k ∈ univ  ⊢ Tx c l ↑k * rt c t ↑k * (sg b - rexp (lr (pole c ↑k)) * xs (lr (pole c ↑k)) σ τ) = Tx c l ↑k * rt c t ↑k * (-(rexp (lr (pole c ↑k)) * xs (lr (pole c ↑k)) σ τ) + sg b * (2 - 1)) -/ ring
    --> ⊢ ∑ i ∈ range (nN c), cX c s i w m * ∑ l ∈ range (wd c 0), ↑(xp c i l) * Xz c (fun l => ∑ i, Tx c l ↑i * (rt c t ↑i * (x + 0 • …) i)) t (key c i / pr c 0 l) * (∑ j ∈ range (wd c 0), Am c 0 l j * X (pr c 0 j) + sg b * ∑ j ∈ range (wd c 1), Am c 1 l j * X (pr c 1 j)) = dV c 0 s X w m + sg b * dV c 1 s X w m
    simp only [zero_smul, add_zero, eX, mul_add, sum_add_distrib, mul_left_comm _ (sg b), ← mul_sum]; rfl
  --> d : ∀ (s : ℕ), HasDerivAt (fun τ => sV c s (Xz c (yv c t (x + τ • fun k => sg b - rexp (pe c ↑k) * x k)) t) w m) (dV c 0 s X w m + sg b * dV c 1 s X w m) 0
  have D : HasLineDerivAt ℝ (G b) _ x _ := ((d 0).add ((hf _ (p b)).2.comp_of_eq 0 (((d 1).const_mul (sg b - m)).const_add 1) (by simp [eX]))).add_const _
  --> D : HasLineDerivAt ℝ (G b) (dV c 0 0 X w m + sg b * dV c 1 0 X w m + (1 + (sg b - m) * sV c 1 X w m)⁻¹ * ((sg b - m) * (dV c 0 1 X w m + sg b * dV c 1 1 X w m))) x fun k => sg b - rexp (pe c ↑k) * x k
  rw [LE', ← ((cG b).differentiable (by simp) x).lineDeriv_eq_fderiv, D.lineDeriv, s0]
  --> ⊢ dV c 0 0 X w m + sg b * dV c 1 0 X w m + (1 + (sg b - m) * sV c 1 X w m)⁻¹ * ((sg b - m) * (dV c 0 1 X w m + sg b * dV c 1 1 X w m)) + rexp (G (!b) x - G b x) + sg b * (src c 0 X w m - m * hT c t w + m / w + m * hT c t w) = …
  simp only [G, ← eX, exp_sub, exp_add, hf _ (p _), exp_log (q _), eR, eS, eY, eU]
  replace p := e2.trans_le (p b); specialize q b; have := sg_sq b
  --> q : 0 < 1 + sg b * m + w;  p : 0 < 1 + (sg b - m) * sV c 1 X w m;  this : sg b ^ 2 = 1  ⊢ (long)
  rw [show 1 + sg (!b) * m + w = (1 + sg b * m + w) * ((1 - sg b * m) / w) by field_simp; simp; /-> ⊢ w * (1 + -(sg b * m) + w) = (1 + m * sg b + w) * (1 - m * sg b) -/ linear_combination hw + m ^ 2 * this]
  clear * - p q this hw w0; generalize 1 + sg b * m + w = z at *; generalize e : 1 + (sg b - m) * _ = y at *
  --> z : ℝ;  q : 0 < z;  y : ℝ;  e : 1 + (sg b - m) * sV c 1 X w m = y;  p : 0 < y  ⊢ (long)
  simp only [sg_not]; field_simp; subst e; clear p q w0; grind only

theorem cert_Phi (t0 : t 0 = 1) (hb : Box c 1 t) (hm : |m| < 1) (hu : |u| = 1) {B : Bath} (eB : Cb c t - aa c (ww m) • Zb c = B) :
    ∃ e0 ≥ 0, ∃ e1 ≥ 0, e0 + ww m ^ min c 1 * e1 ≤ Te c t ∧ ∀ e ≥ e1, ∀ y, y = m * ((1 + u * e) / ww m + hT c t (ww m)) →
    u * (Phi B y - prof (dl c t) (ww m) + mZ c * (1 + (aa c (ww m) + 0.5) ^ 2) / 4 - kz B / 2 * m ^ 2 - y * m) ≤ e0 + e * ww m := by
  have w0 := Law.ww0 hm; have hw := eq_sub_iff_add_eq.1 (Law.ww_sq hm.le); have w1 := Law.ww_le m
  --> w0 : 0 < ww m;  hw : ww m ^ 2 + m ^ 2 = 1;  w1 : ww m ≤ 1
  generalize ww m = w at *
  --> w : ℝ;  eB : Cb c t - aa c w • Zb c = B;  w0 : 0 < w;  hw : w ^ 2 + m ^ 2 = 1;  w1 : w ≤ 1
  --> ⊢ ∃ e0 ≥ 0, ∃ e1 ≥ 0, e0 + w ^ min c 1 * e1 ≤ Te c t ∧ ∀ e ≥ e1, ∀ (y : ℝ), y = m * ((1 + u * e) / w + hT c t w) → u * (Phi B y - prof (dl c t) w + mZ c * (1 + (aa c w + 0.5) ^ 2) / 4 - kz B / 2 * m ^ 2 - y * m) ≤ e0 + e * w
  obtain ⟨-, -, -, V, -, -, P, -⟩ := F.eng.2.2.1 c hc
  --> V : 0 < wd c 1;  P : ∀ v < wd c 1, 0 < eps c v ∧ 0 < ze c v
  obtain ⟨e0, _, e1, _, e2, p2, T, R⟩ := cert_res F hc t0 (yv_wd F hc t0 hb (nonempty_of_neBot UU).some default 0)
    (sum_pos' (fun v m => mul_nonneg (P v (mem_range.1 m)).1.le pos!) ⟨0, by simp [t0, V, P]⟩) w0 hw
  --> e0 : ℝ;  left✝¹ : e0 ≥ 0;  e1 : ℝ;  left✝ : e1 ≥ 0;  e2 : ℝ;  p2 : e2 > 0
  --> T : e0 + w ^ min c 1 * e1 ≤ Te c t
  --> R : ∀ (X : ℕ → ℝ) (b : Bool), Wd c X t → |(sg b - m) * sV c 1 X w m| ≤ 1 - e2 ∧ |eR c X w m| ≤ e0 * e2 ∧ |eS c X w m| ≤ e1 * e2
  obtain ⟨f, cf, H⟩ := cert_LE F hc t0 hb p2 (R · · · |>.1) w0 hw
  --> f : Bool → (Fin (wd c 0) → ℝ) → ℝ;  cf : ∀ (b : Bool), ContDiff ℝ 2 (f b)
  --> H : ∀ (i : Ix) (σ : Pth i.N) (τ : Tm i.N) (b : Bool) (X : ℕ → ℝ), X = Xz c (yv c t fun k => xs (pe c ↑k) σ τ) t → (LE' (fun k => pe c ↑k) f b fun k => xs (pe c ↑k) σ τ) + sg b * ((bi (Cb c t - aa c w • Zb c) fun x => xs x σ τ) + m / w + m * hT c t w) = 1 / w + src c 1 X w m + (eR c X w m + (sg b - m) * eS c X w m / w) / (1 + (sg b - m) * sV c 1 X w m)
  refine ⟨e0, pos!, e1, pos!, T, fun e (le : e1 ≤ e) y ey => ?_⟩
  --> e : ℝ;  le : e1 ≤ e;  y : ℝ;  ey : y = m * ((1 + u * e) / w + hT c t w)
  have s1 z : src c 1 (Xz c z t) w m = m ^ 2 * (kz B / 2) - (w + mZ c * (1 + (aa c w + 0.5) ^ 2) / 4) + (m ^ 2 * hT c t w + prof (dl c t) w) := by
    simp +contextual [src, Xz_tm F hc t0, Xz_pr F hc t0, lnr, sub_mul (_ * _), V, t0, add_mul _ _ (tmn ..), sum_add_distrib, ← eB, kz, bi_cert F hc t0, Ri, pl, rate, pe, rt, hT, prof, dl]
    congr 2 <;> sswap
  obtain ⟨l, el⟩ : ∃ l, e = l * w := ⟨e / w, by field_simp⟩
  let v := prof (dl c t) w - mZ c * (1 + (aa c w + 0.5) ^ 2) / 4 + kz B / 2 * m ^ 2 + y * m
  have k := (Fi_near (B := B) (y := y) (v := v + u * l * (w ^ 2 - 2)) (ε := e0 + 2 * l) (fun k : Fin _ => pe c k) cf fun i σ τ => ?_).2
  --> k : |Phi B y - (v + u * l * (w ^ 2 - 2))| ≤ e0 + 2 * l
  · rw [el]; unfold v at k
    --> k : |Phi B y - (prof (dl c t) w - mZ c * (1 + (aa c w + 0.5) ^ 2) / 4 + kz B / 2 * m ^ 2 + y * m + u * l * (w ^ 2 - 2))| ≤ e0 + 2 * l
    --> ⊢ … ≤ e0 + l * w * w
    obtain rfl | rfl := eq_or_eq_neg_of_abs_eq hu <;> linarith only [abs_le.1 k]
  --> i : Ix;  σ : Pth i.N;  τ : Tm i.N
  --> ⊢ |(LE' (fun k => pe c ↑k) f (σ τ) fun k => xs (pe c ↑k) σ τ) + sv σ τ * ((bi B fun x => xs x σ τ) + y) - (v + u * l * (w ^ 2 - 2))| ≤ e0 + 2 * l
  specialize H i σ τ (σ τ) _ rfl
  --> H : (LE' (fun k => pe c ↑k) f (σ τ) fun k => xs (pe c ↑k) σ τ) + sg (σ τ) * … = 1 / w + src c 1 (Xz c (yv c t fun k => xs (pe c ↑k) σ τ) t) w m + (eR c (Xz c (yv c t fun k => xs (pe c ↑k) σ τ) t) w m + (sg (σ τ) - m) * eS c (Xz c (yv c t fun k => xs (pe c ↑k) σ τ) t) w m / w) / (1 + (sg (σ τ) - m) * sV c 1 (Xz c (yv c t fun k => xs (pe c ↑k) σ τ) t) w m)
  obtain ⟨a, b, d⟩ := R _ (σ τ) (yv_wd F hc t0 hb i σ τ); grw [le] at d
  --> a : |(sg (σ τ) - m) * sV c 1 (Xz c (yv c t fun k => xs (pe c ↑k) σ τ) t) w m| ≤ 1 - e2
  --> b : |eR c (Xz c (yv c t fun k => xs (pe c ↑k) σ τ) t) w m| ≤ e0 * e2
  --> d : |eS c (Xz c (yv c t fun k => xs (pe c ↑k) σ τ) t) w m| ≤ e * e2
  rw [eB, s1, ← sub_eq_iff_eq_add'] at H; replace H := congr(|$H|).le
  --> H : |… + sg (σ τ) * ((bi B fun x => xs x σ τ) + m / w + m * hT c t w) - (1 / w + (m ^ 2 * (kz B / 2) - (w + mZ c * (1 + (aa c w + 0.5) ^ 2) / 4) + (m ^ 2 * hT c t w + prof (dl c t) w)))| ≤ |…|
  have := (abs_nonneg _).trans b; have := (abs_nonneg _).trans d
  --> this✝ : 0 ≤ e0 * e2;  this : 0 ≤ e * e2
  grw [abs_div, abs_add_le (eR ..), abs_div, abs_mul, b, d, ← le_abs_self (1 + _) |>.trans' (by linarith only [neg_le_of_abs_le a] : e2 ≤ 1 + (sg (σ τ) - m) * sV c 1 (Xz c (yv c t fun k => xs (pe c k) σ τ) t) w m), abs_of_pos w0] at H
  --> H : … ≤ (e0 * e2 + |sg (σ τ) - m| * (e * e2) / w) / e2
  replace H := H.trans_eq (c := e0 + (1 - sg (σ τ) * m) * l) (by rw [el]; field_simp; clear * - hm; /-> ⊢ e0 + |sg (σ τ) - m| * l = e0 + l * (1 - sg (σ τ) * m) -/ cases σ τ <;> simp <;> grind)
  --> H : … ≤ e0 + (1 - sg (σ τ) * m) * l
  rw [show 1 / w = w + m ^ 2 / w by field_simp; pos] at H
  --> H : |… - (w + m ^ 2 / w + …)| ≤ e0 + (1 - sg (σ τ) * m) * l
  rw [el, ← mul_assoc, add_div, mul_div_cancel_right₀ _ w0.ne'] at ey
  --> ey : y = m * (1 / w + u * l + hT c t w)
  simp only [v, ey, sv, eq_sub_of_add_eq hw]
  --> ⊢ |… + sg (σ τ) * ((bi B fun x => xs x σ τ) + m * (1 / w + u * l + hT c t w)) - (prof (dl c t) w - mZ c * (1 + (aa c w + 0.5) ^ 2) / 4 + kz B / 2 * m ^ 2 + m * (1 / w + u * l + hT c t w) * m + u * l * (1 - m ^ 2 - 2))| ≤ e0 + 2 * l
  have : 0 ≤ l := by simpa [el, w0, p2] using this
  generalize σ τ = b at H ⊢; rw [abs_le] at H ⊢; rw [abs_lt] at hm
  --> hm : -1 < m ∧ m < 1;  b : Bool
  --> H : -(e0 + (1 - sg b * m) * l) ≤ (LE' (fun k => pe c ↑k) f b fun k => xs (pe c ↑k) σ τ) + sg b * … - … ∧ (LE' (fun k => pe c ↑k) f b fun k => xs (pe c ↑k) σ τ) + sg b * ((bi B fun x => xs x σ τ) + m / w + m * hT c t w) - (w + m ^ 2 / w + (m ^ 2 * (kz B / 2) - (w + mZ c * (1 + (aa c w + 0.5) ^ 2) / 4) + (m ^ 2 * hT c t w + prof (dl c t) w))) ≤ e0 + (1 - sg b * m) * l
  --> ⊢ -(e0 + 2 * l) ≤ (LE' (fun k => pe c ↑k) f b fun k => xs (pe c ↑k) σ τ) + sg b * … - … ∧ (LE' (fun k => pe c ↑k) f b fun k => xs (pe c ↑k) σ τ) + sg b * ((bi B fun x => xs x σ τ) + m * (1 / w + u * l + hT c t w)) - (prof (dl c t) w - mZ c * (1 + (aa c w + 0.5) ^ 2) / 4 + kz B / 2 * m ^ 2 + m * (1 / w + u * l + hT c t w) * m + u * l * (1 - m ^ 2 - 2)) ≤ e0 + 2 * l
  obtain rfl | rfl := eq_or_eq_neg_of_abs_eq hu <;> cases b <;> simp only [sg_true, sg_false, div_eq_mul_inv _ w] at H ⊢ <;> constructor <;>
    linarith only [H, mul_le_mul_of_nonneg_left hm.1.le this, mul_le_mul_of_nonneg_left hm.2.le this]
end

lemma ip_Cb (c : ℕ) (t : ℕ → ℝ) : ip (Cb c t) (Cb c t) = ∑ u ∈ range (wd c 1), ∑ v ∈ range (wd c 1), CC c u v * t u * t v := by
  simp +contextual [ip, Cb, CC, rt, pl, rate, pe]; /-> ⊢ ∑ k ∈ range (wd c 0), (∑ v ∈ range (wd c 1), rho c k v * t v) * ∑ k_1 ∈ range (wd c 0), (∑ v ∈ range (wd c 1), rho c k_1 v * t v) * (2 / (rexp (lr (pole c k)) + rexp (lr (pole c k_1)))) = ∑ i ∈ range (wd c 1), ∑ i_1 ∈ range (wd c 1), (∑ k ∈ range (wd c 0), rho c k i * ∑ l ∈ range (wd c 0), rho c l i_1 * (2 / (rexp (lr (pole c k)) + rexp (lr (pole c l))))) * t i * t i_1 -/ sswap

def Fine (B : Bath) : Prop := ∃ δ, ∃ Z ≥ 0, mass Z ≤ 1 ∧ (side ≠ 0 → Z = 0) ∧ Good δ ∧ Dom B Z (prof δ <| ww ·)
lemma Dom.mono {B Z : Bath} {G H : ℝ → ℝ} (d : Dom B Z G) (h : ∀ m, |m| < 1 → G m ≤ H m) : Dom B Z H :=
  have ⟨C, a, p, q, r⟩ := d; ⟨C, a, p, q, fun m l => (r m l).imp fun _ k => by grw [k, h m l]⟩

theorem cert_fine {c : ℕ} {t δ : ℕ → ℝ} {B : Bath} (F : Facts) (hc : c < ncert) (t0 : t 0 = 1) (hb : Box c 1 t) (G : Good δ)
    (h : ∀ w, prof (dl c t) w + Te c t + ip B B / 4 - ip (Cb c t) B / 2 - 0.25 * mZ c * kz B ≤ prof δ w) : Fine B := by
  obtain ⟨a, b, d, -⟩ := F.eng.2.2.1 c hc
  --> a : ∀ k < wd c 0, pole c k < nR ∧ 0 < |GJ c k k k| ∧ 0 ≤ zeta c k * rho c k 0 ∧ (side = 0 ∨ zeta c k = 0) ∧ ∀ v < wd c 1, v = 0 ∨ zeta c k * rho c k v = 0
  --> b : mZ c ≤ 1;  d : ∑ u ∈ range (wd c 1), ∑ v ∈ range (wd c 1), |CC c u v| ≤ 100
  have e : mass (Zb c) = mZ c := by simp [mass, Zb, mZ]
  refine ⟨δ, Zb c, poles_nn (a · · |>.2.2.1), e ▸ b, fun s => by simp +contextual [Zb, poles, (a · · |>.2.2.2.1.resolve_left s)], G,
    Cb c t, (aa c <| ww ·), d.trans' ?_, by unfold aa; fun_prop, fun m l => ?_⟩
  --> ⊢ ip (Cb c t) (Cb c t) ≤ ∑ u ∈ range (wd c 1), ∑ v ∈ range (wd c 1), |CC c u v|
  · rw [ip_Cb]; gcongr with u p v q; grw [le_abs_self (_ * _), abs_mul, abs_mul, hb u (mem_range.1 p), hb v (mem_range.1 q)]; /-> u : ℕ;  p : u ∈ range (wd c 1);  v : ℕ;  q : v ∈ range (wd c 1)  ⊢ |CC c u v| * 1 * 1 ≤ |CC c u v| -/ simp
  --> m : ℝ;  l : |m| < 1
  --> ⊢ Gle (Cb c t - (fun x => aa c (ww x)) m • Zb c) m ((fun x => prof δ (ww x)) m - mass (Zb c) * ((1 + ((fun x => aa c (ww x)) m + 0.5) ^ 2) / 4 - 0.25 * kz B) - ip B B / 4 + ip (Cb c t) B / 2)
  obtain ⟨a, -, b, p, T, H⟩ := cert_Phi F hc t0 hb l abs_one rfl
  --> a b : ℝ;  p : b ≥ 0;  T : a + ww m ^ min c 1 * b ≤ Te c t
  --> H : ∀ e ≥ b, ∀ (y : ℝ), y = m * ((1 + 1 * e) / ww m + hT c t (ww m)) → 1 * (Phi (Cb c t - aa c (ww m) • Zb c) y - prof (dl c t) (ww m) + mZ c * (1 + (aa c (ww m) + 0.5) ^ 2) / 4 - kz (Cb c t - aa c (ww m) • Zb c) / 2 * m ^ 2 - y * m) ≤ a + e * ww m
  grw [← pow_le_pow_of_le_one (ww_mem m).1 (ww_mem m).2 (min_le_right c 1)] at T
  --> T : a + ww m ^ 1 * b ≤ Te c t
  exact ⟨m * ((1 + 1 * b) / ww m + hT c t (ww m)), by rw [e]; /-> ⊢ Phi … (m * ((1 + 1 * b) / ww m + hT c t (ww m))) ≤ (fun x => prof δ (ww x)) m - mZ c * … - ip B B / 4 + ip (Cb c t) B / 2 + kz (Cb c t - (fun x => aa c (ww x)) m • Zb c) / 2 * m ^ 2 + m * ((1 + 1 * b) / ww m + hT c t (ww m)) * m -/ linarith only [H b le_rfl _ rfl, h (ww m), T]⟩

end QSK
end
end

section -- Q.Patch

set_option autoImplicit false set_option maxHeartbeats 300000
noncomputable section
namespace QSK
open MeasureTheory ProbabilityTheory Real Finset Filter Matrix Topology
/-! Second-order Taylor expansion of a certificate, and the static value of its profiles. -/
open Numerics
section
variable {p i k : ℕ} {t : ℕ → ℝ}
lemma T_zero {u : ℕ} (h : has (pc p) i k u = 0) : T1 p i k u = 0 ∧ ∀ a, T2 p i k a u = 0 ∧ T2 p i k u a = 0 := by
  simp [has] at h; have z : u ≠ 0 := by omega
  --> h : 1 - u = 0 ∧ ∀ ⦃x : ℕ⦄, x < k → ¬fv (pc p) i x = u
  induction k with unfold T1 T2
  --> h : 1 - u = 0 ∧ ∀ ⦃x : ℕ⦄, x < 0 → ¬fv (pc p) i x = u  ⊢ (long)
  | zero => simp [kr, z]
  --> ih : (1 - u = 0 ∧ ∀ ⦃x : ℕ⦄, x < k → ¬fv (pc p) i x = u) → T1 p i k u = 0 ∧ ∀ (a : ℕ), T2 p i k a u = 0 ∧ T2 p i k u a = 0
  --> h : 1 - u = 0 ∧ ∀ ⦃x : ℕ⦄, x < k + 1 → ¬fv (pc p) i x = u  ⊢ (long)
  | succ k ih => simp [ih ⟨h.1, fun l a => @h.2 l (by omega)⟩, z, Ne.symm (h.2 k.lt_succ_self)]
lemma T_eq {a u : ℕ} : jet1 p i u = T1 p i (tdeg (pc p) i) u ∧ jet2 p i a u = T2 p i (tdeg (pc p) i) a u :=
  ⟨ite_eq_right_iff.2 (T_zero · |>.1.symm), ite_eq_right_iff.2 fun h => by rcases h with h | h <;> simp [T_zero h]⟩
lemma rem_nn (h : ∀ l < k, 0 ≤ rad p (fv (pc p) i l)) (o : ℕ) : 0 ≤ rem p i k o := by
  induction k generalizing o with (unfold rem; simp [kr])
  --> h : ∀ l < 0, 0 ≤ rad p (fv (pc p) i l)  ⊢ 0 ≤ if o = 0 then 1 else 0
  | zero => pos
  --> ih : (∀ l < k, 0 ≤ rad p (fv (pc p) i l)) → ∀ (o : ℕ), 0 ≤ rem p i k o
  --> h : ∀ l < k + 1, 0 ≤ rad p (fv (pc p) i l)
  --> ⊢ 0 ≤ rem p i k o * |cen p (fv (pc p) i k)| + rem p i k (o - 1) * rad p (fv (pc p) i k)
  | succ k ih => specialize ih fun l a => h l (by omega); /-> ih : ∀ (o : ℕ), 0 ≤ rem p i k o -/ exact add_nonneg (mul_nonneg (ih _) pos!) (mul_nonneg (ih _) (h k (by simp)))
def sqs (p i k : ℕ) (t : ℕ → ℝ) := ∑ l ∈ range k, ((t (fv (pc p) i l) - cen p (fv (pc p) i l)) / rad p (fv (pc p) i l)) ^ 2
lemma jets (V : 0 < wd (pc p) 1) (t0 : t 0 = 1) (hb : ∀ v < wd (pc p) 1, |t v - cen p v| ≤ rad p v) (h : ∀ l < k, fv (pc p) i l < wd (pc p) 1) :
    letI x := ∏ l ∈ range k, t (fv (pc p) i l); |x - 0| ≤ rem p i k 0 ∧ |x - T0 p i k| ≤ rem p i k 1 ∧ ∀ α ∈ I01, ∀ β ∈ I01, |x - T0 p i k| * (α * β) ≤ rem p i k 1 * (sqs p i k t + α ^ 2 + β ^ 2) / 3 ∧
    |x - T0 p i k| * α ≤ rem p i k 1 * (sqs p i k t + α ^ 2) / 2 ∧ letI y := |x - ∑ u ∈ range (wd (pc p) 1), T1 p i k u * t u|; y * α ≤ rem p i k 2 * (sqs p i k t + α ^ 2) / 3 ∧ y ≤ rem p i k 2 * sqs p i k t / 2 ∧
    |x - ∑ a ∈ range (wd (pc p) 1), (∑ u ∈ range (wd (pc p) 1), T2 p i k a u * t u) * t a| ≤ rem p i k 3 * sqs p i k t / 3 := by
  induction k with
  --> h : ∀ l < 0, fv (pc p) i l < wd (pc p) 1  ⊢ (long)
  | zero => unfold rem T1 T2; simp [T0, kr, V, t0, ite_and]
  | succ k ih =>
    --> h : ∀ l < k + 1, fv (pc p) i l < wd (pc p) 1  ⊢ (long)
    obtain ⟨a, b, c⟩ := ih fun l a => h l (by omega)
    --> a : |∏ l ∈ range k, t (fv (pc p) i l) - 0| ≤ rem p i k 0
    --> b : |∏ l ∈ range k, t (fv (pc p) i l) - T0 p i k| ≤ rem p i k 1  ⊢ (long)
    have N := rem_nn (k := k) fun l a => (abs_nonneg _).trans (hb _ (h l (by omega)))
    --> N : ∀ (o : ℕ), 0 ≤ rem p i k o  ⊢ (long)
    specialize h k k.lt_succ_self; have S : 0 ≤ sqs p i k t := (by unfold sqs; pos); rw [sqs, sum_range_succ, ← sqs, T0, prod_range_succ (cen p <| fv _ i ·), ← T0]; unfold rem T1 T2; simp only [Nat.reduceSub,prod_range_succ, Nat.succ_ne_zero, if_false, Nat.add_sub_cancel]
    --> h : fv (pc p) i k < wd (pc p) 1  ⊢ (long)
    generalize fv (pc p) i k = v at *
    --> v : ℕ;  h : v < wd (pc p) 1  ⊢ (long)
    specialize hb v h; have r0 := (abs_nonneg _).trans hb
    --> hb : |t v - cen p v| ≤ rad p v;  r0 : 0 ≤ rad p v  ⊢ (long)
    obtain ⟨τ, I, e1, e2⟩ : ∃ τ ∈ I01, |t v - cen p v| = rad p v * τ ∧ ((t v - cen p v) / rad p v) ^ 2 = τ ^ 2 :=
      ⟨|t v - cen p v| / rad p v, ⟨pos!, div_le_one_of_le₀ hb r0⟩, (mul_div_cancel_of_imp' (abs_eq_zero.2 <| abs_nonpos_iff.1 <| hb.trans_eq ·)).symm, by simp [div_pow]⟩
    have s (x a b : ℝ) : |x * t v - (a * cen p v + b * (t v - cen p v))| ≤ |x - a| * |cen p v| + |x - b| * (rad p v * τ) := by
      grw [← e1, ← abs_mul, ← abs_mul, ← abs_add_le]; /-> ⊢ |x * t v - (a * cen p v + b * (t v - cen p v))| ≤ |(x - a) * cen p v + (x - b) * (t v - cen p v)| -/ exact (congrArg abs (by ring)).le
    have e (f : ℕ → ℝ) x : ∑ u ∈ range (wd (pc p) 1), (f u * cen p v + if u = v ∨ u = 0 then x * (kr u v - kr u 0 * cen p v) else 0) * t u =
        (∑ u ∈ range (wd (pc p) 1), f u * t u) * cen p v + x * (t v - cen p v) := by
      conv_lhs => enter [2, u]; rw [ite_eq_left_iff.2 (by simp +contextual [kr])]
      --> ⊢ ∑ u ∈ range (wd (pc p) 1), (f u * cen p v + x * (kr u v - kr u 0 * cen p v)) * t u = …
      slin; simp [kr, V, h, t0]; /-> ⊢ -(x * cen p v) + (x * t v + cen p v * ∑ u ∈ range (wd (pc p) 1), t u * f u) = (∑ u ∈ range (wd (pc p) 1), t u * f u) * cen p v + x * (t v - cen p v) -/ ring
    simp only [e, e2]; simp only [add_mul _ _ (t _), mul_right_comm _ _ (t _), sum_add_distrib, ← sum_mul _ _ (cen ..), ← sum_mul _ _ (t v - _)]
    generalize ∏ l ∈ range k, t _ = x at *; have s0 a := s x a 0; simp only [zero_mul, add_zero] at s0
    --> x : ℝ;  a : |x - 0| ≤ rem p i k 0;  b : |x - T0 p i k| ≤ rem p i k 1
    --> s0 : ∀ (a : ℝ), |x * t v - a * cen p v| ≤ |x - a| * |cen p v| + |x - 0| * (rad p v * τ)  ⊢ (long)
    refine ⟨by simpa using (s0 0).trans (by grw [I.2, mul_one, a]), by grw [s0, I.2, mul_one, a, b], fun α A β B => ?_⟩
    --> α : ℝ;  A : α ∈ I01;  β : ℝ;  B : β ∈ I01  ⊢ (long)
    obtain ⟨c1, c2, c3, c4, c5⟩ := c α A β B; obtain ⟨d1, d2, d3, -⟩ := c τ I α A
    --> c1 : |x - T0 p i k| * (α * β) ≤ rem p i k 1 * (sqs p i k t + α ^ 2 + β ^ 2) / 3
    --> c2 : |x - T0 p i k| * α ≤ rem p i k 1 * (sqs p i k t + α ^ 2) / 2
    --> c3 : |x - ∑ u ∈ range (wd (pc p) 1), T1 p i k u * t u| * α ≤ rem p i k 2 * (sqs p i k t + α ^ 2) / 3
    --> c4 : |x - ∑ u ∈ range (wd (pc p) 1), T1 p i k u * t u| ≤ rem p i k 2 * sqs p i k t / 2
    --> c5 : |x - ∑ a ∈ range (wd (pc p) 1), (∑ u ∈ range (wd (pc p) 1), T2 p i k a u * t u) * t a| ≤ rem p i k 3 * sqs p i k t / 3
    --> d1 : |x - T0 p i k| * (τ * α) ≤ rem p i k 1 * (sqs p i k t + τ ^ 2 + α ^ 2) / 3
    --> d2 : |x - T0 p i k| * τ ≤ rem p i k 1 * (sqs p i k t + τ ^ 2) / 2
    --> d3 : |x - ∑ u ∈ range (wd (pc p) 1), T1 p i k u * t u| * τ ≤ rem p i k 2 * (sqs p i k t + τ ^ 2) / 3
    --> ⊢ (long)
    obtain ⟨_, t1⟩ := I; obtain ⟨_, a1⟩ := A; obtain ⟨_, b1⟩ := B; have := (abs_nonneg _).trans a
    --> left✝² : 0 ≤ τ;  t1 : τ ≤ 1;  left✝¹ : 0 ≤ α;  a1 : α ≤ 1;  left✝ : 0 ≤ β;  b1 : β ≤ 1
    --> this : 0 ≤ rem p i k 0  ⊢ (long)
    grw [s0, s, s, a]; and_intros
    --> ⊢ (|x - T0 p i k| * |cen p v| + rem p i k 0 * (rad p v * τ)) * (α * β) ≤ (rem p i k 1 * |cen p v| + rem p i k 0 * rad p v) * (sqs p i k t + τ ^ 2 + α ^ 2 + β ^ 2) / 3
    · linear_combination |cen p v| * c1 + rem p i k 0 * rad p v / 3 * (S + α * β * t1 + τ * β * a1 + τ * α * b1 + (sq_nonneg (α - β) + sq_nonneg (α - τ) + sq_nonneg (τ - β)) / 2) + |cen p v| / 3 * τ ^ 2 * (abs_nonneg _).trans b
    --> ⊢ (|x - T0 p i k| * |cen p v| + rem p i k 0 * (rad p v * τ)) * α ≤ (rem p i k 1 * |cen p v| + rem p i k 0 * rad p v) * (sqs p i k t + τ ^ 2 + α ^ 2) / 2
    · linear_combination |cen p v| * c2 + rem p i k 0 * rad p v / 2 * (S + sq_nonneg (α - τ)) + |cen p v| / 2 * τ ^ 2 * (abs_nonneg _).trans b
    --> ⊢ (|x - …| * |cen p v| + |x - T0 p i k| * (rad p v * τ)) * α ≤ (rem p i k 2 * |cen p v| + rem p i k 1 * rad p v) * (sqs p i k t + τ ^ 2 + α ^ 2) / 3
    · linear_combination |cen p v| * (c3 + τ ^ 2 / 3 * N 2) + rad p v * d1
    --> ⊢ |x - …| * |cen p v| + |x - T0 p i k| * (rad p v * τ) ≤ (rem p i k 2 * |cen p v| + rem p i k 1 * rad p v) * (sqs p i k t + τ ^ 2) / 2
    · linear_combination |cen p v| * (c4 + τ ^ 2 / 2 * N 2) + rad p v * d2
    --> ⊢ |x - ∑ i_1 ∈ range (wd (pc p) 1), (∑ u ∈ range (wd (pc p) 1), T2 p i k i_1 u * t u) * t i_1| * |cen p v| + |x - ∑ i_1 ∈ range (wd (pc p) 1), T1 p i k i_1 * t i_1| * (rad p v * τ) ≤ (rem p i k 3 * |cen p v| + rem p i k 2 * rad p v) * (sqs p i k t + τ ^ 2) / 3
    linear_combination |cen p v| * (c5 + τ ^ 2 / 3 * N 3) + rad p v * d3

variable (F : Facts) (hp : p < npat) (t0 : t 0 = 1) (hb : ∀ v < wd (pc p) 1, |t v - cen p v| ≤ rad p v)
include F hp hb
lemma patch_box : Box (pc p) 1 t := fun v l => by grw [← (F.cov.2.1 p hp).2.2.2.2.1 v l, ← hb v l, ← abs_add_le, sub_add_cancel]
include t0
set_option maxHeartbeats 600000 in
theorem patch_fine {B : Bath} (h : ∑ u ∈ range (wd (pc p) 1), ∑ v ∈ range (wd (pc p) 1), QQ p u v * t u * t v + ip B B / 4 - ip (Cb (pc p) t) B / 2 ≤ 0.25 * mZ (pc p) * kz B) : Fine B := by
  obtain ⟨hc, hl, -, -, -, K, d0, r0, h6, H, O, W9, E⟩ := F.cov.2.1 p hp
  --> hc : pc p < ncert;  hl : plev p < nlev;  K : ∀ j < nG, 0 < kap p j ∧ 0 ≤ qb p j
  --> d0 : ∀ j < 2, dcen p j = kr j 0;  r0 : ∀ j < 2, dr p 0 j = 0;  h6 : pv p 2 ≤ 0.6
  --> H : ∑ j ∈ range (nG - 1), |Hg (j + 1)| * ub p (j + 1) ≤ pv p 2
  --> O : ∑ j ∈ range nG, ow p j * (dcen p j ^ 2 + if j = 1 ∨ j = 3 then ub p j ^ 2 else 0) ≤ pv p 1
  --> W9 : |pv p 0| + ∑ j ∈ range nG, (|qa p j| * dr p 0 j + |qb p j| * dr p 0 j ^ 2) ≤ 9
  --> E : ∀ q < npc, ∀ e < nedge q, edge p (plev p) q e = 1
  obtain ⟨-, -, -, V, -, -, -, -, T, -⟩ := F.eng.2.2.1 _ hc
  --> V : 0 < wd (pc p) 1
  --> T : ∀ i < nT (pc p), key (pc p) i = ∏ k ∈ range (tdeg (pc p) i), pr (pc p) 1 (fv (pc p) i k) ∧ ∀ k < tdeg (pc p) i, fv (pc p) i k < wd (pc p) 1
  obtain ⟨n3, o0, -⟩ := F.2.1; obtain ⟨L3, G⟩ := F.cov.1
  --> n3 : 3 < nG;  o0 : ∀ j < nG, 0 < om j
  --> L3 : ∀ l < nlev, ∀ p < npc, ∀ e < nedge p, ∀ i < nE l p + 1, Ln l p e i 3 = 1
  --> G : ∀ k < nK + 1, gco 1 k = 0 ∧ gco 3 k = kr k 0
  have n1 : 1 < nG := by omega
  have J i m := (jets V t0 hb (T i (mem_range.1 m)).2).2
  have J2 i m := ((J i m).2 0 (by simp) 0 (by simp)).2.2.2
  --> J2 : ∀ i ∈ range (nT (pc p)), |∏ l ∈ range (tdeg (pc p) i), t (fv (pc p) i l) - ∑ u ∈ range (wd (pc p) 1), T1 p i (tdeg (pc p) i) u * t u| ≤ rem p i (tdeg (pc p) i) 2 * sqs p i (tdeg (pc p) i) t / 2 ∧ |∏ l ∈ range (tdeg (pc p) i), t (fv (pc p) i l) - ∑ a ∈ range (wd (pc p) 1), (∑ u ∈ range (wd (pc p) 1), T2 p i (tdeg (pc p) i) a u * t u) * t a| ≤ rem p i (tdeg (pc p) i) 3 * sqs p i (tdeg (pc p) i) t / 3
  let σ i := sqs p i (tdeg (pc p) i) t
  let r2 j := ∑ i ∈ range (nT (pc p)), rm p 1 i * σ i / 2 * |Dc (pc p) i j|
  obtain ⟨Δ, e⟩ : ∃ Δ : ℕ → ℝ, ∀ j, Δ j = dl (pc p) t j - dcen p j := ⟨_, fun _ => rfl⟩
  have a1 j : |Δ j| ≤ dr p 0 j := le_of_eq_of_le (by simp [e, dl, dcen, jet0, mul_sub, tmn]) (abs_dot (J · · |>.1))
  have a2 j : |Δ j - ∑ u ∈ range (wd (pc p) 1), gr p j u * t u| ≤ r2 j :=
    le_of_eq_of_le (congrArg _ (by simp [e, dl, gr, (T_eq (a := 0)).1, mul_sub, sub_mul, kr, V, t0, tmn]; sswap)) (abs_dot (J2 · · |>.1))
  have a3 := le_of_abs_le (abs_dot (a := Pq p) (J2 · · |>.2))
  --> a3 : ∑ j ∈ range (nT (pc p)), Pq p j * (∏ l ∈ range (tdeg (pc p) j), t (fv (pc p) j l) - ∑ a ∈ range (wd (pc p) 1), (∑ u ∈ range (wd (pc p) 1), T2 p j (tdeg (pc p) j) a u * t u) * t a) ≤ ∑ j ∈ range (nT (pc p)), rem p j (tdeg (pc p) j) 3 * sqs p j (tdeg (pc p) j) t / 3 * |Pq p j|
  replace e j := (eq_sub_iff_add_eq'.1 (e j)).symm
  --> e : ∀ (j : ℕ), dl (pc p) t j = dcen p j + Δ j
  obtain ⟨W, eW⟩ := exists_eq' (a' := pv p 0 + ∑ j ∈ range nG, (qa p j * Δ j + qb p j * Δ j ^ 2))
  --> W : ℝ;  eW : pv p 0 + ∑ j ∈ range nG, (qa p j * Δ j + qb p j * Δ j ^ 2) = W
  replace W9 : |W| ≤ 9 := by grw [← eW, ← W9, abs_add_le, abs_sum_le_sum_abs]; gcongr; grw [abs_add_le, ← a1]; /-> i : ℕ;  a✝ : i ∈ range nG  ⊢ |qa p i * Δ i| + |qb p i * Δ i ^ 2| ≤ |qa p i| * |Δ i| + |qb p i| * |Δ i| ^ 2 -/ simp
  have hx : _ ≤ r1 p := abs_dot (b := fun j => Δ j * (2 * dcen p j + Δ j)) fun j _ => by rw [abs_mul]; /-> j : ℕ;  x✝ : j ∈ range nG  ⊢ |Δ j| * |2 * dcen p j + Δ j| ≤ dr p 0 j * (2 * |dcen p j| + dr p 0 j) -/ exact mul_le_mul (a1 j) (by grw [abs_add_le, a1]; simp) pos! ((a1 j).trans' pos!)
  --> hx : |∑ j ∈ range nG, ow p j * (Δ j * (2 * dcen p j + Δ j))| ≤ r1 p
  generalize ex : ∑ j ∈ range nG, ow p j * _ = x at hx
  --> x : ℝ;  ex : ∑ j ∈ range nG, ow p j * (Δ j * (2 * dcen p j + Δ j)) = x;  hx : |x| ≤ r1 p
  let δ j := dcen p j + Δ j + kr j 1 * (pv p 1 + x) - kr j 3 * W
  have U j : |δ j| ≤ ub p j := by
    have k i : 0 ≤ kr j i := by unfold kr; /-> ⊢ 0 ≤ if j = i then 1 else 0 -/ pos
    have := k 1; have := k 3
    --> this✝ : 0 ≤ kr j 1;  this : 0 ≤ kr j 3
    grw [abs_sub, abs_add_three, abs_mul, abs_mul, abs_add_le, hx, W9, a1, abs_of_nonneg (k 1), abs_of_nonneg (k 3)]; /-> ⊢ |dcen p j| + dr p 0 j + kr j 1 * (|pv p 1| + r1 p) + kr j 3 * 9 ≤ ub p j -/ rfl
  refine cert_fine (δ := δ) F hc t0 (patch_box F hp hb) ⟨⟨by simpa [δ, kr, d0, r0] using a1 0, _, h6, H.trans' (by gcongr; apply le_abs_self; apply U), ?_⟩, _, hl, fun q a e b i c => ?_⟩ fun w => ?_
  --> ⊢ ∑ j ∈ range (nG - 1), om (j + 1) * δ (j + 1) ^ 2 ≤ 0.9 * δ 1 * (0.97 - pv p 2)
  · have : 0 < 0.97 - pv p 2 := by linarith only [h6]
    grw [show δ 1 = pv p 1 + x by simpa [δ, kr, d0, r0] using a1 1, ← O, ← ex, ← sum_add_distrib]
    --> ⊢ … ≤ (0.9 * ∑ x ∈ range nG, (ow p x * (dcen p x ^ 2 + if x = 1 ∨ x = 3 then ub p x ^ 2 else 0) + ow p x * (Δ x * (2 * dcen p x + Δ x)))) * (0.97 - pv p 2)
    conv_rhs => rw [← Nat.sub_add_cancel n1.le, sum_range_succ']
    --> ⊢ … ≤ 0.9 * (∑ k ∈ range (nG - 1), (ow p (k + 1) * (dcen p (k + 1) ^ 2 + if k + 1 = 1 ∨ k + 1 = 3 then ub p (k + 1) ^ 2 else 0) + ow p (k + 1) * (Δ (k + 1) * (2 * dcen p (k + 1) + Δ (k + 1)))) + (ow p 0 * (dcen p 0 ^ 2 + if 0 = 1 ∨ 0 = 3 then ub p 0 ^ 2 else 0) + ow p 0 * (Δ 0 * (2 * dcen p 0 + Δ 0)))) * (0.97 - pv p 2)
    simp only [ow, if_true, zero_mul, add_zero, mul_sum, sum_mul, Nat.succ_ne_zero, if_false]; refine sum_le_sum fun j m => ?_
    --> j : ℕ;  m : j ∈ range (nG - 1)
    --> ⊢ om (j + 1) * δ (j + 1) ^ 2 ≤ 0.9 * (om (j + 1) / (0.9 * (0.97 - pv p 2)) * (dcen p (j + 1) ^ 2 + if j + 1 = 1 ∨ j + 1 = 3 then ub p (j + 1) ^ 2 else 0) + om (j + 1) / (0.9 * (0.97 - pv p 2)) * (Δ (j + 1) * (2 * dcen p (j + 1) + Δ (j + 1)))) * (0.97 - pv p 2)
    have := o0 (j + 1) (Nat.add_lt_of_lt_sub (mem_range.1 m)); field_simp; split_ifs with z
    --> this : 0 < om (j + 1);  z : j + 1 = 1 ∨ j + 1 = 3
    --> ⊢ δ (j + 1) ^ 2 ≤ dcen p (j + 1) ^ 2 + ub p (j + 1) ^ 2 + Δ (j + 1) * (dcen p (j + 1) * 2 + Δ (j + 1))
    · grw [← sq_abs, U]; /-> ⊢ ub p (j + 1) ^ 2 ≤ dcen p (j + 1) ^ 2 + ub p (j + 1) ^ 2 + Δ (j + 1) * (dcen p (j + 1) * 2 + Δ (j + 1)) -/ linarith only [sq_nonneg (dcen p (j + 1) + Δ (j + 1))]
    --> this : 0 < om (j + 1);  z : ¬(j + 1 = 1 ∨ j + 1 = 3)
    --> ⊢ δ (j + 1) ^ 2 ≤ dcen p (j + 1) ^ 2 + 0 + Δ (j + 1) * (dcen p (j + 1) * 2 + Δ (j + 1))
    · simp only [δ, kr, not_or.1 z, if_false]; /-> ⊢ (dcen p (j + 1) + Δ (j + 1) + 0 * (pv p 1 + x) - 0 * W) ^ 2 ≤ … -/ linarith only
  --> q : ℕ;  a : q < npc;  e : ℕ;  b : e < nedge q;  i : ℕ;  c : i < nE (plev p) q + 1
  --> ⊢ ∑ j ∈ range nG, (δ j * Ln (plev p) q e i j + Rn (plev p) q e j * |δ j|) ≤ 0
  · replace E := ok (E q a e b) i c; specialize L3 _ hl q a e b i c
    --> L3 : Ln (plev p) q e i 3 = 1
    --> E : ∑ j ∈ range nG, (dcen p j * Ln (plev p) q e i j + hub p j |Ln (plev p) q e i j - Lb p j|) + pv p 1 * Ln (plev p) q e i 1 + |Ln (plev p) q e i 1 - Lb p 1| * r1 p ≤ pv p 0 - ∑ j ∈ range nG, |Rn (plev p) q e j| * ub p j
    generalize Ln _ q e i = L at E L3 ⊢; generalize Rn _ q e = R at E ⊢
    --> L : ℕ → ℝ;  L3 : L 3 = 1;  R : ℕ → ℝ
    --> E : ∑ j ∈ range nG, (dcen p j * L j + hub p j |L j - Lb p j|) + pv p 1 * L 1 + |L 1 - Lb p 1| * r1 p ≤ pv p 0 - ∑ j ∈ range nG, |R j| * ub p j
    --> ⊢ ∑ j ∈ range nG, (δ j * L j + R j * |δ j|) ≤ 0
    have k := sum_le_sum fun j m => show (L j - Lb p j) * Δ j - 1 / (4 * kap p j) * Δ j ^ 2 + R j * |δ j| ≤ hub p j |L j - Lb p j| + |R j| * ub p j by
      have := (K j (mem_range.1 m)).1
      --> m : j ∈ range nG;  this : 0 < kap p j
      grw [← U, ← le_abs_self (R j), hub, mul_min_of_nonneg _ _ pos!, add_le_add_iff_right, ← mul_assoc, abs_mul_abs_self, ← a1, ← abs_mul, ← le_abs_self]
      --> ⊢ … ≤ min ((L j - Lb p j) * Δ j) ((L j - Lb p j) * (L j - Lb p j) * kap p j)
      refine le_min (sub_le_self _ pos!) ?_; field_simp; /-> ⊢ Δ j * ((L j - Lb p j) * 4 * kap p j - Δ j) ≤ (L j - Lb p j) ^ 2 * 4 * kap p j ^ 2 -/ linarith only [sq_nonneg (2 * kap p j * (L j - Lb p j) - Δ j)]
    --> k : ∑ i ∈ range nG, ((L i - Lb p i) * Δ i - 1 / (4 * kap p i) * Δ i ^ 2 + R i * |δ i|) ≤ ∑ i ∈ range nG, (hub p i |L i - Lb p i| + |R i| * ub p i)
    grw [← hx, ← abs_mul, ← le_abs_self (_ * x)] at E
    --> E : … + (L 1 - Lb p 1) * x ≤ …
    have s : ∑ j ∈ range nG, δ j * L j = ∑ j ∈ range nG, (dcen p j + Δ j) * L j + (pv p 1 + x) * L 1 - W := by simp [δ, sub_mul, add_mul, sum_add_distrib, kr, n1, n3, L3]
    rw [sum_add_distrib] at k ⊢; rw [s]; subst ex; slin [qa, qb] at E k eW ⊢; linarith only [E, k, eW]
  --> w : ℝ
  --> ⊢ prof (dl (pc p) t) w + Te (pc p) t + ip B B / 4 - ip (Cb (pc p) t) B / 2 - 0.25 * mZ (pc p) * kz B ≤ prof δ w
  have g : gj 1 w = 0 ∧ gj 3 w = 1 := by simp +contextual only [gj, G]; /-> ⊢ ∑ i ∈ range (nK + 1), Tw 0 i w * 0 = 0 ∧ ∑ i ∈ range (nK + 1), Tw 0 i w * kr i 0 = 1 -/ simp [kr, Tw, Tc, tc.eq_def 0 0]
  rw [show prof δ w = prof (dl (pc p) t) w - W by simp [prof, δ, e, sub_mul, add_mul, sum_add_distrib, kr, n1, n3, g]]
  --> ⊢ … ≤ prof (dl (pc p) t) w - W
  have k := sum_le_sum fun j m => show qb p j * Δ j ^ 2 ≤ qb p j * (∑ u ∈ range (wd (pc p) 1), gr p j u * t u) ^ 2 + 2 * qb p j * dr p 0 j * r2 j by
    have := (K j (mem_range.1 m)).2; specialize a2 j; generalize ∑ u ∈ range _, gr p j u * _ = y at a2 ⊢
    --> m : j ∈ range nG;  this : 0 ≤ qb p j;  y : ℝ;  a2 : |Δ j - y| ≤ r2 j
    --> ⊢ qb p j * Δ j ^ 2 ≤ qb p j * y ^ 2 + 2 * qb p j * dr p 0 j * r2 j
    linear_combination qb p j * (2 * le_of_abs_le ((abs_mul ..).trans_le (mul_le_mul (a1 j) a2 pos! ((a1 j).trans' pos!))) + sq_nonneg (Δ j - y))
  --> k : ∑ i ∈ range nG, qb p i * Δ i ^ 2 ≤ ∑ i ∈ range nG, (qb p i * (∑ u ∈ range (wd (pc p) 1), gr p i u * t u) ^ 2 + 2 * qb p i * dr p 0 i * r2 i)
  have s : ∑ i ∈ range (nT (pc p)), Pq p i * tmn (pc p) t i = ∑ j ∈ range nG, qa p j * dl (pc p) t j := by simp +contextual only [Pq, dl, if_true]; /-> ⊢ ∑ i ∈ range (nT (pc p)), (∑ j ∈ range nG, qa p j * Dc (pc p) i j) * tmn (pc p) t i = ∑ j ∈ range nG, qa p j * ∑ i ∈ range (nT (pc p)), Dc (pc p) i j * tmn (pc p) t i -/ sswap
  rw [show ∑ u ∈ range (wd _ 1), _ = Q0 p + Te (pc p) t + ∑ i ∈ range (nT (pc p)), Pq p i * ∑ a ∈ range (wd (pc p) 1), (∑ u ∈ range (wd (pc p) 1), T2 p i (tdeg (pc p) i) a u * t u) * t a +
    ∑ a ∈ range (wd (pc p) 1), rwt p a * (∑ u ∈ range (wd (pc p) 1), dmv p a u * t u) ^ 2 +
    ∑ j ∈ range nG, qb p j * (∑ u ∈ range (wd (pc p) 1), gr p j u * t u) ^ 2 by simp +contextual [QQ, add_mul, sum_add_distrib, ite_and, V, t0, Te, T_eq.2]; congrm _ + ?_ + ?_ + ?_ + ?_ <;> sswap] at h
  --> h : Q0 p + Te (pc p) t + ∑ i ∈ range (nT (pc p)), Pq p i * ∑ a ∈ range (wd (pc p) 1), (∑ u ∈ range (wd (pc p) 1), T2 p i (tdeg (pc p) i) a u * t u) * t a + ∑ a ∈ range (wd (pc p) 1), rwt p a * (∑ u ∈ range (wd (pc p) 1), dmv p a u * t u) ^ 2 + ∑ j ∈ range nG, qb p j * (∑ u ∈ range (wd (pc p) 1), gr p j u * t u) ^ 2 + ip B B / 4 - ip (Cb (pc p) t) B / 2 ≤ 0.25 * mZ (pc p) * kz B
  have u : ∑ a ∈ range (wd (pc p) 1), rwt p a * (∑ u ∈ range (wd (pc p) 1), dmv p a u * t u) ^ 2 = ∑ i ∈ range (nT (pc p)), rm p 2 i * σ i / 3 * |Pq p i| + ∑ j ∈ range nG, 2 * qb p j * dr p 0 j * r2 j := by
    trans ∑ i ∈ range (nT (pc p)), rim p i * σ i; swap
    --> ⊢ ∑ i ∈ range (nT (pc p)), rim p i * σ i = …
    · simp +contextual only [rim, if_true, add_mul, sum_add_distrib, r2]; /-> ⊢ ∑ x ∈ range (nT (pc p)), rm p 2 x / 3 * |Pq p x| * σ x + ∑ x ∈ range (nT (pc p)), (rm p 1 x * ∑ j ∈ range nG, qb p j * dr p 0 j * |Dc (pc p) x j|) * σ x = … + ∑ i ∈ range nG, 2 * qb p i * dr p 0 i * ∑ i_1 ∈ range (nT (pc p)), rm p 1 i_1 * σ i_1 / 2 * |Dc (pc p) i_1 i| -/ congrm ?_ + ?_ <;> sswap
    --> ⊢ … = ∑ i ∈ range (nT (pc p)), rim p i * σ i
    simp only [rwt, sum_mul]; rw [sum_comm]; refine sum_rc rfl fun i a => ?_
    --> i : ℕ;  a : i < nT (pc p)
    --> ⊢ ∑ x ∈ range (wd (pc p) 1), ∑ i_1 ∈ range (tdeg (pc p) i), (if fv (pc p) i i_1 = x then rim p i / rad p x ^ 2 else 0) * (∑ u ∈ range (wd (pc p) 1), dmv p x u * t u) ^ 2 = rim p i * σ i
    rw [sum_comm]; simp +contextual [(T i a).2, dmv, sub_mul, kr, V, t0, σ, sqs]; /-> ⊢ ∑ i_1 ∈ range (tdeg (pc p) i), rim p i / rad p (fv (pc p) i i_1) ^ 2 * (t (fv (pc p) i i_1) - cen p (fv (pc p) i i_1)) ^ 2 = rim p i * ∑ l ∈ range (tdeg (pc p) i), ((t (fv (pc p) i l) - cen p (fv (pc p) i l)) / rad p (fv (pc p) i l)) ^ 2 -/ sswap
  simp only [Q0, rm, σ, mul_sub, mul_add, sum_sub_distrib, sum_add_distrib, tmn, e] at h a3 eW k s u; linarith only [h, a3, eW, k, s, u]
end

end QSK
end
end

section -- Q.Cover

set_option autoImplicit false set_option maxHeartbeats 300000
noncomputable section
namespace QSK
open MeasureTheory ProbabilityTheory Real Finset Filter Matrix Topology
/-! Every admissible bath is covered. -/
open Numerics
section
variable {B C : Bath} {x d : ℕ → ℝ} {l k s : ℕ} {r : ℝ} {f : ℝ → ℝ}
@[simp] lemma bi_plus : bi (B + C) f = bi B f + bi C f := map_add ..
@[simp] lemma bi_minus : bi (B - C) f = bi B f - bi C f := map_sub ..
@[simp] lemma bi_times : bi (r • B) f = r * bi B f := map_smul ..
@[simp] lemma bi_atom {e : ℝ} : bi (.single e r) f = r * f e := by simp [bi]
@[simp] lemma bi_none : bi 0 f = 0 := rfl
lemma ip_symm (B C : Bath) : ip B C = ip C B := by simp only [ip, bi_eq]; /-> ⊢ ∑ e ∈ B.support, B e * ∑ e_1 ∈ C.support, C e_1 * (2 / (rexp e + rexp e_1)) = ∑ e ∈ C.support, C e * ∑ e_1 ∈ B.support, B e_1 * (2 / (rexp e + rexp e_1)) -/ sswap
lemma ip_nn (B : Bath) : 0 ≤ ip B B := ge_of_tendsto' (lim_ip B B) fun i => div_nonneg (sum_nonneg fun _ _ => mul_self_nonneg _) pos!
lemma ip_line (B C : Bath) (r : ℝ) : ip (B + r • C) (B + r • C) = ip C C * (r * r) + 2 * ip C B * r + ip B B := by
  have k D : ip (B + r • C) D = ip D B + r * ip D C := by rw [ip_symm D, ip_symm D]; /-> ⊢ ip (B + r • C) D = ip B D + r * ip C D -/ simp [ip]
  rw [k, k, k, ip_symm B C]; /-> ⊢ ip B B + r * ip C B + r * (ip C B + r * ip C C) = ip C C * (r * r) + 2 * ip C B * r + ip B B -/ ring
def nrm (B : Bath) := √(ip B B)
lemma nrm_sq (B : Bath) : nrm B ^ 2 = ip B B := sq_sqrt (ip_nn B)
lemma nrm_add (B C : Bath) : nrm (B + C) ≤ nrm B + nrm C := by
  have d := discrim_le_zero fun r => (ip_nn _).trans_eq (ip_line B C r)
  --> d : discrim (ip C C) (2 * ip C B) (ip B B) ≤ 0
  have : ip C B ≤ nrm B * nrm C := le_of_sq_le_sq (by rw [mul_pow, nrm_sq, nrm_sq]; unfold discrim at d; pos) (by unfold nrm; /-> ⊢ 0 ≤ √(ip B B) * √(ip C C) -/ pos)
  exact sqrt_le_iff.2 ⟨by unfold nrm; pos, by linarith [congr(ip (B + $(one_smul ℝ C)) (B + $(one_smul ℝ C))), ip_line B C 1, nrm_sq B, nrm_sq C]⟩

def Round (B : Bath) : Prop := ∃ x ≥ 0, mass (poles nR lr x) ≤ mass B ∧ kz (poles nR lr x) ≤ kz B ∧ nrm (B - poles nR lr x) ≤ rnd 0 * (mass B + kz B)
lemma round_atom (F : Facts) (e : ℝ) : Round (.single e 1) := by
  obtain ⟨n, -, p, -, a, b, c⟩ := F.cov.2.2.1; clear F; unfold rate at a b c
  --> n : 0 < nR;  p : 0 < rnd 0;  a : 1 / rexp (lr 0) ≤ rnd 0 ^ 2;  b : rexp (lr (nR - 1)) ≤ 4 * rnd 0 ^ 2
  --> c : ∀ i < nR - 1, (1 / rexp (lr (i + 1)) - 1 / rexp (lr i)) ^ 4 / (128 * (1 / rexp (lr i)) ^ 3) ≤ (rnd 0 * (1 + 2 * (1 / rexp (lr i)))) ^ 2
  by_cases! h : lr 0 ≤ e ∨ e ≤ lr (nR - 1)
  --> h : lr 0 ≤ e ∨ e ≤ lr (nR - 1)
  · refine ⟨0, le_rfl, by simp [mass], by simp [kz]; pos, sqrt_le_iff.2 ?_⟩
    --> ⊢ 0 ≤ rnd 0 * ((mass fun₀ | e => 1) + kz fun₀ | e => 1) ∧ ip ((fun₀ | e => 1) - poles nR lr 0) ((fun₀ | e => 1) - poles nR lr 0) ≤ (rnd 0 * ((mass fun₀ | e => 1) + kz fun₀ | e => 1)) ^ 2
    simp [ip, mass, kz]; refine ⟨pos!, ?_⟩
    --> ⊢ 2 / (rexp e + rexp e) ≤ (rnd 0 * (1 + 2 / rexp e)) ^ 2
    have : 0 ≤ rnd 0 ^ 2 * exp e := pos!
    obtain h | h := h <;> [grw [h] at a; grw [← h] at b] <;> field_simp at a ⊢ <;> nlinarith [exp_pos e]
  --> h : e < lr 0 ∧ lr (nR - 1) < e
  obtain ⟨i, l, u, v⟩ : ∃ i < nR - 1, e ≤ lr i ∧ lr (i + 1) < e := by
    generalize nR - 1 = n at h; clear * - h; /-> n : ℕ;  h : e < lr 0 ∧ lr n < e  ⊢ ∃ i < n, e ≤ lr i ∧ lr (i + 1) < e -/ induction n <;> grind
  specialize c i l
  --> c : (1 / rexp (lr (i + 1)) - 1 / rexp (lr i)) ^ 4 / (128 * (1 / rexp (lr i)) ^ 3) ≤ (rnd 0 * (1 + 2 * (1 / rexp (lr i)))) ^ 2
  obtain ⟨x, x0, ex⟩ := exists_nonneg_add_of_le (by gcongr : 1 / exp (lr i) ≤ 1 / exp e)
  --> x : ℝ;  x0 : 0 ≤ x;  ex : 1 / rexp (lr i) + x = 1 / rexp e
  obtain ⟨y, y0, ey⟩ := exists_pos_add_of_lt' (by gcongr : 1 / exp e < 1 / exp (lr (i + 1)))
  --> y : ℝ;  y0 : 0 < y;  ey : 1 / rexp e + y = 1 / rexp (lr (i + 1))
  obtain ⟨z, z0, ez⟩ : ∃ z > 0, z = 1 / exp (lr i) := ⟨_, pos!, rfl⟩
  rw [← ex] at ey; rw [← ey] at c; rw [← ez] at ex ey c; rw [one_div, eq_comm, inv_eq_iff_eq_inv] at ex ey ez
  --> c : (z + x + y - z) ^ 4 / (128 * z ^ 3) ≤ (rnd 0 * (1 + 2 * z)) ^ 2
  --> ey : rexp (lr (i + 1)) = (z + x + y)⁻¹;  ex : rexp e = (z + x)⁻¹;  ez : rexp (lr i) = z⁻¹
  have k f : bi (poles nR lr fun j => kr j i * (y / (x + y)) + kr j (i + 1) * (x / (x + y))) f = y / (x + y) * f (lr i) + x / (x + y) * f (lr (i + 1)) := by
    simp [add_mul, sum_add_distrib, kr, show i < nR ∧ i + 1 < nR by omega]
  refine ⟨_, fun j => ?_, (k _).trans_le ?_, ?_, sqrt_le_iff.2 ⟨?_, ?_⟩⟩; simp only [kr, Pi.zero_apply]; /-> j : ℕ  ⊢ 0 ≤ (if j = i then 1 else 0) * (y / (x + y)) + (if j = i + 1 then 1 else 0) * (x / (x + y)) -/ pos
  --> ⊢ y / (x + y) * 1 + x / (x + y) * 1 ≤ mass fun₀ | e => 1
  all_goals simp only [mass, kz, ip, bi_minus, k, bi_atom, ex, ey, ez]
  --> ⊢ y / (x + y) * 1 + x / (x + y) * 1 ≤ 1 * 1
  iterate 2 field_simp; linarith only
  --> ⊢ 0 ≤ rnd 0 * (1 * 1 + 1 * (2 / (z + x)⁻¹))
  pos
  refine le_trans ?_ (c.trans (by rw [div_inv_eq_mul]; gcongr (_ * ?_) ^ 2; /-> ⊢ 1 + 2 * z ≤ 1 * 1 + 1 * (2 * (z + x)) -/ pos))
  grw [← show 16 * (x * y) ^ 2 ≤ (z + x + y - z) ^ 4 by linear_combination (pos! : 0 ≤ (x - y) ^ 2 * ((x + y) ^ 2 + 4 * x * y))]
  field_simp; rw [← sub_nonneg]; ring_nf; pos

lemma round_all (F : Facts) (h : 0 ≤ B) : Round B := by
  rw [← B.sum_single]; refine sum_induction _ _ (fun B C ⟨x, a, b, c, d⟩ ⟨y, p, q, r, s⟩ => ⟨x + y, add_nonneg a p, ?_⟩) ⟨0, by simp [mass, kz, nrm, ip, poles]⟩ fun e _ => ?_
  --> h : 0 ≤ B✝;  B C : ℝ →₀ ℝ;  x✝¹ : Round B;  x✝ : Round C;  x : ℕ → ℝ;  a : x ≥ 0
  --> b : mass (poles nR lr x) ≤ mass B;  c : kz (poles nR lr x) ≤ kz B
  --> d : nrm (B - poles nR lr x) ≤ rnd 0 * (mass B + kz B);  y : ℕ → ℝ;  p : y ≥ 0
  --> q : mass (poles nR lr y) ≤ mass C;  r : kz (poles nR lr y) ≤ kz C
  --> s : nrm (C - poles nR lr y) ≤ rnd 0 * (mass C + kz C)
  --> ⊢ mass (poles nR lr (x + y)) ≤ mass (B + C) ∧ kz (poles nR lr (x + y)) ≤ kz (B + C) ∧ nrm (B + C - poles nR lr (x + y)) ≤ rnd 0 * (mass (B + C) + kz (B + C))
  · grw [show poles nR lr (x + y) = poles nR lr x + poles nR lr y by simp [poles, sum_add_distrib], add_sub_add_comm, nrm_add]
    --> ⊢ mass (poles nR lr x + poles nR lr y) ≤ mass (B + C) ∧ kz (poles nR lr x + poles nR lr y) ≤ kz (B + C) ∧ nrm (B - poles nR lr x) + nrm (C - poles nR lr y) ≤ rnd 0 * (mass (B + C) + kz (B + C))
    simp only [mass, kz, bi_plus] at *; and_intros <;> pos
  --> e : ℝ;  x✝ : e ∈ B.support  ⊢ Round fun₀ | e => B e
  obtain ⟨x, a, b, c, d⟩ := round_atom F e
  --> x : ℕ → ℝ;  a : x ≥ 0;  b : mass (poles nR lr x) ≤ mass fun₀ | e => 1
  --> c : kz (poles nR lr x) ≤ kz fun₀ | e => 1
  --> d : nrm ((fun₀ | e => 1) - poles nR lr x) ≤ rnd 0 * ((mass fun₀ | e => 1) + kz fun₀ | e => 1)
  replace h : 0 ≤ B e := h e
  have k C : nrm (B e • C) = B e * nrm C := by rw [nrm, ← zero_add (_ • C), ip_line, ip_symm C 0]; /-> ⊢ √(ip C C * (B e * B e) + 2 * ip 0 C * B e + ip 0 0) = B e * nrm C -/ simp [ip.eq_1 0, ip_nn, h, nrm, mul_comm]
  refine ⟨B e • x, smul_nonneg h a, ?_⟩
  --> ⊢ (mass (poles nR lr (B e • x)) ≤ mass fun₀ | e => B e) ∧ (kz (poles nR lr (B e • x)) ≤ kz fun₀ | e => B e) ∧ nrm ((fun₀ | e => B e) - poles nR lr (B e • x)) ≤ rnd 0 * ((mass fun₀ | e => B e) + kz fun₀ | e => B e)
  grw [show poles nR lr (B e • x) = B e • poles nR lr x by simp [poles, smul_sum], ← Finsupp.smul_single_one, ← smul_sub, k, d]
  --> ⊢ mass (B e • poles nR lr x) ≤ mass (B e • fun₀ | e => 1) ∧ kz (B e • poles nR lr x) ≤ kz (B e • fun₀ | e => 1) ∧ B e * (rnd 0 * ((mass fun₀ | e => 1) + kz fun₀ | e => 1)) ≤ rnd 0 * (mass (B e • fun₀ | e => 1) + kz (B e • fun₀ | e => 1))
  simp only [mass, kz, bi_times] at *; exact ⟨by gcongr, by gcongr, pos!⟩

lemma Co_nn (l i : ℕ) : 0 ≤ Co l 2 i := by simp [Co, Cp, rate]; /-> ⊢ 0 ≤ |Bl l (nd l) i| * (2 * √(rexp (lr i)) / (rexp (lr i) + rexp (lr i))) -/ pos
lemma ladder (l : ℕ) (d : ℕ → ℝ) : nrm (poles nR lr d) ^ 2 ≤ ∑ j ∈ range (nd l), (∑ i ∈ range nR, d i * Co l (j + 3) i) ^ 2 + (∑ i ∈ range nR, Co l 2 i * |d i|) ^ 2 := by
  have e i k n (h : n ≤ nd l) : 2 / (rate i + rate k) - ∑ j ∈ range n, Co l (j + 3) i * Co l (j + 3) k = Bl l n i * Bl l n k * (2 / (rate i + rate k)) := by
    induction n with
    --> h : 0 ≤ nd l
    --> ⊢ 2 / (rate i + rate k) - ∑ j ∈ range 0, Co l (j + 3) i * Co l (j + 3) k = Bl l 0 i * Bl l 0 k * (2 / (rate i + rate k))
    | zero => simp [Bl]
    | succ n ih =>
      --> ih : n ≤ nd l → 2 / (rate i + rate k) - ∑ j ∈ range n, Co l (j + 3) i * Co l (j + 3) k = Bl l n i * Bl l n k * (2 / (rate i + rate k))
      --> h : n + 1 ≤ nd l
      --> ⊢ 2 / (rate i + rate k) - ∑ j ∈ range (n + 1), Co l (j + 3) i * Co l (j + 3) k = Bl l (n + 1) i * Bl l (n + 1) k * (2 / (rate i + rate k))
      rw [sum_range_succ, ← sub_sub, ih (by omega)]; conv_rhs => unfold Bl
      simp [Co, Cp, h, rate]; field_simp; rw [sq_sqrt pos!]; /-> ⊢ Bl l n i * Bl l n k * ((rexp (lr i) + rexp (lr (Numerics.lp l n))) * (rexp (lr k) + rexp (lr (Numerics.lp l n))) - 2 * (rexp (lr i) + rexp (lr k)) * rexp (lr (Numerics.lp l n))) = Bl l n i * Bl l n k * (rexp (lr i) - rexp (lr (Numerics.lp l n))) * (rexp (lr k) - rexp (lr (Numerics.lp l n))) -/ ring
  have b i k : |2 / (rate i + rate k) - ∑ j ∈ range (nd l), Co l (j + 3) i * Co l (j + 3) k| ≤ Co l 2 i * Co l 2 k := by
    have s i : ∃ x > 0, rate i = x ^ 2 := ⟨_, sqrt_pos.2 (exp_pos _), (sq_sqrt (exp_nonneg _)).symm⟩
    obtain ⟨x, p, a⟩ := s i; obtain ⟨y, q, b⟩ := s k
    --> x : ℝ;  p : x > 0;  a : rate i = x ^ 2;  y : ℝ;  q : y > 0;  b : rate k = y ^ 2
    rw [e i k _ le_rfl, abs_mul, abs_of_pos (a := 2 / _) (by unfold rate; pos)]; simp [Co, Cp, a, b, p.le, q.le]
    --> ⊢ |Bl l (nd l) i| * |Bl l (nd l) k| * (2 / (x ^ 2 + y ^ 2)) ≤ |Bl l (nd l) i| * (2 * x / (x ^ 2 + x ^ 2)) * (|Bl l (nd l) k| * (2 * y / (y ^ 2 + y ^ 2)))
    rw [mul_mul_mul_comm]; gcongr _ * ?_; field_simp; /-> ⊢ x * y * (1 + 1) ^ 2 ≤ 2 * (x ^ 2 + y ^ 2) -/ linarith only [sq_nonneg (x - y)]
  rw [← sub_le_iff_le_add']; refine le_of_eq_of_le ?_ ((le_of_abs_le (abs_dot (s := range nR) (a := d) fun i _ => abs_dot (s := range nR) (a := d) fun k _ => b i k)).trans_eq (by sswap))
  --> ⊢ nrm (poles nR lr d) ^ 2 - … = ∑ j ∈ range nR, d j * ∑ j_1 ∈ range nR, d j_1 * (2 / (rate j + rate j_1) - ∑ j_2 ∈ range (nd l), Co l (j_2 + 3) j * Co l (j_2 + 3) j_1)
  simp only [nrm_sq, ip, bi_poles, mul_sub, sum_sub_distrib, rate]; congr 1; /-> ⊢ … = ∑ x ∈ range nR, d x * ∑ x_1 ∈ range nR, d x_1 * ∑ j ∈ range (nd l), Co l (j + 3) x * Co l (j + 3) x_1 -/ sswap

def fact (x : ℕ → ℝ) (k : ℕ) := fb k + fsg k * ∑ i ∈ range nR, x i * Fn (ff k) i
def crd (x : ℕ → ℝ) (l a : ℕ) := kr a 0 + ∑ i ∈ range nR, x i * Co l a i

theorem sphere_step (F : Facts) (hs : s < nball) (x0 : ∀ i, 0 ≤ x i) (k0 : kz (poles nR lr x) ≤ kz B) (k1 : kz B ≤ 1) (N : nrm (B - poles nR lr x) ≤ rnd 0 * 2)
    (H : ∀ r < nr (bk s), 0 ≤ fact x (ref (bk s) r)) (h : fact x (bk s) < 0) : Fine B := by
  obtain ⟨hp, V2, L, X, P⟩ := F.cov.2.2.2.1 s hs
  --> hp : spat (bk s) < npat;  V2 : 2 * wd (bc s) 1 ≤ nr (bk s)
  --> L : ∀ r < nr (bk s), fl (ff (ref (bk s) r)) = bl s;  X : boxed (bk s) (spat (bk s)) = 1
  --> P : psd (nd (bl s) + 3) fun a b => af s a * kr b 0 + 1e-11 * (kr a 1 * kr b 1) + ∑ u ∈ range (wd (bc s) 1), tv s u a * Numerics.qv s u b - (1 + pv (spat (bk s)) 3) / 4 * (∑ j ∈ range (nd (bl s)), df s j a * df s j b + ta s a * ta s b) - ∑ r ∈ range (nr (bk s) / 2), mult (bk s) r * (fvec (ref (bk s) (2 * r)) a * fvec (ref (bk s) (2 * r + 1)) b)
  obtain ⟨hc, -, c0, r0, -⟩ := F.cov.2.1 _ hp
  --> hc : pc (spat (bk s)) < ncert;  c0 : cen (spat (bk s)) 0 = 1;  r0 : rad (spat (bk s)) 0 = 0
  obtain ⟨S, -, -, V, -⟩ := F.eng.2.2.1 (bc s) hc
  --> S : ∀ k < wd (bc s) 0, pole (bc s) k < nR ∧ 0 < |GJ (bc s) k k k| ∧ 0 ≤ zeta (bc s) k * rho (bc s) k 0 ∧ (side = 0 ∨ zeta (bc s) k = 0) ∧ ∀ v < wd (bc s) 1, v = 0 ∨ zeta (bc s) k * rho (bc s) k v = 0
  --> V : 0 < wd (bc s) 1
  obtain ⟨-, -, _, η, -⟩ := F.cov.2.2.1; specialize η _ hp
  --> left✝ : 0 < rnd 0;  η : 0 < pv (spat (bk s)) 3
  let E (f : ℕ → ℝ) := ∑ a ∈ range (nd (bl s) + 3), f a * crd x (bl s) a
  have z : crd x (bl s) 0 = 1 := by simp [crd, kr, Co]
  have ek a (l : a < nd (bl s) + 3) : E (kr · a) = crd x (bl s) a := by simp [E, kr, l]
  have ea f g : E (fun a => f a + g a) = E f + E g ∧ E (fun a => f a - g a) = E f - E g := by simp [E, add_mul, sub_mul, sum_add_distrib]
  have em (f : ℕ → ℝ) r : E (r * f ·) = r * E f ∧ E (f · * r) = E f * r := by unfold E; /-> ⊢ ∑ a ∈ range (nd (bl s) + 3), (fun x => r * f x) a * crd x (bl s) a = r * ∑ a ∈ range (nd (bl s) + 3), f a * crd x (bl s) a ∧ ∑ a ∈ range (nd (bl s) + 3), (fun x => f x * r) a * crd x (bl s) a = (∑ a ∈ range (nd (bl s) + 3), f a * crd x (bl s) a) * r -/ constructor <;> sswap
  have es n (f : ℕ → ℕ → ℝ) : E (∑ j ∈ range n, f j ·) = ∑ j ∈ range n, E (f j) := by unfold E; /-> ⊢ ∑ a ∈ range (nd (bl s) + 3), (fun x => ∑ j ∈ range n, f j x) a * crd x (bl s) a = ∑ j ∈ range n, ∑ a ∈ range (nd (bl s) + 3), f j a * crd x (bl s) a -/ sswap
  have ef k (e : fl (ff k) = bl s) : E (fvec k) = fact x k := by
    simp only [E, fact, Fn, e, show ∀ a b : ℝ, (if a = 0 then 0 else a * b) = a * b by simp +contextual]
    --> ⊢ ∑ a ∈ range (nd (bl s) + 3), fvec k a * crd x (bl s) a = fb k + fsg k * ∑ i ∈ range nR, x i * ∑ i_1 ∈ range (nd (bl s) + 3), fc (ff k) i_1 * Co (bl s) i_1 i
    simp only [sum_range_succ' _ (_ + 2), z]; simp [fvec, crd, kr, show ∀ l i, Co l 0 i = 0 from fun _ _ => rfl, add_comm (fb k)]; /-> ⊢ ∑ i ∈ range (nd (bl s) + 2), fsg k * fc (ff k) (i + 1) * ∑ i_1 ∈ range nR, x i_1 * Co (bl s) (i + 1) i_1 = fsg k * ∑ i ∈ range nR, x i * ∑ k_1 ∈ range (nd (bl s) + 2), fc (ff k) (k_1 + 1) * Co (bl s) (k_1 + 1) i -/ sswap
  replace P := (P (crd x (bl s))).trans_eq ((by intro M; unfold E; sswap : ∀ M : ℕ → ℕ → ℝ, ∑ a ∈ range (nd (bl s) + 3), ∑ b ∈ range (nd (bl s) + 3), crd x (bl s) a * M a b * crd x (bl s) b = E fun a => E (M a)) _)
  --> P : 0 ≤ E fun a => E fun b => …
  clear_value E
  have hb v (l : v < wd (bc s) 1) : |E (tv s v) - cen (spat (bk s)) v| ≤ rad (spat (bk s)) v := by
    obtain ⟨a, b, c, d⟩ := ok X v l
    --> a : ff (ref (bk s) (2 * v + 1)) = ff (ref (bk s) (2 * v))
    --> b : fsg (ref (bk s) (2 * v + 1)) = -fsg (ref (bk s) (2 * v))
    --> c : |tl (bk s) v 0 - cen (spat (bk s)) v| ≤ rad (spat (bk s)) v
    --> d : |tl (bk s) v 0 + tl (bk s) v 1 * (fb (ref (bk s) (2 * v)) + fb (ref (bk s) (2 * v + 1))) - cen (spat (bk s)) v| ≤ rad (spat (bk s)) v
    have p := H (2 * v) (by omega); have q := H (2 * v + 1) (by omega)
    --> p : 0 ≤ fact x (ref (bk s) (2 * v));  q : 0 ≤ fact x (ref (bk s) (2 * v + 1))
    unfold tv; simp [l, ea, em, ek, z, ef _ (L (2 * v) (by omega))]
    --> ⊢ |tl (bk s) v 0 + tl (bk s) v 1 * fact x (ref (bk s) (2 * v)) - cen (spat (bk s)) v| ≤ rad (spat (bk s)) v
    simp only [fact, a, b, abs_le] at p q c d ⊢; rcases le_total 0 (tl (bk s) v 1) with h | h <;> constructor <;> nlinarith only [h, p, q, c, d]
  have t0 : E (tv s 0) = 1 := by simpa [c0, r0, sub_eq_zero] using hb 0 V
  refine patch_fine (t := (E <| tv s ·)) F hp t0 hb ?_
  --> ⊢ ∑ u ∈ range (wd (pc (spat (bk s))) 1), ∑ v ∈ range (wd (pc (spat (bk s))) 1), QQ (spat (bk s)) u v * E (tv s u) * E (tv s v) + ip B B / 4 - ip (Cb (pc (spat (bk s))) fun x => E (tv s x)) B / 2 ≤ 0.25 * mZ (pc (spat (bk s))) * kz B
  replace hb := patch_box F hp hb; rw [← bc] at hb ⊢
  --> hb : Box (bc s) 1 fun v => E (tv s v)
  --> ⊢ ∑ u ∈ range (wd (bc s) 1), ∑ v ∈ range (wd (bc s) 1), … + ip B B / 4 - ip (Cb (bc s) fun x => E (tv s x)) B / 2 ≤ 0.25 * mZ (bc s) * kz B
  simp only [ea, em, es] at P
  --> P : 0 ≤ (E (af s) * E fun x => kr x 0) + 1e-11 * ((E fun x => kr x 1) * E fun x => kr x 1) + ∑ i ∈ range (wd (bc s) 1), E (tv s i) * E (Numerics.qv s i) - (1 + pv (spat (bk s)) 3) / 4 * (∑ i ∈ range (nd (bl s)), E (df s i) * E (df s i) + E (ta s) * E (ta s)) - ∑ i ∈ range (nr (bk s) / 2), mult (bk s) i * (E (fvec (ref (bk s) (2 * i))) * E (fvec (ref (bk s) (2 * i + 1))))
  simp +contextual +unfoldPartialApp only [af, Numerics.qv, df, rv, ta, ea, em, es, ek 0 pos!, ek 1 pos!, ek 2 pos!, fun j l => ek (j + 3) (Nat.add_lt_add_right l 3), z, ef (bk s) rfl, show ∀ a (r : ℝ), (if a = 0 then r else 0) = kr a 0 * r by simp [kr]] at P
  obtain ⟨t, et⟩ : ∃ t : ℕ → ℝ, ∀ v, E (tv s v) = t v := ⟨_, fun _ => rfl⟩
  simp only [et] at P hb ⊢; generalize bc s = c at P hb S ⊢; generalize bl s = l at P
  --> c : ℕ;  hb : Box c 1 fun v => t v
  --> S : ∀ k < wd c 0, pole c k < nR ∧ 0 < |GJ c k k k| ∧ 0 ≤ zeta c k * rho c k 0 ∧ (side = 0 ∨ zeta c k = 0) ∧ ∀ v < wd c 1, v = 0 ∨ zeta c k * rho c k v = 0
  --> l : ℕ
  --> ⊢ ∑ i ∈ range (wd c 1), ∑ i_1 ∈ range (wd c 1), QQ (spat (bk s)) i i_1 * t i * t i_1 + ip B B / 4 - ip (Cb c fun x => t x) B / 2 ≤ 0.25 * mZ c * kz B
  have pe (a f : ℕ → ℝ) : ∑ i ∈ range nR, (∑ k ∈ range (wd c 0), kr (pole c k) i * a k) * f i = ∑ k ∈ range (wd c 0), f (pole c k) * a k := by
    simp only [sum_mul]; rw [sum_comm]; /-> ⊢ ∑ y ∈ range (wd c 0), ∑ x ∈ range nR, kr (pole c y) x * a y * f x = ∑ k ∈ range (wd c 0), f (pole c k) * a k -/ simp +contextual [kr, (S · · |>.1), mul_comm]
  have k := ladder l fun i => x i - ∑ k ∈ range (wd c 0), kr (pole c k) i * rt c t k
  --> k : nrm (poles nR lr fun i => x i - ∑ k ∈ range (wd c 0), kr (pole c k) i * rt c t k) ^ 2 ≤ ∑ j ∈ range (nd l), (∑ i ∈ range nR, (x i - ∑ k ∈ range (wd c 0), kr (pole c k) i * rt c t k) * Co l (j + 3) i) ^ 2 + (∑ i ∈ range nR, Co l 2 i * |x i - ∑ k ∈ range (wd c 0), kr (pole c k) i * rt c t k|) ^ 2
  rw [show nrm _ = nrm (poles nR lr x - Cb c t) by simp only [nrm, ip, bi_minus, Cb, bi_poles, sub_mul (x _), sum_sub_distrib, pe]; simp only [mul_comm (rt ..)]; rfl] at k
  --> k : nrm (poles nR lr x - Cb c t) ^ 2 ≤ …
  grw [pow_le_pow_left₀ (sum_nonneg fun i _ => mul_nonneg (Co_nn l i) (abs_nonneg _)) (?_ : _ ≤ crd x l 2 + 1 * ∑ i ∈ range (wd c 0), (∑ v ∈ range (wd c 1), |rho c i v|) * Co l 2 (pole c i))] at k; swap
  --> ⊢ ∑ i ∈ range nR, Co l 2 i * |x i - ∑ k ∈ range (wd c 0), kr (pole c k) i * rt c t k| ≤ crd x l 2 + 1 * ∑ i ∈ range (wd c 0), (∑ v ∈ range (wd c 1), |rho c i v|) * Co l 2 (pole c i)
  · simp only [crd, kr.eq_1 2, two_ne_zero, if_false, zero_add, one_mul, mul_comm _ (Co l 2 (pole ..)), ← pe, ← sum_add_distrib, ← add_mul, mul_comm _ |_|]
    --> ⊢ ∑ i ∈ range nR, … * Co l 2 i ≤ ∑ i ∈ range nR, (x i + ∑ k ∈ range (wd c 0), kr (pole c k) i * ∑ v ∈ range (wd c 1), |rho c k v|) * Co l 2 i
    gcongr with i; /-> i : ℕ;  a✝ : i ∈ range nR  ⊢ 0 ≤ Co l 2 i -/ apply Co_nn
    --> i : ℕ;  a✝ : i ∈ range nR
    --> ⊢ |x i - ∑ k ∈ range (wd c 0), kr (pole c k) i * rt c t k| ≤ x i + ∑ k ∈ range (wd c 0), kr (pole c k) i * ∑ v ∈ range (wd c 1), |rho c k v|
    grw [abs_sub, abs_of_nonneg (x0 i), abs_sum_le_sum_abs]; gcongr; unfold kr; split_ifs <;> simp
    --> a✝¹ : i✝ ∈ range nR;  a✝ : i ∈ range (wd c 0);  h✝ : pole c i = i✝
    --> ⊢ |rt c t i| ≤ ∑ v ∈ range (wd c 1), |rho c i v|
    exact (abs_dot fun v m => hb v (mem_range.1 m)).trans (by simp)
  --> k : nrm (poles nR lr x - Cb c t) ^ 2 ≤ … + (crd x l 2 + 1 * ∑ i ∈ range (wd c 0), (∑ v ∈ range (wd c 1), |rho c i v|) * Co l 2 (pole c i)) ^ 2
  simp only [sub_mul, sum_sub_distrib, pe, rt, show ∀ j, ∑ i ∈ range nR, x i * Co l (j + 3) i = crd x l (j + 3) by simp [crd, kr]] at k
  --> k : nrm (poles nR lr x - Cb c t) ^ 2 ≤ ∑ i ∈ range (nd l), (crd x l (i + 3) - ∑ k ∈ range (wd c 0), Co l (i + 3) (pole c k) * ∑ v ∈ range (wd c 1), rho c k v * t v) ^ 2 + …
  have m : 0 ≤ ∑ r ∈ range (nr (bk s) / 2), mult (bk s) r * (E (fvec (ref (bk s) (2 * r))) * E (fvec (ref (bk s) (2 * r + 1)))) := sum_nonneg fun r m => by
    --> r : ℕ;  m : r ∈ range (nr (bk s) / 2)
    --> ⊢ 0 ≤ mult (bk s) r * (E (fvec (ref (bk s) (2 * r))) * E (fvec (ref (bk s) (2 * r + 1))))
    replace H r l := (H r l).trans (ef _ (L r l)).ge
    --> H : ∀ r < nr (bk s), 0 ≤ E (fvec (ref (bk s) r))
    rw [mem_range] at m; /-> m : r < nr (bk s) / 2 -/ exact mul_nonneg (abs_nonneg _) (mul_nonneg (H _ (by omega)) (H _ (by omega)))
  have Z : 0 ≤ mZ c := sum_nonneg fun k m => (S k (mem_range.1 m)).2.2.1
  have k2 : 0 ≤ kz (poles nR lr x) := (bi_poles ..).ge.trans' (sum_nonneg fun i _ => mul_nonneg (x0 i) pos!)
  rw [show crd x l 1 = kz (poles nR lr x) by simp [crd, kr, kz, Co, kE, rate],
    show ∑ u ∈ range (wd c 1), t u * ∑ v ∈ range (wd c 1), (CC c u v / 4 - QQ (spat (bk s)) u v) * t v = ip (Cb c t) (Cb c t) / 4 - ∑ u ∈ range (wd c 1), ∑ v ∈ range (wd c 1), QQ (spat (bk s)) u v * t u * t v by
      rw [ip_Cb]; simp only [sum_div, ← sum_sub_distrib]; sswap] at P
  simp only [sq] at k
  --> k : nrm (poles nR lr x - Cb c t) * nrm (poles nR lr x - Cb c t) ≤ ∑ i ∈ range (nd l), … * (crd x l (i + 3) - ∑ k ∈ range (wd c 0), Co l (i + 3) (pole c k) * ∑ v ∈ range (wd c 1), rho c k v * t v) + … * (crd x l 2 + 1 * ∑ i ∈ range (wd c 0), (∑ v ∈ range (wd c 1), |rho c i v|) * Co l 2 (pole c i))
  generalize poles nR lr x = X at *; generalize Cb c t = C at *
  --> X : Bath;  k0 : kz X ≤ kz B;  N : nrm (B - X) ≤ rnd 0 * 2;  k2 : 0 ≤ kz X;  C : Bath
  --> k : nrm (X - C) * nrm (X - C) ≤ …  ⊢ … - ip C B / 2 ≤ 0.25 * mZ c * kz B
  have T := pow_le_pow_left₀ (sqrt_nonneg _) ((nrm_add _ (X - C)).trans (add_le_add_left N _)) 2
  --> T : √(ip (B - X + (X - C)) (B - X + (X - C))) ^ 2 ≤ (rnd 0 * 2 + nrm (X - C)) ^ 2
  rw [sq_sqrt (ip_nn _), show B - X + _ = B + (-1 : ℝ) • C by module, ip_line] at T
  --> T : ip C C * (-1 * -1) + 2 * ip C B * -1 + ip B B ≤ (rnd 0 * 2 + nrm (X - C)) ^ 2
  have q : 0 ≤ (pv (spat (bk s)) 3 * nrm (X - C) - 2 * rnd 0) ^ 2 / pv (spat (bk s)) 3 := pos!
  rw [show _ / pv (spat (bk s)) 3 = pv (spat (bk s)) 3 * nrm (X - C) ^ 2 - 4 * rnd 0 * nrm (X - C) + 4 * rnd 0 ^ 2 / pv (spat (bk s)) 3 by field_simp; ring] at q
  --> q : 0 ≤ pv (spat (bk s)) 3 * nrm (X - C) ^ 2 - 4 * rnd 0 * nrm (X - C) + 4 * rnd 0 ^ 2 / pv (spat (bk s)) 3
  linear_combination P + (1 + pv (spat (bk s)) 3) / 4 * k + m + h + (T + q) / 4 + 0.25 * mZ c * k0 + 1e-11 * mul_le_one₀ (k0.trans k1) k2 (k0.trans k1)

theorem cover (F : Facts) (B0 : 0 ≤ B) (m1 : mass B ≤ 1) (km : kz B ≤ kmax) : Fine B := by
  obtain ⟨x, (x0 : ∀ i, 0 ≤ x i), a, b, c⟩ := round_all F B0
  --> x : ℕ → ℝ;  x0 : ∀ (i : ℕ), 0 ≤ x i;  a : mass (poles nR lr x) ≤ mass B
  --> b : kz (poles nR lr x) ≤ kz B;  c : nrm (B - poles nR lr x) ≤ rnd 0 * (mass B + kz B)
  obtain ⟨-, k1, _, -⟩ := F.cov.2.2.1; obtain ⟨n0, S⟩ := F.cov.2.2.2.2.1
  --> k1 : kmax ≤ 1;  left✝ : 0 < rnd 0;  n0 : 0 < nstep
  --> S : ∀ k < nstep, (∀ r < nr k, ref k r < k ∧ k ≤ upto (ref k r)) ∧ (kind k = 0 ∧ 0 < k ∧ k ≤ upto (k - 1) ∧ fsg (k - 1) = 0 ∧ fb (k - 1) < 0 ∨ (kind k = 1 ∧ upto k + 1 < nstep ∧ k ≤ upto k ∧ ff (upto k) = ff k ∧ fsg (upto k) = -fsg k ∧ fb (upto k) = -fb k ∧ ∀ j < upto k - k, upto (k + j) ≤ upto k) ∨ k + 1 < nstep ∧ (kind k = 2 ∧ linear k = 1 ∨ ib k < nball ∧ bk (ib k) = k))
  grw [m1, km, k1, one_add_one_eq_two] at c; by_contra n
  --> c : nrm (B - poles nR lr x) ≤ rnd 0 * 2;  n : ¬Fine B  ⊢ False
  classical obtain ⟨k, m, mx⟩ := exists_max_image {k ∈ range nstep | ∀ j < k, k ≤ upto j → 0 ≤ fact x j} id ⟨0, by simpa⟩
  --> k : ℕ;  m : k ∈ {k ∈ range nstep | ∀ j < k, k ≤ upto j → 0 ≤ fact x j}
  --> mx : ∀ x' ∈ {k ∈ range nstep | ∀ j < k, k ≤ upto j → 0 ≤ fact x j}, id x' ≤ id k
  simp at m mx; obtain ⟨l, I⟩ := m; obtain ⟨R, S⟩ := S k l
  --> mx : ∀ x' < nstep, (∀ j < x', x' ≤ upto j → 0 ≤ fact x j) → x' ≤ k;  l : k < nstep
  --> I : ∀ j < k, k ≤ upto j → 0 ≤ fact x j;  R : ∀ r < nr k, ref k r < k ∧ k ≤ upto (ref k r)
  --> S : kind k = 0 ∧ 0 < k ∧ k ≤ upto (k - 1) ∧ fsg (k - 1) = 0 ∧ fb (k - 1) < 0 ∨ (kind k = 1 ∧ upto k + 1 < nstep ∧ k ≤ upto k ∧ ff (upto k) = ff k ∧ fsg (upto k) = -fsg k ∧ fb (upto k) = -fb k ∧ ∀ j < upto k - k, upto (k + j) ≤ upto k) ∨ k + 1 < nstep ∧ (kind k = 2 ∧ linear k = 1 ∨ ib k < nball ∧ bk (ib k) = k)
  replace R r l := (R r l).elim (I _)
  --> R : ∀ r < nr k, 0 ≤ fact x (ref k r)
  have nx (l : k + 1 < nstep) : fact x k < 0 := by specialize mx _ l; clear * - mx I; /-> mx : (∀ j < k + 1, k + 1 ≤ upto j → 0 ≤ fact x j) → k + 1 ≤ k -/ grind only
  obtain ⟨p, q, r, s⟩ | ⟨-, p, q, r, s, t, u⟩ | ⟨p, ⟨-, q⟩ | ⟨q, r⟩⟩ := S.imp_left And.right
  --> p : 0 < k;  q : k ≤ upto (k - 1);  r : fsg (k - 1) = 0;  s : fb (k - 1) < 0
  · exact s.not_ge (by simpa [fact, r] using I _ (by omega) q)
  --> p : upto k + 1 < nstep;  q : k ≤ upto k;  r : ff (upto k) = ff k;  s : fsg (upto k) = -fsg k
  --> t : fb (upto k) = -fb k;  u : ∀ j < upto k - k, upto (k + j) ≤ upto k
  · have e : fact x (upto k) = -fact x k := by simp only [fact, r, s, t]; /-> ⊢ -fb k + -fsg k * ∑ i ∈ range nR, x i * Fn (ff k) i = -(fb k + fsg k * ∑ i ∈ range nR, x i * Fn (ff k) i) -/ ring
    refine absurd (mx _ p fun j a b => ?_) (by omega)
    --> j : ℕ;  a : j < upto k + 1;  b : upto k + 1 ≤ upto j  ⊢ 0 ≤ fact x j
    specialize u (j - k); clear * - e nx u a b I p q; by_cases h : j < k; /-> u : j - k < upto k - k → upto (k + (j - k)) ≤ upto k;  h : j < k -/ exact I j h (by omega)
    --> u : j - k < upto k - k → upto (k + (j - k)) ≤ upto k;  h : ¬j < k
    rw [Nat.add_sub_of_le (by omega)] at u; /-> u : j - k < upto k - k → upto j ≤ upto k -/ grind only
  --> p : k + 1 < nstep;  q : linear k = 1
  · obtain ⟨u, v⟩ := ok q
    --> u : ∑ r ∈ range (nr k), mult k r * fb (ref k r) + mult k (nr k) + mult k (nr k + 1) * kmax ≤ fb k
    --> v : ∀ i < nR, ∑ r ∈ range (nr k), (fun r => mult k r * fsg (ref k r)) r * Fn (ff (ref k r)) i ≤ fsg k * Fn (ff k) i + mult k (nr k) + mult k (nr k + 1) * kE i
    replace v := sum_le_sum fun i m => mul_le_mul_of_nonneg_left (v i (mem_range.1 m)) (x0 i)
    --> v : ∑ i ∈ range nR, x i * … ≤ ∑ i ∈ range nR, x i * (fsg k * Fn (ff k) i + mult k (nr k) + mult k (nr k + 1) * kE i)
    have m r : 0 ≤ mult k r := abs_nonneg _
    replace R := sum_nonneg fun r l => mul_nonneg (m r) (R r (mem_range.1 l))
    --> R : 0 ≤ ∑ i ∈ range (nr k), mult k i * fact x (ref k i)
    specialize nx p; have := m (nr k); have := m (nr k + 1); grw [m1] at a; grw [km] at b
    --> a : mass (poles nR lr x) ≤ 1;  b : kz (poles nR lr x) ≤ kmax;  nx : fact x k < 0
    --> this✝ : 0 ≤ mult k (nr k);  this : 0 ≤ mult k (nr k + 1)
    simp only [mul_sum] at v; rw [sum_comm] at v; simp only [fact, mass, kz, bi_poles, kE, rate] at R nx a b v; slin at R nx a b v u
    --> nx : fb k + fsg k * ∑ i ∈ range nR, x i * Fn (ff k) i < 0
    --> R : 0 ≤ ∑ i ∈ range (nr k), fsg (ref k i) * mult k i * ∑ i_1 ∈ range nR, x i_1 * Fn (ff (ref k i)) i_1 + ∑ i ∈ range (nr k), fb (ref k i) * mult k i
    --> a : ∑ k ∈ range nR, x k ≤ 1;  b : 2 * ∑ k ∈ range nR, x k * (rexp (lr k))⁻¹ ≤ kmax
    --> v : 0 * ↑(nr k) + ∑ i ∈ range (nr k), fsg (ref k i) * mult k i * ∑ x_1 ∈ range nR, x x_1 * Fn (ff (ref k i)) x_1 ≤ mult k (nr k + 1) * 2 * ∑ i ∈ range nR, x i * (rexp (lr i))⁻¹ + (mult k (nr k) * ∑ i ∈ range nR, x i + fsg k * ∑ i ∈ range nR, x i * Fn (ff k) i)
    --> u : ∑ r ∈ range (nr k), fb (ref k r) * mult k r + mult k (nr k) + mult k (nr k + 1) * kmax ≤ fb k
    apply lt_irrefl (0 : ℝ); /-> ⊢ 0 < 0 -/ linear_combination R + nx + u + v + mult k (nr k) * a + mult k (nr k + 1) * b
  --> p : k + 1 < nstep;  q : ib k < nball;  r : bk (ib k) = k
  rw [← r] at R nx p; /-> R : ∀ r < nr (bk (ib k)), 0 ≤ fact x (ref (bk (ib k)) r);  nx : bk (ib k) + 1 < nstep → fact x (bk (ib k)) < 0;  p : bk (ib k) + 1 < nstep -/ exact n (sphere_step F q x0 b (km.trans k1) c R (nx p))
end

end QSK
end
end

section -- Q.Main

set_option autoImplicit false set_option maxHeartbeats 300000
noncomputable section
namespace QSK
open MeasureTheory ProbabilityTheory Real Finset Filter Matrix Topology
/-! The two bounds. -/
open Numerics Law

lemma Sup.shift {Γ : ℝ → ℝ → ℝ} {t r : ℝ} (c : ℝ) : Sup t r Γ → Sup t r (Γ · · - c) := fun ⟨γ, u, a, b, d, e, f⟩ => ⟨γ, u, a, b, d, e, fun s l =>
  (f s l).imp (.imp fun _ => .imp_left fun ⟨a, G, b⟩ => ⟨by fun_prop, G, fun m l => (b m l).imp_left (·.sub_const c)⟩) (by simp)⟩

theorem upper_of (F : Facts) {U : ℝ} (h : side = 0 ∧ goal ≤ U) (U0 : 0 ≤ U) : Upper U := upper_main U0 fun B B0 m k q ⟨q0, q1⟩ => by
  --> ⊢ ∃ Z ≥ 0, ∃ Γ ν, mass Z ≤ 1 ∧ Sup q 0 Γ ∧ Lg (Γ 0) 0 ≤ U ∧ Dom B Z fun m => Γ 1 m - ν * (m ^ 2 - q)
  obtain ⟨n, ⟨-, M, c0, c1, r0, r1, km⟩ | ⟨s, -⟩⟩ := F.2.2.2.1; swap; /-> n : 0 < nseg;  s : side = 1 -/ omega
  --> n : 0 < nseg;  M : ∀ k < nM + 2, |mf k 1 - mu k| ≤ dmu k;  c0 : crng 0 0 = 1;  c1 : crng 0 1 = 1
  --> r0 : qrng (first 0) 0 = 0;  r1 : qmax = 1;  km : kmax = 1
  obtain ⟨δ, Z, Z0, mZ, -, G, D⟩ := cover F B0 m (km ▸ k)
  --> δ : ℕ → ℝ;  Z : Bath;  Z0 : Z ≥ 0;  mZ : mass Z ≤ 1;  G : Good δ;  D : Dom B Z fun x => prof δ (ww x)
  obtain ⟨Γ, ν, S, e, a, b⟩ := G.sup (Λ := ⟨Unit, 1, 0, 0, by simp, by simp⟩) (t := 1) F (by omega) (by simpa [Moms, E, ww] using M) (by simp [In]) n (by simp [c0, c1]) (r0 ▸ q0) (r1 ▸ q1)
  --> Γ : ℝ → ℝ → ℝ;  ν : ℝ;  S : Sup (1 * q) (↑side) Γ;  e : Function.Even (Γ 0)
  --> a : ∀ (m : ℝ), |m| ≤ 1 → prof δ (ww m) + ν * m ^ 2 ≤ Γ 1 m
  --> b : ({ S := Unit, fS := PUnit.fintype, dS := instDecidableEqPUnit, nS := ⋯, p := 1, l := 0, m := 0, pr := ⋯ }.E fun m => Γ 0 m - ν * m ^ 2) + ((1 - 1) * kref / 2 - ν) * q ≤ targ 0
  obtain ⟨s, h⟩ := h; simp [E, s, goal] at b S h
  --> s : side = 0;  b : Γ 0 0 ≤ targ 0 + ν * q;  S : Sup q 0 Γ;  h : targ 0 ≤ U
  refine ⟨Z, Z0, _, ν, mZ, S.shift (ν * q), ?_, D.mono fun m l => by linarith only [a m l.le]⟩
  --> ⊢ Lg (fun x2 => Γ 0 x2 - ν * q) 0 ≤ U
  replace S := S.shift (ν * q)
  --> S : Sup q 0 fun x1 x2 => Γ x1 x2 - ν * q
  obtain ⟨x, g⟩ := S.grad (m := 0) (by simp); obtain ⟨m, l, u, -⟩ := Lg_spec (S.cont 0) 0; obtain ⟨_, -, v, k⟩ := Lg_spec (S.cont 0) x
  --> x : ℝ;  g : Lg (fun x2 => Γ 0 x2 - ν * q) x ≤ Γ 0 0 - ν * q + x * 0;  m : ℝ;  l : |m| ≤ 1
  --> u : Lg (fun x2 => Γ 0 x2 - ν * q) 0 = Γ 0 m - ν * q + 0 * m
  --> v : Lg (fun x2 => Γ 0 x2 - ν * q) x = Γ 0 w✝ - ν * q + x * w✝
  --> k : ∀ (a : ℝ), |a| ≤ 1 → Γ 0 a - ν * q + x * a ≤ Γ 0 w✝ - ν * q + x * w✝
  linarith only [k m l, k (-m) (by simpa), e m, u, v, g, b, h]

def vel (z : ℝ × ℝ) := vv 0 1 z.1 (ww z.2)
def gref (m : ℝ) := ∑ k ∈ range (nK + 1), gk k * Tw 0 k (ww m)
lemma rt_one : rt 0 1 = rr := by ext; /-> x✝ : ℕ  ⊢ rt 0 1 x✝ = rr x✝ -/ simp [rt, rr]
lemma kz_ref : kz (Cb 0 1) = kzr := by simp [kz, Cb, rt_one]; /-> ⊢ ∑ k ∈ range (wd 0 0), rr k * (2 / rexp (pe 0 k)) = kzr -/ rfl

section
variable (F : Facts) (sd : side = 1) {m : ℝ} {Λ : Law} {g : ℕ}
include F sd
lemma ref_Gge (m : ℝ) (l : |m| < 1) : Gge (Cb 0 1) m (gref m - 5 * eref) := fun y => by
  --> ⊢ gref m - 5 * eref + kz (Cb 0 1) / 2 * m ^ 2 + y * m ≤ Phi (Cb 0 1) y
  obtain ⟨-, -, -, -, e1, N, -⟩ := F.cov.2.2.2.2.2.1.resolve_left (by omega)
  --> e1 : |∑ v ∈ range (wd 0 1), eps 0 v| ≤ eref
  --> N : ∀ i < 8 * nW 0 + 1, |∑ k ∈ range (nK + 1), gk k * Tw 0 k (node (8 * nW 0) i) - node (8 * nW 0) i - node (8 * nW 0) i ^ 2 * (kzr / 2 + Hr (node (8 * nW 0) i))| ≤ gain (dR 0) (8 * nW 0) * eref
  replace e1 : |Te 0 1| ≤ eref := by simpa [Te]
  obtain ⟨S, -, -, -, K, W, -⟩ := F.eng.2.2.1 0 F.eng.1
  --> S : ∀ k < wd 0 0, pole 0 k < nR ∧ 0 < |GJ 0 k k k| ∧ 0 ≤ zeta 0 k * rho 0 k 0 ∧ (side = 0 ∨ zeta 0 k = 0) ∧ ∀ v < wd 0 1, v = 0 ∨ zeta 0 k * rho 0 k v = 0
  --> K : 0 < dK 0;  W : 6 * dR 0 < 5 * (8 * nW 0)
  have d : Deg (dK 0) Hr := .sum fun _ _ => .sum fun k _ => by have := (k.mod_lt K).trans (lt_add_one _); /-> x✝² : ℕ;  x✝¹ : x✝² < nT 0;  k : ℕ;  x✝ : k < nh 0 x✝²;  this : k % dK 0 < dK 0 + 1  ⊢ Dg {fun x => x} (dK 0) fun x => hco 0 x✝² k * Tc 0 (k % dK 0) x -/ deg
  have n m : |gref m - ww m - ww m ^ 2 * (kzr / 2 + Hr (ww m))| ≤ eref :=
    nodal (f := fun w => ∑ k ∈ range (nK + 1), gk k * Tw 0 k w - w - w ^ 2 * (kzr / 2 + Hr w)) (ww_mem m) N W (by unfold dR; /-> l : |m✝| < 1  ⊢ Deg (max (dK 0 + 2) nK + dK 0 + 3) fun w => ∑ k ∈ range (nK + 1), gk k * Tw 0 k w - w - w ^ 2 * (kzr / 2 + Hr w) -/ deg)
  have e m : |Te 0 1 * ww m| ≤ eref := by grw [abs_mul, abs_of_nonneg (ww_nn m), ww_le, e1, mul_one]
  obtain ⟨x, hx, -, M⟩ := Lg_spec (G := fun m => (1 - Te 0 1) * ww m + ww m ^ 2 * Hr (ww m)) (by unfold Hr; fun_prop) y
  --> x : ℝ;  hx : |x| ≤ 1
  --> M : ∀ (a : ℝ), |a| ≤ 1 → (1 - Te 0 1) * ww a + ww a ^ 2 * Hr (ww a) + y * a ≤ (1 - Te 0 1) * ww x + ww x ^ 2 * Hr (ww x) + y * x
  suffices kzr / 2 + (1 - Te 0 1) * ww x + ww x ^ 2 * Hr (ww x) + y * x ≤ Phi (Cb 0 1) y + 2 * eref + |Te 0 1| - Te 0 1 * ww x by
    --> this : kzr / 2 + (1 - Te 0 1) * ww x + ww x ^ 2 * Hr (ww x) + y * x ≤ Phi (Cb 0 1) y + 2 * eref + |Te 0 1| - Te 0 1 * ww x
    have k : |Te 0 1 * (ww m - ww x)| ≤ eref := by grw [abs_mul, abs_sub_le_of_nonneg_of_le (ww_nn m) (ww_le m) (ww_nn x) (ww_le x), e1, mul_one]
    rw [kz_ref]; /-> ⊢ gref m - 5 * eref + kzr / 2 * m ^ 2 + y * m ≤ Phi (Cb 0 1) y -/ linear_combination this + M m l.le + le_of_abs_le (n m) + le_of_abs_le k + e1 + kzr / 2 * ww_sq l.le
  obtain h | h := hx.eq_or_lt
  --> h : |x| = 1
  · have := le_of_tendsto_of_tendsto' (((lim_kzi (Cb 0 1)).div_const 2).add_const _) (lim_Fi _ y) (Fi_ge _ y)
    --> this : kz (Cb 0 1) / 2 + |y| ≤ Phi (Cb 0 1) y
    grw [← this, le_abs_self (y * x), abs_mul, ww, ← sq_abs x, h, kz_ref]; simp; /-> ⊢ kzr / 2 + |y| ≤ kzr / 2 + |y| + 2 * eref + |Te 0 1| -/ linarith only [e1, abs_nonneg (Te 0 1)]
  --> h : |x| < 1
  have w := ww_der h; have := ww0 h
  --> w : HasDerivAt ww (-x / ww x) x;  this : 0 < ww x
  have D := IsLocalMax.hasDerivAt_eq_zero ((continuous_abs.continuousAt.eventually_le_const h).mono M) <|
    ((w.const_mul _).add ((w.pow 2).mul (.fun_sum fun i _ => .fun_sum fun k _ => ((Tc_der 0 ..).comp x w).const_mul _))).add (hasDerivAt_const_mul y)
  --> D : (1 - Te 0 1) * (-x / ww x) + (↑2 * ww x ^ (2 - 1) * (-x / ww x) * ∑ i ∈ range (nT 0), ∑ i_1 ∈ range (nh 0 i), hco 0 i i_1 * (Tc 0 (i_1 % dK 0) ∘ ww) x + (ww ^ 2) x * ∑ i ∈ range (nT 0), ∑ i_1 ∈ range (nh 0 i), hco 0 i i_1 * (Tc (0 + 1) (i_1 % dK 0) (ww x) * (-x / ww x))) + y = 0
  have z k l := (S k l).2.2.2.1.resolve_left (by omega)
  --> z : ∀ k < wd 0 0, zeta 0 k = 0
  obtain ⟨e0, p0, b, p1, T, k⟩ := cert_Phi (t := 1) (u := -1) (B := Cb 0 1) F F.eng.1 rfl (by simp [Box]) h (by simp) (by simp +contextual [Zb, poles, z])
  --> e0 : ℝ;  p0 : e0 ≥ 0;  b : ℝ;  p1 : b ≥ 0;  T : e0 + ww x ^ min 0 1 * b ≤ Te 0 1
  --> k : ∀ e ≥ b, ∀ (y : ℝ), y = x * ((1 + -1 * e) / ww x + hT 0 1 (ww x)) → -1 * (Phi (Cb 0 1) y - prof (dl 0 1) (ww x) + mZ 0 * (1 + (aa 0 (ww x) + 0.5) ^ 2) / 4 - kz (Cb 0 1) / 2 * x ^ 2 - y * x) ≤ e0 + e * ww x
  simp at T; specialize k (Te 0 1) (by linarith only [T, p0]) y (by
    --> T : e0 + b ≤ Te 0 1  ⊢ y = x * ((1 + -1 * Te 0 1) / ww x + hT 0 1 (ww x))
    simp only [hT, hP, hb, tmn, Pi.one_apply, prod_const_one]; slin [Function.comp, Pi.pow_apply, zero_add] at D ⊢; linear_combination (norm := (field_simp; ring)) D)
  --> k : … ≤ e0 + Te 0 1 * ww x;  T : e0 + b ≤ Te 0 1
  simp +contextual only [mZ, z, zero_mul, sum_const_zero, kz_ref, show prof (dl 0 1) (ww x) = gref x by simp [prof, dl, tmn, gref, gk, gj]; sswap] at k
  --> k : -1 * (Phi (Cb 0 1) y - gref x + 0 / 4 - kzr / 2 * x ^ 2 - y * x) ≤ e0 + Te 0 1 * ww x
  linear_combination k + neg_le_of_abs_le (n x) + T + p1 + le_abs_self (Te 0 1) + le_of_abs_le (e x) - kzr / 2 * ww_sq hx

lemma ref_rate (M : Moms Λ) (I : Λ.In) (l : g < nseg) (t : ℝ) (ht : t ∈ Set.Icc (crng g 0 ^ 2) (crng g 1 ^ 2)) : Λ.Rate (Cb 0 1) t (targ g) |rz g| := by
  obtain ⟨-, k0, k1, -, -, -, -, S⟩ := F.cov.2.2.2.2.2.1.resolve_left (by omega)
  --> k0 : kzr ≤ kref;  k1 : kzr < kmax
  --> S : ∀ g < nseg, (crng g 0 = if g = 0 then 0 else crng (g - 1) 1) ∧ 0 ≤ crng g 0 ∧ crng g 0 ≤ crng g 1 ∧ crng g 1 ≤ 1 ∧ 0 < zb g 0 ∧ zb g 0 < zb g 1 ∧ 0 ≤ zs g ∧ targ g < lev g - (crng g 1 ^ 2 - crng g 0 ^ 2) * |rz g|
  obtain ⟨-, c0, c1, c2, b0, b1, z0, -⟩ := S g l
  --> c0 : 0 ≤ crng g 0;  c1 : crng g 0 ≤ crng g 1;  c2 : crng g 1 ≤ 1;  b0 : 0 < zb g 0
  --> b1 : zb g 0 < zb g 1;  z0 : 0 ≤ zs g
  have t1 : 0 ≤ 1 - t := sub_nonneg.2 (ht.2.trans (pow_le_one₀ (c0.trans c1) c2))
  have t0 : 0 ≤ t := ht.1.trans' pos!
  have b2 := b0.trans b1; obtain ⟨d, _, e⟩ := exists_pos_add_of_lt' b1
  --> b2 : 0 < zb g 1;  d : ℝ;  left✝ : 0 < d;  e : zb g 0 + d = zb g 1
  unfold Rate; rw [kz_ref]
  --> ⊢ ∃ Z k, (∀ (i : Ix) (j : i.Fr), 0 ≤ kB Z j) ∧ 2 * (kzr * mass Z - ip Z (Cb 0 1)) + ip Z Z ≤ 4 * |rz g| ∧ kzr < k ∧ k ≤ 1 ∧ ∀ K ≥ 0, mass K ≤ 1 → kz K ≤ k → ∀ q ∈ Set.Ioc (mass Z) 4, ∃ Γ ν, Sup (t * q) 1 Γ ∧ (Dom K 0 fun m => Γ 1 m - ν * m ^ 2) ∧ (Λ.E fun m => Γ 0 m - ν * m ^ 2) + ((1 - t) * kzr / 2 - ν) * q ≤ targ g
  refine ⟨poles 2 (log <| zb g ·) (zw g), kmax, fun i j => ?_, ?_, k1, F.cov.2.2.1.2.1, fun K K0 m k q ⟨q0, _⟩ => ?_⟩
  --> i : Ix;  j : i.Fr  ⊢ 0 ≤ kB (poles 2 (fun x => log (zb g x)) (zw g)) j
  · simp [kB, sum_range_succ, zw, lor, lo, exp_log, b0, b2, mul_assoc (zs g)]; gcongr _ * ?_; rw [← e]; field_simp; rw [← sub_nonneg]; ring_nf; /-> ⊢ 0 ≤ zb g 0 * d * 4 + zb g 0 * d ^ 2 * i.dt + zb g 0 ^ 2 * d * i.dt + d * i.dt * xx j + d ^ 2 * 2 -/ pos
  --> ⊢ 2 * (kzr * mass (poles 2 (fun x => log (zb g x)) (zw g)) - ip (poles 2 (fun x => log (zb g x)) (zw g)) (Cb 0 1)) + ip (poles 2 (fun x => log (zb g x)) (zw g)) (poles 2 (fun x => log (zb g x)) (zw g)) ≤ 4 * |rz g|
  · grw [← le_abs_self]; simp [rz, mass, ip, sum_range_succ, exp_log, b0, b2, Cb, rt_one, pl, rate, pe]; linarith only
  --> K : Bath;  K0 : K ≥ 0;  m : mass K ≤ 1;  k : kz K ≤ kmax;  q : ℝ
  --> x✝ : q ∈ Set.Ioc (mass (poles 2 (fun x => log (zb g x)) (zw g))) 4
  --> q0 : mass (poles 2 (fun x => log (zb g x)) (zw g)) < q;  right✝ : q ≤ 4
  obtain ⟨δ, Z, -, -, z, G, D⟩ := cover F K0 m k
  --> δ : ℕ → ℝ;  Z : Bath;  z : side ≠ 0 → Z = 0;  G : Good δ;  D : Dom K Z fun x => prof δ (ww x)
  rw [z (by omega)] at D
  --> D : Dom K 0 fun x => prof δ (ww x)
  rcases le_or_gt q qmax with h | h
  --> h : q ≤ qmax
  · obtain ⟨Γ, ν, S, -, a, b⟩ := G.sup F sd.le M I l ht (q0.le.trans_eq' (by simp [mass, sum_range_succ, zw, zs, ← e]; field_simp; ring)) h
    --> Γ : ℝ → ℝ → ℝ;  ν : ℝ;  S : Sup (t * q) (↑side) Γ
    --> a : ∀ (m : ℝ), |m| ≤ 1 → prof δ (ww m) + ν * m ^ 2 ≤ Γ 1 m
    --> b : (Λ.E fun m => Γ 0 m - ν * m ^ 2) + ((1 - t) * kref / 2 - ν) * q ≤ targ g
    have : 0 ≤ q := q0.le.trans' (by simp [mass, sum_range_succ, zw]; /-> ⊢ zs g * zb g 0 ≤ zs g * zb g 1 -/ gcongr)
    exact ⟨Γ, ν, by simpa [sd] using S, D.mono fun m l => le_sub_iff_add_le.2 (a m l.le), by grw [k0, b]⟩
  --> h : qmax < q
  obtain ⟨x, -, -, C⟩ := Lg_spec (G := (prof δ <| ww ·)) (by unfold prof; fun_prop) 0
  --> x : ℝ;  C : ∀ (a : ℝ), |a| ≤ 1 → prof δ (ww a) + 0 * a ≤ prof δ (ww x) + 0 * x
  generalize prof δ (ww x) = c at C
  --> c : ℝ;  C : ∀ (a : ℝ), |a| ≤ 1 → prof δ (ww a) + 0 * a ≤ c + 0 * x
  have u := neg_le_of_abs_le (M 0 pos!); simp [E, mf, ww_sq (I _).le] at u
  --> u : mu 0 ≤ ∑ x, Λ.p x * Λ.m x ^ 2 + dmu 0
  obtain ⟨ν, v⟩ := exists_lt_nsmul (by unfold E; linarith only [h, u, (F.2.2.2.1.2.resolve_left (by omega)).2.2.2.2.2.2.2.2.1] : 0 < q - 1 + Λ.E (· ^ 2))
    (c + 1 + t * q / 4 - Λ.E (· ^ 2) + (1 - t) * kzr / 2 * q - targ g)
  --> ν : ℕ
  --> v : (c + 1 + t * q / 4 - Λ.E fun x => x ^ 2) + (1 - t) * kzr / 2 * q - targ g < ν • (q - 1 + Λ.E fun x => x ^ 2)
  refine ⟨fun s m => ν + c + 1 + (1 - s) * (t * q / 4) - m ^ 2, ν, ⟨0, fun _ => 1 / 2, continuous_const, continuous_const, le_rfl, monotoneOn_const, fun s _ =>
    ⟨⟨_, ⟨by fun_prop, _, fun m _ => ⟨(hasDerivAt_pow 2 m).const_sub _, ((hasDerivAt_pow _ m).const_mul _).fun_neg⟩⟩, by simp⟩,
    fun m _ => ⟨pos!, _, ((((hasDerivAt_id s).const_sub 1).mul_const _).const_add _).sub_const _, fun _ _ => by simp; /-> s : ℝ;  x✝³ : s ∈ Set.Icc 0 1;  m : ℝ;  x✝² : |m| ≤ 1;  x✝ : |x✝¹| ≤ 1  ⊢ t * q / 2 * 2⁻¹ ≤ t * q / 4 -/ pos⟩⟩⟩,
    D.mono fun m l => by linear_combination C m l.le + (ν + 1) * ((sq_lt_one_iff_abs_lt_one m).2 l).le, ?_⟩
  --> ⊢ (Λ.E fun m => (fun s m => ↑ν + c + 1 + (1 - s) * (t * q / 4) - m ^ 2) 0 m - ↑ν * m ^ 2) + ((1 - t) * kzr / 2 - ↑ν) * q ≤ targ g
  slin [E, Λ.pr.one, nsmul_eq_mul] at v ⊢; /-> v : c + 1 + t * q / 4 - ∑ x, Λ.m x * Λ.m x * Λ.p x + (1 - t) * kzr / 2 * q - targ g < ↑ν * (q - 1 + ∑ x, Λ.m x * Λ.m x * Λ.p x)  ⊢ -1 * ↑ν * ∑ x, Λ.m x * Λ.m x * Λ.p x + (-1 * ∑ x, Λ.m x * Λ.m x * Λ.p x + (↑ν + c + 1 + (1 - 0) * (t * q / 4)) * 1) + ((1 - t) * kzr / 2 - ↑ν) * q ≤ targ g -/ linarith only [v]

lemma ref_pre (M : Moms Λ) (I : Λ.In) (h : m < targ (nseg - 1)) : Λ.Pre Λ.m m := by
  obtain ⟨r0, -, -, K, -, -, c1, S⟩ := F.cov.2.2.2.2.2.1.resolve_left (by omega)
  --> r0 : ∀ k < wd 0 0, 0 ≤ rr k;  K : nK ≤ nM;  c1 : crng (nseg - 1) 1 = 1
  --> S : ∀ g < nseg, (crng g 0 = if g = 0 then 0 else crng (g - 1) 1) ∧ 0 ≤ crng g 0 ∧ crng g 0 ≤ crng g 1 ∧ crng g 1 ≤ 1 ∧ 0 < zb g 0 ∧ zb g 0 < zb g 1 ∧ 0 ≤ zs g ∧ targ g < lev g - (crng g 1 ^ 2 - crng g 0 ^ 2) * |rz g|
  have st g (l : g < nseg) (H : Λ.At (Cb 0 1) (crng g 0) (lev g)) := have ⟨_, a, b, c, _, _, _, d⟩ := S g l; H.seg I (poles_nn (rt_one ▸ r0)) a b c (ref_rate F sd M I l) pos! d
  --> st : ∀ g < nseg, Λ.At (Cb 0 1) (crng g 0) (lev g) → Λ.At (Cb 0 1) (crng g 1) (targ g)
  suffices ∀ g < nseg, Λ.At (Cb 0 1) (crng g 1) (targ g) from (c1 ▸ this _ (Nat.sub_lt F.2.2.2.1.1 one_pos)).pre I (ref_Gge F sd) h
  --> ⊢ ∀ g < nseg, Λ.At (Cb 0 1) (crng g 1) (targ g)
  intro g l; induction g with
  --> g : ℕ;  ih : g < nseg → Λ.At (Cb 0 1) (crng g 1) (targ g);  l : g + 1 < nseg
  --> ⊢ Λ.At (Cb 0 1) (crng (g + 1) 1) (targ (g + 1))
  | succ g ih => exact st _ l ((S _ l).1 ▸ ih (by omega))
  | zero =>
    --> l : 0 < nseg  ⊢ Λ.At (Cb 0 1) (crng 0 1) (targ 0)
    refine st _ l ((S _ l).1 ▸ fun u l => at_zero I (ref_Gge F sd) u (l.trans_le ?_))
    --> u : ℝ;  l : u < lev 0  ⊢ lev 0 ≤ (Λ.E fun m => gref m - 5 * eref) - ip (Cb 0 1) (Cb 0 1) / 4
    have := neg_le_of_abs_le (abs_dot (a := gk) (s := range (nK + 1)) fun k m => M (k + 1) (by clear * - m K; /-> k : ℕ;  m : k ∈ range (nK + 1)  ⊢ k + 1 < nM + 2 -/ grind))
    --> this : -∑ j ∈ range (nK + 1), dmu (j + 1) * |gk j| ≤ ∑ j ∈ range (nK + 1), gk j * ((Λ.E fun x => mf (j + 1) (ww x)) - mu (j + 1))
    simp +contextual only [mf, Nat.succ_ne_zero, if_false, show ∀ k < nK + 1, min (k + 1 - 1) (nM) = k by omega, mul_sub, sum_sub_distrib] at this
    --> this : … ≤ (∑ x ∈ range (nK + 1), gk x * Λ.E fun x_1 => Tw 0 x (ww x_1)) - ∑ x ∈ range (nK + 1), gk x * mu (x + 1)
    rw [show ∑ k ∈ range _, gk k * Λ.E _ = Λ.E gref by unfold E gref; sswap, E] at this
    --> this : … ≤ ∑ s, Λ.p s * gref (Λ.m s) - …
    simp [lev, ip_Cb, E, mul_sub, ← sum_mul, Λ.pr.one]; /-> ⊢ ∑ x ∈ range (nK + 1), gk x * mu (x + 1) ≤ ∑ x, Λ.p x * gref (Λ.m x) + ∑ x ∈ range (nK + 1), dmu (x + 1) * |gk x| -/ linarith only [this]

attribute [local irreducible] Mom in
theorem lower_of {L : ℝ} (h : L < goal) : Lower L := by
  obtain ⟨-, n, n0, n1, t0, t1, t2, t3, -, M, A, d0, d1, d2, d3, d4⟩ := F.2.2.2.1.2.resolve_left (by omega)
  --> n : 1 < npc;  n0 : nP 0 = 4;  n1 : nP 1 = nM + 4;  t0 : trng 0 0 = 0;  t1 : trng 0 1 = 1
  --> t2 : trng 1 0 = 1;  t3 : trng 1 1 = 1
  --> M : ∀ k < nM + 2, |PP 1 0 (k + 2) 0 0 1 0 1 - mu k| + 2 * Res 1 (k + 2) < dmu k
  --> A : ∀ i < nn 0 0 + 1, |PP 0 0 3 0 0 (node (nn 0 0) i) 0 1 - alpha| ≤ gain (dim 0 0 0) (nn 0 0) * Res 0 3
  --> d0 : dim 0 1 0 = 0;  d1 : dim 1 1 0 = 0;  d2 : dim 1 1 1 = dim 0 1 1;  d3 : dim 1 1 2 = dim 0 1 2
  --> d4 : coff 1 (nP 1) = coff 0 (nP 0)
  have cv : Continuous vel := by unfold vel vv; /-> ⊢ Continuous fun z => PP 0 1 (nP 0) 0 0 1 ((if 0 = 0 then 1 else 1) * z.1) (ww z.2) -/ fun_prop
  have k p j b {c : ℝ → ℝ} (l : p < 2) (lj : j + 2 < nP p) (H : ∀ T ∈ Set.Icc (p : ℝ) 1, sg b * PP p 0 (j + 2) 0 0 T 0 1 + 2 * Res p (j + 2) ≤ c T) :
      Mom vel p (fun T m => sg b * term p (j + 2) 0 (ww m) (vel (T, m)) 0) c := by
    refine mom (V := fun T s m => sg b * PP p 0 (j + 2) 0 0 T s (ww m)) (W := fun (T, s, m) => sg b * PP p 0 (j + 2) 0 1 T s (ww m)) (r := Res p (j + 2)) cv (by fun_prop)
      fun T i => ⟨by simpa [ww] using H T i, fun s a => ⟨by simpa using PP_D2 (K := j + 3) (p := p) (c := 0) (x := T) (s := s) (if · = j + 2 then sg b else 0) 0, fun m _ => ?_⟩⟩
    --> T : ℝ;  i : T ∈ Set.Icc (↑p) 1;  s : ℝ;  a : s ∈ Set.Icc 0 1;  m : ℝ;  x✝ : |m| < 1
    --> ⊢ … ≤ sg b * PP p 0 (j + 2) 0 0 T 1 (ww m) + Res p (j + 2) ∧ ∃ d, HasDerivAt (fun x => sg b * PP p 0 (j + 2) 0 0 T x (ww m)) d s ∧ (d + T / 2 * ww m ^ 3 * vel (T * s, m) ^ 2 * match (T, s, m) with | (T, s, m) => sg b * PP p 0 (j + 2) 0 1 T s (ww m)) ≤ Res p (j + 2)
    obtain ⟨-, u, v⟩ := (piece_spec (of_turn <| F.1 p (by omega)) ⟨i.1.trans' pos!, i.2⟩ a (ww_mem m)).2.2 _ lj
    --> u : |resid (if p = 0 ∨ p = 1 then 2 else j + 2) (dur p T / 2 * (ww m ^ 3 * vv p T s (ww m))) (PP p 0 (j + 2) 1 0 T s (ww m)) (eta p (j + 2) T s (ww m)) (src0 p (dur p T) s (ww m) (ww m ^ 3 * vv p T s (ww m)) (gam p T s)) (∑ j ∈ range (nP p - 1), 11 * Hpx p (j + 1) ^ 2 / om (j + 1) + ∑ j ∈ range (nP p - 1), prx p (j + 1) T s (ww m) * prx p (j + 1) T s (ww m) * (1.1 / om (j + 1)))| ≤ Res p (j + 2)
    --> v : |PP p 0 (j + 2) 0 0 T 1 (ww m) - term p (j + 2) T (ww m) (vv p T 1 (ww m)) (gj (j + 2) (ww m))| ≤ Res p (j + 2)
    have e s : vv p T s (ww m) = vel (T * s, m) ∧ dur p T = T := by
      clear * - l i d0 d1 d2 d3 d4 t0 t1 t2 t3; interval_cases p <;> simp at i <;> simp [vv, vel, PP, Pw, co, dur, Tc.eq_1 0 0, *]
    have o {x r} (h : |x| ≤ r) : -r ≤ sg b * x ∧ sg b * x ≤ r := abs_le.1 (by simpa)
    simp [show p = 0 ∨ p = 1 by omega, resid, eta, (e _).1, e 0] at u v
    --> u : |PP p 0 (j + 2) 1 0 T s (ww m) + T / 2 * (ww m ^ 3 * vel (T * s, m)) * (vel (T * s, m) * PP p 0 (j + 2) 0 1 T s (ww m))| ≤ Res p (j + 2)
    --> v : |PP p 0 (j + 2) 0 0 T 1 (ww m) - term p (j + 2) T (ww m) (vel (T, m)) (gj (j + 2) (ww m))| ≤ Res p (j + 2)
    rw [show term p _ T _ _ _ = term p (j + 2) 0 (ww m) (vel (T, m)) 0 by interval_cases p <;> rfl] at v
    --> v : |PP p 0 (j + 2) 0 0 T 1 (ww m) - term p (j + 2) 0 (ww m) (vel (T, m)) 0| ≤ Res p (j + 2)
    exact ⟨by linarith only [o v], _, PP_der.const_mul _, by linarith only [o u]⟩
  have o {x y f g c} (h : Mom vel x f c) (e : x = y ∧ f = g) : Mom vel y g c := e.1 ▸ e.2 ▸ h
  simp [goal, sd, ← sub_lt_iff_lt_add] at h; obtain ⟨x, a, b⟩ := exists_between h
  --> h : L - √(alpha - 3 * Res 0 3) * (Ci 1 - Ci 0) < targ (nseg - 1);  x : ℝ
  --> a : L - √(alpha - 3 * Res 0 3) * (Ci 1 - Ci 0) < x;  b : x < targ (nseg - 1)
  refine lower_main (c := fun T => PP 0 0 2 0 0 T 0 1 - 2 * Res 0 2) (f := fun (k : Fin (nM + 2) × Bool) m => sg k.2 * mf k.1 (ww m)) (b := fun k => sg k.2 * mu k.1 + dmu k.1) cv
    (fun T i m => (piece_spec (of_turn <| F.1 0 (by omega)) (by simp) i (ww_mem m)).1) (fun T => .sub (.fun_sum fun _ _ => .const_mul _ <| .fun_sum fun _ _ => .mul_const (.fun_sum fun j _ =>
      (((((hasDerivAt_const_mul _).sub_const _).pow _).const_mul _).div_const _).congr_deriv (by simp; field_simp)) _) (hasDerivAt_const_mul _)) (by fun_prop) ?_ ?_
    (fun (j, b) => ⟨sg b * PP 1 0 (j + 2) 0 0 1 0 1 + 2 * Res 1 (j + 2), by specialize M j j.2; grw [← show ∀ x, sg b * x ≤ |x| from fun x => le_of_abs_le (by simp)] at M; linarith only [M], ?_⟩)
    (fun Λ I H => ref_pre F sd (fun j l => ?_) I b) (sub_lt_iff_lt_add.1 a)
  --> ⊢ Mom vel 0 (fun T m => -(vel (T, m) * ww m ^ 3)) fun x => -(PP 0 0 2 0 0 x 0 1 - 2 * Res 0 2)
  · exact o (k 0 0 false two_pos (by omega) fun T _ => by simp) (by simp [term, mul_comm])
  --> ⊢ Mom vel 0 (fun T m => -(vel (T, m) * ww m ^ 3) ^ 2) fun x => -(alpha - 3 * Res 0 3)
  · refine o (k 0 1 false two_pos (by omega) fun T i => ?_) (by simp [term, mul_comm]); rw [sg_false]
    --> T : ℝ;  i : T ∈ Set.Icc (↑0) 1
    --> ⊢ -1 * PP 0 0 (1 + 2) 0 0 T 0 1 + 2 * Res 0 (1 + 2) ≤ -(alpha - 3 * Res 0 3)
    linarith only [neg_le_of_abs_le (nodal (f := (PP 0 0 3 0 0 · 0 1 - alpha)) (x := T) (mod_cast i) A (by unfold nn dg; omega) (by unfold PP; /-> ⊢ Deg (dim 0 0 0) fun x => ∑ b ∈ range (dim 0 0 1 - coff 0 3 % 64 + 1), Tc 0 b 0 * ∑ a ∈ range (dim 0 0 0 + 1), Tc 0 a x * Pw 0 0 3 0 a b 1 - alpha -/ deg))]
  --> x✝ : Fin (nM + 2) × Bool;  j : Fin (nM + 2);  b : Bool
  --> ⊢ Mom vel 1 (fun x m => sg (j, b).2 * mf (↑(j, b).1) (ww m)) fun x => sg b * PP 1 0 (↑j + 2) 0 0 1 0 1 + 2 * Res 1 (↑j + 2)
  · exact o (k 1 j b one_lt_two (by omega) (by simp)) (by simp [term])
  --> Λ : Law;  I : Λ.In
  --> H : ∀ (k : Fin (nM + 2) × Bool), (Λ.E fun m => sg k.2 * mf (↑k.1) (ww m)) ≤ sg k.2 * mu ↑k.1 + dmu ↑k.1
  --> j : ℕ;  l : j < nM + 2  ⊢ |(Λ.E fun x => mf j (ww x)) - mu j| ≤ dmu j
  have u := H (⟨j, l⟩, true); have v := H (⟨j, l⟩, false)
  --> u : (Λ.E fun m => sg (⟨j, l⟩, true).2 * mf (↑(⟨j, l⟩, true).1) (ww m)) ≤ sg (⟨j, l⟩, true).2 * mu ↑(⟨j, l⟩, true).1 + dmu ↑(⟨j, l⟩, true).1
  --> v : (Λ.E fun m => sg (⟨j, l⟩, false).2 * mf (↑(⟨j, l⟩, false).1) (ww m)) ≤ sg (⟨j, l⟩, false).2 * mu ↑(⟨j, l⟩, false).1 + dmu ↑(⟨j, l⟩, false).1
  simp [E, abs_le] at u v ⊢; /-> u : ∑ x, Λ.p x * mf j (ww (Λ.m x)) ≤ mu j + dmu j;  v : mu j ≤ dmu j + ∑ x, Λ.p x * mf j (ww (Λ.m x))  ⊢ mu j ≤ ∑ x, Λ.p x * mf j (ww (Λ.m x)) + dmu j ∧ ∑ x, Λ.p x * mf j (ww (Λ.m x)) ≤ dmu j + mu j -/ constructor <;> linarith only [u, v]
end

end QSK
end
end

theorem main : Facts → Lower (1.17071314911) :=
  fun F => QSK.lower_of F F.cov.2.2.2.2.2.2.1.1 (lt_of_le_of_lt (by norm_num) F.cov.2.2.2.2.2.2.1.2)
```

## Numerical facts for the upper bound

These assertions were checked in ball arithmetic. The proof assumes them, as the proposition `Facts` about exact real numbers, with their definitions in the namespace `Numerics`. A body of `...` stands for an array in the certificate.

```python
# Left out here: 560 repetitive lines, which define tc, Tc, Tw, node, gain, side, npc, nP, dim, coff, nG, nK and more.

assert side()==0 and goal<=1.17073326696
```

The certificate's arrays, by value or by size: side = 0; npc = 8; nP = [0, 0, 16, 16, 16, 16, 16, 16]; dim: 8 × 2 × 3; coff: 8 × 34; nG = 16; nK = 14; nM = 78; seg = [0, 0, 0, 0, 0, 0, 0, 0]; nxt = [0, 0, 3, 4, 5, 6, 7, 0]; first = [2]; nseg = 1; nlev = 7; nE: 7 × 8; nEm = 2193; nR = 676; ncert = 77; npat = 899; nlad = 925; nfun = 78869; nstep = 98529; nball = 69697; mJ = 12; mV = 7; mD = 15; mT = 531; nmon = 522870; ncoef = 6510935; nref = 141993; ntref = 28296; wd: 77 × 2; nN: 77; nT: 77; dK: 77; nW: 77; mU: 77 × 3; pole: 77 × 12; pr: 77 × 2 × 12; ncs: 2 × 522870; ncls = 16; quant: 77; kxs: 522870; zo: 77 × 17; wo: 77 × 12; pc: 899; plev: 899; nd: 925; lp: 925 × 15; fl: 78869; kind: 98529; fnew: 98529; fold: 98529; bpd: 69697; nrs: 98529; tn: 899; trs: 28296; ends: 98529; kd: 7 × 522870; cd: 6 × 6510935; refs: 3 × 141993; gco: 46 × 15; om: 99; Hg: 16; crng = [[1.0, 1.0]]; targ = [1.170733266939483]; mu: 80; dmu: 80; kref = 0.8548990733172014; kmax = 1.0; qmax = 1.0; alpha = 0.0; zb = [[0.0, 0.0]]; eref = 1.3e-09; bump = [[0.0, 0.0], [0.0, 0.0], [0.0, 0.64], [0.0, 0.64], [0.0, 0.64], [0.0, 0.64], [0.0, 0.64], [0.0, 0.64]]; nuco: 8 × 16 × 8; Res: 8 × 16; Het: 8 × 16; Hpx: 8 × 16; Vb: 8 × 2; trng: 8 × 2; ….

## Proof for the upper bound

What is the same as in the lower bound's proof, or nearly so, is left out.

```lean
-- Left out here: 749 repetitive declarations (lse, gib, mx, …, lower_of).

theorem main : Facts → Upper (1.17073326696) :=
  fun F => QSK.upper_of F ⟨F.cov.2.2.2.2.2.2.1.1, F.cov.2.2.2.2.2.2.1.2.trans (by norm_num)⟩ (by norm_num)
```
